# Entropy of connected spanning subgraphs of the cubic lattice: bounds proved in Lean

## Problem

Let N(L) be the number of sets of nearest-neighbour bonds of an L by L by L cube of the cubic lattice that connect all of its L³ sites. The number is the entropy per site: the limit of log N(L) / L³, with the natural logarithm.

## Result

The exact value is between 2.062860980494087014250 and 2.062860980494087020607547. The gap is 3.1e-18 of its size. This result is probabilistic: some of the numerical facts use random numbers, and the proof shows that the chance of a false bound passing is at most 10⁻⁹.

## The claim in Lean 4

```lean
import Mathlib

namespace Problem

noncomputable section

abbrev Site := Fin 3 → ℤ

def cube (L : ℕ) : Finset Site := Fintype.piFinset fun _ => Finset.Ico (0 : ℤ) L

/-- `fromRel` makes the relation symmetric. -/
def grid (L : ℕ) : SimpleGraph (cube L) :=
  SimpleGraph.fromRel fun x y => ∃ i : Fin 3, y.val = x.val + Pi.single i 1

def count (L : ℕ) : ℕ := Nat.card {G : SimpleGraph (cube L) // G ≤ grid L ∧ G.Connected}

end

end Problem

noncomputable def value : ℝ :=
  Filter.limsup (fun L : ℕ => Real.log (Problem.count L) / (L : ℝ) ^ 3) Filter.atTop

def Lower (b : ℝ) : Prop := b ≤ value

def Upper (b : ℝ) : Prop := value ≤ b
```

## Numerical facts for the lower bound

The proof assumes some finite numerical facts, as the proposition `Facts`, with their definitions in the namespace `Numerics`. They were checked in ball arithmetic by a generated program, which isn't shown.

Some assertions are random. `Passes d` says that those hold for a draw `d` of independent uniform numbers, whose law is `Chance.law`. Of them, `Facts` says only that they hold with probability above 10⁻⁹.

## Proof for the lower bound

Comments that start with `-->` or `/->` are Lean's own output: what is new in the first goal and its hypotheses before the next tactic, apart from very long entries. In them, … is a subterm that hasn't changed since that goal or hypothesis was last shown.

```lean
section -- Fx
def Facts.gens (h : Facts) := h.1
def Facts.boxes (h : Facts) := h.2.1
def Facts.same (h : Facts) := h.2.2.1
def Facts.kids (h : Facts) := h.2.2.2.1
def Facts.pars (h : Facts) := h.2.2.2.2.1
def Facts.rots (h : Facts) := h.2.2.2.2.2.1
def Facts.invs (h : Facts) := h.2.2.2.2.2.2.1
def Facts.sizes (h : Facts) := h.2.2.2.2.2.2.2.1
def Facts.prog (h : Facts) := h.2.2.2.2.2.2.2.2.1
def Facts.vals (h : Facts) := h.2.2.2.2.2.2.2.2.2.1
def Passes.nlce {d} (h : Passes d) := h.1
def Facts.marg (h : Facts) := h.2.2.2.2.2.2.2.2.2.2.1
def Facts.lower (h : Facts) := h.2.2.2.2.2.2.2.2.2.2.2.1
def Passes.cutoff {d} (h : Passes d) := h.2.1
def Passes.test {d} (h : Passes d) := h.2.2.1
def Facts.schur (h : Facts) := h.2.2.2.2.2.2.2.2.2.2.2.2.1
def Facts.wide (h : Facts) := h.2.2.2.2.2.2.2.2.2.2.2.2.2.1
def Facts.ix0 (h : Facts) := h.2.2.2.2.2.2.2.2.2.2.2.2.2.2.1
def Facts.tab0 (h : Facts) := h.2.2.2.2.2.2.2.2.2.2.2.2.2.2.2.1
def Facts.fit0 (h : Facts) := h.2.2.2.2.2.2.2.2.2.2.2.2.2.2.2.2.1
def Facts.jobs (h : Facts) := h.2.2.2.2.2.2.2.2.2.2.2.2.2.2.2.2.2.1
def Passes.tester {d} (h : Passes d) := h.2.2.2.1
def Facts.luck (h : Facts) := h.2.2.2.2.2.2.2.2.2.2.2.2.2.2.2.2.2.2.1

end

section -- T.Mob

open Finset
namespace CS
noncomputable section

open Classical in
def ind (p : Prop) : ℝ := if p then 1 else 0
lemma ind_eq (p : Prop) [Decidable p] : ind p = if p then 1 else 0 := by unfold ind; congr
lemma ind_pos {p : Prop} (h : p) : ind p = 1 := if_pos h
lemma ind_neg {p : Prop} (h : ¬p) : ind p = 0 := if_neg h
@[simp] lemma ind_true : ind True = 1 := ind_pos trivial
@[simp] lemma ind_false : ind False = 0 := ind_neg id
lemma ind_nonneg (p : Prop) : 0 ≤ ind p := by by_cases h : p <;> simp [h]
lemma ind_le_one (p : Prop) : ind p ≤ 1 := by by_cases h : p <;> simp [h]
lemma ind_and (p q : Prop) : ind (p ∧ q) = ind p * ind q := by by_cases h : p <;> simp [h]
lemma ind_not (p : Prop) : ind (¬p) = 1 - ind p := by by_cases h : p <;> simp [h]
lemma ind_congr {p q : Prop} (h : p ↔ q) : ind p = ind q := by rw [h]
lemma ind_mono {p q : Prop} (h : p → q) : ind p ≤ ind q := by
  by_cases hp : p
  · simp [hp, h hp]
  · simp [hp, ind_nonneg]
lemma sum_ind {α : Type*} (s : Finset α) (p : α → Prop) [DecidablePred p] (f : α → ℝ) :
    ∑ a ∈ s, ind (p a) * f a = ∑ a ∈ s with p a, f a := by simp [ind_eq, sum_filter]
lemma sum_ind_eq {α : Type*} (s : Finset α) (b : α) (f : α → ℝ) :
    ∑ a ∈ s, ind (b = a) * f a = ind (b ∈ s) * f b := by classical simp [ind_eq]

open Lean Meta Qq Mathlib.Meta.Positivity in
@[positivity ind _] def evalInd : PositivityExt where eval {u α} _ pα? e :=
  match pα? with | none => pure .none | some _ => do
  match u, α, e with
  | 0, ~q(ℝ), ~q(ind $a) => assertInstancesCommute; pure (.nonnegative q(ind_nonneg $a))
  | _, _, _ => throwError "not ind"

variable {V : Type} [DecidableEq V] {f g : Finset V → ℝ} {Λ A S T : Finset V}

lemma sum_sub_ind (h : A ⊆ Λ) (g : Finset V → ℝ) :
    ∑ S ∈ Λ.powerset, ind (S ⊆ A) * g S = ∑ S ∈ A.powerset, g S := by
  rw [sum_ind]; congr 1; ext; simp; /-> ⊢ a✝ ⊆ A → a✝ ⊆ Λ -/ exact fun k => k.trans h

def mob (f : Finset V → ℝ) (T : Finset V) : ℝ := f T - ∑ S ∈ T.ssubsets.attach, mob f S.1
termination_by T.card
decreasing_by exact card_lt_card (mem_ssubsets.1 S.2)

lemma mob_def (f : Finset V → ℝ) (T) : mob f T = f T - ∑ S ∈ T.ssubsets, mob f S := by
  rw [mob, sum_attach]

lemma sum_ssub (g : Finset V → ℝ) (A : Finset V) : ∑ T ∈ A.powerset, g T = g A + ∑ T ∈ A.ssubsets, g T :=
  (add_sum_erase _ _ (mem_powerset_self A)).symm

lemma sum_mob (f : Finset V → ℝ) (A : Finset V) : ∑ T ∈ A.powerset, mob f T = f A := by
  rw [sum_ssub, mob_def]; /-> ⊢ f A - ∑ S ∈ A.ssubsets, mob f S + ∑ T ∈ A.ssubsets, mob f T = f A -/ ring

lemma mob_empty : mob f ∅ = f ∅ := by simpa using sum_mob f ∅

lemma mob_unique (g : Finset V → ℝ) (h : ∀ A ⊆ T, f A = ∑ S ∈ A.powerset, g S) : mob f T = g T := by
  induction T using Finset.strongInduction with | H T ih =>
  --> ih : ∀ t ⊂ T, (∀ A ⊆ t, f A = ∑ S ∈ A.powerset, g S) → mob f t = g t
  rw [mob_def, h T subset_rfl, sum_ssub, sum_congr rfl fun S hS => ih S (mem_ssubsets.1 hS)
    fun A hA => h A (hA.trans (mem_ssubsets.1 hS).1)]
  --> ⊢ g T + ∑ T ∈ T.ssubsets, g T - T.ssubsets.sum g = g T
  ring

lemma mob_congr (h : ∀ A ⊆ T, f A = g A) : mob f T = mob g T :=
  mob_unique _ fun A hA => by rw [sum_mob, h A hA]
lemma mob_add : mob (fun A => f A + g A) T = mob f T + mob g T :=
  mob_unique (fun T => mob f T + mob g T) (by simp [sum_add_distrib, sum_mob])
lemma mob_sub : mob (fun A => f A - g A) T = mob f T - mob g T :=
  mob_unique (fun T => mob f T - mob g T) (by simp [sum_mob])
lemma mob_smul (c : ℝ) : mob (fun A => c * f A) T = c * mob f T :=
  mob_unique (fun T => c * mob f T) (by simp [← mul_sum, sum_mob])
lemma mob_sum {ι : Type} (s : Finset ι) (f : ι → Finset V → ℝ) :
    mob (fun A => ∑ i ∈ s, f i A) T = ∑ i ∈ s, mob (f i) T :=
  mob_unique (fun T => ∑ i ∈ s, mob (f i) T) fun A _ => by rw [sum_comm]; /-> ⊢ ∑ i ∈ s, f i A = ∑ y ∈ s, ∑ x ∈ A.powerset, mob (f y) x -/ simp [sum_mob]
lemma mob_ind : mob (fun A => ind (S ⊆ A)) T = ind (S = T) :=
  mob_unique (fun T => ind (S = T)) (by simp [ind_eq])

lemma mob_mul (h : T ⊆ Λ) : mob (fun A => f A * g A) T =
    ∑ P ∈ Λ.powerset, ∑ Q ∈ Λ.powerset, mob f P * mob g Q * ind (P ∪ Q = T) := by
  simp only [← mob_ind, ← mob_smul (_ * _), ← mob_sum]
  --> ⊢ mob (fun A => f A * g A) T = mob (fun A => ∑ i ∈ Λ.powerset, ∑ i_1 ∈ Λ.powerset, mob f i * mob g i_1 * ind (i ∪ i_1 ⊆ A)) T
  refine mob_congr fun A hA => ?_
  --> A : Finset V;  hA : A ⊆ T
  --> ⊢ f A * g A = ∑ i ∈ Λ.powerset, ∑ i_1 ∈ Λ.powerset, mob f i * mob g i_1 * ind (i ∪ i_1 ⊆ A)
  rw [← sum_mob f, ← sum_mob g, ← sum_sub_ind (hA.trans h), ← sum_sub_ind (hA.trans h), sum_mul_sum]
  --> ⊢ ∑ i ∈ Λ.powerset, ∑ j ∈ Λ.powerset, ind (i ⊆ A) * mob f i * (ind (j ⊆ A) * mob g j) = …
  simp only [union_subset_iff, ind_and]; congr! 2; /-> a✝¹ : x✝¹ ∈ Λ.powerset;  a✝ : x✝ ∈ Λ.powerset  ⊢ ind (x✝¹ ⊆ A) * mob f x✝¹ * (ind (x✝ ⊆ A) * mob g x✝) = mob f x✝¹ * mob g x✝ * (ind (x✝¹ ⊆ A) * ind (x✝ ⊆ A)) -/ ring

lemma mob_sdiff : mob (fun A => f (A \ S)) T = ind (Disjoint T S) * mob f T :=
  mob_unique (fun T => ind (Disjoint T S) * mob f T) fun A _ => by
    --> ⊢ f (A \ S) = ∑ S_1 ∈ A.powerset, ind (Disjoint S_1 S) * mob f S_1
    rw [sum_ind, ← sum_mob f]; congr 1; ext; /-> ⊢ a✝ ∈ (A \ S).powerset ↔ a✝ ∈ {a ∈ A.powerset | Disjoint a S} -/ simp [subset_sdiff]

lemma mob_zero (h : ∀ A ⊆ T, f A = 0) : mob f T = 0 := mob_unique (fun _ => 0) (by simpa)

lemma mob_hasSum {p : ℕ → Finset V → ℝ} (h : ∀ A ⊆ T, HasSum (p · A) (f A)) :
    HasSum (fun k => mob (p k) T) (mob f T) := by
  induction T using Finset.strongInduction with | H T ih =>
  --> ih : ∀ t ⊂ T, (∀ A ⊆ t, HasSum (fun x => p x A) (f A)) → HasSum (fun k => mob (p k) t) (mob f t)
  simp only [mob_def _ T]
  --> ⊢ HasSum (fun k => p k T - ∑ S ∈ T.ssubsets, mob (p k) S) (f T - ∑ S ∈ T.ssubsets, mob f S)
  exact (h T subset_rfl).sub (hasSum_sum fun S hS => ih S (mem_ssubsets.1 hS)
    fun A hA => h A (hA.trans (mem_ssubsets.1 hS).1))

/-- All Möbius coefficients inside `Λ` are nonnegative. -/
def Pos (Λ : Finset V) (f : Finset V → ℝ) : Prop := ∀ T ⊆ Λ, 0 ≤ mob f T

namespace Pos
lemma congr (h : Pos Λ f) (e : ∀ A ⊆ Λ, g A = f A) : Pos Λ g := fun T hT =>
  (h T hT).trans_eq (mob_congr fun A hA => e A (hA.trans hT)).symm
lemma add (h : Pos Λ f) (k : Pos Λ g) : Pos Λ fun A => f A + g A := fun T hT => by
  --> ⊢ 0 ≤ mob (fun A => f A + g A) T
  rw [mob_add]; /-> ⊢ 0 ≤ mob f T + mob g T -/ exact add_nonneg (h T hT) (k T hT)
lemma smul {c : ℝ} (h : Pos Λ f) (hc : 0 ≤ c) : Pos Λ fun A => c * f A := fun T hT => by
  --> ⊢ 0 ≤ mob (fun A => c * f A) T
  rw [mob_smul]; /-> ⊢ 0 ≤ c * mob f T -/ exact mul_nonneg hc (h T hT)
lemma sum {ι : Type} (s : Finset ι) {f : ι → Finset V → ℝ} (h : ∀ i ∈ s, Pos Λ (f i)) :
    Pos Λ fun A => ∑ i ∈ s, f i A := fun T hT => by
  --> ⊢ 0 ≤ mob (fun A => ∑ i ∈ s, f i A) T
  rw [mob_sum]; /-> ⊢ 0 ≤ ∑ i ∈ s, mob (f i) T -/ exact sum_nonneg fun i hi => h i hi T hT
lemma sub_ind (S : Finset V) : Pos Λ fun A => ind (S ⊆ A) := fun T _ => by rw [mob_ind]; /-> ⊢ 0 ≤ ind (S = T) -/ positivity
lemma one : Pos Λ fun _ => 1 := (sub_ind ∅).congr (by simp)
lemma zero : Pos Λ fun _ => 0 := (one.smul le_rfl).congr (by simp)
lemma mul (h : Pos Λ f) (k : Pos Λ g) : Pos Λ fun A => f A * g A := fun T hT => by
  --> ⊢ 0 ≤ mob (fun A => f A * g A) T
  rw [mob_mul hT]
  --> ⊢ 0 ≤ ∑ P ∈ Λ.powerset, ∑ Q ∈ Λ.powerset, mob f P * mob g Q * ind (P ∪ Q = T)
  refine sum_nonneg fun P hP => sum_nonneg fun Q hQ => ?_
  --> P : Finset V;  hP : P ∈ Λ.powerset;  Q : Finset V;  hQ : Q ∈ Λ.powerset
  --> ⊢ 0 ≤ mob f P * mob g Q * ind (P ∪ Q = T)
  have := h P (mem_powerset.1 hP); have := k Q (mem_powerset.1 hQ); /-> this✝ : 0 ≤ mob f P;  this : 0 ≤ mob g Q -/ positivity
lemma pow (h : Pos Λ f) : ∀ n : ℕ, Pos Λ fun A => f A ^ n
  | 0 => one.congr (by simp)
  | n + 1 => ((pow h n).mul h).congr (by simp [pow_succ])
lemma sdiff' (h : Pos (Λ \ S) f) : Pos Λ fun A => f (A \ S) := fun T hT => by
  --> ⊢ 0 ≤ mob (fun A => f (A \ S)) T
  rw [mob_sdiff]
  --> ⊢ 0 ≤ ind (Disjoint T S) * mob f T
  by_cases k : Disjoint T S <;> simp [k]
  --> k : Disjoint T S  ⊢ 0 ≤ mob f T
  exact h T (subset_sdiff.2 ⟨hT, k⟩)
lemma sdiff (h : Pos Λ f) (S : Finset V) : Pos Λ fun A => f (A \ S) :=
  sdiff' fun T hT => h T (hT.trans sdiff_subset)
lemma diff (h : Pos Λ f) (S : Finset V) : Pos Λ fun A => f A - f (A \ S) := fun T hT => by
  --> ⊢ 0 ≤ mob (fun A => f A - f (A \ S)) T
  rw [mob_sub, mob_sdiff]; /-> ⊢ 0 ≤ mob f T - ind (Disjoint T S) * mob f T -/ nlinarith [h T hT, ind_le_one (Disjoint T S)]
lemma nonneg (h : Pos Λ f) (hA : A ⊆ Λ) : 0 ≤ f A := by
  rw [← sum_mob f]; /-> ⊢ 0 ≤ ∑ T ∈ A.powerset, mob f T -/ exact sum_nonneg fun T hT => h T ((mem_powerset.1 hT).trans hA)
lemma mono (h : Pos Λ f) (hA : A ⊆ Λ) : f A ≤ f Λ := by
  have := (h.diff (Λ \ A)).nonneg subset_rfl
  --> this : 0 ≤ f Λ - f (Λ \ (Λ \ A))
  rwa [Finset.sdiff_sdiff_eq_self hA, sub_nonneg] at this
lemma hasSum {p : ℕ → Finset V → ℝ} (k : ∀ n, Pos Λ (p n)) (h : ∀ A ⊆ Λ, HasSum (p · A) (f A)) :
    Pos Λ f := fun T hT => (mob_hasSum fun A hA => h A (hA.trans hT)).nonneg fun n => k n T hT
lemma inv (h : Pos Λ f) (k : ∀ A, f A < 1) : Pos Λ fun A => (1 - f A)⁻¹ :=
  hasSum h.pow fun A hA => hasSum_geometric_of_lt_one (h.nonneg hA) (k A)
lemma log (h : Pos Λ f) (k : ∀ A, f A < 1) : (Pos Λ fun A => -Real.log (1 - f A) - f A) ∧
    Pos Λ fun A => f A ^ 2 / 2 * (1 - f A)⁻¹ - (-Real.log (1 - f A) - f A) := by
  have e A (hA : A ⊆ Λ) : HasSum (fun n : ℕ => 1 / (n + 2) * f A ^ (n + 2)) (-Real.log (1 - f A) - f A) := by
    have := (hasSum_nat_add_iff' 1).2 (Real.hasSum_pow_div_log_of_abs_lt_one
      ((abs_of_nonneg (h.nonneg hA)).trans_lt (k A)))
    --> this : HasSum (fun n => f A ^ (n + 1 + 1) / (↑(n + 1) + 1)) (-Real.log (1 - f A) - ∑ i ∈ range 1, f A ^ (i + 1) / (↑i + 1))
    simpa [add_assoc, one_add_one_eq_two, div_eq_inv_mul] using this
  refine ⟨hasSum (fun n => (h.pow _).smul (by positivity)) e,
    hasSum (fun n : ℕ => (h.pow (n + 2)).smul (c := 1 / 2 - 1 / (n + 2)) ?_) fun A hA => ?_⟩
  --> n : ℕ  ⊢ 0 ≤ 1 / 2 - 1 / (↑n + 2)
  · rw [sub_nonneg]; gcongr; /-> ⊢ 2 ≤ ↑n + 2 -/ simp
  --> A : Finset V;  hA : A ⊆ Λ
  --> ⊢ HasSum (fun x => (1 / 2 - 1 / (↑x + 2)) * f A ^ (x + 2)) (f A ^ 2 / 2 * (1 - f A)⁻¹ - (-Real.log (1 - f A) - f A))
  · exact (((hasSum_geometric_of_lt_one (h.nonneg hA) (k A)).mul_left _).sub (e A hA)).congr_fun fun n => by ring
end Pos

/-- The part of `f Λ` that comes from sets with the property `p`. -/
def prt (Λ : Finset V) (p : Finset V → Prop) (f : Finset V → ℝ) : ℝ := ∑ T ∈ Λ.powerset, ind (p T) * mob f T
variable {p : Finset V → Prop}
lemma prt_add : prt Λ p (fun A => f A + g A) = prt Λ p f + prt Λ p g := by
  simp [prt, mob_add, mul_add, sum_add_distrib]
lemma prt_sub : prt Λ p (fun A => f A - g A) = prt Λ p f - prt Λ p g := by simp [prt, mob_sub, mul_sub]
lemma prt_smul (c : ℝ) : prt Λ p (fun A => c * f A) = c * prt Λ p f := by
  simp only [prt, mob_smul, mul_sum, mul_left_comm]
lemma prt_sum {ι : Type} (s : Finset ι) (f : ι → Finset V → ℝ) :
    prt Λ p (fun A => ∑ i ∈ s, f i A) = ∑ i ∈ s, prt Λ p (f i) := by
  simp only [prt, mob_sum, mul_sum]; /-> ⊢ ∑ x ∈ Λ.powerset, ∑ i ∈ s, ind (p x) * mob (f i) x = ∑ i ∈ s, ∑ T ∈ Λ.powerset, ind (p T) * mob (f i) T -/ exact sum_comm
lemma prt_ind (h : S ⊆ Λ) : prt Λ p (fun A => ind (S ⊆ A)) = ind (p S) := by
  simp [prt, mob_ind, mul_comm (ind (p _)), sum_ind_eq, h]
lemma prt_congr (e : ∀ A ⊆ Λ, f A = g A) : prt Λ p f = prt Λ p g :=
  sum_congr rfl fun T hT => by rw [mob_congr fun A hA => e A (hA.trans (mem_powerset.1 hT))]
lemma prt_not : prt Λ (¬p ·) f = f Λ - prt Λ p f := by simp [prt, ind_not, sub_mul, sum_mob]
lemma Pos.prt_nonneg (h : Pos Λ f) (p : Finset V → Prop) : 0 ≤ prt Λ p f :=
  sum_nonneg fun T hT => mul_nonneg (ind_nonneg _) (h T (mem_powerset.1 hT))
lemma Pos.prt_le (h : Pos Λ f) (p : Finset V → Prop) : prt Λ p f ≤ f Λ := by
  have := h.prt_nonneg (¬p ·); rw [prt_not] at this; /-> this : 0 ≤ f Λ - prt Λ p f -/ linarith
lemma prt_mul : prt Λ p (fun A => f A * g A) =
    ∑ P ∈ Λ.powerset, ∑ Q ∈ Λ.powerset, mob f P * mob g Q * ind (p (P ∪ Q)) := by
  rw [prt, sum_congr rfl fun T hT => by rw [mob_mul (mem_powerset.1 hT), mul_sum], sum_comm]
  --> ⊢ ∑ y ∈ Λ.powerset, ∑ x ∈ Λ.powerset, ind (p x) * ∑ Q ∈ Λ.powerset, mob f y * mob g Q * ind (y ∪ Q = x) = …
  refine sum_congr rfl fun P hP => ?_
  --> P : Finset V;  hP : P ∈ Λ.powerset
  --> ⊢ ∑ x ∈ Λ.powerset, ind (p x) * ∑ Q ∈ Λ.powerset, mob f P * mob g Q * ind (P ∪ Q = x) = …
  simp only [mul_sum]; rw [sum_comm]
  --> ⊢ ∑ y ∈ Λ.powerset, ∑ x ∈ Λ.powerset, ind (p x) * (mob f P * mob g y * ind (P ∪ y = x)) = …
  refine sum_congr rfl fun Q hQ => ?_
  --> Q : Finset V;  hQ : Q ∈ Λ.powerset
  --> ⊢ ∑ x ∈ Λ.powerset, ind (p x) * (mob f P * mob g Q * ind (P ∪ Q = x)) = mob f P * mob g Q * ind (p (P ∪ Q))
  rw [← prt_ind (union_subset (mem_powerset.1 hP) (mem_powerset.1 hQ))]
  --> ⊢ … = mob f P * mob g Q * prt Λ p fun A => ind (P ∪ Q ⊆ A)
  simp only [prt, mob_ind, mul_sum, mul_left_comm]

/-- Pairs of covered sets whose union is not covered. -/
def dlt (Λ : Finset V) (p : Finset V → Prop) (f : Finset V → ℝ) : ℝ :=
  prt Λ p f * prt Λ p f - prt Λ p fun A => f A * f A

lemma dlt_mono (hp : ∀ S T, S ⊆ T → p T → p S) (hA : A ⊆ Λ) (hf : Pos Λ f) (hg : Pos Λ fun A => g A - f A) :
    dlt A p f ≤ dlt Λ p g := by
  have e Λ (f : Finset V → ℝ) : dlt Λ p f = ∑ x ∈ Λ.powerset ×ˢ Λ.powerset,
      mob f x.1 * mob f x.2 * (ind (p x.1 ∧ p x.2) - ind (p (x.1 ∪ x.2))) := by
    rw [dlt, prt_mul, prt, sum_mul_sum, sum_product]
    --> ⊢ ∑ i ∈ Λ.powerset, ∑ j ∈ Λ.powerset, ind (p i) * mob f i * (ind (p j) * mob f j) - ∑ P ∈ Λ.powerset, ∑ Q ∈ Λ.powerset, mob f P * mob f Q * ind (p (P ∪ Q)) = ∑ x ∈ Λ.powerset, ∑ y ∈ Λ.powerset, mob f (x, y).1 * mob f (x, y).2 * (ind (p (x, y).1 ∧ p (x, y).2) - ind (p ((x, y).1 ∪ (x, y).2)))
    simp only [← sum_sub_distrib, ind_and]; congr! 2; /-> a✝¹ : x✝¹ ∈ Λ.powerset;  a✝ : x✝ ∈ Λ.powerset  ⊢ ind (p x✝¹) * mob f x✝¹ * (ind (p x✝) * mob f x✝) - mob f x✝¹ * mob f x✝ * ind (p (x✝¹ ∪ x✝)) = mob f x✝¹ * mob f x✝ * (ind (p x✝¹) * ind (p x✝) - ind (p (x✝¹ ∪ x✝))) -/ ring
  have k P Q : 0 ≤ ind (p P ∧ p Q) - ind (p (P ∪ Q)) :=
    sub_nonneg.2 (ind_mono fun h => ⟨hp _ _ subset_union_left h, hp _ _ subset_union_right h⟩)
  have l T (hT : T ⊆ Λ) : mob f T ≤ mob g T := by simpa [mob_sub] using hg T hT
  rw [e, e]
  --> ⊢ ∑ x ∈ A.powerset ×ˢ A.powerset, mob f x.1 * mob f x.2 * (ind (p x.1 ∧ p x.2) - ind (p (x.1 ∪ x.2))) ≤ ∑ x ∈ Λ.powerset ×ˢ Λ.powerset, mob g x.1 * mob g x.2 * (ind (p x.1 ∧ p x.2) - ind (p (x.1 ∪ x.2)))
  refine (sum_le_sum_of_subset_of_nonneg (product_subset_product (powerset_mono.2 hA) (powerset_mono.2 hA))
    fun x hx _ => ?_).trans (sum_le_sum fun x hx => ?_) <;> simp at hx
  --> x : Finset V × Finset V;  x✝ : x ∉ A.powerset ×ˢ A.powerset;  hx : x.1 ⊆ Λ ∧ x.2 ⊆ Λ
  --> ⊢ 0 ≤ mob f x.1 * mob f x.2 * (ind (p x.1 ∧ p x.2) - ind (p (x.1 ∪ x.2)))
  · exact mul_nonneg (mul_nonneg (hf _ hx.1) (hf _ hx.2)) (k _ _)
  --> x : Finset V × Finset V;  hx : x.1 ⊆ Λ ∧ x.2 ⊆ Λ
  --> ⊢ mob f x.1 * mob f x.2 * (ind (p x.1 ∧ p x.2) - ind (p (x.1 ∪ x.2))) ≤ mob g x.1 * mob g x.2 * (ind (p x.1 ∧ p x.2) - ind (p (x.1 ∪ x.2)))
  · exact mul_le_mul_of_nonneg_right (mul_le_mul (l _ hx.1) (l _ hx.2) (hf _ hx.2) ((hf _ hx.1).trans (l _ hx.1))) (k _ _)

end
end CS

end

section -- T.Reach

open Finset
namespace CS
noncomputable section
variable {V : Type} {D D' E X : Finset (V × V)} {A B U : Finset V} {x y z u v : V}

def Reach (D : Finset (V × V)) : V → V → Prop := Relation.ReflTransGen fun a b => (a, b) ∈ D
@[simp] lemma Reach.rfl : Reach D x x := Relation.ReflTransGen.refl
lemma Reach.trans (h : Reach D x y) (k : Reach D y z) : Reach D x z := Relation.ReflTransGen.trans h k
lemma Reach.single (h : (x, y) ∈ D) : Reach D x y := Relation.ReflTransGen.single h
lemma Reach.closed (h : Reach D x y) (p : V → Prop) (hp : ∀ a b, (a, b) ∈ D → p a → p b) (hx : p x) : p y := by
  induction h with
  --> ⊢ p x
  | refl => exact hx
  --> a✝ : Relation.ReflTransGen (fun a b => (a, b) ∈ D) x b✝;  k : (b✝, c✝) ∈ D;  ih : p b✝  ⊢ p c✝
  | tail _ k ih => exact hp _ _ k ih
lemma Reach.lift (h : Reach D x y) (k : ∀ a b, (a, b) ∈ D → Reach D' a b) : Reach D' x y :=
  h.closed _ (fun a b l m => m.trans (k a b l)) .rfl
lemma Reach.mono (h : Reach D x y) (k : D ⊆ D') : Reach D' x y := h.lift fun _ _ l => .single (k l)
lemma Reach.within (h : Reach D x y) (p : V → Prop) (hp : ∀ a b, (a, b) ∈ D → p a → p b ∧ (a, b) ∈ D') (hx : p x) :
    p y ∧ Reach D' x y :=
  h.closed (fun y => p y ∧ Reach D' x y) (fun a b l m => ⟨(hp a b l m.1).1, m.2.trans (.single (hp a b l m.1).2)⟩) ⟨hx, .rfl⟩

def TC (D : Finset (V × V)) : Prop := ∀ x y, Reach D x y → Reach D y x
def SC (A : Finset V) (D : Finset (V × V)) : Prop := ∀ x ∈ A, ∀ y ∈ A, Reach D x y
def Sep (D : Finset (V × V)) (A B : Finset V) : Prop := ∀ x ∈ A, ∀ y ∈ B, ¬Reach D x y
lemma Sep.disj (h : Sep D A B) : Disjoint A B := disjoint_left.2 fun x a b => h x a x b .rfl
lemma tc_of (h : ∀ a b, (a, b) ∈ D → Reach D b a) : TC D := fun x y k =>
  k.closed (Reach D · x) (fun a b l m => (h a b l).trans m) .rfl

open Classical in def cl (A : Finset V) (D : Finset (V × V)) (v : V) : Finset V := A.filter (Reach D v)
@[simp, grind =] lemma mem_cl : x ∈ cl A D v ↔ x ∈ A ∧ Reach D v x := by simp [cl]
lemma cl_sub : cl A D v ⊆ A := by grind
lemma TC.sc (h : TC D) : SC (cl A D v) D := fun x hx y hy => (h _ _ (mem_cl.1 hx).2).trans (mem_cl.1 hy).2

variable [DecidableEq V] {K : Type} [CommRing K] {g : Finset V → K}

lemma TC.sep : Sep D (cl A D v) (A \ cl A D v) := fun x hx y hy k => by
  --> ⊢ False
  have := (mem_cl.1 hx).2.trans k; /-> this : Reach D v y -/ grind

lemma reach_insert : Reach (insert (u, v) D) x y ↔ Reach D x y ∨ Reach D x u ∧ Reach D v y := by
  constructor
  --> ⊢ Reach (insert (u, v) D) x y → Reach D x y ∨ Reach D x u ∧ Reach D v y
  · refine fun h => h.closed (fun y => Reach D x y ∨ Reach D x u ∧ Reach D v y) (fun a b k l => ?_) (by simp)
    --> h : Reach (insert (u, v) D) x y;  a b : V;  k : (a, b) ∈ insert (u, v) D
    --> l : Reach D x a ∨ Reach D x u ∧ Reach D v a  ⊢ Reach D x b ∨ Reach D x u ∧ Reach D v b
    rcases mem_insert.1 k with k | k
    --> k : (a, b) = (u, v)
    · cases k; simp; /-> l : Reach D x u ∨ Reach D x u ∧ Reach D v u;  k : (u, v) ∈ insert (u, v) D  ⊢ Reach D x v ∨ Reach D x u -/ tauto
    --> k : (a, b) ∈ D
    · exact l.imp (·.trans (.single k)) (And.imp_right (·.trans (.single k)))
  --> ⊢ Reach D x y ∨ Reach D x u ∧ Reach D v y → Reach (insert (u, v) D) x y
  · rintro (h | ⟨h, k⟩)
    --> h : Reach D x y
    · exact h.mono (subset_insert _ _)
    --> h : Reach D x u;  k : Reach D v y
    · exact (h.mono (subset_insert _ _)).trans (.trans (.single (by simp)) (k.mono (subset_insert _ _)))

def both (E : Finset (V × V)) : Finset (V × V) := E ∪ E.image Prod.swap
@[simp, grind =] lemma mem_both {e : V × V} : e ∈ both E ↔ e ∈ E ∨ (e.2, e.1) ∈ E := by
  rcases e with ⟨a, b⟩; /-> a b : V  ⊢ (a, b) ∈ both E ↔ (a, b) ∈ E ∨ ((a, b).2, (a, b).1) ∈ E -/ simp [both]
@[simp] lemma both_empty : both (∅ : Finset (V × V)) = ∅ := rfl
lemma both_insert : both (insert (u, v) E) = insert (u, v) (insert (v, u) (both E)) := by ext ⟨a, b⟩; simp; /-> a b : V  ⊢ (a = u ∧ b = v ∨ (a, b) ∈ E) ∨ b = u ∧ a = v ∨ (b, a) ∈ E ↔ a = u ∧ b = v ∨ a = v ∧ b = u ∨ (a, b) ∈ E ∨ (b, a) ∈ E -/ tauto
lemma both_mono (h : D ⊆ E) : both D ⊆ both E := by grind
lemma tc_both (E : Finset (V × V)) : TC (both E) := tc_of fun a b h => .single (by grind)
lemma Reach.symm (h : Reach (both E) x y) : Reach (both E) y x := tc_both E _ _ h

/-- The product of `g` over the clusters. -/
def CP (A : Finset V) (D : Finset (V × V)) (g : Finset V → K) : K := ∏ C ∈ A.image (cl A D), g C
@[simp] lemma CP_empty : CP ∅ D g = 1 := rfl

lemma CP_congr (h : ∀ x ∈ A, ∀ y ∈ A, Reach D x y ↔ Reach D' x y) : CP A D g = CP A D' g := by
  unfold CP; rw [image_congr fun x hx => ?_]; /-> x : V;  hx : x ∈ ↑A  ⊢ cl A D x = cl A D' x -/ grind

lemma CP_conn (n : A.Nonempty) (h : SC A D) : CP A D g = g A := by
  rw [CP, image_congr (g := fun _ => A), image_const n, prod_singleton]
  --> ⊢ Set.EqOn (cl A D) (fun x => A) ↑A
  intro x hx; ext y; /-> x : V;  hx : x ∈ ↑A;  y : V  ⊢ y ∈ cl A D x ↔ y ∈ (fun x => A) x -/ simpa using h x hx y

lemma CP_union (t : TC D) (h : Sep D A B) : CP (A ∪ B) D g = CP A D g * CP B D g := by
  unfold Sep at h
  --> h : ∀ x ∈ A, ∀ y ∈ B, ¬Reach D x y
  rw [CP, image_union, image_congr (s := A) (g := cl A D), image_congr (s := B) (g := cl B D), prod_union]; /-> ⊢ (∏ x ∈ image (cl A D) A, g x) * ∏ x ∈ image (cl B D) B, g x = CP A D g * CP B D g -/ rfl
  --> ⊢ Disjoint (image (cl A D) A) (image (cl B D) B)
  · simp only [disjoint_left, mem_image]
    --> ⊢ ∀ ⦃a : Finset V⦄, (∃ a_1 ∈ A, cl A D a_1 = a) → ¬∃ a_2 ∈ B, cl B D a_2 = a
    rintro _ ⟨x, hx, rfl⟩ ⟨y, hy, e⟩
    --> x : V;  hx : x ∈ A;  y : V;  hy : y ∈ B;  e : cl B D y = cl A D x  ⊢ False
    exact h x hx x (cl_sub (e ▸ mem_cl.2 ⟨hx, .rfl⟩)) .rfl
  --> ⊢ Set.EqOn (cl (A ∪ B) D) (cl B D) ↑B
  · intro x hx; ext y; have := t x y; /-> x : V;  hx : x ∈ ↑B;  y : V;  this : Reach D x y → Reach D y x  ⊢ y ∈ cl (A ∪ B) D x ↔ y ∈ cl B D x -/ grind
  --> ⊢ Set.EqOn (cl (A ∪ B) D) (cl A D) ↑A
  · intro x hx; ext y; /-> x : V;  hx : x ∈ ↑A;  y : V  ⊢ y ∈ cl (A ∪ B) D x ↔ y ∈ cl A D x -/ grind

lemma CP_peel (t : TC D) (h : v ∈ A) : CP A D g = g (cl A D v) * CP (A \ cl A D v) D g := by
  rw [← CP_conn (g := g) ⟨v, by simpa⟩ t.sc, ← CP_union t TC.sep, union_sdiff_of_subset cl_sub]

@[elab_as_elim] lemma TC.induct (t : TC D) {P : Finset V → Prop} (empty : P ∅)
    (step : ∀ C B, C.Nonempty → SC C D → Sep D C B → P B → P (C ∪ B)) (A) : P A := by
  induction A using Finset.strongInduction with | H A ih =>
  --> ih : ∀ t ⊂ A, P t
  obtain rfl | ⟨v, hv⟩ := A.eq_empty_or_nonempty
  --> ih : ∀ t ⊂ ∅, P t  ⊢ P ∅
  · exact empty
  --> v : V;  hv : v ∈ A
  have n : (cl A D v).Nonempty := ⟨v, by simpa⟩
  exact union_sdiff_of_subset (cl_sub (A := A)) ▸ step _ _ n t.sc TC.sep (ih _ (sdiff_ssubset cl_sub n))

lemma reach_two : Reach (insert (u, v) (insert (v, u) D)) x y ↔
    Reach D x y ∨ (Reach D x u ∨ Reach D x v) ∧ (Reach D u y ∨ Reach D v y) := by
  have := @Reach.trans _ D x u y; have := @Reach.trans _ D x v y
  --> this✝ : Reach D x u → Reach D u y → Reach D x y;  this : Reach D x v → Reach D v y → Reach D x y
  simp [reach_insert]; /-> ⊢ (Reach D x y ∨ Reach D x v ∧ Reach D u y) ∨ (Reach D x u ∨ Reach D x v) ∧ (Reach D v y ∨ Reach D u y) ↔ … -/ tauto

lemma TC.two (t : TC D) : TC (insert (u, v) (insert (v, u) D)) := by
  unfold TC at *; simp only [reach_two]; /-> t : ∀ (x y : V), Reach D x y → Reach D y x  ⊢ ∀ (x y : V), Reach D x y ∨ (Reach D x u ∨ Reach D x v) ∧ (Reach D u y ∨ Reach D v y) → Reach D y x ∨ (Reach D y u ∨ Reach D y v) ∧ (Reach D u x ∨ Reach D v x) -/ grind

lemma CP_merge (t : TC D) (hu : u ∈ A) (hv : v ∈ A) (h : ¬Reach D u v) (c : ℝ) :
    CP A D (fun _ => c) = c * CP A (insert (u, v) (insert (v, u) D)) fun _ => c := by
  rw [CP_peel t hu, CP_peel t (v := v) (by simp [hv, h]), CP_peel t.two hu]
  --> ⊢ c * (c * CP ((A \ cl A D u) \ cl (A \ cl A D u) D v) D fun x => c) = c * (c * CP (A \ cl A (insert (u, v) (insert (v, u) D)) u) (insert (u, v) (insert (v, u) D)) fun x => c)
  congr 2
  --> ⊢ (CP … D fun x => c) = …
  rw [CP_congr (D := insert _ _) (D' := D)]
  --> ⊢ … = CP … D fun x => c
  · congr 1; ext; simp [reach_two]; /-> ⊢ (a✝ ∈ A ∧ (a✝ ∈ A → ¬Reach D u a✝)) ∧ (a✝ ∈ A → (a✝ ∈ A → ¬Reach D u a✝) → ¬Reach D v a✝) ↔ a✝ ∈ A ∧ (a✝ ∈ A → ¬Reach D u a✝ ∧ ¬Reach D v a✝) -/ tauto
  --> ⊢ ∀ x ∈ A \ …, ∀ y ∈ A \ cl A (insert (u, v) (insert (v, u) D)) u, Reach (insert (u, v) (insert (v, u) D)) x y ↔ Reach D x y
  · unfold TC at t; simp [reach_two]; /-> t : ∀ (x y : V), Reach D x y → Reach D y x  ⊢ ∀ x ∈ A, (x ∈ A → ¬Reach D u x ∧ ¬Reach D v x) → ∀ y ∈ A, (y ∈ A → ¬Reach D u y ∧ ¬Reach D v y) → Reach D x u ∨ Reach D x v → Reach D u y ∨ Reach D v y → Reach D x y -/ grind

def tau (A : Finset V) (D : Finset (V × V)) : ℝ := ind (TC D) * CP A D fun _ => -1

lemma tau_insert (h : Reach D u v) : tau A (insert (u, v) D) = tau A D := by
  have e x y : Reach (insert (u, v) D) x y ↔ Reach D x y := by
    rw [reach_insert, or_iff_left_iff_imp]; /-> ⊢ Reach D x u ∧ Reach D v y → Reach D x y -/ exact fun k => k.1.trans (h.trans k.2)
  rw [tau, CP_congr fun x _ y _ => e x y]; /-> ⊢ (ind (TC (insert (u, v) D)) * CP A D fun x => -1) = tau A D -/ simp only [tau, TC, e]

lemma tau4 (hu : u ∈ A) (hv : v ∈ A) : tau A (insert (u, v) (insert (v, u) D)) =
    tau A (insert (u, v) D) + tau A (insert (v, u) D) - tau A D := by
  by_cases h : Reach D u v
  --> h : Reach D u v
  · rw [tau_insert h, tau_insert (h.mono (subset_insert _ _))]; /-> ⊢ tau A (insert (v, u) D) = tau A D + tau A (insert (v, u) D) - tau A D -/ ring
  --> h : ¬Reach D u v
  by_cases k : Reach D v u
  --> k : Reach D v u
  · rw [insert_comm, tau_insert k, tau_insert (k.mono (subset_insert _ _))]; /-> ⊢ tau A (insert (u, v) D) = tau A (insert (u, v) D) + tau A D - tau A D -/ ring
  --> k : ¬Reach D v u
  have a : ¬TC (insert (u, v) D) := fun t => by simpa [reach_insert, k] using t u v
  have b : ¬TC (insert (v, u) D) := fun t => by simpa [reach_insert, h] using t v u
  by_cases t : TC D
  --> t : TC D
  · simp [tau, a, b, t, t.two, CP_merge t hu hv h]
  --> t : ¬TC D
  suffices ¬TC (insert (u, v) (insert (v, u) D)) by simp [tau, *]
  refine fun s => t fun x y r => ?_
  --> s : TC (insert (u, v) (insert (v, u) D));  x y : V;  r : Reach D x y  ⊢ Reach D y x
  rcases reach_two.1 (s x y (reach_two.2 (.inl r))) with l | ⟨l | l, m | m⟩
  --> l : Reach D y x
  exacts [l, l.trans m, (k (m.trans (r.trans l))).elim, (h (m.trans (r.trans l))).elim, l.trans m]

lemma sum_powerset_union (h : Disjoint A B) (f : Finset V → ℝ) :
    ∑ U ∈ (A ∪ B).powerset, f U = ∑ P ∈ A.powerset, ∑ Q ∈ B.powerset, f (P ∪ Q) := by
  induction A using Finset.induction generalizing f with
  --> h : Disjoint ∅ B  ⊢ ∑ U ∈ (∅ ∪ B).powerset, f U = ∑ P ∈ ∅.powerset, ∑ Q ∈ B.powerset, f (P ∪ Q)
  | empty => simp
  | insert x A hx ih =>
    --> x : V;  hx : x ∉ A
    --> ih : Disjoint A B → ∀ (f : Finset V → ℝ), ∑ U ∈ (A ∪ B).powerset, f U = ∑ P ∈ A.powerset, ∑ Q ∈ B.powerset, f (P ∪ Q)
    --> h : Disjoint (insert x A) B
    --> ⊢ ∑ U ∈ (insert x A ∪ B).powerset, f U = ∑ P ∈ (insert x A).powerset, ∑ Q ∈ B.powerset, f (P ∪ Q)
    rw [disjoint_insert_left] at h
    --> h : x ∉ B ∧ Disjoint A B
    rw [insert_union, sum_powerset_insert (by simp [*]), sum_powerset_insert hx, ih h.2, ih h.2]; /-> ⊢ ∑ P ∈ A.powerset, ∑ Q ∈ B.powerset, f (P ∪ Q) + ∑ P ∈ A.powerset, ∑ Q ∈ B.powerset, f (insert x (P ∪ Q)) = ∑ t ∈ A.powerset, ∑ Q ∈ B.powerset, f (t ∪ Q) + ∑ t ∈ A.powerset, ∑ Q ∈ B.powerset, f (insert x t ∪ Q) -/ simp

lemma CP_expand (t : TC D) (α β : V → ℝ) (A : Finset V) : CP A D (fun C => ∏ v ∈ C, α v - ∏ v ∈ C, β v) =
    ∑ U ∈ A.powerset, ind (Sep D U (A \ U)) * CP U D (fun _ => -1) * (∏ v ∈ U, β v) * ∏ v ∈ A \ U, α v := by
  induction A using t.induct with
  --> ⊢ (CP ∅ D …) = ∑ U ∈ ∅.powerset, ((ind (Sep D U (∅ \ U)) * CP U D fun x => -1) * ∏ v ∈ U, β v) * ∏ v ∈ ∅ \ U, α v
  | empty => simp [Sep]
  | step C B n c s ih =>
    --> C B : Finset V;  n : C.Nonempty;  c : SC C D;  s : Sep D C B
    --> ih : (CP B D fun C => ∏ v ∈ C, α v - ∏ v ∈ C, β v) = ∑ U ∈ B.powerset, ((ind (Sep D U (B \ U)) * CP U D fun x => -1) * ∏ v ∈ U, β v) * ∏ v ∈ B \ U, α v
    --> ⊢ (CP (C ∪ B) D …) = ∑ U ∈ (C ∪ B).powerset, ((ind (Sep D U ((C ∪ B) \ U)) * CP U D fun x => -1) * ∏ v ∈ U, β v) * ∏ v ∈ (C ∪ B) \ U, α v
    have e : ∏ v ∈ C, α v - ∏ v ∈ C, β v = ∑ U ∈ C.powerset,
        ind (Sep D U (C \ U)) * CP U D (fun _ => -1) * (∏ v ∈ U, β v) * ∏ v ∈ C \ U, α v := by
      rw [sum_eq_add_of_mem C ∅ (by simp) (by simp) n.ne_empty]
      --> ⊢ ∏ v ∈ C, α v - ∏ v ∈ C, β v = ((ind (Sep D C (C \ C)) * CP C D fun x => -1) * ∏ v ∈ C, β v) * ∏ v ∈ C \ C, α v + ((ind (Sep D ∅ (C \ ∅)) * CP ∅ D fun x => -1) * ∏ v ∈ ∅, β v) * ∏ v ∈ C \ ∅, α v
      · simp [Sep, CP_conn n c]; /-> ⊢ ∏ v ∈ C, α v - ∏ v ∈ C, β v = -∏ v ∈ C, β v + ∏ v ∈ C, α v -/ ring
      --> ⊢ ∀ c ∈ C.powerset, c ≠ C ∧ c ≠ ∅ → ((ind (Sep D c (C \ c)) * CP c D fun x => -1) * ∏ v ∈ c, β v) * ∏ v ∈ C \ c, α v = 0
      · intro U hU k
        --> U : Finset V;  hU : U ∈ C.powerset;  k : U ≠ C ∧ U ≠ ∅
        --> ⊢ ((ind (Sep D U (C \ U)) * CP U D fun x => -1) * ∏ v ∈ U, β v) * ∏ v ∈ C \ U, α v = 0
        rw [mem_powerset] at hU
        --> hU : U ⊆ C
        obtain ⟨x, hx⟩ := nonempty_iff_ne_empty.2 k.2
        --> x : V;  hx : x ∈ U
        obtain ⟨y, hy⟩ := exists_of_ssubset (hU.ssubset_of_ne k.1)
        --> y : V;  hy : y ∈ C ∧ y ∉ U
        rw [ind_neg fun l => l x hx y (mem_sdiff.2 hy) (c x (hU hx) y hy.1)]; /-> ⊢ ((0 * CP U D fun x => -1) * ∏ v ∈ U, β v) * ∏ v ∈ C \ U, α v = 0 -/ ring
    --> e : ∏ v ∈ C, α v - ∏ v ∈ C, β v = ∑ U ∈ C.powerset, ((ind (Sep D U (C \ U)) * CP U D fun x => -1) * ∏ v ∈ U, β v) * ∏ v ∈ C \ U, α v
    rw [CP_union t s, CP_conn n c, e, ih, sum_mul_sum, sum_powerset_union s.disj]
    --> ⊢ ∑ i ∈ C.powerset, ∑ j ∈ B.powerset, (((ind (Sep D i (C \ i)) * CP i D fun x => -1) * ∏ v ∈ i, β v) * ∏ v ∈ C \ i, α v) * (((ind (Sep D j (B \ j)) * CP j D fun x => -1) * ∏ v ∈ j, β v) * ∏ v ∈ B \ j, α v) = ∑ P ∈ C.powerset, ∑ Q ∈ B.powerset, ((ind (Sep D (P ∪ Q) ((C ∪ B) \ (P ∪ Q))) * CP (P ∪ Q) D fun x => -1) * ∏ v ∈ P ∪ Q, β v) * ∏ v ∈ (C ∪ B) \ (P ∪ Q), α v
    refine sum_congr rfl fun P hP => sum_congr rfl fun Q hQ => ?_
    --> P : Finset V;  hP : P ∈ C.powerset;  Q : Finset V;  hQ : Q ∈ B.powerset
    --> ⊢ (((ind (Sep D P (C \ P)) * CP P D fun x => -1) * ∏ v ∈ P, β v) * ∏ v ∈ C \ P, α v) * (((ind (Sep D Q (B \ Q)) * CP Q D fun x => -1) * ∏ v ∈ Q, β v) * ∏ v ∈ B \ Q, α v) = …
    rw [mem_powerset] at hP hQ
    --> hP : P ⊆ C;  hQ : Q ⊆ B
    have d := disjoint_left.1 s.disj
    --> d : ∀ ⦃a : V⦄, a ∈ C → a ∉ B
    have k : Sep D (P ∪ Q) (C \ P ∪ B \ Q) ↔ Sep D P (C \ P) ∧ Sep D Q (B \ Q) := by
      unfold Sep TC at *; clear e ih c; /-> t : ∀ (x y : V), Reach D x y → Reach D y x;  s : ∀ x ∈ C, ∀ y ∈ B, ¬Reach D x y  ⊢ (∀ x ∈ P ∪ Q, ∀ y ∈ C \ P ∪ B \ Q, ¬Reach D x y) ↔ (∀ x ∈ P, ∀ y ∈ C \ P, ¬Reach D x y) ∧ ∀ x ∈ Q, ∀ y ∈ B \ Q, ¬Reach D x y -/ grind
    rw [show (C ∪ B) \ (P ∪ Q) = C \ P ∪ B \ Q by clear e ih; grind, k, ind_and, prod_union (s.disj.mono hP hQ),
      prod_union (s.disj.mono sdiff_subset sdiff_subset), CP_union t fun x a y b => s x (hP a) y (hQ b)]
    --> ⊢ … = ind (Sep D P (C \ P)) * ind (Sep D Q (B \ Q)) * ((CP P D fun x => -1) * CP Q D fun x => -1) * ((∏ x ∈ P, β x) * ∏ x ∈ Q, β x) * ((∏ x ∈ C \ P, α x) * ∏ x ∈ B \ Q, α x)
    ring

lemma tau_filter (hU : U ⊆ A) (hE : E ⊆ A ×ˢ A) (hX : X ⊆ U ×ˢ U) (h1 : #X ≤ 1) :
    tau A ((both E).filter (·.1 ∈ U) ∪ X) = ind (∀ e ∈ X, Reach (both E) e.1 e.2) *
      ind (Sep (both E) U (A \ U)) * (CP U (both E) (fun _ => -1) * (-1) ^ #(A \ U)) := by
  set D := (both E).filter (·.1 ∈ U) ∪ X with hD
  --> ⊢ tau A D = …
  have out x y (hx : x ∉ U) (r : Reach D x y) : x = y := r.closed _ (by grind) rfl
  rw [← ind_and]
  --> ⊢ tau A D = ind ((∀ e ∈ X, Reach (both E) e.1 e.2) ∧ Sep (both E) U (A \ U)) * …
  by_cases c : (∀ e ∈ X, Reach (both E) e.1 e.2) ∧ Sep (both E) U (A \ U)
  --> c : (∀ e ∈ X, Reach (both E) e.1 e.2) ∧ Sep (both E) U (A \ U)
  · have up x y (r : Reach D x y) : Reach (both E) x y := r.lift fun a b h =>
      (mem_union.1 h).elim (fun h => .single (mem_filter.1 h).1) (c.1 _)
    have dn x y (hx : x ∈ U) (r : Reach (both E) x y) : y ∈ U ∧ Reach D x y :=
      r.within (· ∈ U) (fun a b h k => by have := (c.2 a k b · (.single h)); clear c up out; grind) hx
    have t : TC D := fun x y r => by
      --> x y : V;  r : Reach D x y  ⊢ Reach D y x
      by_cases hx : x ∈ U
      --> hx : x ∈ U
      · exact (dn _ _ (dn _ _ hx (up _ _ r)).1 (up _ _ r).symm).2
      --> hx : x ∉ U
      · simp [out x y hx r]
    have e (B : Finset V) (hB : ∀ x ∈ B, x ∉ U) : CP (B ∪ U) D (fun _ => (-1 : ℝ)) = CP U (both E) (fun _ => -1) * (-1) ^ #B := by
      induction B using Finset.induction with
      --> hB : ∀ x ∈ ∅, x ∉ U  ⊢ (CP (∅ ∪ U) D fun x => -1) = (CP U (both E) fun x => -1) * (-1) ^ #∅
      | empty => simpa using CP_congr fun x hx y _ => ⟨up x y, fun r => (dn x y hx r).2⟩
      | insert x B hx ih =>
        --> x : V;  hx : x ∉ B
        --> ih : (∀ x ∈ B, x ∉ U) → (CP (B ∪ U) D fun x => -1) = (CP U (both E) fun x => -1) * (-1) ^ #B
        --> hB : ∀ x_1 ∈ insert x B, x_1 ∉ U
        --> ⊢ (CP (insert x B ∪ U) D fun x => -1) = (CP U (both E) fun x => -1) * (-1) ^ #(insert x B)
        rw [forall_mem_insert] at hB
        --> hB : x ∉ U ∧ ∀ x ∈ B, x ∉ U
        rw [card_insert_of_notMem hx, insert_union, insert_eq, CP_union t, CP_conn (by simp) (by simp [SC]), ih hB.2]; /-> ⊢ -1 * ((CP U (both E) fun x => -1) * (-1) ^ #B) = (CP U (both E) fun x => -1) * (-1) ^ (#B + 1) -/ ring
        --> ⊢ Sep D {x} (B ∪ U)
        simp only [Sep, mem_singleton, forall_eq]
        --> ⊢ ∀ y ∈ B ∪ U, ¬Reach D x y
        intro y hy r; /-> y : V;  hy : y ∈ B ∪ U;  r : Reach D x y  ⊢ False -/ simp [← out x y hB.1 r, hx, hB.1] at hy
    --> e : ∀ (B : Finset V), (∀ x ∈ B, x ∉ U) → (CP (B ∪ U) D fun x => -1) = (CP U (both E) fun x => -1) * (-1) ^ #B
    rw [← e _ (by simp), sdiff_union_of_subset hU, ind_pos c, tau, ind_pos t]
  --> c : ¬((∀ e ∈ X, Reach (both E) e.1 e.2) ∧ Sep (both E) U (A \ U))
  · rw [ind_neg c, tau, ind_neg, zero_mul, zero_mul]
    --> ⊢ ¬TC D
    refine fun t => c ⟨fun (a, b) h => ?_, fun x hx y hy r => (mem_sdiff.1 hy).2 (r.closed (· ∈ U) (fun a b h k => ?_) hx)⟩
    --> t : TC D;  x✝ : V × V;  a b : V;  h : (a, b) ∈ X  ⊢ Reach (both E) (a, b).1 (a, b).2
    · have := card_le_one.1 h1 _ h
      --> this : ∀ b_1 ∈ X, (a, b) = b_1
      exact ((reach_insert.1 ((t a b (.single (by simp [D, h]))).mono
        (show D ⊆ insert (a, b) (both E) by clear c out; grind))).elim id And.left).symm
    --> t : TC D;  x : V;  hx : x ∈ U;  y : V;  hy : y ∈ A \ U;  r : Reach (both E) x y;  a b : V
    --> h : (a, b) ∈ both E;  k : a ∈ U  ⊢ b ∈ U
    · by_contra l
      --> l : b ∉ U  ⊢ False
      exact l (out _ _ l (t a b (.single (mem_union_left _ (mem_filter.2 ⟨h, k⟩)))) ▸ k)

lemma tau_split (hx : x ∈ A) (d : Disjoint A B) (h : D ⊆ A ×ˢ A) (h' : D' ⊆ B ×ˢ B) :
    ind (cl (A ∪ B) (D ∪ D') x = A) * tau (A ∪ B) (D ∪ D') = -(ind (SC A D) * tau B D') := by
  rw [disjoint_left] at d
  --> d : ∀ ⦃a : V⦄, a ∈ A → a ∉ B
  have a x y (hx : x ∈ A) (r : Reach (D ∪ D') x y) : y ∈ A ∧ Reach D x y := r.within (· ∈ A) (by grind) hx
  have b x y (hx : x ∉ A) (r : Reach (D ∪ D') x y) : y ∉ A ∧ Reach D' x y := r.within (· ∉ A) (by grind) hx
  have e : cl (A ∪ B) (D ∪ D') x = A ∧ TC (D ∪ D') ↔ SC A D ∧ TC D' := by
    refine ⟨fun ⟨e, t⟩ => ⟨fun y hy z hz => (a y z hy ?_).2, tc_of fun y z k => (b z y (by grind) (t _ _ (.single (by simp [k])))).2⟩,
      fun ⟨s, t⟩ => ⟨?_, tc_of fun y z k => ?_⟩⟩
    --> x✝ : cl (A ∪ B) (D ∪ D') x = A ∧ TC (D ∪ D');  e : cl (A ∪ B) (D ∪ D') x = A;  t : TC (D ∪ D');  y : V
    --> hy : y ∈ A;  z : V;  hz : z ∈ A  ⊢ Reach (D ∪ D') y z
    · rw [← e] at hy hz; /-> hy : y ∈ cl (A ∪ B) (D ∪ D') x;  hz : z ∈ cl (A ∪ B) (D ∪ D') x -/ exact t.sc y hy z hz
    --> x✝ : SC A D ∧ TC D';  s : SC A D;  t : TC D'  ⊢ cl (A ∪ B) (D ∪ D') x = A
    · ext y; rw [mem_cl]; /-> y : V  ⊢ y ∈ A ∪ B ∧ Reach (D ∪ D') x y ↔ y ∈ A -/ exact ⟨fun k => (a x y hx k.2).1, fun k => ⟨by simp [k], (s x hx y k).mono (by simp)⟩⟩
    --> x✝ : SC A D ∧ TC D';  s : SC A D;  t : TC D';  y z : V;  k : (y, z) ∈ D ∪ D'  ⊢ Reach (D ∪ D') z y
    · rcases mem_union.1 k with k | k
      --> k : (y, z) ∈ D
      · exact (s z (by grind) y (by grind)).mono (by simp)
      --> k : (y, z) ∈ D'
      · exact (t _ _ (.single k)).mono (by simp)
  simp only [tau, ← mul_assoc, ← ind_and, e]
  --> ⊢ (ind (SC A D ∧ TC D') * CP (A ∪ B) (D ∪ D') fun x => -1) = -(ind (SC A D ∧ TC D') * CP B D' fun x => -1)
  by_cases c : SC A D ∧ TC D' <;> simp only [c, ind_false, zero_mul, neg_zero]
  --> c : SC A D ∧ TC D'
  --> ⊢ (ind (True ∧ True) * CP (A ∪ B) (D ∪ D') fun x => -1) = -(ind (True ∧ True) * CP B D' fun x => -1)
  rw [CP_union (e.2 c).2 fun y hy z hz r => d (a y z hy r).1 hz, CP_conn ⟨x, hx⟩ fun y hy z hz => (c.1 y hy z hz).mono (by simp),
    CP_congr (D' := D') fun y hy z _ => ⟨fun r => (b y z (d · hy) r).2, (·.mono (by simp))⟩]
  --> ⊢ ind (True ∧ True) * (-1 * CP B D' fun x => -1) = -(ind (True ∧ True) * CP B D' fun x => -1)
  ring

end
end CS

end

section -- T.Lat

open Finset
namespace CS
noncomputable section
export Problem (Site cube)
variable {x y z u v : Site} {A B S : Finset Site}

def Adj (x y : Site) : Prop := ∑ i, (x i - y i).natAbs = 1
instance : DecidableRel Adj := fun _ _ => Nat.decEq _ _
lemma adj_iff : Adj x y ↔ (x 0 - y 0).natAbs + (x 1 - y 1).natAbs + (x 2 - y 2).natAbs = 1 := by
  rw [Adj, Fin.sum_univ_three]
lemma all3 {p : Fin 3 → Prop} : (∀ i, p i) ↔ p 0 ∧ p 1 ∧ p 2 := by simp [Fin.forall_fin_succ]
lemma ex3 {p : Fin 3 → Prop} : (∃ i, p i) ↔ p 0 ∨ p 1 ∨ p 2 := by simp [Fin.exists_fin_succ]
lemma site_ext : x = y ↔ x 0 = y 0 ∧ x 1 = y 1 ∧ x 2 = y 2 := by rw [funext_iff, all3]
lemma adj_comm : Adj x y ↔ Adj y x := by simp only [adj_iff]; /-> ⊢ (x 0 - y 0).natAbs + (x 1 - y 1).natAbs + (x 2 - y 2).natAbs = 1 ↔ (y 0 - x 0).natAbs + (y 1 - x 1).natAbs + (y 2 - x 2).natAbs = 1 -/ omega
@[simp] lemma adj_irrefl : ¬Adj x x := by simp [Adj]

def Up (x y : Site) : Prop := ∃ i : Fin 3, y = x + Pi.single i 1
instance : DecidableRel Up := fun _ _ => Fintype.decidableExistsFintype
lemma up_iff : Up x y ↔ Adj x y ∧ x 0 + x 1 + x 2 < y 0 + y 1 + y 2 := by
  simp [Up, ex3, site_ext, adj_iff]; /-> ⊢ y 0 = x 0 + 1 ∧ y 1 = x 1 ∧ y 2 = x 2 ∨ y 0 = x 0 ∧ y 1 = x 1 + 1 ∧ y 2 = x 2 ∨ y 0 = x 0 ∧ y 1 = x 1 ∧ y 2 = x 2 + 1 ↔ (x 0 - y 0).natAbs + (x 1 - y 1).natAbs + (x 2 - y 2).natAbs = 1 ∧ x 0 + x 1 + x 2 < y 0 + y 1 + y 2 -/ omega
lemma adj_up : Adj x y ↔ Up x y ∨ Up y x := by simp only [up_iff, adj_iff]; /-> ⊢ (x 0 - y 0).natAbs + (x 1 - y 1).natAbs + (x 2 - y 2).natAbs = 1 ↔ (x 0 - y 0).natAbs + (x 1 - y 1).natAbs + (x 2 - y 2).natAbs = 1 ∧ x 0 + x 1 + x 2 < y 0 + y 1 + y 2 ∨ (y 0 - x 0).natAbs + (y 1 - x 1).natAbs + (y 2 - x 2).natAbs = 1 ∧ y 0 + y 1 + y 2 < x 0 + x 1 + x 2 -/ omega
lemma Up.asymm (h : Up x y) : ¬Up y x := by simp only [up_iff] at *; /-> h : Adj x y ∧ x 0 + x 1 + x 2 < y 0 + y 1 + y 2  ⊢ ¬(Adj y x ∧ y 0 + y 1 + y 2 < x 0 + x 1 + x 2) -/ omega

def nb (v : Site) : Finset Site := (Icc (v - 1) (v + 1)).filter (Adj v)
@[simp, grind =] lemma mem_nb : y ∈ nb v ↔ Adj v y := by simp [nb, Pi.le_def, all3, adj_iff]; /-> ⊢ (v 0 - y 0).natAbs + (v 1 - y 1).natAbs + (v 2 - y 2).natAbs = 1 → (v 0 ≤ y 0 + 1 ∧ v 1 ≤ y 1 + 1 ∧ v 2 ≤ y 2 + 1) ∧ y 0 ≤ v 0 + 1 ∧ y 1 ≤ v 1 + 1 ∧ y 2 ≤ v 2 + 1 -/ omega

def dir : ℕ → Site
  | 0 => ![1, 0, 0] | 1 => ![0, 1, 0] | 2 => ![0, 0, 1] | 3 => ![-1, 0, 0] | 4 => ![0, -1, 0] | _ => ![0, 0, -1]
lemma adj_dir : Adj v y ↔ ∃ j < 6, v + dir j = y := by
  simp only [Nat.exists_lt_succ_right, site_ext, Pi.add_apply]; simp [dir, adj_iff]; /-> ⊢ (v 0 - y 0).natAbs + (v 1 - y 1).natAbs + (v 2 - y 2).natAbs = 1 ↔ ((((v 0 + 1 = y 0 ∧ v 1 = y 1 ∧ v 2 = y 2 ∨ v 0 = y 0 ∧ v 1 + 1 = y 1 ∧ v 2 = y 2) ∨ v 0 = y 0 ∧ v 1 = y 1 ∧ v 2 + 1 = y 2) ∨ v 0 + -1 = y 0 ∧ v 1 = y 1 ∧ v 2 = y 2) ∨ v 0 = y 0 ∧ v 1 + -1 = y 1 ∧ v 2 = y 2) ∨ v 0 = y 0 ∧ v 1 = y 1 ∧ v 2 + -1 = y 2 -/ omega
lemma dir_inj : ∀ i < 6, ∀ j < 6, dir i = dir j → i = j := by decide
@[to_additive] lemma prod_nb {M : Type} [CommMonoid M] (f : Site → M) : ∏ y ∈ nb v, f y = ∏ j ∈ range 6, f (v + dir j) := by
  rw [show nb v = (range 6).image (v + dir ·) by ext; simp [adj_dir], prod_image]
  --> ⊢ Set.InjOn (fun x => v + dir x) ↑(range 6)
  exact fun i hi j hj h => dir_inj i (by simpa using hi) j (by simpa using hj) (by simpa using h)
lemma card_nb : #(nb v) = 6 := by rw [card_eq_sum_ones, sum_nb]; /-> ⊢ ∑ j ∈ range 6, 1 = 6 -/ rfl

def Arcs (A : Finset Site) : Finset (Site × Site) := (A ×ˢ A).filter fun e => Adj e.1 e.2
def Edges (A : Finset Site) : Finset (Site × Site) := (A ×ˢ A).filter fun e => Up e.1 e.2
@[simp, grind =] lemma mem_Arcs {e} : e ∈ Arcs A ↔ e.1 ∈ A ∧ e.2 ∈ A ∧ Adj e.1 e.2 := by simp [Arcs, and_assoc]
@[simp, grind =] lemma mem_Edges {e} : e ∈ Edges A ↔ e.1 ∈ A ∧ e.2 ∈ A ∧ Up e.1 e.2 := by simp [Edges, and_assoc]
lemma both_Edges : both (Edges A) = Arcs A := by ext; simp [adj_up]; /-> a✝ : Site × Site  ⊢ a✝.1 ∈ A ∧ a✝.2 ∈ A ∧ Up a✝.1 a✝.2 ∨ a✝.2 ∈ A ∧ a✝.1 ∈ A ∧ Up a✝.2 a✝.1 ↔ a✝.1 ∈ A ∧ a✝.2 ∈ A ∧ (Up a✝.1 a✝.2 ∨ Up a✝.2 a✝.1) -/ tauto
lemma Edges_sub : Edges A ⊆ A ×ˢ A := filter_subset _ _
lemma Arcs_sub : Arcs A ⊆ A ×ˢ A := filter_subset _ _

@[to_additive] lemma prod_Arcs {M : Type} [CommMonoid M] (f : Site × Site → M) :
    ∏ e ∈ Arcs A, f e = ∏ v ∈ A, ∏ y ∈ A with Adj v y, f (v, y) := by
  simp only [Arcs, prod_filter, prod_product]
@[to_additive] lemma prod_Edges {M : Type} [CommMonoid M] (f : Site × Site → M) :
    ∏ e ∈ Edges A, (f e * f e.swap) = ∏ e ∈ Arcs A, f e := by
  rw [← both_Edges, both, prod_union, prod_image Prod.swap_injective.injOn, prod_mul_distrib]
  --> ⊢ Disjoint (Edges A) (image Prod.swap (Edges A))
  simp only [disjoint_right, forall_mem_image]
  --> ⊢ ∀ ⦃x : Site × Site⦄, x ∈ Edges A → x.swap ∉ Edges A
  exact fun e h k => (mem_Edges.1 h).2.2.asymm (mem_Edges.1 k).2.2

def deg (A : Finset Site) (v : Site) : ℕ := #(A.filter (Adj v))
lemma deg_add : deg A v + #(nb v \ A) = 6 := by
  rw [← card_nb (v := v), ← card_inter_add_card_sdiff (nb v) A, deg]; congr 2; /-> ⊢ filter (Adj v) A = nb v ∩ A -/ grind

irreducible_def th : ℝ := 0.508660391642004136463842965898413995324406435756
def eps : ℝ := 2 * th - 1
def lam : ℝ := (2 - 3 * th) / th
def gh : ℝ := eps / th ^ 6
lemma th_mem : 0.50866 < th ∧ th < 0.50867 := by norm_num [th_def]
lemma eps_mem : 0.01732 < eps ∧ eps < 0.017321 := by norm_num [eps, th_def]
lemma lam_mem : 0.93189 < lam ∧ lam < 0.9319 := by norm_num [lam, th_def]
lemma gh_mem : 1 - 2e-44 < gh ∧ gh < 1 - 1e-44 := by norm_num [gh, eps, th_def]
lemma th_pos : 0 < th := by linarith [th_mem.1]
lemma eps_pos : 0 < eps := by linarith [eps_mem.1]
lemma eps1_pos : 0 < 1 - eps := by linarith [eps_mem.2]
lemma lam_pos : 0 < lam := by linarith [lam_mem.1]
lemma gh_pos : 0 < gh := by linarith [gh_mem.1]
lemma gh_lt : gh < 1 := by linarith [gh_mem.2]

def beta (A : Finset Site) (v : Site) : ℝ := eps / th ^ deg A v
lemma beta_eq : beta A v = gh * th ^ #(nb v \ A) := by
  have := th_pos
  --> this : 0 < th
  rw [beta, gh, ← deg_add (A := A) (v := v), pow_add]; /-> ⊢ eps / th ^ deg A v = eps / (th ^ deg A v * th ^ #(nb v \ A)) * th ^ #(nb v \ A) -/ field_simp
lemma beta_pos : 0 < beta A v := div_pos eps_pos (pow_pos th_pos _)
lemma beta_le : beta A v ≤ gh := beta_eq ▸ mul_le_of_le_one_right gh_pos.le (pow_le_one₀ th_pos.le (by linarith [th_mem.2]))
lemma beta_le_one : beta A v ≤ 1 := beta_le.trans gh_lt.le
lemma pbeta_pos : 0 < ∏ v ∈ S, beta A v := prod_pos fun _ _ => beta_pos
lemma pbeta_le (h : S.Nonempty) : ∏ v ∈ S, beta A v ≤ gh :=
  (prod_le_prod (fun _ _ => beta_pos.le) fun _ _ => beta_le).trans
    ((prod_const _).trans_le (pow_le_of_le_one gh_pos.le gh_lt.le h.card_ne_zero))
lemma pbeta_le_one : ∏ v ∈ S, beta A v ≤ 1 := prod_le_one (fun _ _ => beta_pos.le) fun _ _ => beta_le_one

/-- The random cluster sum. The sites of `I` are not rooted, and the pairs of `X` are connected. -/
def YY (A I : Finset Site) (X : Finset (Site × Site)) : ℝ := ∑ ω ∈ (Edges A).powerset,
  ind (∀ e ∈ X, Reach (both ω) e.1 e.2) * CP A (both ω) fun C => ∏ v ∈ C, ind (v ∉ I) - ∏ v ∈ C, beta A v

def rooted (A : Finset Site) (ω : Finset (Site × Site)) : ℝ := CP A (both ω) fun C => 1 - ∏ v ∈ C, beta A v
lemma YY_eq : YY A ∅ ∅ = ∑ ω ∈ (Edges A).powerset, rooted A ω := by simp [YY, rooted]
lemma rooted_pos {ω} : 0 < rooted A ω := prod_pos (forall_mem_image.2 fun x hx =>
  sub_pos.2 ((pbeta_le ⟨x, by simpa⟩).trans_lt gh_lt))
lemma YY_pos : 0 < YY A ∅ ∅ := YY_eq ▸ sum_pos (fun _ _ => rooted_pos) (powerset_nonempty _)

def Iso (σ : Site ≃ Site) : Prop := ∀ x y, Adj (σ x) (σ y) ↔ Adj x y
lemma iso_add (t : Site) : Iso (Equiv.addRight t) := by simp [Iso, Adj]

section
variable {V : Type} {σ : V ≃ V} {A B : Finset V}
def mv (σ : V ≃ V) (A : Finset V) : Finset V := A.map σ.toEmbedding
@[simp] lemma mem_mv {x} : x ∈ mv σ A ↔ σ.symm x ∈ A := mem_map_equiv
@[simp] lemma card_mv : #(mv σ A) = #A := card_map _
@[simp] lemma mv_empty : mv σ ∅ = ∅ := rfl
@[simp] lemma mv_single {x} : mv σ {x} = {σ x} := rfl
@[simp] lemma mv_sub : mv σ A ⊆ mv σ B ↔ A ⊆ B := map_subset_map
@[to_additive] lemma prod_mv {M : Type} [CommMonoid M] (f : V → M) : ∏ x ∈ mv σ A, f x = ∏ x ∈ A, f (σ x) := prod_map ..
lemma sum_powerset_mv (f : Finset V → ℝ) : ∑ S ∈ (mv σ A).powerset, f S = ∑ S ∈ A.powerset, f (mv σ S) :=
  (sum_equiv σ.finsetCongr (by simp [mv]) fun _ _ => rfl).symm
lemma mob_mv [DecidableEq V] (f : Finset V → ℝ) : mob (fun A => f (mv σ A)) B = mob f (mv σ B) :=
  mob_unique (fun B => mob f (mv σ B)) fun A _ => by rw [← sum_powerset_mv, sum_mob]
lemma prt_mv [DecidableEq V] (f : Finset V → ℝ) (p) : prt (mv σ B) p f = prt B (fun A => p (mv σ A)) fun A => f (mv σ A) := by
  simp only [prt, sum_powerset_mv, mob_mv]
end

end
end CS

end

section -- T.Cnt

open Finset Filter Topology
namespace CS
noncomputable section
variable {x y z u v : Site} {A B S : Finset Site} {n : ℕ}

lemma mem_cube : x ∈ cube n ↔ ∀ i, 0 ≤ x i ∧ x i < n := by simp [Problem.cube]
@[simp] lemma card_cube : #(cube n) = n ^ 3 := by simp [Problem.cube]

lemma cube_sc : SC (cube n) (both (Edges (cube n))) := by
  suffices ∀ k : ℕ, ∀ x ∈ cube n, x 0 + x 1 + x 2 = k → Reach (both (Edges (cube n))) x 0 by
    --> this : ∀ (k : ℕ), ∀ x ∈ cube n, x 0 + x 1 + x 2 = ↑k → Reach (both (Edges (cube n))) x 0
    have e x (hx : x ∈ cube n) := this (x 0 + x 1 + x 2).toNat x hx (by rw [mem_cube, all3] at hx; /-> x : Site;  hx : (0 ≤ x 0 ∧ x 0 < ↑n) ∧ (0 ≤ x 1 ∧ x 1 < ↑n) ∧ 0 ≤ x 2 ∧ x 2 < ↑n  ⊢ x 0 + x 1 + x 2 = ↑(x 0 + x 1 + x 2).toNat -/ omega)
    --> e : ∀ x ∈ cube n, Reach (both (Edges (cube n))) x 0
    exact fun x hx y hy => (e x hx).trans (e y hy).symm
  intro k
  --> k : ℕ
  induction k with
  --> ⊢ ∀ x ∈ cube n, x 0 + x 1 + x 2 = ↑0 → Reach (both (Edges (cube n))) x 0
  | zero => intro x hx e; rw [mem_cube, all3] at hx; /-> x : Site;  hx : (0 ≤ x 0 ∧ x 0 < ↑n) ∧ (0 ≤ x 1 ∧ x 1 < ↑n) ∧ 0 ≤ x 2 ∧ x 2 < ↑n;  e : x 0 + x 1 + x 2 = ↑0 -/ simp [show x = 0 by simp [site_ext]; /-> ⊢ x 0 = 0 ∧ x 1 = 0 ∧ x 2 = 0 -/ omega]
  | succ k ih =>
    --> ih : ∀ x ∈ cube n, x 0 + x 1 + x 2 = ↑k → Reach (both (Edges (cube n))) x 0
    --> ⊢ ∀ x ∈ cube n, x 0 + x 1 + x 2 = ↑(k + 1) → Reach (both (Edges (cube n))) x 0
    intro x hx e
    --> x : Site;  hx : x ∈ cube n;  e : x 0 + x 1 + x 2 = ↑(k + 1)
    obtain ⟨i, a, b⟩ : ∃ i, let y := x - Pi.single i 1; y ∈ cube n ∧ y 0 + y 1 + y 2 = k := by
      simp [mem_cube, all3, ex3] at hx ⊢; /-> hx : (0 ≤ x 0 ∧ x 0 < ↑n) ∧ (0 ≤ x 1 ∧ x 1 < ↑n) ∧ 0 ≤ x 2 ∧ x 2 < ↑n  ⊢ ((1 ≤ x 0 ∧ x 0 ≤ ↑n) ∧ (0 ≤ x 1 ∧ x 1 < ↑n) ∧ 0 ≤ x 2 ∧ x 2 < ↑n) ∧ x 0 - 1 + x 1 + x 2 = ↑k ∨ ((0 ≤ x 0 ∧ x 0 < ↑n) ∧ (1 ≤ x 1 ∧ x 1 ≤ ↑n) ∧ 0 ≤ x 2 ∧ x 2 < ↑n) ∧ x 0 + (x 1 - 1) + x 2 = ↑k ∨ ((0 ≤ x 0 ∧ x 0 < ↑n) ∧ (0 ≤ x 1 ∧ x 1 < ↑n) ∧ 1 ≤ x 2 ∧ x 2 ≤ ↑n) ∧ x 0 + x 1 + (x 2 - 1) = ↑k -/ omega
    exact .trans (.single (mem_both.2 (.inr (mem_Edges.2 ⟨a, hx, i, by simp⟩)))) (ih _ a b)

def conn (A : Finset Site) : ℝ := ∑ ω ∈ (Edges A).powerset, ind (SC A (both ω))

lemma count_eq (h : 0 < n) : (Problem.count n : ℝ) = conn (cube n) := by
  classical
  simp only [conn, ind_eq, sum_boole]
  --> ⊢ ↑(Problem.count n) = ↑(#({x ∈ (Edges (cube n)).powerset | SC (cube n) (both x)}))
  rw [← Nat.card_eq_finsetCard, Nat.cast_inj]
  --> ⊢ Problem.count n = Nat.card ↥({x ∈ (Edges (cube n)).powerset | SC (cube n) (both x)})
  let g (ω : Finset (Site × Site)) : SimpleGraph (cube n) := .fromRel fun x y => (x.1, y.1) ∈ ω
  have : Nonempty (cube n) := ⟨0, by simp [mem_cube, h]⟩
  have c ω (hω : ω ⊆ Edges (cube n)) : (g ω).Connected ↔ SC (cube n) (both ω) := by
    refine ⟨fun k x hx y hy => ?_, fun k => ⟨fun x y => ?_⟩⟩
    --> k : (g ω).Connected;  x : Site;  hx : x ∈ cube n;  y : Site;  hy : y ∈ cube n  ⊢ Reach (both ω) x y
    · have l a b (p : (g ω).Walk a b) : Reach (both ω) a.1 b.1 := by
        induction p with
        --> ⊢ Reach (both ω) ↑u✝ ↑u✝
        | nil => simp
        --> h : (g ω).Adj u✝ v✝;  p✝ : (g ω).Walk v✝ w✝;  ih : Reach (both ω) ↑v✝ ↑w✝  ⊢ Reach (both ω) ↑u✝ ↑w✝
        | cons h _ ih => exact .trans (.single (mem_both.2 h.2)) ih
      exact (k ⟨x, hx⟩ ⟨y, hy⟩).elim (l _ _)
    --> k : SC (cube n) (both ω);  x y : ↥(cube n)  ⊢ (g ω).Reachable x y
    · refine (k x x.2 y y.2).closed (fun y => ∀ h, (g ω).Reachable x ⟨y, h⟩) (fun a b e r hb => ?_) (fun _ => .rfl) y.2
      --> a b : Site;  e : (a, b) ∈ both ω;  r : ∀ (h : a ∈ cube n), (g ω).Reachable x ⟨a, h⟩;  hb : b ∈ cube n
      --> ⊢ (g ω).Reachable x ⟨b, hb⟩
      have l := mem_Arcs.1 (both_Edges ▸ both_mono hω e)
      --> l : (a, b).1 ∈ cube n ∧ (a, b).2 ∈ cube n ∧ Adj (a, b).1 (a, b).2
      exact (r l.1).trans (SimpleGraph.Adj.reachable ⟨by rintro ⟨⟩; simp at l, mem_both.1 e⟩)
  symm; unfold Problem.count
  --> ⊢ … = Nat.card { G // G ≤ Problem.grid n ∧ G.Connected }
  fapply Nat.card_eq_of_bijective
  --> ⊢ ↥({x ∈ (Edges (cube n)).powerset | SC (cube n) (both x)}) → { G // G ≤ Problem.grid n ∧ G.Connected }
  refine fun ω => ⟨g ω.1, ?_⟩
  on_goal 2 => constructor
  --> ω : ↥({x ∈ (Edges (cube n)).powerset | SC (cube n) (both x)})
  --> ⊢ g ↑ω ≤ Problem.grid n ∧ (g ↑ω).Connected
  · have ⟨a, b⟩ := mem_filter.1 ω.2
    --> a : ↑ω ∈ (Edges (cube n)).powerset;  b : SC (cube n) (both ↑ω)
    rw [mem_powerset] at a
    --> a : ↑ω ⊆ Edges (cube n)
    exact ⟨fun x y k => ⟨k.1, k.2.imp (fun l => (mem_Edges.1 (@a (x, y) l)).2.2) fun l => (mem_Edges.1 (@a (y, x) l)).2.2⟩, (c _ a).2 b⟩
  --> ⊢ Function.Injective fun ω => ⟨g ↑ω, ⋯⟩
  · have k ω η (a : ω ⊆ Edges (cube n)) (b : η ⊆ Edges (cube n)) (e : g ω = g η) : ω ⊆ η := fun (x, y) l => by
      --> ω η : Finset (Site × Site);  a : ω ⊆ Edges (cube n);  b : η ⊆ Edges (cube n);  e : g ω = g η
      --> x✝ : Site × Site;  x y : Site;  l : (x, y) ∈ ω  ⊢ (x, y) ∈ η
      obtain ⟨hx, hy, u⟩ := mem_Edges.1 (a l)
      --> hx : (x, y).1 ∈ cube n;  hy : (x, y).2 ∈ cube n;  u : Up (x, y).1 (x, y).2
      have : (g η).Adj ⟨x, hx⟩ ⟨y, hy⟩ := e ▸ ⟨by rintro ⟨⟩; exact u.asymm u, .inl l⟩
      exact this.2.resolve_right fun m => u.asymm (mem_Edges.1 (b m)).2.2
    rintro ⟨ω, a⟩ ⟨η, b⟩ e
    --> ω : Finset (Site × Site);  a : ω ∈ {x ∈ (Edges (cube n)).powerset | SC (cube n) (both x)}
    --> η : Finset (Site × Site);  b : η ∈ {x ∈ (Edges (cube n)).powerset | SC (cube n) (both x)}
    --> e : (fun ω => ⟨g ↑ω, ⋯⟩) ⟨ω, a⟩ = (fun ω => ⟨g ↑ω, ⋯⟩) ⟨η, b⟩  ⊢ ⟨ω, a⟩ = ⟨η, b⟩
    simp at a b e ⊢
    --> a : ω ⊆ Edges (cube n) ∧ SC (cube n) (both ω);  b : η ⊆ Edges (cube n) ∧ SC (cube n) (both η)
    --> e : g ω = g η  ⊢ ω = η
    exact (k _ _ a.1 b.1 e).antisymm (k _ _ b.1 a.1 e.symm)
  --> ⊢ Function.Surjective fun ω => ⟨g ↑ω, ⋯⟩
  · rintro ⟨G, a, b⟩
    --> G : SimpleGraph ↥(cube n);  a : G ≤ Problem.grid n;  b : G.Connected
    --> ⊢ ∃ a_1, (fun ω => ⟨g ↑ω, ⋯⟩) a_1 = ⟨G, ⋯⟩
    have e : g {e ∈ Edges (cube n) | ∃ h k, G.Adj ⟨e.1, h⟩ ⟨e.2, k⟩} = G := by
      ext x y
      --> x y : ↥(cube n)  ⊢ (g …).Adj x y ↔ G.Adj x y
      have : G.Adj x y → x ≠ y ∧ (Up x y ∨ Up y x) := @a x y
      simp [g, G.adj_comm y x]; clear c; /-> ⊢ ¬x = y ∧ (Up ↑x ↑y ∧ G.Adj x y ∨ Up ↑y ↑x ∧ G.Adj x y) ↔ G.Adj x y -/ tauto
    rw [← e, c _ (filter_subset ..)] at b
    --> b : SC (cube n) (both ({e ∈ Edges (cube n) | ∃ (h : e.1 ∈ cube n) (k : e.2 ∈ cube n), G.Adj ⟨e.1, h⟩ ⟨e.2, k⟩}))
    exact ⟨⟨_, mem_filter.2 ⟨mem_powerset.2 (filter_subset ..), b⟩⟩, Subtype.ext e⟩

lemma conn_le (h : A.Nonempty) : conn A * (1 - gh) ≤ YY A ∅ ∅ := by
  rw [YY_eq, conn, sum_mul]
  --> ⊢ ∑ i ∈ (Edges A).powerset, ind (SC A (both i)) * (1 - gh) ≤ ∑ ω ∈ (Edges A).powerset, rooted A ω
  refine sum_le_sum fun ω _ => ?_
  --> ω : Finset (Site × Site);  x✝ : ω ∈ (Edges A).powerset  ⊢ ind (SC A (both ω)) * (1 - gh) ≤ rooted A ω
  by_cases s : SC A (both ω)
  --> s : SC A (both ω)
  · rw [ind_pos s, rooted, CP_conn h s]; /-> ⊢ 1 * (1 - gh) ≤ 1 - ∏ v ∈ A, beta A v -/ linarith [pbeta_le (A := A) h]
  --> s : ¬SC A (both ω)
  · simp [s, rooted_pos.le]

lemma sum_CP_le {δ : ℝ} (h0 : 0 < δ) (h1 : δ ≤ 1) (h : A.Nonempty) (E) (hE : E ⊆ A ×ˢ A) (X) (s : SC A (both (E ∪ X))) :
    ∑ ω ∈ E.powerset, CP A (both (ω ∪ X)) (fun _ => δ) ≤ (1 + δ) ^ #E * ∑ ω ∈ E.powerset, ind (SC A (both (ω ∪ X))) := by
  induction E using Finset.induction generalizing X with
  --> hE : ∅ ⊆ A ×ˢ A;  s : SC A (both (∅ ∪ X))
  --> ⊢ (∑ ω ∈ ∅.powerset, CP A (both (ω ∪ X)) fun x => δ) ≤ (1 + δ) ^ #∅ * ∑ ω ∈ ∅.powerset, ind (SC A (both (ω ∪ X)))
  | empty => simp at s; /-> s : SC A (both X) -/ simp [s, CP_conn h s, h1]
  | insert e E he ih =>
    --> e : Site × Site;  he : e ∉ E
    --> ih : E ⊆ A ×ˢ A → ∀ (X : Finset (Site × Site)), SC A (both (E ∪ X)) → (∑ ω ∈ E.powerset, CP A (both (ω ∪ X)) fun x => δ) ≤ (1 + δ) ^ #E * ∑ ω ∈ E.powerset, ind (SC A (both (ω ∪ X)))
    --> hE : insert e E ⊆ A ×ˢ A;  s : SC A (both (insert e E ∪ X))
    --> ⊢ (∑ ω ∈ (insert e E).powerset, CP A (both (ω ∪ X)) fun x => δ) ≤ (1 + δ) ^ #(insert e E) * ∑ ω ∈ (insert e E).powerset, ind (SC A (both (ω ∪ X)))
    obtain ⟨u, v⟩ := e
    --> u v : Site;  he : (u, v) ∉ E;  hE : insert (u, v) E ⊆ A ×ˢ A;  s : SC A (both (insert (u, v) E ∪ X))
    --> ⊢ (∑ ω ∈ (insert (u, v) E).powerset, CP A (both (ω ∪ X)) fun x => δ) ≤ (1 + δ) ^ #(insert (u, v) E) * ∑ ω ∈ (insert (u, v) E).powerset, ind (SC A (both (ω ∪ X)))
    rw [insert_subset_iff, mem_product] at hE
    --> hE : ((u, v).1 ∈ A ∧ (u, v).2 ∈ A) ∧ E ⊆ A ×ˢ A
    have a := ih hE.2 (insert (u, v) X) (by simpa using s)
    --> a : (∑ ω ∈ E.powerset, CP A (both (ω ∪ insert (u, v) X)) fun x => δ) ≤ (1 + δ) ^ #E * ∑ ω ∈ E.powerset, ind (SC A (both (ω ∪ insert (u, v) X)))
    simp only [sum_powerset_insert he, card_insert_of_notMem he, insert_union, union_insert] at a s ⊢
    --> a : (∑ x ∈ E.powerset, CP A (both (insert (u, v) (x ∪ X))) fun x => δ) ≤ (1 + δ) ^ #E * ∑ x ∈ E.powerset, ind (SC A (both (insert (u, v) (x ∪ X))))
    --> s : SC A (both (insert (u, v) (E ∪ X)))
    --> ⊢ ((∑ ω ∈ E.powerset, CP A (both (ω ∪ X)) fun x => δ) + ∑ x ∈ E.powerset, CP A (both (insert (u, v) (x ∪ X))) fun x => δ) ≤ (1 + δ) ^ (#E + 1) * (∑ ω ∈ E.powerset, ind (SC A (both (ω ∪ X))) + ∑ x ∈ E.powerset, ind (SC A (both (insert (u, v) (x ∪ X)))))
    grw [pow_succ', mul_assoc, mul_add, ← a]
    --> ⊢ … ≤ (1 + δ) * ((1 + δ) ^ #E * … + ∑ x ∈ E.powerset, CP A (both (insert (u, v) (x ∪ X))) fun x => δ)
    have p : 0 ≤ ∑ ω ∈ E.powerset, CP A (both (insert (u, v) (ω ∪ X))) fun _ => δ := by unfold CP; /-> ⊢ 0 ≤ ∑ ω ∈ E.powerset, ∏ C ∈ image (cl A (both (insert (u, v) (ω ∪ X)))) A, (fun x => δ) C -/ positivity
    --> p : 0 ≤ ∑ ω ∈ E.powerset, CP A (both (insert (u, v) (ω ∪ X))) fun x => δ
    by_cases r : Reach (both (E ∪ X)) u v
    --> r : Reach (both (E ∪ X)) u v
    · grw [ih hE.2 X fun x hx y hy => (s x hx y hy).lift fun a b k => ?_]
      --> ⊢ … ≤ (1 + δ) * ((1 + δ) ^ #E * ∑ ω ∈ E.powerset, ind (SC A (both (ω ∪ X))) + ∑ x ∈ E.powerset, CP A (both (insert (u, v) (x ∪ X))) fun x => δ)
      · exact le_mul_of_one_le_left (by positivity) (by linarith)
      --> x : Site;  hx : x ∈ A;  y : Site;  hy : y ∈ A;  a b : Site;  k : (a, b) ∈ both (insert (u, v) (E ∪ X))
      --> ⊢ Reach (both (E ∪ X)) a b
      · rw [both_insert, mem_insert, mem_insert] at k
        --> k : (a, b) = (u, v) ∨ (a, b) = (v, u) ∨ (a, b) ∈ both (E ∪ X)
        rcases k with ⟨⟨⟩⟩ | ⟨⟨⟩⟩ | k
        --> a : (∑ x ∈ E.powerset, CP A (both (insert (u, v) (x ∪ X))) fun x => δ) ≤ (1 + δ) ^ #E * ∑ x ∈ E.powerset, ind (SC A (both (insert (u, v) (x ∪ X))))
        --> ⊢ Reach (both (E ∪ X)) u v
        exacts [r, r.symm, .single k]
    --> r : ¬Reach (both (E ∪ X)) u v
    · rw [sum_congr rfl fun ω hω => CP_merge (tc_both (ω ∪ X)) hE.1.1 hE.1.2
        (fun k => r (k.mono (both_mono (union_subset_union_left (mem_powerset.1 hω))))) δ, mul_add]
      --> ⊢ ((∑ ω ∈ E.powerset, δ * CP A (insert ((u, v).1, (u, v).2) (insert ((u, v).2, (u, v).1) (both (ω ∪ X)))) fun x => δ) + …) ≤ (1 + δ) * ((1 + δ) ^ #E * …) + (1 + δ) * …
      refine le_add_of_nonneg_of_le (by positivity) ?_
      --> ⊢ ((∑ ω ∈ E.powerset, δ * CP A (insert ((u, v).1, (u, v).2) (insert ((u, v).2, (u, v).1) (both (ω ∪ X)))) fun x => δ) + ∑ x ∈ E.powerset, CP A (both (insert (u, v) (x ∪ X))) fun x => δ) ≤ (1 + δ) * ∑ x ∈ E.powerset, CP A (both (insert (u, v) (x ∪ X))) fun x => δ
      simp only [← both_insert, ← mul_sum]; /-> ⊢ ((δ * ∑ i ∈ E.powerset, CP A (both (insert (u, v) (i ∪ X))) fun x => δ) + ∑ i ∈ E.powerset, CP A (both (insert (u, v) (i ∪ X))) fun x => δ) ≤ (1 + δ) * ∑ i ∈ E.powerset, CP A (both (insert (u, v) (i ∪ X))) fun x => δ -/ linarith

lemma sum_out : ∑ v ∈ A, #(nb v \ A) + 2 * #(Edges A) = 6 * #A := by
  have a := (sum_Edges (A := A) fun _ => 1).trans (sum_Arcs _)
  --> a : ∑ e ∈ Edges A, (1 + 1) = ∑ v ∈ A, ∑ y ∈ A with Adj v y, 1
  have b := sum_congr (s₁ := A) rfl fun v _ => @deg_add v A
  --> b : ∑ v ∈ A, (deg A v + #(nb v \ A)) = ∑ v ∈ A, 6
  simp [sum_add_distrib, deg] at a b; /-> a : #(Edges A) * 2 = ∑ x ∈ A, #({y ∈ A | Adj x y});  b : ∑ x ∈ A, #(filter (Adj x) A) + ∑ x ∈ A, #(nb x \ A) = #A * 6 -/ linarith

lemma YY_le {δ : ℝ} (h0 : 0 < δ) (h1 : δ ≤ 1) (h : A.Nonempty) (s : SC A (both (Edges A))) :
    YY A ∅ ∅ ≤ Real.exp δ ^ #(Edges A) * conn A * Real.exp (((7 - gh) * #A - 2 * #(Edges A)) / δ) := by
  have p (C : Finset Site) : 1 - ∏ v ∈ C, beta A v ≤ ∑ v ∈ C, (1 - beta A v) := by
    induction C using Finset.induction with
    --> ⊢ 1 - ∏ v ∈ ∅, beta A v ≤ ∑ v ∈ ∅, (1 - beta A v)
    | empty => simp
    --> v : Site;  hv : v ∉ C;  ih : 1 - ∏ v ∈ C, beta A v ≤ ∑ v ∈ C, (1 - beta A v)
    --> ⊢ 1 - ∏ v ∈ insert v C, beta A v ≤ ∑ v ∈ insert v C, (1 - beta A v)
    | insert v C hv ih => rw [prod_insert hv, sum_insert hv]; /-> ⊢ 1 - beta A v * ∏ x ∈ C, beta A x ≤ 1 - beta A v + ∑ x ∈ C, (1 - beta A x) -/ nlinarith [@pbeta_le_one A C, @beta_le_one v A]
  have a ω B : CP B (both ω) (fun C => 1 - ∏ v ∈ C, beta A v) ≤ CP B (both ω) (fun _ => δ) * Real.exp ((∑ v ∈ B, (1 - beta A v)) / δ) := by
    induction B using (tc_both ω).induct with
    --> ⊢ (CP ∅ (both ω) fun C => 1 - ∏ v ∈ C, beta A v) ≤ (CP ∅ (both ω) fun x => δ) * Real.exp ((∑ v ∈ ∅, (1 - beta A v)) / δ)
    | empty => simp
    | step C B n c s ih =>
      --> C : Finset Site;  n : C.Nonempty;  c : SC C (both ω);  s : Sep (both ω) C B
      --> ih : (CP B (both ω) fun C => 1 - ∏ v ∈ C, beta A v) ≤ (CP B (both ω) fun x => δ) * Real.exp ((∑ v ∈ B, (1 - beta A v)) / δ)
      --> ⊢ (CP (C ∪ B) (both ω) fun C => 1 - ∏ v ∈ C, beta A v) ≤ (CP (C ∪ B) (both ω) fun x => δ) * Real.exp ((∑ v ∈ C ∪ B, (1 - beta A v)) / δ)
      simp only [CP_union (tc_both ω) s, CP_conn n c, sum_union s.disj, add_div, Real.exp_add]
      --> ⊢ ((1 - ∏ v ∈ C, beta A v) * CP B (both ω) fun C => 1 - ∏ v ∈ C, beta A v) ≤ (δ * CP B (both ω) fun x => δ) * (Real.exp ((∑ v ∈ C, (1 - beta A v)) / δ) * Real.exp ((∑ v ∈ B, (1 - beta A v)) / δ))
      rw [mul_mul_mul_comm]
      --> ⊢ … ≤ δ * … * ((CP B (both ω) fun x => δ) * …)
      refine mul_le_mul ((p C).trans ?_) ih (prod_nonneg fun _ _ => sub_nonneg.2 pbeta_le_one) (by positivity)
      --> ⊢ ∑ v ∈ C, (1 - beta A v) ≤ δ * Real.exp ((∑ v ∈ C, (1 - beta A v)) / δ)
      grw [← div_le_iff₀' h0, ← Real.add_one_le_exp]; /-> ⊢ (∑ v ∈ C, (1 - beta A v)) / δ ≤ (∑ v ∈ C, (1 - beta A v)) / δ + 1 -/ simp
  --> a : ∀ (ω : Finset (Site × Site)) (B : Finset Site), (CP B (both ω) fun C => 1 - ∏ v ∈ C, beta A v) ≤ (CP B (both ω) fun x => δ) * Real.exp ((∑ v ∈ B, (1 - beta A v)) / δ)
  have b : ∑ v ∈ A, (1 - beta A v) ≤ (7 - gh) * #A - 2 * #(Edges A) := by
    have e := congrArg (Nat.cast (R := ℝ)) (@sum_out A)
    --> e : ↑(∑ v ∈ A, #(nb v \ A) + 2 * #(Edges A)) = ↑(6 * #A)
    refine (sum_le_sum (g := fun v => 1 - gh + #(nb v \ A)) fun v _ => ?_).trans (by simp [sum_add_distrib] at e ⊢; /-> e : ∑ x ∈ A, ↑(#(nb x \ A)) + 2 * ↑(#(Edges A)) = 6 * ↑(#A)  ⊢ ↑(#A) - ↑(#A) * gh + ∑ x ∈ A, ↑(#(nb x \ A)) ≤ (7 - gh) * ↑(#A) - 2 * ↑(#(Edges A)) -/ linarith)
    --> v : Site;  x✝ : v ∈ A  ⊢ 1 - beta A v ≤ 1 - gh + ↑(#(nb v \ A))
    rcases Nat.eq_zero_or_pos #(nb v \ A) with k | k
    --> k : #(nb v \ A) = 0
    · simp only [beta_eq, k]; /-> ⊢ 1 - gh * th ^ 0 ≤ 1 - gh + ↑0 -/ simp
    --> k : #(nb v \ A) > 0
    · linarith [(Nat.one_le_cast (α := ℝ)).2 k, gh_lt, @beta_pos v A]
  have c := sum_CP_le h0 h1 h _ Edges_sub ∅ (by simpa)
  --> c : (∑ ω ∈ (Edges A).powerset, CP A (both (ω ∪ ∅)) fun x => δ) ≤ (1 + δ) ^ #(Edges A) * ∑ ω ∈ (Edges A).powerset, ind (SC A (both (ω ∪ ∅)))
  simp only [union_empty] at c
  --> c : (∑ x ∈ (Edges A).powerset, CP A (both x) fun x => δ) ≤ (1 + δ) ^ #(Edges A) * ∑ x ∈ (Edges A).powerset, ind (SC A (both x))
  rw [YY_eq]
  --> ⊢ ∑ ω ∈ (Edges A).powerset, rooted A ω ≤ …
  refine (sum_le_sum fun ω _ => a ω A).trans ?_
  --> ⊢ ∑ i ∈ (Edges A).powerset, (CP A (both i) fun x => δ) * Real.exp ((∑ v ∈ A, (1 - beta A v)) / δ) ≤ …
  grw [← sum_mul, c, b, conn, add_comm, Real.add_one_le_exp]

lemma dens {α : Type} (K : Finset α) (f : α → Site) :
    Tendsto (fun n : ℕ => (∑ x ∈ cube n, ind (∀ z ∈ K, x + f z ∈ cube n)) / n ^ 3) atTop (𝓝 1) := by
  obtain ⟨D, hD⟩ : ∃ D : ℕ, ∀ z ∈ K, ∀ i, (f z i).natAbs ≤ D :=
    ⟨_, fun z hz i => le_sup (s := K ×ˢ univ) (f := fun e => (f e.1 e.2).natAbs) (b := (z, i)) (by simpa)⟩
  have := ((tendsto_const_div_atTop_nhds_zero_nat (2 * D : ℝ)).const_sub 1).pow 3
  --> this : Tendsto (fun x => (1 - 2 * ↑D / ↑x) ^ 3) atTop (𝓝 ((1 - 0) ^ 3))
  rw [sub_zero, one_pow] at this
  --> this : Tendsto (fun x => (1 - 2 * ↑D / ↑x) ^ 3) atTop (𝓝 1)
  refine tendsto_of_tendsto_of_tendsto_of_le_of_le' this tendsto_const_nhds ?_ (.of_forall fun n => ?_)
  --> ⊢ ∀ᶠ (b : ℕ) in atTop, (1 - 2 * ↑D / ↑b) ^ 3 ≤ (∑ x ∈ cube b, ind (∀ z ∈ K, x + f z ∈ cube b)) / ↑b ^ 3
  · filter_upwards [eventually_gt_atTop (2 * D)] with n hn
    --> n : ℕ;  hn : 2 * D < n
    --> ⊢ (1 - 2 * ↑D / ↑n) ^ 3 ≤ (∑ x ∈ cube n, ind (∀ z ∈ K, x + f z ∈ cube n)) / ↑n ^ 3
    have p : (0 : ℝ) < n := by norm_cast; /-> ⊢ 0 < n -/ omega
    grw [← sum_le_sum_of_subset_of_nonneg (s := mv (.addRight (D : Site)) (cube (n - 2 * D))) (fun x => by simp [mem_cube]; /-> x : Site  ⊢ (∀ (i : Fin 3), ↑D ≤ x i ∧ x i < ↑(n - 2 * D) + ↑D) → ∀ (i : Fin 3), 0 ≤ x i ∧ x i < ↑n -/ grind)
      fun _ _ _ => ind_nonneg _, sum_congr rfl fun x hx => ind_pos ?_]
    --> ⊢ (1 - 2 * ↑D / ↑n) ^ 3 ≤ (∑ x ∈ mv (Equiv.addRight ↑D) (cube (n - 2 * D)), 1) / ↑n ^ 3
    · simp [hn.le]; field_simp; /-> ⊢ (↑n - 2 * ↑D) ^ 3 ≤ (↑n - 2 * ↑D) ^ 3 -/ rfl
    --> x : Site;  hx : x ∈ mv (Equiv.addRight ↑D) (cube (n - 2 * D))  ⊢ ∀ z ∈ K, x + f z ∈ cube n
    · simp [mem_cube] at hx ⊢; intro z hz i; have := hD z hz i; have := hx i; /-> hx : ∀ (i : Fin 3), ↑D ≤ x i ∧ x i < ↑(n - 2 * D) + ↑D;  z : α;  hz : z ∈ K;  i : Fin 3;  this✝ : (f z i).natAbs ≤ D;  this : ↑D ≤ x i ∧ x i < ↑(n - 2 * D) + ↑D  ⊢ 0 ≤ x i + f z i ∧ x i + f z i < ↑n -/ omega
  --> n : ℕ  ⊢ (∑ x ∈ cube n, ind (∀ z ∈ K, x + f z ∈ cube n)) / ↑n ^ 3 ≤ 1
  · exact div_le_one_of_le₀ ((sum_le_sum fun _ _ => ind_le_one _).trans (by simp)) (by positivity)

lemma edge_dens : Tendsto (fun n : ℕ => (#(Edges (cube n)) : ℝ) / n ^ 3) atTop (𝓝 3) := by
  convert (tendsto_finsetSum (range 6) fun j _ => dens {j} dir).div_const 2 using 2 with n
  --> n : ℕ
  --> ⊢ ↑(#(Edges (cube n))) / ↑n ^ 3 = (∑ c ∈ range 6, (∑ x ∈ cube n, ind (∀ z ∈ {c}, x + dir z ∈ cube n)) / ↑n ^ 3) / 2
  · have a := (sum_Edges (A := cube n) fun _ => (1 : ℝ)).trans (sum_Arcs _)
    --> a : ∑ e ∈ Edges (cube n), (1 + 1) = ∑ v ∈ cube n, ∑ y ∈ cube n with Adj v y, 1
    have b v : ∑ y ∈ cube n with Adj v y, 1 = ∑ j ∈ range 6, ind (v + dir j ∈ cube n) * 1 := by
      rw [← sum_nb fun y => ind (y ∈ cube n) * 1, sum_ind]; congr 1; clear a; /-> ⊢ {y ∈ cube n | Adj v y} = {a ∈ nb v | a ∈ cube n} -/ grind
    simp only [b, mul_one] at a
    --> a : ∑ e ∈ Edges (cube n), (1 + 1) = ∑ x ∈ cube n, ∑ x_1 ∈ range 6, ind (x + dir x_1 ∈ cube n)
    simp only [mem_singleton, forall_eq]
    --> ⊢ ↑(#(Edges (cube n))) / ↑n ^ 3 = (∑ x ∈ range 6, (∑ x_1 ∈ cube n, ind (x_1 + dir x ∈ cube n)) / ↑n ^ 3) / 2
    rw [← sum_div, sum_comm, ← a]; simp; /-> ⊢ ↑(#(Edges (cube n))) / ↑n ^ 3 = (↑(#(Edges (cube n))) + ↑(#(Edges (cube n)))) / ↑n ^ 3 / 2 -/ ring
  --> ⊢ 3 = (∑ c ∈ range 6, 1) / 2
  · norm_num

end
end CS

end

section -- T.Gas

open Finset
namespace CS
noncomputable section

/-- A hard-core polymer gas with activities `-w` and positive partition function. -/
structure Gas (V : Type) [DecidableEq V] where
  Z : Finset V → ℝ
  w : Finset V → ℝ
  Z_pos : ∀ A, 0 < Z A
  Z_empty : Z ∅ = 1
  w_nonneg : ∀ S, 0 ≤ w S
  step : ∀ A x, Z (A \ {x}) = Z A + ∑ S ∈ A.powerset, ind (x ∈ S) * w S * Z (A \ S)

namespace Gas
variable {V : Type} [DecidableEq V] (G : Gas V) {Λ A S T : Finset V}

def rho (S A : Finset V) : ℝ := G.Z (A \ S) / G.Z A
def r (x : V) (A : Finset V) : ℝ := G.rho {x} A - 1
def p (x : V) (A : Finset V) : ℝ := 1 - G.Z A / G.Z (A \ {x})
def F (A : Finset V) : ℝ := -Real.log (G.Z A)

@[simp] lemma Z_ne (A) : G.Z A ≠ 0 := (G.Z_pos A).ne'
lemma rho_gt (S A) : 0 < G.rho S A := div_pos (G.Z_pos _) (G.Z_pos _)
@[simp] lemma rho_empty : G.rho ∅ A = 1 := by simp [rho]
@[simp] lemma rho_empty' : G.rho S ∅ = 1 := by simp [rho]
@[simp] lemma F_empty : G.F ∅ = 0 := by simp [F, G.Z_empty]
lemma rho_union : G.rho (S ∪ T) A = G.rho S A * G.rho T (A \ S) := by
  have := G.Z_ne (A \ S)
  --> this : G.Z (A \ S) ≠ 0
  simp only [rho, sdiff_sdiff_left, sup_eq_union]; /-> ⊢ G.Z (A \ (S ∪ T)) / G.Z A = G.Z (A \ S) / G.Z A * (G.Z (A \ (S ∪ T)) / G.Z (A \ S)) -/ field_simp
lemma p_lt (x A) : G.p x A < 1 := sub_lt_self _ (div_pos (G.Z_pos _) (G.Z_pos _))
lemma rho_p (x A) : G.rho {x} A = (1 - G.p x A)⁻¹ := by simp [p, rho]
lemma r_out {x} (h : x ∉ A) : G.r x A = 0 := by simp [r, rho, sdiff_singleton_eq_erase, h]

lemma r_eq (h : A ⊆ Λ) (x) : G.r x A = ∑ S ∈ Λ.powerset, ind (x ∈ S) * G.w S * (ind (S ⊆ A) * G.rho S A) := by
  rw [r, rho, G.step, add_div, div_self (G.Z_ne A), add_sub_cancel_left, ← sum_sub_ind h, sum_div]
  --> ⊢ ∑ i ∈ Λ.powerset, ind (i ⊆ A) * (ind (x ∈ i) * G.w i * G.Z (A \ i)) / G.Z A = …
  unfold rho; congr! 1; /-> a✝ : x✝ ∈ Λ.powerset  ⊢ ind (x✝ ⊆ A) * (ind (x ∈ x✝) * G.w x✝ * G.Z (A \ x✝)) / G.Z A = ind (x ∈ x✝) * G.w x✝ * (ind (x✝ ⊆ A) * (G.Z (A \ x✝) / G.Z A)) -/ ring

lemma p_eq (h : A ⊆ Λ) (x) :
    G.p x A = ∑ S ∈ Λ.powerset, ind (x ∈ S) * G.w S * (ind (S ⊆ A) * G.rho S (A \ {x})) := by
  have := G.Z_ne A; have := G.Z_ne (A \ {x}); have := G.rho_gt {x} A
  --> this✝¹ : G.Z A ≠ 0;  this✝ : G.Z (A \ {x}) ≠ 0;  this : 0 < G.rho {x} A
  rw [show G.p x A = G.r x A / G.rho {x} A by unfold p r rho; field_simp, G.r_eq h, sum_div]
  --> ⊢ ∑ i ∈ Λ.powerset, ind (x ∈ i) * G.w i * (ind (i ⊆ A) * G.rho i A) / G.rho {x} A = …
  congr! 1 with S
  --> S : Finset V;  a✝ : S ∈ Λ.powerset
  --> ⊢ ind (x ∈ S) * G.w S * (ind (S ⊆ A) * G.rho S A) / G.rho {x} A = …
  by_cases k : x ∈ S <;> simp [k]
  --> k : x ∈ S
  --> ⊢ G.w S * (ind (S ⊆ A) * G.rho S A) / G.rho {x} A = G.w S * (ind (S ⊆ A) * G.rho S (A \ {x}))
  rw [show G.rho S A = G.rho ({x} ∪ S) A by simp [k], rho_union]; /-> ⊢ G.w S * (ind (S ⊆ A) * (G.rho {x} A * G.rho S (A \ {x}))) / G.rho {x} A = … -/ field_simp

lemma iw (q : Prop) (S) : 0 ≤ ind q * G.w S := mul_nonneg (ind_nonneg _) (G.w_nonneg S)

lemma p_pos' (x) (h : ∀ S, Pos (Λ \ {x}) (G.rho S)) : Pos Λ (G.p x) :=
  (Pos.sum _ fun S _ => ((Pos.sub_ind S).mul (h S).sdiff').smul (G.iw _ S)).congr fun A hA => G.p_eq hA x

lemma rho_pos (Λ S : Finset V) : Pos Λ (G.rho S) := by
  induction Λ using Finset.strongInduction generalizing S with | H Λ ih =>
  --> ih : ∀ t ⊂ Λ, ∀ (S : Finset V), Pos t (G.rho S)
  have k x : Pos Λ (G.rho {x}) := by
    by_cases h : x ∈ Λ
    --> h : x ∈ Λ
    · exact ((G.p_pos' x (ih _ (by grind))).inv (G.p_lt x)).congr fun A _ => G.rho_p x A
    --> h : x ∉ Λ
    · exact Pos.one.congr fun A hA => sub_eq_zero.1 (G.r_out fun k => h (hA k))
  induction S using Finset.induction with
  --> ⊢ Pos Λ (G.rho ∅)
  | empty => exact Pos.one.congr (by simp)
  --> x : V;  a✝ : x ∉ S;  h : Pos Λ (G.rho S)  ⊢ Pos Λ (G.rho (insert x S))
  | insert x S _ h => exact ((k x).mul (h.sdiff {x})).congr fun A _ => by rw [insert_eq, rho_union]

lemma rho1_pos (Λ S : Finset V) : Pos Λ fun A => G.rho S A - 1 :=
  ((G.rho_pos Λ S).diff Λ).congr fun A hA => by simp [sdiff_eq_empty_iff_subset.2 hA]
lemma r_pos (Λ x) : Pos Λ (G.r x) := G.rho1_pos Λ {x}
lemma p_pos (Λ x) : Pos Λ (G.p x) := G.p_pos' x (G.rho_pos _)

lemma F_step (x A) : G.F A - G.F (A \ {x}) = -Real.log (1 - G.p x A) := by
  simp [F, p, Real.log_div]; /-> ⊢ -Real.log (G.Z A) + Real.log (G.Z (A \ {x})) = Real.log (G.Z (A \ {x})) - Real.log (G.Z A) -/ ring

lemma pos_of_step {f : Finset V → ℝ} (h0 : 0 ≤ f ∅) (h : ∀ x ∈ Λ, Pos Λ fun A => f A - f (A \ {x})) : Pos Λ f := by
  intro T hT
  --> T : Finset V;  hT : T ⊆ Λ  ⊢ 0 ≤ mob f T
  obtain rfl | ⟨x, hx⟩ := T.eq_empty_or_nonempty
  --> hT : ∅ ⊆ Λ  ⊢ 0 ≤ mob f ∅
  · rwa [mob_empty]
  --> x : V;  hx : x ∈ T
  · simpa [mob_sub, mob_sdiff, hx] using h x (hT hx) T hT

lemma F_pos (Λ) : Pos Λ G.F := pos_of_step (by simp) fun x _ =>
  (((G.p_pos Λ x).log (G.p_lt x)).1.add (G.p_pos Λ x)).congr (by simp [F_step])

lemma rho_split (Λ S : Finset V) : Pos Λ fun A => G.rho S A * ∑ y ∈ S, G.r y A - G.rho S A + 1 := by
  induction S using Finset.induction with
  --> ⊢ Pos Λ fun A => G.rho ∅ A * ∑ y ∈ ∅, G.r y A - G.rho ∅ A + 1
  | empty => exact Pos.zero.congr (by simp)
  | insert x S hx h =>
    --> x : V;  hx : x ∉ S;  h : Pos Λ fun A => G.rho S A * ∑ y ∈ S, G.r y A - G.rho S A + 1
    --> ⊢ Pos Λ fun A => G.rho (insert x S) A * ∑ y ∈ insert x S, G.r y A - G.rho (insert x S) A + 1
    have k := G.r_pos Λ x
    --> k : Pos Λ (G.r x)
    refine (h.add ((G.rho_pos Λ S).mul ((k.diff S).add ((k.sdiff S).mul
      (k.add (Pos.sum S fun y _ => G.r_pos Λ y)))))).congr fun A _ => ?_
    --> A : Finset V;  x✝ : A ⊆ Λ
    --> ⊢ … = G.rho S A * ∑ y ∈ S, G.r y A - G.rho S A + 1 + G.rho S A * (G.r x A - G.r x (A \ S) + G.r x (A \ S) * (G.r x A + ∑ i ∈ S, G.r i A))
    rw [sum_insert hx, insert_eq, union_comm, rho_union]; unfold r; /-> ⊢ G.rho S A * G.rho {x} (A \ S) * (G.rho {x} A - 1 + ∑ x ∈ S, (G.rho {x} A - 1)) - G.rho S A * G.rho {x} (A \ S) + 1 = G.rho S A * ∑ y ∈ S, (G.rho {y} A - 1) - G.rho S A + 1 + G.rho S A * (G.rho {x} A - 1 - (G.rho {x} (A \ S) - 1) + (G.rho {x} (A \ S) - 1) * (G.rho {x} A - 1 + ∑ i ∈ S, (G.rho {i} A - 1))) -/ ring

lemma sum_mem_ind (h : S ⊆ Λ) (f : V → ℝ) : ∑ y ∈ Λ, ind (y ∈ S) * f y = ∑ y ∈ S, f y := by
  rw [sum_ind]; congr 1; /-> ⊢ {a ∈ Λ | a ∈ S} = S -/ grind

lemma F_le (Λ : Finset V) :
    Pos Λ fun A => ∑ S ∈ Λ.powerset, G.w S * ind (S ⊆ A) + 1 / 2 * ∑ y ∈ Λ, G.r y A * G.r y A - G.F A := by
  refine pos_of_step (by simp [r, ind_eq, G.w_nonneg]) fun x hx => ?_
  --> x : V;  hx : x ∈ Λ
  --> ⊢ Pos Λ fun A => … - (∑ S ∈ Λ.powerset, G.w S * ind (S ⊆ A \ {x}) + 1 / 2 * ∑ y ∈ Λ, G.r y (A \ {x}) * G.r y (A \ {x}) - G.F (A \ {x}))
  have hp := G.p_pos Λ x
  --> hp : Pos Λ (G.p x)
  have h1 := (hp.log (G.p_lt x)).2.add (((hp.mul (G.r_pos Λ x)).mul (G.r_pos Λ x)).smul (c := 1 / 2) (by simp))
  --> h1 : Pos Λ fun A => G.p x A ^ 2 / 2 * (1 - G.p x A)⁻¹ - (-Real.log (1 - G.p x A) - G.p x A) + 1 / 2 * (G.p x A * G.r x A * G.r x A)
  have h2 := Pos.sum Λ.powerset fun S _ =>
    ((Pos.sub_ind S).mul ((((G.rho_split Λ S).sdiff {x}).smul (ind_nonneg (x ∈ S))).add
      (((G.rho_pos Λ S).diff {x}).mul (Pos.sum S fun y _ => (G.r_pos Λ y).sdiff {x})))).smul (G.w_nonneg S)
  --> h2 : Pos Λ fun A => ∑ i ∈ Λ.powerset, G.w i * (ind (i ⊆ A) * (ind (x ∈ i) * (G.rho i (A \ {x}) * ∑ y ∈ i, G.r y (A \ {x}) - G.rho i (A \ {x}) + 1) + (G.rho i A - G.rho i (A \ {x})) * ∑ i ∈ i, G.r i (A \ {x})))
  have h3 := (Pos.sum (Λ.erase x) fun y _ => ((G.r_pos Λ y).diff {x}).pow 2).smul (c := 1 / 2) (by simp)
  --> h3 : Pos Λ fun A => 1 / 2 * ∑ i ∈ Λ.erase x, (G.r i A - G.r i (A \ {x})) ^ 2
  refine ((h1.add h2).add h3).congr fun A hA => ?_
  --> A : Finset V;  hA : A ⊆ Λ
  --> ⊢ … = G.p x A ^ 2 / 2 * (1 - G.p x A)⁻¹ - (-Real.log (1 - G.p x A) - G.p x A) + 1 / 2 * (G.p x A * G.r x A * G.r x A) + ∑ i ∈ Λ.powerset, G.w i * (ind (i ⊆ A) * (ind (x ∈ i) * (G.rho i (A \ {x}) * ∑ y ∈ i, G.r y (A \ {x}) - G.rho i (A \ {x}) + 1) + (G.rho i A - G.rho i (A \ {x})) * ∑ i ∈ i, G.r i (A \ {x}))) + 1 / 2 * ∑ i ∈ Λ.erase x, (G.r i A - G.r i (A \ {x})) ^ 2
  have e1 : ∑ y ∈ Λ, (G.r y A - G.r y (A \ {x})) * G.r y (A \ {x}) = ∑ S ∈ Λ.powerset,
      G.w S * (ind (S ⊆ A) * G.rho S A - ind (S ⊆ A \ {x}) * G.rho S (A \ {x})) * ∑ y ∈ S, G.r y (A \ {x}) := by
    conv_lhs => enter [2, y, 1]; rw [G.r_eq hA, G.r_eq (sdiff_subset.trans hA), ← sum_sub_distrib]
    --> ⊢ ∑ y ∈ Λ, (∑ x_1 ∈ Λ.powerset, (ind (y ∈ x_1) * G.w x_1 * (ind (x_1 ⊆ A) * G.rho x_1 A) - ind (y ∈ x_1) * G.w x_1 * (ind (x_1 ⊆ A \ {x}) * G.rho x_1 (A \ {x})))) * G.r y (A \ {x}) = …
    simp only [sum_mul]; rw [sum_comm]
    --> ⊢ ∑ y ∈ Λ.powerset, ∑ x_1 ∈ Λ, (ind (x_1 ∈ y) * G.w y * (ind (y ⊆ A) * G.rho y A) - ind (x_1 ∈ y) * G.w y * (ind (y ⊆ A \ {x}) * G.rho y (A \ {x}))) * G.r x_1 (A \ {x}) = …
    refine sum_congr rfl fun S hS => ?_
    --> S : Finset V;  hS : S ∈ Λ.powerset
    --> ⊢ ∑ x_1 ∈ Λ, (ind (x_1 ∈ S) * G.w S * (ind (S ⊆ A) * G.rho S A) - ind (x_1 ∈ S) * G.w S * (ind (S ⊆ A \ {x}) * G.rho S (A \ {x}))) * G.r x_1 (A \ {x}) = …
    rw [← sum_mem_ind (mem_powerset.1 hS), mul_sum]; congr! 1; /-> a✝ : x✝ ∈ Λ  ⊢ (ind (x✝ ∈ S) * G.w S * (ind (S ⊆ A) * G.rho S A) - ind (x✝ ∈ S) * G.w S * …) * G.r x✝ (A \ {x}) = … * (ind (x✝ ∈ S) * G.r x✝ (A \ {x})) -/ ring
  have e2 : ∑ y ∈ Λ, (G.r y A - G.r y (A \ {x})) ^ 2 = ∑ y ∈ Λ, G.r y A * G.r y A
      - ∑ y ∈ Λ, G.r y (A \ {x}) * G.r y (A \ {x}) - 2 * ∑ y ∈ Λ, (G.r y A - G.r y (A \ {x})) * G.r y (A \ {x}) := by
    simp only [mul_sum, ← sum_sub_distrib]; congr! 1; /-> a✝ : x✝ ∈ Λ  ⊢ (G.r x✝ A - G.r x✝ (A \ {x})) ^ 2 = G.r x✝ A * G.r x✝ A - G.r x✝ (A \ {x}) * G.r x✝ (A \ {x}) - 2 * ((G.r x✝ A - G.r x✝ (A \ {x})) * G.r x✝ (A \ {x})) -/ ring
  have e3 : G.p x A ^ 2 * (1 - G.p x A)⁻¹ = (1 - G.p x A) * G.r x A ^ 2 := by
    have := sub_pos.2 (G.p_lt x A)
    --> this : 0 < 1 - G.p x A
    rw [r, rho_p]; field_simp; /-> ⊢ G.p x A ^ 2 = (1 - (1 - G.p x A)) ^ 2 -/ ring
  have e4 (S) (a b c : ℝ) : G.w S * (ind (S ⊆ A) * (ind (x ∈ S) * (a * c - a + 1) + (b - a) * c)) =
      G.w S * (ind (S ⊆ A) * b - ind (S ⊆ A \ {x}) * a) * c - ind (x ∈ S) * G.w S * (ind (S ⊆ A) * a)
      + G.w S * ind (S ⊆ A) - G.w S * ind (S ⊆ A \ {x}) := by
    simp only [subset_sdiff, disjoint_singleton_right, ind_and, ind_not]; /-> ⊢ … = G.w S * (ind (S ⊆ A) * b - ind (S ⊆ A) * (1 - ind (x ∈ S)) * a) * c - … + G.w S * ind (S ⊆ A) - G.w S * (ind (S ⊆ A) * (1 - ind (x ∈ S))) -/ ring
  simp only [e4, sum_add_distrib, sum_sub_distrib]
  --> ⊢ … = … + (∑ x_1 ∈ Λ.powerset, G.w x_1 * (ind (x_1 ⊆ A) * G.rho x_1 A - ind (x_1 ⊆ A \ {x}) * G.rho x_1 (A \ {x})) * ∑ y ∈ x_1, G.r y (A \ {x}) - ∑ x_1 ∈ Λ.powerset, ind (x ∈ x_1) * G.w x_1 * (ind (x_1 ⊆ A) * G.rho x_1 (A \ {x})) + ∑ S ∈ Λ.powerset, G.w S * ind (S ⊆ A) - ∑ S ∈ Λ.powerset, G.w S * ind (S ⊆ A \ {x})) + …
  rw [sum_erase_eq_sub hx, e2, ← e1, ← G.p_eq hA, ← F_step, G.r_out (A := A \ {x}) (by simp)]
  --> ⊢ … = G.p x A ^ 2 / 2 * (1 - G.p x A)⁻¹ - (G.F A - G.F (A \ {x}) - G.p x A) + … + (∑ y ∈ Λ, (G.r y A - G.r y (A \ {x})) * G.r y (A \ {x}) - G.p x A + … - …) + 1 / 2 * (∑ y ∈ Λ, G.r y A * G.r y A - ∑ y ∈ Λ, G.r y (A \ {x}) * G.r y (A \ {x}) - 2 * ∑ y ∈ Λ, (G.r y A - G.r y (A \ {x})) * G.r y (A \ {x}) - (G.r x A - 0) ^ 2)
  linear_combination -e3 / 2

lemma rho_le {b : ℝ} (hb : 0 ≤ b) (h : ∀ B ⊆ A, ∀ x, G.r x B ≤ b) (S) : G.rho S A ≤ (1 + b) ^ #S := by
  induction S using Finset.induction with
  --> ⊢ G.rho ∅ A ≤ (1 + b) ^ #∅
  | empty => simp
  | insert x S hx ih =>
    --> x : V;  hx : x ∉ S;  ih : G.rho S A ≤ (1 + b) ^ #S  ⊢ G.rho (insert x S) A ≤ (1 + b) ^ #(insert x S)
    rw [card_insert_of_notMem hx, insert_eq, union_comm, rho_union, pow_succ]
    --> ⊢ G.rho S A * G.rho {x} (A \ S) ≤ (1 + b) ^ #S * (1 + b)
    exact mul_le_mul ih (sub_le_iff_le_add'.1 (h _ sdiff_subset x)) (G.rho_gt _ _).le (by positivity)

variable {C : Finset V → Prop} {N : ℕ} {b : ℝ}

lemma dobrushin {m t : ℝ} (hb : 0 ≤ b) (hN : ∀ S, C S → #S ≤ N) (hm : ∀ x, prt Λ C (G.r x) ≤ m)
    (ht : ∀ x, ∑ S ∈ Λ.powerset, ind (x ∈ S) * G.w S * (ind (¬C S) * min ((1 + b) ^ #S) (G.rho S Λ)) ≤ t)
    (h : m * (1 + b) ^ N + t ≤ 1 - (1 + b)⁻¹) : ∀ A ⊆ Λ, ∀ x, G.r x A ≤ b := by
  intro A
  --> A : Finset V  ⊢ A ⊆ Λ → ∀ (x : V), G.r x A ≤ b
  induction A using Finset.strongInduction with | H A ih =>
  --> ih : ∀ t ⊂ A, t ⊆ Λ → ∀ (x : V), G.r x t ≤ b
  intro hA x
  --> hA : A ⊆ Λ;  x : V
  by_cases hx : x ∈ A; swap; /-> hx : x ∉ A -/ · rwa [G.r_out hx]
  --> hx : x ∈ A
  have hs : A \ {x} ⊂ A := by grind
  have k := G.rho_le (A := A \ {x}) hb fun B hB => ih B (lt_of_le_of_lt hB hs) (hB.trans (hs.1.trans hA))
  --> k : ∀ (S : Finset V), G.rho S (A \ {x}) ≤ (1 + b) ^ #S
  have l : ∑ S ∈ Λ.powerset, ind (x ∈ S) * G.w S * ind (C S) ≤ m := by
    refine le_trans ?_ (hm x)
    --> ⊢ ∑ S ∈ Λ.powerset, ind (x ∈ S) * G.w S * ind (C S) ≤ prt Λ C (G.r x)
    rw [prt_congr fun A hA => G.r_eq hA x, prt_sum]
    --> ⊢ … ≤ ∑ i ∈ Λ.powerset, prt Λ C fun A => ind (x ∈ i) * G.w i * (ind (i ⊆ A) * G.rho i A)
    refine sum_le_sum fun S hS => ?_
    --> S : Finset V;  hS : S ∈ Λ.powerset
    --> ⊢ ind (x ∈ S) * G.w S * ind (C S) ≤ prt Λ C fun A => ind (x ∈ S) * G.w S * (ind (S ⊆ A) * G.rho S A)
    have := ((Pos.sub_ind S).mul (G.rho1_pos Λ S)).prt_nonneg C
    --> this : 0 ≤ prt Λ C fun A => ind (S ⊆ A) * (G.rho S A - 1)
    simp only [mul_sub, mul_one, prt_sub, prt_ind (mem_powerset.1 hS), sub_nonneg] at this
    --> this : ind (C S) ≤ prt Λ C fun A => ind (S ⊆ A) * G.rho S A
    rw [prt_smul]; /-> ⊢ ind (x ∈ S) * G.w S * ind (C S) ≤ ind (x ∈ S) * G.w S * prt Λ C fun A => ind (S ⊆ A) * G.rho S A -/ exact mul_le_mul_of_nonneg_left this (G.iw _ _)
  suffices G.p x A ≤ m * (1 + b) ^ N + t by
    --> this : G.p x A ≤ m * (1 + b) ^ N + t
    rw [r, rho_p, sub_le_iff_le_add']; /-> ⊢ (1 - G.p x A)⁻¹ ≤ 1 + b -/ exact inv_le_of_inv_le₀ (by positivity) (by linarith)
  grw [← l, ← ht x, sum_mul, ← sum_add_distrib, G.p_eq hA]
  --> ⊢ ∑ S ∈ Λ.powerset, ind (x ∈ S) * G.w S * (ind (S ⊆ A) * G.rho S (A \ {x})) ≤ ∑ x_1 ∈ Λ.powerset, (ind (x ∈ x_1) * G.w x_1 * ind (C x_1) * (1 + b) ^ N + ind (x ∈ x_1) * G.w x_1 * ((ind ¬C x_1) * min ((1 + b) ^ #x_1) (G.rho x_1 Λ)))
  refine sum_le_sum fun S hS => ?_
  --> S : Finset V;  hS : S ∈ Λ.powerset
  --> ⊢ … ≤ ind (x ∈ S) * G.w S * ind (C S) * (1 + b) ^ N + ind (x ∈ S) * G.w S * ((ind ¬C S) * min ((1 + b) ^ #S) (G.rho S Λ))
  rw [mul_assoc _ (ind _), ← mul_add]
  --> ⊢ … ≤ ind (x ∈ S) * G.w S * (ind (C S) * (1 + b) ^ N + (ind ¬C S) * min ((1 + b) ^ #S) (G.rho S Λ))
  refine mul_le_mul_of_nonneg_left ((mul_le_of_le_one_left (G.rho_gt _ _).le (ind_le_one _)).trans ?_) (G.iw _ _)
  --> ⊢ G.rho S (A \ {x}) ≤ ind (C S) * (1 + b) ^ N + (ind ¬C S) * min ((1 + b) ^ #S) (G.rho S Λ)
  by_cases c : C S <;> simp [c]
  --> c : C S  ⊢ G.rho S (A \ {x}) ≤ (1 + b) ^ N
  · exact (k S).trans (pow_le_pow_right₀ (by linarith) (hN S c))
  --> c : ¬C S  ⊢ G.rho S (A \ {x}) ≤ (1 + b) ^ #S ∧ G.rho S (A \ {x}) ≤ G.rho S Λ
  · exact ⟨k S, (G.rho_pos Λ S).mono (hs.1.trans hA)⟩

lemma F_bound {Δ : ℝ} (hb : 0 ≤ b) (hN : ∀ S, C S → #S ≤ N) (hbN : b * N ≤ 1 / 62) (hr : ∀ y, G.r y Λ ≤ b)
    (hΔ : ∀ y, dlt Λ C (G.r y) ≤ Δ) : G.F Λ ≤ prt Λ C G.F + #Λ * (0.517 * Δ) +
      ∑ S ∈ Λ.powerset, ind (¬C S) * G.w S * (1 + 1.034 * b * #S * G.rho S Λ) := by
  have h1 := (G.F_le Λ).prt_nonneg (¬C ·)
  --> h1 : 0 ≤ prt Λ (fun x => ¬C x) fun A => ∑ S ∈ Λ.powerset, G.w S * ind (S ⊆ A) + 1 / 2 * ∑ y ∈ Λ, G.r y A * G.r y A - G.F A
  simp only [prt_sub, prt_add, prt_sum, prt_smul] at h1
  --> h1 : 0 ≤ ((∑ x ∈ Λ.powerset, G.w x * prt Λ (fun x => ¬C x) fun A => ind (x ⊆ A)) + 1 / 2 * ∑ i ∈ Λ, prt Λ (fun x => ¬C x) fun A => G.r i A * G.r i A) - prt Λ (fun x => ¬C x) G.F
  rw [sum_congr rfl fun S hS => by rw [prt_ind (mem_powerset.1 hS)], prt_not (f := G.F)] at h1
  --> h1 : 0 ≤ ((∑ S ∈ Λ.powerset, G.w S * ind ¬C S) + …) - (G.F Λ - prt Λ C G.F)
  set X := ∑ y ∈ Λ, prt Λ (¬C ·) fun A => G.r y A * G.r y A with hX
  have h0 : 0 ≤ X := sum_nonneg fun y _ => ((G.r_pos Λ y).mul (G.r_pos Λ y)).prt_nonneg _
  have h2 : X ≤ #Λ * Δ + 2 * b * ∑ y ∈ Λ, prt Λ (¬C ·) (G.r y) := by
    rw [← nsmul_eq_mul, ← sum_const, mul_sum, ← sum_add_distrib]
    --> ⊢ X ≤ ∑ x ∈ Λ, (Δ + 2 * b * prt Λ (fun x => ¬C x) (G.r x))
    refine sum_le_sum fun y _ => ?_
    --> y : V;  x✝ : y ∈ Λ
    --> ⊢ (prt Λ (fun x => ¬C x) fun A => G.r y A * G.r y A) ≤ Δ + 2 * b * prt Λ (fun x => ¬C x) (G.r y)
    have := hΔ y; have := hr y; have := (G.r_pos Λ y).prt_le C
    --> this✝¹ : dlt Λ C (G.r y) ≤ Δ;  this✝ : G.r y Λ ≤ b;  this : prt Λ C (G.r y) ≤ G.r y Λ
    simp only [prt_not, dlt] at *; /-> hΔ : ∀ (y : V), (prt Λ C (G.r y) * prt Λ C (G.r y) - prt Λ C fun A => G.r y A * G.r y A) ≤ Δ;  this✝¹ : (prt Λ C (G.r y) * prt Λ C (G.r y) - prt Λ C fun A => G.r y A * G.r y A) ≤ Δ;  hX : X = ∑ x ∈ Λ, (G.r x Λ * G.r x Λ - prt Λ C fun A => G.r x A * G.r x A)  ⊢ (G.r y Λ * G.r y Λ - prt Λ C fun A => G.r y A * G.r y A) ≤ Δ + 2 * b * (G.r y Λ - prt Λ C (G.r y)) -/ nlinarith
  have e (f : V → Finset V → ℝ) : ∑ y ∈ Λ, prt Λ (¬C ·) (fun A => G.r y A * f y A) =
      ∑ S ∈ Λ.powerset, G.w S * ∑ y ∈ S, prt Λ (¬C ·) fun A => ind (S ⊆ A) * G.rho S A * f y A := by
    rw [sum_congr rfl fun y _ => by rw [prt_congr fun A hA => by rw [G.r_eq hA, sum_mul], prt_sum], sum_comm]
    --> ⊢ (∑ y ∈ Λ.powerset, ∑ x ∈ Λ, prt Λ (fun x => ¬C x) fun A => ind (x ∈ y) * G.w y * (ind (y ⊆ A) * G.rho y A) * f x A) = …
    refine sum_congr rfl fun S hS => ?_
    --> S : Finset V;  hS : S ∈ Λ.powerset
    --> ⊢ (∑ x ∈ Λ, prt Λ (fun x => ¬C x) fun A => ind (x ∈ S) * G.w S * (ind (S ⊆ A) * G.rho S A) * f x A) = …
    simp only [mul_assoc, prt_smul, sum_mem_ind (mem_powerset.1 hS), mul_sum]
  have h3 : ∑ y ∈ Λ, prt Λ (¬C ·) (G.r y) ≤ ∑ S ∈ Λ.powerset, G.w S * (ind (¬C S) * (#S * G.rho S Λ)) + N * X := by
    have e1 := e fun _ _ => 1
    --> e1 : (∑ y ∈ Λ, prt Λ (fun x => ¬C x) fun A => G.r y A * 1) = ∑ S ∈ Λ.powerset, G.w S * ∑ y ∈ S, prt Λ (fun x => ¬C x) fun A => ind (S ⊆ A) * G.rho S A * 1
    simp only [mul_one, sum_const, nsmul_eq_mul] at e1
    --> e1 : (∑ x ∈ Λ, prt Λ (fun x => ¬C x) fun A => G.r x A) = ∑ x ∈ Λ.powerset, G.w x * (↑(#x) * prt Λ (fun x => ¬C x) fun A => ind (x ⊆ A) * G.rho x A)
    rw [hX, e, e1, mul_sum, ← sum_add_distrib]
    --> ⊢ ∑ x ∈ Λ.powerset, G.w x * (↑(#x) * prt Λ (fun x => ¬C x) fun A => ind (x ⊆ A) * G.rho x A) ≤ ∑ x ∈ Λ.powerset, (G.w x * ((ind ¬C x) * (↑(#x) * G.rho x Λ)) + ↑N * (G.w x * ∑ y ∈ x, prt Λ (fun x => ¬C x) fun A => ind (x ⊆ A) * G.rho x A * G.r y A))
    refine sum_le_sum fun S hS => ?_
    --> S : Finset V;  hS : S ∈ Λ.powerset
    --> ⊢ G.w S * (↑(#S) * prt Λ (fun x => ¬C x) fun A => ind (S ⊆ A) * G.rho S A) ≤ G.w S * ((ind ¬C S) * (↑(#S) * G.rho S Λ)) + ↑N * (G.w S * ∑ y ∈ S, prt Λ (fun x => ¬C x) fun A => ind (S ⊆ A) * G.rho S A * G.r y A)
    rw [mem_powerset] at hS
    --> hS : S ⊆ Λ
    rw [mul_left_comm (N : ℝ), ← mul_add]
    --> ⊢ … ≤ G.w S * ((ind ¬C S) * (↑(#S) * G.rho S Λ) + ↑N * …)
    refine mul_le_mul_of_nonneg_left ?_ (G.w_nonneg S)
    --> ⊢ … ≤ (ind ¬C S) * (↑(#S) * G.rho S Λ) + …
    have k := (Pos.sub_ind S).mul (G.rho_pos Λ S)
    --> k : Pos Λ fun A => ind (S ⊆ A) * G.rho S A
    by_cases c : C S <;> simp [c]
    --> c : C S
    --> ⊢ (↑(#S) * prt Λ (fun x => ¬C x) fun A => ind (S ⊆ A) * G.rho S A) ≤ ↑N * ∑ y ∈ S, prt Λ (fun x => ¬C x) fun A => ind (S ⊆ A) * G.rho S A * G.r y A
    · refine mul_le_mul (mod_cast hN S c) ?_ (k.prt_nonneg _) (by simp)
      --> ⊢ (prt Λ (fun x => ¬C x) fun A => ind (S ⊆ A) * G.rho S A) ≤ …
      have := ((Pos.sub_ind S).mul (G.rho_split Λ S)).prt_nonneg (¬C ·)
      --> this : 0 ≤ prt Λ (fun x => ¬C x) fun A => ind (S ⊆ A) * (G.rho S A * ∑ y ∈ S, G.r y A - G.rho S A + 1)
      simpa [mul_add, mul_sub, mul_sum, prt_add, prt_sub, prt_sum, prt_ind hS, c, mul_assoc] using this
    --> c : ¬C S  ⊢ … ≤ ↑(#S) * G.rho S Λ + …
    · refine le_add_of_le_of_nonneg ?_ (mul_nonneg (by simp) (sum_nonneg fun y _ => (k.mul (G.r_pos Λ y)).prt_nonneg _))
      --> ⊢ (↑(#S) * prt Λ (fun x => ¬C x) fun A => ind (S ⊆ A) * G.rho S A) ≤ ↑(#S) * G.rho S Λ
      gcongr; /-> ⊢ (prt Λ (fun x => ¬C x) fun A => ind (S ⊆ A) * G.rho S A) ≤ G.rho S Λ -/ simpa [hS] using k.prt_le (¬C ·)
  have e2 : ∑ S ∈ Λ.powerset, ind (¬C S) * G.w S * (1 + 1.034 * b * #S * G.rho S Λ) =
      ∑ S ∈ Λ.powerset, G.w S * ind (¬C S) + 1.034 * b * ∑ S ∈ Λ.powerset, G.w S * (ind (¬C S) * (#S * G.rho S Λ)) := by
    rw [mul_sum, ← sum_add_distrib]; congr! 1; /-> a✝ : x✝ ∈ Λ.powerset  ⊢ (ind ¬C x✝) * G.w x✝ * (1 + 1.034 * b * ↑(#x✝) * G.rho x✝ Λ) = (G.w x✝ * ind ¬C x✝) + 1.034 * b * (G.w x✝ * ((ind ¬C x✝) * (↑(#x✝) * G.rho x✝ Λ))) -/ ring
  rw [e2]
  --> ⊢ G.F Λ ≤ prt Λ C G.F + ↑(#Λ) * (0.517 * Δ) + ((∑ S ∈ Λ.powerset, G.w S * ind ¬C S) + 1.034 * b * ∑ S ∈ Λ.powerset, G.w S * ((ind ¬C S) * (↑(#S) * G.rho S Λ)))
  nlinarith [mul_le_mul_of_nonneg_left h3 hb, mul_le_mul_of_nonneg_left hbN h0]

end Gas
end
end CS

end

section -- T.Dig


open Finset
namespace CS
noncomputable section
variable {x y z u v : Site} {A B S I U : Finset Site} {D D' X : Finset (Site × Site)}

open Classical in
def hf (t o i : Prop) : ℝ := if i then (if t then 1 else eps) else if o then (if t then lam else -eps) else 1
def HH (t : Prop) (D : Finset (Site × Site)) (v : Site) : ℝ := ∏ y ∈ nb v, hf t ((v, y) ∈ D) ((y, v) ∈ D)
def Vf (I : Finset Site) (D : Finset (Site × Site)) (v : Site) : ℝ :=
  (eps * HH True D v + -ind (v ∉ I) * HH False D v) / (1 - eps)
def GG (A I : Finset Site) (X : Finset (Site × Site)) : ℝ := ∑ D ∈ (Arcs A).powerset, tau A (D ∪ X) * ∏ v ∈ A, Vf I D v
def ww (A I : Finset Site) (X : Finset (Site × Site)) : ℝ := ∑ D ∈ (Arcs A).powerset, ind (SC A (D ∪ X)) * ∏ v ∈ A, Vf I D v

lemma gauge (U : Finset Site) (E : Finset (Site × Site)) (hE : E ⊆ Edges A) (X) :
    ∑ D ∈ (both E).powerset, (∏ a ∈ both E, hf (a.1 ∈ U) (a ∈ D) (a.swap ∈ D)) * tau A (D ∪ X) =
    (∏ e ∈ E, th * (1 - eps) * ((if e.1 ∈ U then th⁻¹ else 1) * if e.swap.1 ∈ U then th⁻¹ else 1)) *
    ∑ ω ∈ E.powerset, (∏ e ∈ ω, if e.1 ∈ U ↔ e.2 ∈ U then 1 else eps / th) * tau A ((both ω).filter (·.1 ∈ U) ∪ X) := by
  induction E using Finset.induction generalizing X with
  --> hE : ∅ ⊆ Edges A
  --> ⊢ ∑ D ∈ (both ∅).powerset, (∏ a ∈ both ∅, hf (a.1 ∈ U) (a ∈ D) (a.swap ∈ D)) * tau A (D ∪ X) = (∏ e ∈ ∅, …) * ∑ ω ∈ ∅.powerset, …
  | empty => simp
  | insert e E he ih =>
    --> e : Site × Site;  he : e ∉ E
    --> ih : E ⊆ Edges A → ∀ (X : Finset (Site × Site)), ∑ D ∈ (both E).powerset, (∏ a ∈ both E, hf (a.1 ∈ U) (a ∈ D) (a.swap ∈ D)) * tau A (D ∪ X) = (∏ e ∈ E, th * (1 - eps) * ((if e.1 ∈ U then th⁻¹ else 1) * if e.swap.1 ∈ U then th⁻¹ else 1)) * ∑ ω ∈ E.powerset, (∏ e ∈ ω, if e.1 ∈ U ↔ e.2 ∈ U then 1 else eps / th) * tau A ({x ∈ both ω | x.1 ∈ U} ∪ X)
    --> hE : insert e E ⊆ Edges A
    --> ⊢ ∑ D ∈ (both (insert e E)).powerset, (∏ a ∈ both (insert e E), hf (a.1 ∈ U) (a ∈ D) (a.swap ∈ D)) * tau A (D ∪ X) = (∏ e ∈ insert e E, …) * ∑ ω ∈ (insert e E).powerset, …
    obtain ⟨u, v⟩ := e
    --> u v : Site;  he : (u, v) ∉ E;  hE : insert (u, v) E ⊆ Edges A
    --> ⊢ ∑ D ∈ (both (insert (u, v) E)).powerset, (∏ a ∈ both (insert (u, v) E), hf (a.1 ∈ U) (a ∈ D) (a.swap ∈ D)) * tau A (D ∪ X) = (∏ e ∈ insert (u, v) E, …) * ∑ ω ∈ (insert (u, v) E).powerset, …
    rw [insert_subset_iff, mem_Edges] at hE
    --> hE : ((u, v).1 ∈ A ∧ (u, v).2 ∈ A ∧ Up (u, v).1 (u, v).2) ∧ E ⊆ Edges A
    obtain ⟨⟨hu, hv, up⟩, hE⟩ := hE
    --> hE : E ⊆ Edges A;  hu : (u, v).1 ∈ A;  hv : (u, v).2 ∈ A;  up : Up (u, v).1 (u, v).2
    dsimp only at hu hv up
    --> hu : u ∈ A;  hv : v ∈ A;  up : Up u v
    have he' : (v, u) ∉ E := fun k => up.asymm (mem_Edges.1 (hE k)).2.2
    have ne : u ≠ v := by rintro rfl; /-> he : (u, u) ∉ E;  hv : u ∈ A;  up : Up u u;  he' : (u, u) ∉ E  ⊢ False -/ exact up.asymm up
    have n1 : (u, v) ∉ insert (v, u) (both E) := by simp [he, he', ne]
    have n2 : (v, u) ∉ both E := by simp [he, he']
    set P := fun D : Finset (Site × Site) => ∏ a ∈ both E, hf (a.1 ∈ U) (a ∈ D) (a.swap ∈ D) with hP
    have k (e D) (h : e ∉ both E) : P (insert e D) = P D := prod_congr rfl fun a ha => by
      --> D : Finset (Site × Site);  h : e ∉ both E;  a : Site × Site;  ha : a ∈ both E
      --> ⊢ hf (a.1 ∈ U) (a ∈ insert e D) (a.swap ∈ insert e D) = hf (a.1 ∈ U) (a ∈ D) (a.swap ∈ D)
      clear ih; congr 1 <;> grind
    let c (o i : Prop) := hf (u ∈ U) o i * hf (v ∈ U) i o
    trans ∑ D ∈ (both E).powerset, (c False False * (P D * tau A (D ∪ X)) + c False True * (P D * tau A (D ∪ insert (v, u) X)) +
      (c True False * (P D * tau A (D ∪ insert (u, v) X)) + c True True * (P D * tau A (D ∪ insert (u, v) (insert (v, u) X)))))
    --> ⊢ … = ∑ D ∈ (both E).powerset, (c False False * (P D * tau A (D ∪ X)) + c False True * (P D * tau A (D ∪ insert (v, u) X)) + (c True False * (P D * tau A (D ∪ insert (u, v) X)) + c True True * (P D * tau A (D ∪ insert (u, v) (insert (v, u) X)))))
    · rw [both_insert, sum_powerset_insert n1, sum_powerset_insert n2, sum_powerset_insert n2]
      simp only [← sum_add_distrib, prod_insert n1, prod_insert n2, ← congrFun hP]
      refine sum_congr rfl fun D hD => ?_
      --> D : Finset (Site × Site);  hD : D ∈ (both E).powerset  ⊢ (long)
      have m1 : (u, v) ∉ D := fun h => n1 (mem_insert_of_mem (mem_powerset.1 hD h))
      have m2 : (v, u) ∉ D := fun h => n2 (mem_powerset.1 hD h)
      simp [k, he, he', m1, m2, ne, c, mul_assoc]
    --> ⊢ ∑ D ∈ (both E).powerset, (c False False * (P D * tau A (D ∪ X)) + c False True * (P D * tau A (D ∪ insert (v, u) X)) + (c True False * (P D * tau A (D ∪ insert (u, v) X)) + c True True * (P D * tau A (D ∪ insert (u, v) (insert (v, u) X))))) = …
    simp only [sum_add_distrib, ← mul_sum, P, ih hE]
    rw [prod_insert he, sum_powerset_insert he]
    simp only [← sum_add_distrib, mul_sum]
    refine sum_congr rfl fun ω hω => ?_
    --> ω : Finset (Site × Site);  hω : ω ∈ E.powerset  ⊢ (long)
    rw [prod_insert fun h => he (mem_powerset.1 hω h)]
    generalize ∏ e ∈ E, (_ : ℝ) = p; generalize ∏ e ∈ ω, (_ : ℝ) = q
    --> p q : ℝ  ⊢ (long)
    have := th_pos
    --> this : 0 < th  ⊢ (long)
    by_cases a : u ∈ U <;> by_cases b : v ∈ U <;>
      simp [c, hf, a, b, both_insert, filter_insert, tau4 hu hv, eps, lam] <;> field_simp <;> ring

lemma GG_eq (hI : I ⊆ A) (hX : X ⊆ I ×ˢ I) (h1 : #X ≤ 1) :
    GG A I X = (th * (1 - eps)) ^ #(Edges A) * YY A I X / (1 - eps) ^ #A := by
  simp only [GG, Vf, prod_div_distrib, prod_const, ← mul_div_assoc, ← sum_div]
  --> ⊢ (∑ i ∈ (Arcs A).powerset, tau A (i ∪ X) * ∏ x ∈ A, (eps * HH True i x + -ind (x ∉ I) * HH False i x)) / (1 - eps) ^ #A = …
  congr 1
  --> ⊢ ∑ i ∈ (Arcs A).powerset, … = …
  simp only [YY, CP_expand (tc_both _), prod_add, mul_sum]
  --> ⊢ ∑ x ∈ (Arcs A).powerset, ∑ i ∈ A.powerset, tau A (x ∪ X) * ((∏ i ∈ i, eps * HH True x i) * ∏ i ∈ A \ i, -ind (i ∉ I) * HH False x i) = ∑ x ∈ (Edges A).powerset, ∑ i ∈ A.powerset, (th * (1 - eps)) ^ #(Edges A) * (ind (∀ e ∈ X, Reach (both x) e.1 e.2) * (((ind (Sep (both x) i (A \ i)) * CP i (both x) fun x => -1) * ∏ v ∈ i, beta A v) * ∏ v ∈ A \ i, ind (v ∉ I)))
  rw [sum_comm, sum_comm (t := A.powerset)]
  --> ⊢ ∑ y ∈ A.powerset, ∑ x ∈ (Arcs A).powerset, tau A (x ∪ X) * ((∏ i ∈ y, eps * HH True x i) * ∏ i ∈ A \ y, -ind (i ∉ I) * HH False x i) = ∑ y ∈ A.powerset, ∑ x ∈ (Edges A).powerset, (th * (1 - eps)) ^ #(Edges A) * (… * (((ind (Sep (both x) y (A \ y)) * CP y (both x) fun x => -1) * ∏ v ∈ y, beta A v) * ∏ v ∈ A \ y, ind (v ∉ I)))
  refine sum_congr rfl fun U hU => ?_
  --> U : Finset Site;  hU : U ∈ A.powerset
  --> ⊢ ∑ x ∈ (Arcs A).powerset, tau A (x ∪ X) * ((∏ i ∈ U, eps * HH True x i) * ∏ i ∈ A \ U, -ind (i ∉ I) * HH False x i) = ∑ x ∈ (Edges A).powerset, (th * (1 - eps)) ^ #(Edges A) * (… * (((ind (Sep (both x) U (A \ U)) * CP U (both x) fun x => -1) * ∏ v ∈ U, beta A v) * ∏ v ∈ A \ U, ind (v ∉ I)))
  rw [mem_powerset] at hU
  --> hU : U ⊆ A
  simp only [prod_mul_distrib, prod_neg]
  --> ⊢ ∑ x ∈ (Arcs A).powerset, tau A (x ∪ X) * (((∏ x ∈ U, eps) * ∏ x_1 ∈ U, HH True x x_1) * (((-1) ^ #(A \ U) * ∏ x ∈ A \ U, ind (x ∉ I)) * ∏ x_1 ∈ A \ U, HH False x x_1)) = ∑ x ∈ (Edges A).powerset, (th * (1 - eps)) ^ #(Edges A) * (… * (… * ∏ x ∈ A \ U, ind (x ∉ I)))
  by_cases iU : I ⊆ U; swap
  --> iU : ¬I ⊆ U
  · obtain ⟨x, a, b⟩ := not_subset.1 iU
    --> x : Site;  a : x ∈ I;  b : x ∉ U
    simp [prod_eq_zero (f := fun v => ind (v ∉ I)) (mem_sdiff.2 ⟨hI a, b⟩) (by simp [a])]
  --> iU : I ⊆ U
  trans (∑ D ∈ (both (Edges A)).powerset, (∏ a ∈ both (Edges A), hf (a.1 ∈ U) (a ∈ D) (a.swap ∈ D)) * tau A (D ∪ X)) *
    ((∏ v ∈ U, eps) * (-1) ^ #(A \ U) * ∏ v ∈ A \ U, ind (v ∉ I))
  --> ⊢ … = (∑ D ∈ (both (Edges A)).powerset, (∏ a ∈ both (Edges A), hf (a.1 ∈ U) (a ∈ D) (a.swap ∈ D)) * tau A (D ∪ X)) * ((∏ v ∈ U, eps) * (-1) ^ #(A \ U) * ∏ v ∈ A \ U, ind (v ∉ I))
  · rw [both_Edges, sum_mul]
    --> ⊢ … = ∑ i ∈ (Arcs A).powerset, (∏ a ∈ Arcs A, hf (a.1 ∈ U) (a ∈ i) (a.swap ∈ i)) * tau A (i ∪ X) * …
    refine sum_congr rfl fun D hD => ?_
    --> D : Finset (Site × Site);  hD : D ∈ (Arcs A).powerset
    --> ⊢ tau A (D ∪ X) * (((∏ x ∈ U, eps) * ∏ x ∈ U, HH True D x) * (… * ∏ x ∈ A \ U, HH False D x)) = (∏ a ∈ Arcs A, hf (a.1 ∈ U) (a ∈ D) (a.swap ∈ D)) * tau A (D ∪ X) * …
    rw [mem_powerset] at hD
    --> hD : D ⊆ Arcs A
    suffices ∏ a ∈ Arcs A, hf (a.1 ∈ U) (a ∈ D) (a.swap ∈ D) = (∏ v ∈ A \ U, HH False D v) * ∏ v ∈ U, HH True D v by
      --> this : ∏ a ∈ Arcs A, hf (a.1 ∈ U) (a ∈ D) (a.swap ∈ D) = (∏ v ∈ A \ U, HH False D v) * ∏ v ∈ U, HH True D v
      rw [this]; /-> ⊢ … = ((∏ v ∈ A \ U, HH False D v) * ∏ v ∈ U, HH True D v) * tau A (D ∪ X) * … -/ ring
    trans ∏ v ∈ A, HH (v ∈ U) D v
    --> ⊢ ∏ a ∈ Arcs A, hf (a.1 ∈ U) (a ∈ D) (a.swap ∈ D) = ∏ v ∈ A, HH (v ∈ U) D v
    · rw [prod_Arcs]
      --> ⊢ ∏ v ∈ A, ∏ y ∈ A with Adj v y, hf ((v, y).1 ∈ U) ((v, y) ∈ D) ((v, y).swap ∈ D) = ∏ v ∈ A, HH (v ∈ U) D v
      refine prod_congr rfl fun v hv => prod_subset (by grind) fun y a b => ?_
      --> v : Site;  hv : v ∈ A;  y : Site;  a : y ∈ nb v;  b : y ∉ {y ∈ A | Adj v y}
      --> ⊢ hf ((v, y).1 ∈ U) ((v, y) ∈ D) ((v, y).swap ∈ D) = 1
      simp [hf, show (v, y) ∉ D by grind, show (y, v) ∉ D by grind]
    --> ⊢ ∏ v ∈ A, HH (v ∈ U) D v = (∏ v ∈ A \ U, HH False D v) * ∏ v ∈ U, HH True D v
    · rw [← prod_sdiff hU]; /-> ⊢ (∏ x ∈ A \ U, HH (x ∈ U) D x) * ∏ x ∈ U, HH (x ∈ U) D x = (∏ v ∈ A \ U, HH False D v) * ∏ v ∈ U, HH True D v -/ congr! 3 <;> simp_all
  --> ⊢ (∑ D ∈ (both (Edges A)).powerset, (∏ a ∈ both (Edges A), hf (a.1 ∈ U) (a ∈ D) (a.swap ∈ D)) * tau A (D ∪ X)) * ((∏ v ∈ U, eps) * (-1) ^ #(A \ U) * ∏ v ∈ A \ U, ind (v ∉ I)) = …
  rw [gauge U _ subset_rfl, prod_mul_distrib, prod_Edges fun e => if e.1 ∈ U then th⁻¹ else 1, prod_Arcs, mul_sum, sum_mul]
  --> ⊢ ∑ i ∈ (Edges A).powerset, ((∏ x ∈ Edges A, th * (1 - eps)) * ∏ v ∈ A, ∏ y ∈ A with Adj v y, if (v, y).1 ∈ U then th⁻¹ else 1) * ((∏ e ∈ i, if e.1 ∈ U ↔ e.2 ∈ U then 1 else eps / th) * tau A ({x ∈ both i | x.1 ∈ U} ∪ X)) * … = …
  refine sum_congr rfl fun ω hω => ?_
  --> ω : Finset (Site × Site);  hω : ω ∈ (Edges A).powerset
  --> ⊢ … * ((∏ e ∈ ω, …) * tau A ({x ∈ both ω | x.1 ∈ U} ∪ X)) * … = (th * (1 - eps)) ^ #(Edges A) * (ind (∀ e ∈ X, Reach (both ω) e.1 e.2) * (((ind (Sep (both ω) U (A \ U)) * CP U (both ω) fun x => -1) * ∏ v ∈ U, beta A v) * ∏ x ∈ A \ U, ind (x ∉ I)))
  rw [mem_powerset] at hω
  --> hω : ω ⊆ Edges A
  rw [tau_filter hU (hω.trans Edges_sub) (hX.trans (product_subset_product iU iU)) h1]
  --> ⊢ … * (… * (… * ind (Sep (both ω) U (A \ U)) * ((CP U (both ω) fun x => -1) * (-1) ^ #(A \ U)))) * ((∏ v ∈ U, eps) * (-1) ^ #(A \ U) * ∏ v ∈ A \ U, ind (v ∉ I)) = (th * (1 - eps)) ^ #(Edges A) * (ind (∀ e ∈ X, Reach (both ω) e.1 e.2) * …)
  by_cases s : Sep (both ω) U (A \ U); swap; /-> s : ¬Sep (both ω) U (A \ U) -/ · simp [s]
  --> s : Sep (both ω) U (A \ U)
  rw [prod_eq_one (s := ω) fun (a, b) h => ?_]
  · have e v (s : Finset Site) : ∏ y ∈ s, (if (v, y).1 ∈ U then th⁻¹ else 1) = if v ∈ U then th⁻¹ ^ #s else 1 := by
      by_cases h : v ∈ U <;> simp [h]
    simp only [e]
    --> ⊢ ((∏ x ∈ Edges A, th * (1 - eps)) * ∏ x ∈ A, if x ∈ U then th⁻¹ ^ #({y ∈ A | Adj x y}) else 1) * (1 * …) * … = (th * (1 - eps)) ^ #(Edges A) * (… * (… * ∏ v ∈ A \ U, ind (v ∉ I)))
    simp only [prod_const, prod_ite_mem, inter_eq_right.2 hU, beta, deg, div_eq_mul_inv, inv_pow, prod_mul_distrib]
    --> ⊢ ((th * (1 - eps)) ^ #(Edges A) * ∏ x ∈ U, (th ^ #({y ∈ A | Adj x y}))⁻¹) * … * (eps ^ #U * (-1) ^ #(A \ U) * ∏ v ∈ A \ U, ind (v ∉ I)) = (th * (1 - eps)) ^ #(Edges A) * (… * (… * (eps ^ #U * ∏ x ∈ U, (th ^ #(filter (Adj x) A))⁻¹) * ∏ v ∈ A \ U, ind (v ∉ I)))
    rcases neg_one_pow_eq_or ℝ #(A \ U) with h | h <;> rw [h] <;> ring
  --> x✝ : Site × Site;  a b : Site;  h : (a, b) ∈ ω
  --> ⊢ (if (a, b).1 ∈ U ↔ (a, b).2 ∈ U then 1 else eps / th) = 1
  · have r : Reach (both ω) a b := .single (by simp [h])
    have := r.symm; have := hω h; unfold Sep at s; apply if_pos; /-> s : ∀ x ∈ U, ∀ y ∈ A \ U, ¬Reach (both ω) x y;  this✝ : Reach (both ω) b a;  this : (a, b) ∈ Edges A  ⊢ (a, b).1 ∈ U ↔ (a, b).2 ∈ U -/ grind

lemma Vf_congr {J : Finset Site} (i : v ∈ I ↔ v ∈ J) (h : ∀ y, (v, y) ∈ D ↔ (v, y) ∈ D') (k : ∀ y, (y, v) ∈ D ↔ (y, v) ∈ D') :
    Vf I D v = Vf J D' v := by simp only [Vf, HH, i, h, k]

lemma GG_split (hx : x ∈ A) (hI : I ⊆ A) (hX : X ⊆ I ×ˢ I) (hr : ∀ y ∈ I, Reach X x y) :
    -GG A I X = ∑ S ∈ A.powerset, ind (x ∈ S ∧ I ⊆ S) * ww S I X * GG (A \ S) ∅ ∅ := by
  trans -∑ S ∈ A.powerset, ∑ D ∈ (Arcs A).powerset, ind (cl A (D ∪ X) x = S) * (tau A (D ∪ X) * ∏ v ∈ A, Vf I D v)
  --> ⊢ -GG A I X = -∑ S ∈ A.powerset, ∑ D ∈ (Arcs A).powerset, ind (cl A (D ∪ X) x = S) * (tau A (D ∪ X) * ∏ v ∈ A, Vf I D v)
  · rw [sum_comm]; /-> ⊢ -GG A I X = -∑ y ∈ (Arcs A).powerset, ∑ x_1 ∈ A.powerset, ind (cl A (y ∪ X) x = x_1) * (tau A (y ∪ X) * ∏ v ∈ A, Vf I y v) -/ simp [sum_ind_eq, cl_sub, GG]
  --> ⊢ -∑ S ∈ A.powerset, ∑ D ∈ (Arcs A).powerset, ind (cl A (D ∪ X) x = S) * (tau A (D ∪ X) * ∏ v ∈ A, Vf I D v) = …
  rw [← sum_neg_distrib]
  --> ⊢ ∑ x_1 ∈ A.powerset, -∑ D ∈ (Arcs A).powerset, ind (cl A (D ∪ X) x = x_1) * (tau A (D ∪ X) * ∏ v ∈ A, Vf I D v) = …
  refine sum_congr rfl fun S hS => ?_
  --> S : Finset Site;  hS : S ∈ A.powerset
  --> ⊢ -∑ D ∈ (Arcs A).powerset, ind (cl A (D ∪ X) x = S) * (tau A (D ∪ X) * ∏ v ∈ A, Vf I D v) = …
  rw [mem_powerset] at hS
  --> hS : S ⊆ A
  by_cases c : x ∈ S ∧ I ⊆ S; swap
  --> c : ¬(x ∈ S ∧ I ⊆ S)
  · rw [sum_eq_zero fun D _ => ?_]; /-> ⊢ -0 = ind (x ∈ S ∧ I ⊆ S) * ww S I X * GG (A \ S) ∅ ∅ -/ simp [c]
    --> D : Finset (Site × Site);  x✝ : D ∈ (Arcs A).powerset
    --> ⊢ ind (cl A (D ∪ X) x = S) * (tau A (D ∪ X) * ∏ v ∈ A, Vf I D v) = 0
    rw [ind_neg, zero_mul]; rintro rfl
    --> hS : cl A (D ∪ X) x ⊆ A;  c : ¬(x ∈ cl A (D ∪ X) x ∧ I ⊆ cl A (D ∪ X) x)  ⊢ False
    exact c ⟨by simpa, fun y hy => mem_cl.2 ⟨hI hy, (hr y hy).mono (by simp)⟩⟩
  --> c : x ∈ S ∧ I ⊆ S
  rw [← sum_subset (s₁ := (Arcs S ∪ Arcs (A \ S)).powerset) (powerset_mono.2 (by grind)),
    sum_powerset_union (by rw [disjoint_left]; grind), ind_pos c, one_mul, ww, GG, sum_mul_sum]
  --> ⊢ -∑ P ∈ (Arcs S).powerset, ∑ Q ∈ (Arcs (A \ S)).powerset, ind (cl A (P ∪ Q ∪ X) x = S) * (tau A (P ∪ Q ∪ X) * ∏ v ∈ A, Vf I (P ∪ Q) v) = ∑ i ∈ (Arcs S).powerset, ∑ j ∈ (Arcs (A \ S)).powerset, (ind (SC S (i ∪ X)) * ∏ v ∈ S, Vf I i v) * (tau (A \ S) (j ∪ ∅) * ∏ v ∈ A \ S, Vf ∅ j v)
  · simp only [← sum_neg_distrib]
    --> ⊢ ∑ x_1 ∈ (Arcs S).powerset, ∑ x_2 ∈ (Arcs (A \ S)).powerset, -(ind (cl A (x_1 ∪ x_2 ∪ X) x = S) * (tau A (x_1 ∪ x_2 ∪ X) * ∏ v ∈ A, Vf I (x_1 ∪ x_2) v)) = …
    refine sum_congr rfl fun D hD => sum_congr rfl fun D' hD' => ?_
    --> D : Finset (Site × Site);  hD : D ∈ (Arcs S).powerset;  D' : Finset (Site × Site)
    --> hD' : D' ∈ (Arcs (A \ S)).powerset
    --> ⊢ -(ind (cl A (D ∪ D' ∪ X) x = S) * (tau A (D ∪ D' ∪ X) * ∏ v ∈ A, Vf I (D ∪ D') v)) = (ind (SC S (D ∪ X)) * ∏ v ∈ S, Vf I D v) * (tau (A \ S) (D' ∪ ∅) * ∏ v ∈ A \ S, Vf ∅ D' v)
    rw [mem_powerset] at hD hD'
    --> hD : D ⊆ Arcs S;  hD' : D' ⊆ Arcs (A \ S)
    have := tau_split c.1 disjoint_sdiff (union_subset (hD.trans Arcs_sub) (hX.trans (product_subset_product c.2 c.2))) (hD'.trans Arcs_sub)
    --> this : ind (cl (S ∪ A \ S) (D ∪ X ∪ D') x = S) * tau (S ∪ A \ S) (D ∪ X ∪ D') = -(ind (SC S (D ∪ X)) * tau (A \ S) D')
    rw [union_sdiff_of_subset hS, union_right_comm] at this
    --> this : ind (cl A (D ∪ D' ∪ X) x = S) * tau A (D ∪ D' ∪ X) = -(ind (SC S (D ∪ X)) * tau (A \ S) D')
    rw [← mul_assoc, this, ← prod_sdiff hS]; clear this
    --> ⊢ -(-(ind (SC S (D ∪ X)) * tau (A \ S) D') * ((∏ x ∈ A \ S, Vf I (D ∪ D') x) * ∏ x ∈ S, Vf I (D ∪ D') x)) = …
    rw [prod_congr rfl (g := Vf ∅ D'), prod_congr (s₁ := S) rfl (g := Vf I D), union_empty]; /-> ⊢ -(… * ((A \ S).prod (Vf ∅ D') * S.prod (Vf I D))) = … * (tau (A \ S) D' * ∏ v ∈ A \ S, Vf ∅ D' v) -/ ring
    --> ⊢ ∀ x ∈ S, Vf I (D ∪ D') x = Vf I D x
    all_goals intro v hv; apply Vf_congr <;> grind
  --> ⊢ ∀ x_1 ∈ (Arcs A).powerset, x_1 ∉ (Arcs S ∪ Arcs (A \ S)).powerset → ind (cl A (x_1 ∪ X) x = S) * (tau A (x_1 ∪ X) * ∏ v ∈ A, Vf I x_1 v) = 0
  · intro D hD n
    --> D : Finset (Site × Site);  hD : D ∈ (Arcs A).powerset;  n : D ∉ (Arcs S ∪ Arcs (A \ S)).powerset
    --> ⊢ ind (cl A (D ∪ X) x = S) * (tau A (D ∪ X) * ∏ v ∈ A, Vf I D v) = 0
    rw [mem_powerset] at hD n
    --> hD : D ⊆ Arcs A;  n : ¬D ⊆ Arcs S ∪ Arcs (A \ S)
    by_cases t : TC (D ∪ X); swap; /-> t : ¬TC (D ∪ X) -/ · simp [tau, t]
    --> t : TC (D ∪ X)
    rw [ind_neg, zero_mul]; rintro rfl
    --> hS : cl A (D ∪ X) x ⊆ A;  c : x ∈ cl A (D ∪ X) x ∧ I ⊆ cl A (D ∪ X) x
    --> n : ¬D ⊆ Arcs (cl A (D ∪ X) x) ∪ Arcs (A \ cl A (D ∪ X) x)  ⊢ False
    refine n fun (a, b) h => ?_
    --> x✝ : Site × Site;  a b : Site;  h : (a, b) ∈ D
    --> ⊢ (a, b) ∈ Arcs (cl A (D ∪ X) x) ∪ Arcs (A \ cl A (D ∪ X) x)
    have r : Reach (D ∪ X) a b := .single (by simp [h])
    have e : Reach (D ∪ X) x a ↔ Reach (D ∪ X) x b := ⟨(·.trans r), (·.trans (t _ _ r))⟩
    have := mem_Arcs.1 (hD h)
    --> this : (a, b).1 ∈ A ∧ (a, b).2 ∈ A ∧ Adj (a, b).1 (a, b).2
    simp [e, this, em]

lemma hf_pos {o i} : 0 < hf True o i := by unfold hf; /-> ⊢ 0 < if i then if True then 1 else eps else if o then if True then lam else -eps else 1 -/ split_ifs <;> simp_all [lam_pos]
lemma HH_pos : 0 < HH True D v := prod_pos fun _ _ => hf_pos

lemma HH_le (a : Adj y v) (h : (y, v) ∈ D) : -0.019 * (eps * HH True D v) ≤ HH False D v ∧ HH False D v ≤ eps * HH True D v := by
  simp only [HH, ← mul_prod_erase _ _ (mem_nb.2 (adj_comm.1 a))]
  --> ⊢ -19e-3 * (eps * (hf True ((v, y) ∈ D) ((y, v) ∈ D) * ∏ y ∈ (nb v).erase y, hf True ((v, y) ∈ D) ((y, v) ∈ D))) ≤ hf False ((v, y) ∈ D) ((y, v) ∈ D) * ∏ y ∈ (nb v).erase y, hf False ((v, y) ∈ D) ((y, v) ∈ D) ∧ hf False ((v, y) ∈ D) ((y, v) ∈ D) * ∏ y ∈ (nb v).erase y, hf False ((v, y) ∈ D) ((y, v) ∈ D) ≤ eps * (hf True ((v, y) ∈ D) ((y, v) ∈ D) * ∏ y ∈ (nb v).erase y, hf True ((v, y) ∈ D) ((y, v) ∈ D))
  have ⟨e1, e2⟩ := eps_mem; have ⟨l1, l2⟩ := lam_mem
  --> e1 : 1732e-5 < eps;  e2 : eps < 17321e-6;  l1 : 0.93189 < lam;  l2 : lam < 0.9319
  induction (nb v).erase y using Finset.induction with
  --> ⊢ -19e-3 * (eps * (hf True ((v, y) ∈ D) ((y, v) ∈ D) * ∏ y ∈ ∅, hf True ((v, y) ∈ D) ((y, v) ∈ D))) ≤ hf False ((v, y) ∈ D) ((y, v) ∈ D) * ∏ y ∈ ∅, hf False ((v, y) ∈ D) ((y, v) ∈ D) ∧ hf False ((v, y) ∈ D) ((y, v) ∈ D) * ∏ y ∈ ∅, hf False ((v, y) ∈ D) ((y, v) ∈ D) ≤ eps * (hf True ((v, y) ∈ D) ((y, v) ∈ D) * ∏ y ∈ ∅, hf True ((v, y) ∈ D) ((y, v) ∈ D))
  | empty => simp [hf, h]; /-> ⊢ -(19e-3 * eps) ≤ eps -/ linarith
  | insert z s hz ih =>
    --> z : Site;  s : Finset Site;  hz : z ∉ s
    --> ih : -19e-3 * (eps * (hf True ((v, y) ∈ D) ((y, v) ∈ D) * ∏ y ∈ s, hf True ((v, y) ∈ D) ((y, v) ∈ D))) ≤ hf False ((v, y) ∈ D) ((y, v) ∈ D) * ∏ y ∈ s, hf False ((v, y) ∈ D) ((y, v) ∈ D) ∧ hf False ((v, y) ∈ D) ((y, v) ∈ D) * ∏ y ∈ s, hf False ((v, y) ∈ D) ((y, v) ∈ D) ≤ eps * (hf True ((v, y) ∈ D) ((y, v) ∈ D) * ∏ y ∈ s, hf True ((v, y) ∈ D) ((y, v) ∈ D))
    --> ⊢ -19e-3 * (eps * (hf True ((v, y) ∈ D) ((y, v) ∈ D) * ∏ y ∈ insert z s, hf True ((v, y) ∈ D) ((y, v) ∈ D))) ≤ hf False ((v, y) ∈ D) ((y, v) ∈ D) * ∏ y ∈ insert z s, hf False ((v, y) ∈ D) ((y, v) ∈ D) ∧ hf False ((v, y) ∈ D) ((y, v) ∈ D) * ∏ y ∈ insert z s, hf False ((v, y) ∈ D) ((y, v) ∈ D) ≤ eps * (hf True ((v, y) ∈ D) ((y, v) ∈ D) * ∏ y ∈ insert z s, hf True ((v, y) ∈ D) ((y, v) ∈ D))
    simp only [prod_insert hz, mul_left_comm _ (hf _ ((v, z) ∈ D) _)]
    generalize eps * _ = p at *; generalize hf False ((v, y) ∈ D) _ * _ = q at *
    --> p q : ℝ;  ih : -19e-3 * p ≤ q ∧ q ≤ p
    --> ⊢ hf True ((v, z) ∈ D) ((z, v) ∈ D) * (-19e-3 * p) ≤ hf False ((v, z) ∈ D) ((z, v) ∈ D) * q ∧ hf False ((v, z) ∈ D) ((z, v) ∈ D) * q ≤ hf True ((v, z) ∈ D) ((z, v) ∈ D) * p
    obtain ⟨i1, i2⟩ := ih
    --> i1 : -19e-3 * p ≤ q;  i2 : q ≤ p
    have : 0 ≤ p := by linarith
    by_cases b : (z, v) ∈ D <;> by_cases c : (v, z) ∈ D <;> simp only [hf, b, c, if_true, if_false] <;> constructor <;> nlinarith

lemma SC.inarc (s : SC S D) (h : 1 < #S) (hv : v ∈ S) : ∃ y, (y, v) ∈ D := by
  obtain ⟨u, hu, n⟩ := exists_mem_ne h v
  --> u : Site;  hu : u ∈ S;  n : u ≠ v
  obtain e | ⟨y, _, k⟩ := Relation.ReflTransGen.cases_tail (s u hu v hv)
  --> e : v = u
  exacts [(n e.symm).elim, ⟨y, k⟩]

lemma Vf_le (hD : D ⊆ Arcs S) (s : SC S (D ∪ X)) (hX : X ⊆ I ×ˢ I) (h : 1 < #S ∨ S ⊆ I) (hv : v ∈ S) :
    0 ≤ Vf I D v ∧ Vf I D v ≤ 1.019 * (eps * HH True D v / (1 - eps)) := by
  rw [Vf, le_div_iff₀ eps1_pos, ← mul_div_assoc, div_le_div_iff_of_pos_right eps1_pos]
  --> ⊢ 0 * (1 - eps) ≤ eps * HH True D v + -ind (v ∉ I) * HH False D v ∧ eps * HH True D v + -ind (v ∉ I) * HH False D v ≤ 1.019 * (eps * HH True D v)
  by_cases i : v ∈ I
  --> i : v ∈ I
  · have := mul_pos eps_pos (@HH_pos v D)
    --> this : 0 < eps * HH True D v
    rw [ind_neg (not_not.2 i)]; /-> ⊢ 0 * (1 - eps) ≤ eps * HH True D v + -0 * HH False D v ∧ eps * HH True D v + -0 * HH False D v ≤ 1.019 * (eps * HH True D v) -/ constructor <;> linarith
  --> i : v ∉ I
  obtain ⟨y, k⟩ := s.inarc (by grind) hv
  --> y : Site;  k : (y, v) ∈ D ∪ X
  have k : (y, v) ∈ D := by grind
  have ⟨a, b⟩ := HH_le (mem_Arcs.1 (hD k)).2.2 k
  --> a : -19e-3 * (eps * HH True D (y, v).2) ≤ HH False D (y, v).2
  --> b : HH False D (y, v).2 ≤ eps * HH True D (y, v).2
  rw [ind_pos i]; /-> ⊢ 0 * (1 - eps) ≤ eps * HH True D v + -1 * HH False D v ∧ eps * HH True D v + -1 * HH False D v ≤ 1.019 * (eps * HH True D v) -/ constructor <;> linarith

lemma ww_term (hD : D ⊆ Arcs S) (hX : X ⊆ I ×ˢ I) (h : 1 < #S ∨ S ⊆ I) : 0 ≤ ind (SC S (D ∪ X)) * ∏ v ∈ S, Vf I D v := by
  by_cases s : SC S (D ∪ X) <;> simp [s]
  --> s : SC S (D ∪ X)  ⊢ 0 ≤ ∏ v ∈ S, Vf I D v
  exact prod_nonneg fun v hv => (Vf_le hD s hX h hv).1
lemma ww_nonneg (hX : X ⊆ I ×ˢ I) (h : 1 < #S ∨ S ⊆ I) : 0 ≤ ww S I X :=
  sum_nonneg fun _ hD => ww_term (mem_powerset.1 hD) hX h

lemma ww_le (hX : X ⊆ I ×ˢ I) (h : 1 < #S) (hI : I ⊆ S) : ww S ∅ ∅ ≤ 1.019 ^ #I * ww S I X := by
  rw [ww, ww, mul_sum]
  --> ⊢ ∑ D ∈ (Arcs S).powerset, ind (SC S (D ∪ ∅)) * ∏ v ∈ S, Vf ∅ D v ≤ ∑ i ∈ (Arcs S).powerset, 1.019 ^ #I * (ind (SC S (i ∪ X)) * ∏ v ∈ S, Vf I i v)
  refine sum_le_sum fun D hD => ?_
  --> D : Finset (Site × Site);  hD : D ∈ (Arcs S).powerset
  --> ⊢ ind (SC S (D ∪ ∅)) * ∏ v ∈ S, Vf ∅ D v ≤ 1.019 ^ #I * (ind (SC S (D ∪ X)) * ∏ v ∈ S, Vf I D v)
  rw [mem_powerset] at hD
  --> hD : D ⊆ Arcs S
  by_cases s : SC S (D ∪ ∅); swap
  --> s : ¬SC S (D ∪ ∅)
  · rw [ind_neg s, zero_mul]; /-> ⊢ 0 ≤ 1.019 ^ #I * (ind (SC S (D ∪ X)) * ∏ v ∈ S, Vf I D v) -/ exact mul_nonneg (by positivity) (ww_term hD hX (.inl h))
  --> s : SC S (D ∪ ∅)
  rw [ind_pos s, ind_pos (p := SC S (D ∪ X)) fun x a y b => (s x a y b).mono (by simp), one_mul, one_mul,
    show (1.019 : ℝ) ^ #I = ∏ v ∈ S, if v ∈ I then 1.019 else 1 by simp [inter_eq_right.2 hI], ← prod_mul_distrib]
  --> ⊢ ∏ v ∈ S, Vf ∅ D v ≤ ∏ x ∈ S, (if x ∈ I then 1.019 else 1) * Vf I D x
  have k v := Vf_le (v := v) (I := ∅) hD s (by simp) (.inl h)
  --> k : ∀ v ∈ S, 0 ≤ Vf ∅ D v ∧ Vf ∅ D v ≤ 1.019 * (eps * HH True D v / (1 - eps))
  refine prod_le_prod (fun v hv => (k v hv).1) fun v hv => ?_
  --> v : Site;  hv : v ∈ S  ⊢ Vf ∅ D v ≤ (if v ∈ I then 1.019 else 1) * Vf I D v
  split_ifs with i
  --> i : v ∈ I  ⊢ Vf ∅ D v ≤ 1.019 * Vf I D v
  · exact (k v hv).2.trans (by simp [Vf, i])
  --> i : v ∉ I  ⊢ Vf ∅ D v ≤ 1 * Vf I D v
  · simp [Vf, i]

lemma ww_single : ww {x} I X = (eps - ind (x ∉ I)) / (1 - eps) := by
  simp [ww, show Arcs {x} = ∅ by ext; simp +contextual, SC, Vf, HH, hf, sub_eq_add_neg]

lemma eq_single (h : x ∈ S) (k : ¬1 < #S) : S = {x} := (eq_of_subset_of_card_le (by simpa) (by simpa using k)).symm

def gas : Gas Site where
  Z A := GG A ∅ ∅
  w S := ind (1 < #S) * ww S ∅ ∅
  Z_pos A := by
    --> ⊢ 0 < GG A ∅ ∅
    have := th_pos; have := eps1_pos; have := @YY_pos A
    --> this✝¹ : 0 < th;  this✝ : 0 < 1 - eps;  this : 0 < YY A ∅ ∅
    rw [GG_eq (by simp) (by simp) (by simp)]; /-> ⊢ 0 < (th * (1 - eps)) ^ #(Edges A) * YY A ∅ ∅ / (1 - eps) ^ #A -/ positivity
  Z_empty := by rw [GG_eq] <;> simp [YY, Edges]
  w_nonneg S := by by_cases h : 1 < #S <;> simp [h, ww_nonneg]
  step A x := by
    --> ⊢ GG (A \ {x}) ∅ ∅ = GG A ∅ ∅ + ∑ S ∈ A.powerset, ind (x ∈ S) * (ind (1 < #S) * ww S ∅ ∅) * GG (A \ S) ∅ ∅
    by_cases hx : x ∈ A; swap
    --> hx : x ∉ A
    · rw [sum_eq_zero fun S hS => by simp [show x ∉ S by grind]]; /-> ⊢ GG (A \ {x}) ∅ ∅ = GG A ∅ ∅ + 0 -/ simp [sdiff_singleton_eq_erase, hx]
    --> hx : x ∈ A
    rw [← sub_eq_iff_eq_add', sub_eq_add_neg, GG_split hx (by simp) (by simp) (by simp)]
    --> ⊢ GG (A \ {x}) ∅ ∅ + ∑ S ∈ A.powerset, ind (x ∈ S ∧ ∅ ⊆ S) * ww S ∅ ∅ * GG (A \ S) ∅ ∅ = …
    have := sum_ind_eq A.powerset {x} fun S => GG (A \ S) ∅ ∅
    --> this : ∑ a ∈ A.powerset, ind ({x} = a) * GG (A \ a) ∅ ∅ = ind ({x} ∈ A.powerset) * GG (A \ {x}) ∅ ∅
    rw [ind_pos (by simpa), one_mul] at this
    --> this : ∑ a ∈ A.powerset, ind ({x} = a) * GG (A \ a) ∅ ∅ = GG (A \ {x}) ∅ ∅
    rw [← this, ← sum_add_distrib]
    --> ⊢ ∑ x_1 ∈ A.powerset, (ind ({x} = x_1) * GG (A \ x_1) ∅ ∅ + ind (x ∈ x_1 ∧ ∅ ⊆ x_1) * ww x_1 ∅ ∅ * GG (A \ x_1) ∅ ∅) = …
    congr! 1 with S
    --> a✝ : S ∈ A.powerset
    --> ⊢ ind ({x} = S) * GG (A \ S) ∅ ∅ + ind (x ∈ S ∧ ∅ ⊆ S) * ww S ∅ ∅ * GG (A \ S) ∅ ∅ = …
    by_cases a : x ∈ S; swap; /-> a : x ∉ S -/ · simp [a, show {x} ≠ S by grind]
    --> a : x ∈ S
    by_cases b : 1 < #S; /-> b : 1 < #S -/ · simp [a, b, show {x} ≠ S by grind]
    --> b : ¬1 < #S
    have := eps1_pos
    --> this : 0 < 1 - eps
    simp [eq_single a b, ww_single]; field_simp; /-> ⊢ GG (A \ {x}) ∅ ∅ * (1 - eps + (eps - 1)) = (1 - eps) * 0 -/ ring

lemma gas_w : gas.w S = ind (1 < #S) * ww S ∅ ∅ := rfl
lemma gas_Z : gas.Z A = (th * (1 - eps)) ^ #(Edges A) * YY A ∅ ∅ / (1 - eps) ^ #A := GG_eq (by simp) (by simp) (by simp)

lemma YY_ratio (hI : I ⊆ A) (hX : X ⊆ I ×ˢ I) (h1 : #X ≤ 1) : -YY A I X / YY A ∅ ∅ = -GG A I X / gas.Z A := by
  have := th_pos; have := eps1_pos
  --> this✝ : 0 < th;  this : 0 < 1 - eps
  rw [gas_Z, GG_eq hI hX h1]; /-> ⊢ -YY A I X / YY A ∅ ∅ = -((th * (1 - eps)) ^ #(Edges A) * YY A I X / (1 - eps) ^ #A) / ((th * (1 - eps)) ^ #(Edges A) * YY A ∅ ∅ / (1 - eps) ^ #A) -/ field_simp

lemma two_point (hu : u ∈ A) (hv : v ∈ A) :
    ∑ S ∈ A.powerset, ind (u ∈ S ∧ v ∈ S) * gas.w S * gas.rho S A ≤ 1.019 ^ 2 * (-YY A {u, v} {(u, v)} / YY A ∅ ∅) := by
  rw [YY_ratio (by grind) (by simp) (by simp), GG_split hu (by grind) (by simp) (by simpa using .single (by simp)), sum_div, mul_sum]
  --> ⊢ … ≤ ∑ i ∈ A.powerset, 1.019 ^ 2 * (ind (u ∈ i ∧ {u, v} ⊆ i) * ww i {u, v} {(u, v)} * GG (A \ i) ∅ ∅ / gas.Z A)
  refine sum_le_sum fun S _ => ?_
  --> S : Finset Site;  x✝ : S ∈ A.powerset
  --> ⊢ … ≤ 1.019 ^ 2 * (ind (u ∈ S ∧ {u, v} ⊆ S) * ww S {u, v} {(u, v)} * GG (A \ S) ∅ ∅ / gas.Z A)
  simp only [insert_subset_iff, singleton_subset_iff, and_self_left]
  --> ⊢ … ≤ 1.019 ^ 2 * (ind (u ∈ S ∧ v ∈ S) * ww S {u, v} {(u, v)} * GG (A \ S) ∅ ∅ / gas.Z A)
  by_cases c : u ∈ S ∧ v ∈ S; swap; /-> c : ¬(u ∈ S ∧ v ∈ S) -/ · simp [c]
  --> c : u ∈ S ∧ v ∈ S
  rw [ind_pos c, one_mul, one_mul, mul_div_assoc, ← mul_assoc, gas_w]
  --> ⊢ ind (1 < #S) * ww S ∅ ∅ * gas.rho S A ≤ 1.019 ^ 2 * ww S {u, v} {(u, v)} * (GG (A \ S) ∅ ∅ / gas.Z A)
  refine mul_le_mul_of_nonneg_right ?_ (gas.rho_gt S A).le
  --> ⊢ ind (1 < #S) * ww S ∅ ∅ ≤ 1.019 ^ 2 * ww S {u, v} {(u, v)}
  by_cases b : 1 < #S
  --> b : 1 < #S
  · rw [ind_pos b, one_mul]
    --> ⊢ ww S ∅ ∅ ≤ 1.019 ^ 2 * ww S {u, v} {(u, v)}
    exact (ww_le (I := {u, v}) (by simp) b (by grind)).trans (mul_le_mul_of_nonneg_right
      (pow_le_pow_right₀ (by norm_num) card_le_two) (ww_nonneg (by simp) (.inl b)))
  --> b : ¬1 < #S
  · rw [ind_neg b, zero_mul]; /-> ⊢ 0 ≤ 1.019 ^ 2 * ww S {u, v} {(u, v)} -/ exact mul_nonneg (by positivity) (ww_nonneg (by simp) (by simp [eq_single c.1 b]))

/-- The site marginal, less its value on a tree. -/
def mg (x : Site) (A : Finset Site) : ℝ := ind (x ∈ A) * (-YY A {x} ∅ / YY A ∅ ∅ - eps / (1 - eps))

lemma mg_ge (Λ x) : Pos Λ fun A => 1.002 * mg x A - gas.r x A := by
  have e := eps1_pos
  --> e : 0 < 1 - eps
  refine ((Pos.sum Λ.powerset fun S _ => ((Pos.sub_ind S).mul (gas.rho_pos Λ S)).smul
    (c := ind (x ∈ S ∧ 1 < #S) * ((1.002 * (eps / (1 - eps)) - 1) * ww S ∅ ∅ + 1.002 * ww S {x} ∅)) ?_)).congr fun A hA => ?_
  --> S : Finset Site;  x✝ : S ∈ Λ.powerset
  --> ⊢ 0 ≤ ind (x ∈ S ∧ 1 < #S) * ((1.002 * (eps / (1 - eps)) - 1) * ww S ∅ ∅ + 1.002 * ww S {x} ∅)
  · by_cases c : x ∈ S ∧ 1 < #S <;> simp [c]
    --> c : x ∈ S ∧ 1 < #S  ⊢ 0 ≤ (1.002 * (eps / (1 - eps)) - 1) * ww S ∅ ∅ + 1.002 * ww S {x} ∅
    have a := ww_le (X := ∅) (I := {x}) (by simp) c.2 (by simp [c])
    --> a : ww S ∅ ∅ ≤ 1.019 ^ #{x} * ww S {x} ∅
    have := ww_nonneg (X := ∅) (I := ∅) (by simp) (.inl c.2)
    --> this : 0 ≤ ww S ∅ ∅
    have : 0.017 ≤ eps / (1 - eps) := by norm_num [eps, th_def]
    simp at a; /-> a : ww S ∅ ∅ ≤ 1.019 * ww S {x} ∅ -/ nlinarith
  --> A : Finset Site;  hA : A ⊆ Λ
  --> ⊢ 1.002 * mg x A - gas.r x A = ∑ i ∈ Λ.powerset, ind (x ∈ i ∧ 1 < #i) * ((1.002 * (eps / (1 - eps)) - 1) * ww i ∅ ∅ + 1.002 * ww i {x} ∅) * (ind (i ⊆ A) * gas.rho i A)
  by_cases hx : x ∈ A; swap
  --> hx : x ∉ A
  · rw [sum_eq_zero fun S _ => ?_]; /-> ⊢ 1.002 * mg x A - gas.r x A = 0 -/ simp [mg, hx, gas.r_out]
    --> S : Finset Site;  x✝ : S ∈ Λ.powerset
    --> ⊢ ind (x ∈ S ∧ 1 < #S) * ((1.002 * (eps / (1 - eps)) - 1) * ww S ∅ ∅ + 1.002 * ww S {x} ∅) * (ind (S ⊆ A) * gas.rho S A) = 0
    by_cases s : S ⊆ A
    --> s : S ⊆ A
    · simp [show x ∉ S by grind]
    --> s : ¬S ⊆ A
    · simp [s]
  --> hx : x ∈ A
  have k := sum_ind_eq Λ.powerset {x} fun S => gas.rho S A
  --> k : ∑ a ∈ Λ.powerset, ind ({x} = a) * gas.rho a A = ind ({x} ∈ Λ.powerset) * gas.rho {x} A
  rw [ind_pos (by simp [hA hx]), one_mul] at k
  --> k : ∑ a ∈ Λ.powerset, ind ({x} = a) * gas.rho a A = gas.rho {x} A
  trans 1.002 * (-YY A {x} ∅ / YY A ∅ ∅) - 1.002 * (eps / (1 - eps)) * gas.rho {x} A + (1.002 * (eps / (1 - eps)) - 1) * gas.r x A
  --> ⊢ 1.002 * mg x A - gas.r x A = 1.002 * (-YY A {x} ∅ / YY A ∅ ∅) - 1.002 * (eps / (1 - eps)) * gas.rho {x} A + (1.002 * (eps / (1 - eps)) - 1) * gas.r x A
  · simp only [mg, ind_pos hx, Gas.r]; /-> ⊢ 1.002 * (1 * (-YY A {x} ∅ / YY A ∅ ∅ - eps / (1 - eps))) - (gas.rho {x} A - 1) = … + (1.002 * (eps / (1 - eps)) - 1) * (gas.rho {x} A - 1) -/ ring
  --> ⊢ 1.002 * (-YY A {x} ∅ / YY A ∅ ∅) - 1.002 * (eps / (1 - eps)) * gas.rho {x} A + (1.002 * (eps / (1 - eps)) - 1) * gas.r x A = …
  rw [YY_ratio (by simpa) (by simp) (by simp), GG_split hx (by simpa) (by simp) (by simp), ← sum_sub_ind hA, gas.r_eq hA, ← k]
  --> ⊢ 1.002 * ((∑ S ∈ Λ.powerset, ind (S ⊆ A) * (ind (x ∈ S ∧ {x} ⊆ S) * ww S {x} ∅ * GG (A \ S) ∅ ∅)) / gas.Z A) - 1.002 * (eps / (1 - eps)) * ∑ a ∈ Λ.powerset, ind ({x} = a) * gas.rho a A + (1.002 * (eps / (1 - eps)) - 1) * ∑ S ∈ Λ.powerset, ind (x ∈ S) * gas.w S * (ind (S ⊆ A) * gas.rho S A) = …
  simp only [sum_div, mul_sum, ← sum_sub_distrib, ← sum_add_distrib]
  --> ⊢ ∑ x_1 ∈ Λ.powerset, (1.002 * (ind (x_1 ⊆ A) * (ind (x ∈ x_1 ∧ {x} ⊆ x_1) * ww x_1 {x} ∅ * GG (A \ x_1) ∅ ∅) / gas.Z A) - 1.002 * (eps / (1 - eps)) * (ind ({x} = x_1) * gas.rho x_1 A) + (1.002 * (eps / (1 - eps)) - 1) * (ind (x ∈ x_1) * gas.w x_1 * (ind (x_1 ⊆ A) * gas.rho x_1 A))) = …
  clear k
  congr! 1 with S
  --> S : Finset Site;  a✝ : S ∈ Λ.powerset
  --> ⊢ 1.002 * (ind (S ⊆ A) * (ind (x ∈ S ∧ {x} ⊆ S) * ww S {x} ∅ * GG (A \ S) ∅ ∅) / gas.Z A) - 1.002 * (eps / (1 - eps)) * (ind ({x} = S) * gas.rho S A) + (1.002 * (eps / (1 - eps)) - 1) * (ind (x ∈ S) * gas.w S * (ind (S ⊆ A) * gas.rho S A)) = ind (x ∈ S ∧ 1 < #S) * ((1.002 * (eps / (1 - eps)) - 1) * ww S ∅ ∅ + 1.002 * ww S {x} ∅) * (ind (S ⊆ A) * gas.rho S A)
  by_cases a : x ∈ S; swap; · simp [a, show {x} ≠ S by grind]
  --> a : x ∈ S
  by_cases b : 1 < #S; · simp [a, b, show {x} ≠ S by grind, Gas.rho, gas]; /-> b : 1 < #S  ⊢ 1.002 * (ind (S ⊆ A) * (ww S {x} ∅ * GG (A \ S) ∅ ∅) / GG A ∅ ∅) + (1.002 * (eps / (1 - eps)) - 1) * (ww S ∅ ∅ * (ind (S ⊆ A) * (GG (A \ S) ∅ ∅ / GG A ∅ ∅))) = … * (ind (S ⊆ A) * (GG (A \ S) ∅ ∅ / GG A ∅ ∅)) -/ ring
  --> b : ¬1 < #S
  simp [eq_single a b, ww_single, hx, Gas.rho, gas]; /-> ⊢ 1.002 * (eps / (1 - eps) * GG (A \ {x}) ∅ ∅ / GG A ∅ ∅) - 1.002 * (eps / (1 - eps)) * (GG (A \ {x}) ∅ ∅ / GG A ∅ ∅) = 0 -/ ring

lemma mg_pos (Λ x) : Pos Λ (mg x) :=
  (((mg_ge Λ x).add (gas.r_pos Λ x)).smul (c := 1 / 1.002) (by norm_num)).congr fun A _ => by ring

variable {σ : Site ≃ Site}
lemma reach_mv : Reach (mv (σ.prodCongr σ) D) x y ↔ Reach D (σ.symm x) (σ.symm y) :=
  ⟨fun h => h.closed (fun y => Reach D _ (σ.symm y)) (fun a b k l => l.trans (.single (by simpa using k))) .rfl, fun h => by
    --> ⊢ Reach (mv (σ.prodCongr σ) D) x y
    simpa using h.closed (fun y => Reach (mv (σ.prodCongr σ) D) x (σ y)) (fun a b k l => l.trans (.single (by simpa))) (by simp)⟩

lemma sum_dig_mv (h : Iso σ) (f : Finset (Site × Site) → ℝ) :
    ∑ D ∈ (Arcs (mv σ A)).powerset, f D * ∏ v ∈ mv σ A, Vf (mv σ I) D v =
    ∑ D ∈ (Arcs A).powerset, f (mv (σ.prodCongr σ) D) * ∏ v ∈ A, Vf I D v := by
  have e v : nb (σ v) = mv σ (nb v) := by ext y; /-> y : Site  ⊢ y ∈ nb (σ v) ↔ y ∈ mv σ (nb v) -/ simp [← h v]
  rw [show Arcs (mv σ A) = mv (σ.prodCongr σ) (Arcs A) by ext; simp [← h (σ.symm _)], sum_powerset_mv]
  --> ⊢ ∑ S ∈ (Arcs A).powerset, f (mv (σ.prodCongr σ) S) * ∏ v ∈ mv σ A, Vf (mv σ I) (mv (σ.prodCongr σ) S) v = …
  simp [prod_mv, Vf, HH, e]

lemma GG_mv (h : Iso σ) : GG (mv σ A) (mv σ I) ∅ = GG A I ∅ := by
  rw [GG, sum_dig_mv h, GG]; congr! 2 with D
  --> D : Finset (Site × Site);  a✝ : D ∈ (Arcs A).powerset
  --> ⊢ tau (mv σ A) (mv (σ.prodCongr σ) D ∪ ∅) = tau A (D ∪ ∅)
  simp only [tau, union_empty, CP, prod_const]; congr 2
  --> ⊢ TC (mv (σ.prodCongr σ) D) = TC D
  · simp only [TC, reach_mv, σ.symm.surjective.forall₂ (p := fun x y => Reach D x y → Reach D y x)]
  --> ⊢ #(image (cl (mv σ A) (mv (σ.prodCongr σ) D)) (mv σ A)) = #(image (cl A D) A)
  · rw [← card_image_of_injective (A.image _) (map_injective σ.toEmbedding)]
    --> ⊢ #(image (cl (mv σ A) (mv (σ.prodCongr σ) D)) (mv σ A)) = #(image (map σ.toEmbedding) (image (cl A D) A))
    rw [show mv σ A = _ from map_eq_image .., image_image, image_image]; congr 2; ext; /-> x✝ a✝ : Site  ⊢ a✝ ∈ (cl (image (⇑σ.toEmbedding) A) (mv (σ.prodCongr σ) D) ∘ ⇑σ.toEmbedding) x✝ ↔ a✝ ∈ (map σ.toEmbedding ∘ cl A D) x✝ -/ simp [reach_mv, ← σ.eq_symm_apply]

lemma w_mv (h : Iso σ) : gas.w (mv σ S) = gas.w S := by
  rw [gas_w, gas_w, card_mv, ww, ← mv_empty (σ := σ), sum_dig_mv h, ww]; congr! 4
  --> x✝ : Finset (Site × Site);  a✝ : x✝ ∈ (Arcs S).powerset
  --> ⊢ SC (mv σ S) (mv (σ.prodCongr σ) x✝ ∪ ∅) ↔ SC S (x✝ ∪ ∅)
  simp only [SC, union_empty, reach_mv]; simp only [mv, forall_mem_map]; /-> ⊢ (∀ x ∈ S, ∀ x_1 ∈ S, Reach x✝ (σ.symm (σ.toEmbedding x)) (σ.symm (σ.toEmbedding x_1))) ↔ ∀ x ∈ S, ∀ y ∈ S, Reach x✝ x y -/ simp

lemma Z_mv (h : Iso σ) : gas.Z (mv σ A) = gas.Z A := GG_mv (I := ∅) h
lemma F_mv (h : Iso σ) : gas.F (mv σ A) = gas.F A := by simp only [Gas.F, Z_mv h]
lemma mg_mv (h : Iso σ) : mg (σ x) (mv σ A) = mg x A := by
  by_cases hx : x ∈ A <;> simp [mg, hx]
  --> hx : x ∈ A  ⊢ -YY (mv σ A) {σ x} ∅ / YY (mv σ A) ∅ ∅ = -YY A {x} ∅ / YY A ∅ ∅
  rw [YY_ratio (by simpa) (by simp) (by simp), YY_ratio (by simpa) (by simp) (by simp), Z_mv h, ← mv_single, GG_mv h]

end
end CS

end

section -- T.Leaf

open Finset
namespace CS
noncomputable section
variable {x y u v : Site} {A S T I J : Finset Site} {D E : Finset (Site × Site)}

def WD (I S : Finset Site) (D : Finset (Site × Site)) : ℝ := ind (SC S D) * ∏ v ∈ S, Vf I D v
lemma ww_WD : ww S I ∅ = ∑ D ∈ (Arcs S).powerset, WD I S D := by simp [ww, WD]
lemma WD_pos (h : D ∈ (Arcs S).powerset) (l : 1 < #S) : 0 ≤ WD I S D := by
  simpa [WD] using ww_term (X := ∅) (I := I) (mem_powerset.1 h) (by simp) (.inl l)
/-- The only arcs into and out of `S` are `x ⇄ y`. -/
def Brg (D : Finset (Site × Site)) (S : Finset Site) (x y : Site) : Prop :=
  x ∈ S ∧ y ∉ S ∧ ∀ u ∈ S, ∀ v ∉ S, ((u, v) ∈ D ↔ u = x ∧ v = y) ∧ ((v, u) ∈ D ↔ u = x ∧ v = y)
def mco (x : Site) (S : Finset Site) : ℝ := ind (x ∈ S) * (eps / (1 - eps) * ww S ∅ ∅ + ww S {x} ∅)
lemma mco_one (h : ¬1 < #S) : mco x S = 0 := by
  by_cases a : x ∈ S <;> simp [mco, a]
  --> a : x ∈ S  ⊢ eps / (1 - eps) * ww S ∅ ∅ + ww S {x} ∅ = 0
  have := eps1_pos; simp [eq_single a h, ww_single]; /-> this : 0 < 1 - eps  ⊢ eps / (1 - eps) * ((eps - 1) / (1 - eps)) + eps / (1 - eps) = 0 -/ field
lemma aa_mem : 0.01762 < eps / (1 - eps) ∧ eps / (1 - eps) < 0.017627 := by norm_num [eps, th_def]
lemma mco_ge : ind (x ∈ S) * gas.w S ≤ 1.002 * mco x S := by
  by_cases b : 1 < #S; swap; /-> b : ¬1 < #S -/ · simp [mco_one b, gas_w, b]
  --> b : 1 < #S
  by_cases a : x ∈ S <;> simp [mco, a, gas_w, b]
  --> a : x ∈ S  ⊢ ww S ∅ ∅ ≤ 1.002 * (eps / (1 - eps) * ww S ∅ ∅ + ww S {x} ∅)
  have a := ww_le (X := ∅) (I := {x}) (by simp) b (by simpa)
  --> a : ww S ∅ ∅ ≤ 1.019 ^ #{x} * ww S {x} ∅
  simp at a; nlinarith [aa_mem.1, ww_nonneg (X := ∅) (I := ∅) (by simp) (.inl b)]
lemma mco_pos : 0 ≤ mco x S := by linarith [@mco_ge x S, gas.iw (x ∈ S) S]

lemma Brg.half (b : Brg E S x y) (a : Adj x y) (h : D ⊆ Arcs S) (e : ∀ u ∈ S, ∀ v ∈ S, (u, v) ∈ D ↔ (u, v) ∈ E) (j : ∀ v ∈ S, v ∈ J ↔ v ∈ I) :
    WD J S E = eps * WD I S D + (1 - eps) * WD (insert x I) S D := by
  obtain ⟨hx, hy, b⟩ := b
  --> hx : x ∈ S;  hy : y ∉ S
  --> b : ∀ u ∈ S, ∀ v ∉ S, ((u, v) ∈ E ↔ u = x ∧ v = y) ∧ ((v, u) ∈ E ↔ u = x ∧ v = y)
  have k u (m : u ∈ S) v : ((u, v) ∈ E ↔ (u, v) ∈ D ∨ u = x ∧ v = y) ∧ ((v, u) ∈ E ↔ (v, u) ∈ D ∨ u = x ∧ v = y) := by
    by_cases v ∈ S <;> grind
  have s : SC S E ↔ SC S D := forall₄_congr fun u p v q => ⟨fun r => by
    --> u : Site;  p : u ∈ S;  v : Site;  q : v ∈ S;  r : Reach E u v  ⊢ Reach D u v
    simpa [q] using r.closed (fun w => Reach D u (if w ∈ S then w else x)) (fun c d m l => by
      --> c d : Site;  m : (c, d) ∈ E;  l : Reach D u (if c ∈ S then c else x)
      --> ⊢ Reach D u (if d ∈ S then d else x)
      have := fun i => l.trans (.single (y := d) i); clear k; grind) (by simp [p]), fun r => r.mono fun (c, d) m => by grind⟩
  have p {I} (j : ∀ v ∈ S, v ≠ x → (v ∈ J ↔ v ∈ I)) : ∏ v ∈ S.erase x, Vf I D v = ∏ v ∈ S.erase x, Vf J E v :=
    prod_congr rfl fun v m => by rw [mem_erase] at m; /-> j✝ : ∀ v ∈ S, v ∈ J ↔ v ∈ I✝;  j : ∀ v ∈ S, v ≠ x → (v ∈ J ↔ v ∈ I);  v : Site;  m : v ≠ x ∧ v ∈ S  ⊢ Vf I D v = Vf J E v -/ apply Vf_congr <;> simp [k v m.2, m, j]
  have q t : HH t E x = hf t True True * HH t D x := by
    simp only [HH, ← mul_prod_erase _ _ (mem_nb.2 a)]
    --> ⊢ hf t ((x, y) ∈ E) ((y, x) ∈ E) * ∏ y ∈ (nb x).erase y, hf t ((x, y) ∈ E) ((y, x) ∈ E) = hf t True True * (hf t ((x, y) ∈ D) ((y, x) ∈ D) * ∏ y ∈ (nb x).erase y, hf t ((x, y) ∈ D) ((y, x) ∈ D))
    rw [prod_congr rfl (g := fun z => hf t ((x, z) ∈ D) ((z, x) ∈ D)) (by simp +contextual [k x hx])]
    --> ⊢ hf t ((x, y) ∈ E) ((y, x) ∈ E) * ∏ z ∈ (nb x).erase y, hf t ((x, z) ∈ D) ((z, x) ∈ D) = …
    simp [k x hx, show (x, y) ∉ D by grind, show (y, x) ∉ D by grind, hf]
  simp only [WD, s, ← mul_prod_erase _ _ hx]
  --> ⊢ ind (SC S D) * (Vf J E x * ∏ v ∈ S.erase x, Vf J E v) = eps * (ind (SC S D) * (Vf I D x * ∏ v ∈ S.erase x, Vf I D v)) + (1 - eps) * (ind (SC S D) * (Vf (insert x I) D x * ∏ v ∈ S.erase x, Vf (insert x I) D v))
  rw [p (by grind), p (by grind)]
  --> ⊢ … = eps * (ind (SC S D) * (Vf I D x * ∏ v ∈ S.erase x, Vf J E v)) + (1 - eps) * (ind (SC S D) * (Vf (insert x I) D x * ∏ v ∈ S.erase x, Vf J E v))
  simp [Vf, q, hf, j x hx]; ring

def BrW (I T S : Finset Site) (x y : Site) : ℝ := ∑ D ∈ (Arcs T).powerset, ind (Brg D S x y) * WD I T D
lemma BrW_eq (a : Adj x y) (hx : x ∈ S) (hy : y ∈ T \ S) (s : S ⊆ T) (i : I ⊆ S) :
    BrW I T S x y = (eps * ww S I ∅ + (1 - eps) * ww S (insert x I) ∅) * ((1 - eps) * mco y (T \ S)) := by
  classical
  have a' := adj_comm.1 a
  --> a' : Adj y x
  rw [mco, ind_pos hy, one_mul, mul_add, ← mul_assoc, mul_div_cancel₀ _ eps1_pos.ne', BrW, sum_ind, eq_comm]
  --> ⊢ … * (eps * ww (T \ S) ∅ ∅ + (1 - eps) * ww (T \ S) {y} ∅) = ∑ a ∈ (Arcs T).powerset with Brg a S x y, WD I T a
  simp only [ww_WD, mul_sum _ _ eps, mul_sum _ _ (1 - eps), ← sum_add_distrib, sum_mul_sum, ← sum_product']
  --> ⊢ ∑ x_1 ∈ (Arcs S).powerset ×ˢ (Arcs (T \ S)).powerset, (eps * WD I S x_1.1 + (1 - eps) * WD (insert x I) S x_1.1) * (eps * WD ∅ (T \ S) x_1.2 + (1 - eps) * WD {y} (T \ S) x_1.2) = …
  refine sum_bij' (fun p _ => insert (x, y) (insert (y, x) (p.1 ∪ p.2))) (fun E _ => (E ∩ Arcs S, E ∩ Arcs (T \ S))) ?_ (by simp) ?_ ?_ ?_
  --> ⊢ ∀ a ∈ …, insert (x, y) (insert (y, x) (a.1 ∪ a.2)) ∈ {a ∈ (Arcs T).powerset | Brg a S x y}
  all_goals simp only [mem_product, mem_powerset, mem_filter, Prod.forall, Prod.mk.injEq, and_imp]
  --> ⊢ ∀ (a b : Finset (Site × Site)), a ⊆ Arcs S → b ⊆ Arcs (T \ S) → insert (x, y) (insert (y, x) (a ∪ b)) ⊆ Arcs T ∧ Brg (insert (x, y) (insert (y, x) (a ∪ b))) S x y
  · grind [Brg]
  --> ⊢ ∀ (a b : Finset (Site × Site)), a ⊆ Arcs S → b ⊆ Arcs (T \ S) → insert (x, y) (insert (y, x) (a ∪ b)) ∩ Arcs S = a ∧ insert (x, y) (insert (y, x) (a ∪ b)) ∩ Arcs (T \ S) = b
  · intros; /-> a✝² b✝ : Finset (Site × Site);  a✝¹ : a✝² ⊆ Arcs S;  a✝ : b✝ ⊆ Arcs (T \ S)  ⊢ insert (x, y) (insert (y, x) (a✝² ∪ b✝)) ∩ Arcs S = a✝² ∧ insert (x, y) (insert (y, x) (a✝² ∪ b✝)) ∩ Arcs (T \ S) = b✝ -/ constructor <;> grind
  --> ⊢ ∀ a ⊆ Arcs T, Brg a S x y → insert (x, y) (insert (y, x) (a ∩ Arcs S ∪ a ∩ Arcs (T \ S))) = a
  · intro E e ⟨_, _, b⟩; ext ⟨u, v⟩; /-> E : Finset (Site × Site);  e : E ⊆ Arcs T;  left✝ : y ∉ S;  b : ∀ u ∈ S, ∀ v ∉ S, ((u, v) ∈ E ↔ u = x ∧ v = y) ∧ ((v, u) ∈ E ↔ u = x ∧ v = y);  u v : Site  ⊢ (u, v) ∈ insert (x, y) (insert (y, x) (E ∩ Arcs S ∪ E ∩ Arcs (T \ S))) ↔ (u, v) ∈ E -/ by_cases u ∈ S <;> by_cases v ∈ S <;> grind
  --> ⊢ ∀ (a b : Finset (Site × Site)), a ⊆ Arcs S → b ⊆ Arcs (T \ S) → (eps * WD I S a + (1 - eps) * WD (insert x I) S a) * (eps * WD ∅ (T \ S) b + (1 - eps) * WD {y} (T \ S) b) = WD I T (insert (x, y) (insert (y, x) (a ∪ b)))
  intro P Q p q
  --> P Q : Finset (Site × Site);  p : P ⊆ Arcs S;  q : Q ⊆ Arcs (T \ S)
  --> ⊢ (eps * WD I S P + (1 - eps) * WD (insert x I) S P) * (eps * WD ∅ (T \ S) Q + (1 - eps) * WD {y} (T \ S) Q) = WD I T (insert (x, y) (insert (y, x) (P ∪ Q)))
  generalize e : insert (x, y) (insert (y, x) (P ∪ Q)) = E
  --> E : Finset (Site × Site);  e : insert (x, y) (insert (y, x) (P ∪ Q)) = E  ⊢ … = WD I T E
  rw [← Brg.half (E := E) (J := I) (by grind [Brg]) a p (by grind) (by simp), ← insert_empty,
    ← Brg.half (E := E) (J := I) (by grind [Brg]) a' q (by grind) (by grind), WD, WD, WD, mul_comm, mul_mul_mul_comm, prod_sdiff s, ← ind_and]
  --> ⊢ ind (SC (T \ S) E ∧ SC S E) * ∏ x ∈ T, Vf I E x = ind (SC T E) * ∏ v ∈ T, Vf I E v
  congr 2; simp only [eq_iff_iff, SC]
  --> ⊢ ((∀ x ∈ T \ S, ∀ y ∈ T \ S, Reach E x y) ∧ ∀ x ∈ S, ∀ y ∈ S, Reach E x y) ↔ ∀ x ∈ T, ∀ y ∈ T, Reach E x y
  refine ⟨fun ⟨c, d⟩ => ?_, by clear e p q; /-> ⊢ (∀ x ∈ T, ∀ y ∈ T, Reach E x y) → (∀ x ∈ T \ S, ∀ y ∈ T \ S, Reach E x y) ∧ ∀ x ∈ S, ∀ y ∈ S, Reach E x y -/ grind⟩
  --> x✝ : (∀ x ∈ T \ S, ∀ y ∈ T \ S, Reach E x y) ∧ ∀ x ∈ S, ∀ y ∈ S, Reach E x y
  --> c : ∀ x ∈ T \ S, ∀ y ∈ T \ S, Reach E x y;  d : ∀ x ∈ S, ∀ y ∈ S, Reach E x y
  --> ⊢ ∀ x ∈ T, ∀ y ∈ T, Reach E x y
  have k u (m : u ∈ T) : Reach E u x ∧ Reach E x u := by
    by_cases n : u ∈ S; /-> n : u ∈ S -/ · exact ⟨d u n x hx, d x hx u n⟩
    --> n : u ∉ S
    have n := mem_sdiff.2 ⟨m, n⟩
    --> n : u ∈ T \ S
    exact ⟨(c u n y hy).tail (by simp [← e]), .head (by simp [← e]) (c y hy u n)⟩
  exact fun u m v n => (k u m).1.trans (k v n).2

lemma BrW_leaf (a : Adj x y) (hx : x ∈ T) (hy : y ∈ T) : BrW {x} T {x} x y = eps * mco y (T \ {x}) := by
  have := eps1_pos
  --> this : 0 < 1 - eps
  rw [BrW_eq a (by simp) (by grind [adj_irrefl]) (by simpa) subset_rfl]; simp [ww_single]; /-> ⊢ (eps * (eps / (1 - eps)) + (1 - eps) * (eps / (1 - eps))) * ((1 - eps) * mco y (T \ {x})) = eps * mco y (T \ {x}) -/ field

lemma ind_uniq {ι : Type} (s : Finset ι) {p : ι → Prop} (h : ∀ i ∈ s, ∀ j ∈ s, p i → p j → i = j) : ∑ i ∈ s, ind (p i) ≤ 1 := by
  classical simp [ind_eq, card_le_one]; /-> ⊢ ∀ a ∈ s, p a → ∀ b ∈ s, p b → a = b -/ grind

lemma join_le (a : Adj x y) (hy : y ∈ T) (l : 1 < #T) : ∑ S ∈ T.powerset, ind (x ∈ S) * gas.w S * mco y (T \ S) ≤ 1.04 * gas.w T := by
  trans 1.002 / (1 - eps) ^ 2 * ∑ S ∈ T.powerset, BrW ∅ T S x y
  --> ⊢ … ≤ 1.002 / (1 - eps) ^ 2 * ∑ S ∈ T.powerset, BrW ∅ T S x y
  · rw [mul_sum]; refine sum_le_sum fun S s => ?_
    --> S : Finset Site;  s : S ∈ T.powerset
    --> ⊢ ind (x ∈ S) * gas.w S * mco y (T \ S) ≤ 1.002 / (1 - eps) ^ 2 * BrW ∅ T S x y
    have := @mco_pos y (T \ S); have := eps1_pos
    --> this✝ : 0 ≤ mco y (T \ S);  this : 0 < 1 - eps
    grw [mco_ge]
    --> ⊢ 1.002 * mco x S * mco y (T \ S) ≤ 1.002 / (1 - eps) ^ 2 * BrW ∅ T S x y
    by_cases c : x ∈ S ∧ y ∈ T \ S
    --> c : x ∈ S ∧ y ∈ T \ S
    · rw [BrW_eq a c.1 c.2 (mem_powerset.1 s) (by simp), mco, ind_pos c.1, insert_empty]; apply le_of_eq; /-> ⊢ 1.002 * (1 * (eps / (1 - eps) * ww S ∅ ∅ + ww S {x} ∅)) * mco y (T \ S) = 1.002 / (1 - eps) ^ 2 * ((eps * ww S ∅ ∅ + (1 - eps) * ww S {x} ∅) * ((1 - eps) * mco y (T \ S))) -/ field
    --> c : ¬(x ∈ S ∧ y ∈ T \ S)
    refine le_trans ?_ (mul_nonneg (by positivity) (sum_nonneg fun D d => mul_nonneg (ind_nonneg _) (WD_pos d l)))
    --> ⊢ 1.002 * mco x S * mco y (T \ S) ≤ 0
    rcases not_and_or.1 c with c | c <;> simp only [mco, c] <;> simp
  --> ⊢ 1.002 / (1 - eps) ^ 2 * ∑ S ∈ T.powerset, BrW ∅ T S x y ≤ 1.04 * gas.w T
  simp only [BrW, sum_comm (s := T.powerset), ← sum_mul, gas_w, l, ind_true, one_mul, ww_WD]
  --> ⊢ 1.002 / (1 - eps) ^ 2 * ∑ x_1 ∈ (Arcs T).powerset, (∑ i ∈ T.powerset, ind (Brg x_1 i x y)) * WD ∅ T x_1 ≤ 1.04 * ∑ D ∈ (Arcs T).powerset, WD ∅ T D
  rw [mul_sum, mul_sum]; refine sum_le_sum fun D d => ?_
  --> D : Finset (Site × Site);  d : D ∈ (Arcs T).powerset
  --> ⊢ 1.002 / (1 - eps) ^ 2 * ((∑ i ∈ T.powerset, ind (Brg D i x y)) * WD ∅ T D) ≤ 1.04 * WD ∅ T D
  by_cases c : SC T D; swap; /-> c : ¬SC T D -/ · simp [WD, c]
  --> c : SC T D
  have := WD_pos (I := ∅) d l
  --> this : 0 ≤ WD ∅ T D
  grw [ind_uniq, one_mul]; gcongr; /-> ⊢ 1.002 / (1 - eps) ^ 2 ≤ 1.04 -/ norm_num [eps, th_def]
  --> ⊢ ∀ i ∈ T.powerset, ∀ j ∈ T.powerset, Brg D i x y → Brg D j x y → i = j
  intro P p Q q ⟨_, _, _⟩ ⟨_, _, _⟩; ext v
  --> P : Finset Site;  p : P ∈ T.powerset;  Q : Finset Site;  q : Q ∈ T.powerset;  left✝³ : x ∈ P
  --> left✝² : y ∉ P
  --> right✝¹ : ∀ u ∈ P, ∀ v ∉ P, ((u, v) ∈ D ↔ u = x ∧ v = y) ∧ ((v, u) ∈ D ↔ u = x ∧ v = y)
  --> left✝¹ : x ∈ Q;  left✝ : y ∉ Q
  --> right✝ : ∀ u ∈ Q, ∀ v ∉ Q, ((u, v) ∈ D ↔ u = x ∧ v = y) ∧ ((v, u) ∈ D ↔ u = x ∧ v = y);  v : Site
  --> ⊢ v ∈ P ↔ v ∈ Q
  have := fun m => (c y hy v m).closed (fun v => v ∈ P ↔ v ∈ Q) (by grind) (by tauto)
  --> this : v ∈ T → (v ∈ P ↔ v ∈ Q)
  grind

def Two (D : Finset (Site × Site)) (v u : Site) : Prop := ∃ z ∈ (nb v).erase u, (v, z) ∈ D ∨ (z, v) ∈ D
lemma Vf_leaf (a : Adj v u) (h : (u, v) ∈ D) (n : ¬Two D v u) : Vf ∅ D v = 0 := by
  have k t : HH t D v = hf t True True := by
    rw [HH, prod_eq_single_of_mem u (mem_nb.2 a)] <;> grind [hf, Two]
  simp [Vf, k, hf]
lemma Vf_two (a : Adj v u) (h : (u, v) ∈ D) (n : Two D v u) : eps * HH True D v / (1 - eps) ≤ 1.028 * Vf ∅ D v := by
  obtain ⟨z, m, n⟩ := n
  --> z : Site;  m : z ∈ (nb v).erase u;  n : (v, z) ∈ D ∨ (z, v) ∈ D
  have ⟨e1, e2⟩ := eps_mem; have l := lam_mem.1
  --> e1 : 1732e-5 < eps;  e2 : eps < 17321e-6;  l : 0.93189 < lam
  have p : ∏ _ ∈ nb v, 0.93 ≤ HH True D v := prod_le_prod (by norm_num) (by grind [hf])
  --> p : ∏ x ∈ nb v, 0.93 ≤ HH True D v
  have q : |HH False D v| ≤ eps * eps := by
    rw [HH, abs_prod, ← mul_prod_erase _ _ (mem_nb.2 a), ← mul_prod_erase _ _ m]
    --> ⊢ |hf False ((v, u) ∈ D) ((u, v) ∈ D)| * (|hf False ((v, z) ∈ D) ((z, v) ∈ D)| * ∏ x ∈ ((nb v).erase u).erase z, |hf False ((v, x) ∈ D) ((x, v) ∈ D)|) ≤ eps * eps
    grw [prod_le_one (by simp) (by grind [hf]), mul_one]; /-> ⊢ |hf False ((v, u) ∈ D) ((u, v) ∈ D)| * |hf False ((v, z) ∈ D) ((z, v) ∈ D)| ≤ eps * eps -/ gcongr <;> grind [hf]
  rw [Vf, ← mul_div_assoc, div_le_div_iff_of_pos_right eps1_pos]
  --> ⊢ eps * HH True D v ≤ 1.028 * (eps * HH True D v + -ind (v ∉ ∅) * HH False D v)
  simp [card_nb] at p ⊢; /-> p : 0.93 ^ 6 ≤ HH True D v  ⊢ eps * HH True D v ≤ 1.028 * (eps * HH True D v + -HH False D v) -/ nlinarith [le_of_abs_le q]

lemma leaf_le (hx : x ∈ T) (l : 1 < #T) : gas.w T / 1.002 + ∑ y ∈ nb x, BrW {x} T {x} x y ≤ mco x T := by
  suffices ww T ∅ ∅ / 1.019 + ∑ y ∈ nb x, BrW {x} T {x} x y ≤ ww T {x} ∅ by
    --> this : ww T ∅ ∅ / 1.019 + ∑ y ∈ nb x, BrW {x} T {x} x y ≤ ww T {x} ∅
    simp [mco, gas_w, hx, l]; norm_num at *; /-> this : ww T ∅ ∅ / (1019 / 1000) + ∑ y ∈ nb x, BrW {x} T {x} x y ≤ ww T {x} ∅  ⊢ ww T ∅ ∅ / (501 / 500) + ∑ y ∈ nb x, BrW {x} T {x} x y ≤ eps / (1 - eps) * ww T ∅ ∅ + ww T {x} ∅ -/ nlinarith [aa_mem.1, ww_nonneg (X := ∅) (I := ∅) (by simp) (.inl l)]
  simp only [BrW, sum_comm (s := nb x), ← sum_mul, ww_WD, sum_div, ← sum_add_distrib]
  --> ⊢ ∑ x_1 ∈ (Arcs T).powerset, (WD ∅ T x_1 / 1.019 + (∑ i ∈ nb x, ind (Brg x_1 {x} x i)) * WD {x} T x_1) ≤ ∑ D ∈ (Arcs T).powerset, WD {x} T D
  refine sum_le_sum fun D d => ?_
  --> D : Finset (Site × Site);  d : D ∈ (Arcs T).powerset
  --> ⊢ WD ∅ T D / 1.019 + (∑ i ∈ nb x, ind (Brg D {x} x i)) * WD {x} T D ≤ WD {x} T D
  have := WD_pos (I := {x}) d l
  --> this : 0 ≤ WD {x} T D
  by_cases c : ∃ y ∈ nb x, Brg D {x} x y
  --> c : ∃ y ∈ nb x, Brg D {x} x y
  · obtain ⟨y, a, _, n, b⟩ := c
    --> y : Site;  a : y ∈ nb x;  left✝ : x ∈ {x};  n : y ∉ {x}
    --> b : ∀ u ∈ {x}, ∀ v ∉ {x}, ((u, v) ∈ D ↔ u = x ∧ v = y) ∧ ((v, u) ∈ D ↔ u = x ∧ v = y)
    replace b := b x (by simp)
    --> b : ∀ v ∉ {x}, ((x, v) ∈ D ↔ x = x ∧ v = y) ∧ ((v, x) ∈ D ↔ x = x ∧ v = y)
    rw [WD, prod_eq_zero hx (Vf_leaf (mem_nb.1 a) (by simp [b y n]) (by grind [Two, adj_irrefl]))]
    --> ⊢ ind (SC T D) * 0 / 1.019 + (∑ i ∈ nb x, ind (Brg D {x} x i)) * WD {x} T D ≤ WD {x} T D
    grw [ind_uniq]; /-> ⊢ ind (SC T D) * 0 / 1.019 + 1 * WD {x} T D ≤ WD {x} T D -/ simp
    --> ⊢ ∀ i ∈ nb x, ∀ j ∈ nb x, Brg D {x} x i → Brg D {x} x j → i = j
    intro i _ j _ ⟨m, n, p⟩ ⟨_, _, q⟩; /-> i : Site;  a✝¹ : i ∈ nb x;  j : Site;  a✝ : j ∈ nb x;  m : x ∈ {x};  n : i ∉ {x};  p : ∀ u ∈ {x}, ∀ v ∉ {x}, ((u, v) ∈ D ↔ u = x ∧ v = i) ∧ ((v, u) ∈ D ↔ u = x ∧ v = i);  left✝ : j ∉ {x};  q : ∀ u ∈ {x}, ∀ v ∉ {x}, ((u, v) ∈ D ↔ u = x ∧ v = j) ∧ ((v, u) ∈ D ↔ u = x ∧ v = j) -/ simpa [p x m i n] using q x m i n
  --> c : ¬∃ y ∈ nb x, Brg D {x} x y
  rw [sum_eq_zero fun y m => ind_neg fun b => c ⟨y, m, b⟩]
  --> ⊢ WD ∅ T D / 1.019 + 0 * WD {x} T D ≤ WD {x} T D
  by_cases s : SC T D <;> simp [WD, s, ← mul_prod_erase _ _ hx]
  --> s : SC T D
  --> ⊢ (Vf ∅ D x * ∏ v ∈ T.erase x, Vf ∅ D v) / 1.019 ≤ Vf {x} D x * ∏ v ∈ T.erase x, Vf {x} D v
  have k v := Vf_le (v := v) (I := ∅) (X := ∅) (mem_powerset.1 d) (by simpa) (by simp) (.inl l)
  --> k : ∀ v ∈ T, 0 ≤ Vf ∅ D v ∧ Vf ∅ D v ≤ 1.019 * (eps * HH True D v / (1 - eps))
  have := prod_nonneg fun v m => (k v (mem_of_mem_erase (a := x) m)).1
  --> this : 0 ≤ ∏ i ∈ T.erase x, Vf ∅ D i
  grw [(k x hx).2]; apply le_of_eq; rw [prod_congr rfl (g := Vf {x} D) (by simp +contextual [Vf]), Vf]; simp; /-> ⊢ 1.019 * (eps * HH True D x / (1 - eps)) * (T.erase x).prod (Vf {x} D) / 1.019 = eps * HH True D x / (1 - eps) * ∏ v ∈ T.erase x, Vf {x} D v -/ ring

lemma HH_one {c : ℝ} (a : Adj v u) (h : ∀ z ≠ u, ((v, z) ∈ D ↔ (v, z) ∈ E) ∧ ((z, v) ∈ D ↔ (z, v) ∈ E))
    (k : hf True ((v, u) ∈ D) ((u, v) ∈ D) ≤ c * hf True ((v, u) ∈ E) ((u, v) ∈ E)) : HH True D v ≤ c * HH True E v := by
  simp only [HH, ← mul_prod_erase _ _ (mem_nb.2 a), ← mul_assoc]
  --> ⊢ hf True ((v, u) ∈ D) ((u, v) ∈ D) * ∏ y ∈ (nb v).erase u, hf True ((v, y) ∈ D) ((y, v) ∈ D) ≤ c * hf True ((v, u) ∈ E) ((u, v) ∈ E) * ∏ y ∈ (nb v).erase u, hf True ((v, y) ∈ E) ((y, v) ∈ E)
  exact mul_le_mul k (prod_congr rfl (by simp +contextual [h])).le (prod_nonneg fun _ _ => hf_pos.le) (hf_pos.le.trans k)

lemma add_arc (a : Adj x y) (hx : x ∈ T) (hy : y ∈ T) (l : 1 < #T) (d : D ⊆ Arcs T) (c : ℝ)
    (e : D ⊆ E ∧ E ⊆ insert (x, y) (insert (y, x) D) ∧ ((x, y) ∈ E ∨ (y, x) ∈ E)) (hc : D = E ∧ c = 1.028 ∨ c = 1.156) :
    WD {y} T D - ind (Brg D {y} y x) * WD {y} T D ≤ c * WD ∅ T E := by
  have d' : E ⊆ Arcs T := by grind [adj_comm]
  have p := WD_pos (I := ∅) (mem_powerset.2 d') l
  --> p : 0 ≤ WD ∅ T E
  have : 0 ≤ c * WD ∅ T E := mul_nonneg (by grind) p
  by_cases s : SC T D; swap; /-> s : ¬SC T D -/ · rw [WD, ind_neg s]; /-> ⊢ 0 * ∏ v ∈ T, Vf {y} D v - ind (Brg D {y} y x) * (0 * ∏ v ∈ T, Vf {y} D v) ≤ c * WD ∅ T E -/ linarith
  --> s : SC T D
  by_cases n : Brg D {y} y x <;> simp [n, this]
  --> n : ¬Brg D {y} y x  ⊢ WD {y} T D ≤ c * WD ∅ T E
  clear this
  have ne : x ≠ y := by grind [adj_irrefl]
  have k v := Vf_le (v := v) (I := {y}) (X := ∅) d (by simpa) (by simp) (.inl l)
  --> k : ∀ v ∈ T, 0 ≤ Vf {y} D v ∧ Vf {y} D v ≤ 1.019 * (eps * HH True D v / (1 - eps))
  have := eps_pos; have := eps1_pos; have := lam_pos; have := lam_mem.2
  --> this✝² : 0 < eps;  this✝¹ : 0 < 1 - eps;  this✝ : 0 < lam;  this : lam < 0.9319
  let f (p : Prop) [Decidable p] : ℝ := if D ≠ E ∧ p then lam⁻¹ else 1
  grw [← show 1.028 * f ((x, y) ∉ E) * (if D = E then 1 else 1.019 * f ((x, y) ∈ E) * 1.028) ≤ c by
    obtain ⟨e, rfl⟩ | rfl := hc; /-> e : D = E  ⊢ (1.028 * f ((x, y) ∉ E) * if D = E then 1 else 1.019 * f ((x, y) ∈ E) * 1.028) ≤ 1.028 -/ simp [f, e]
    --> ⊢ (1.028 * f ((x, y) ∉ E) * if D = E then 1 else 1.019 * f ((x, y) ∈ E) * 1.028) ≤ 1.156
    unfold f; split_ifs <;> norm_num [lam, th_def]; clear k; /-> h✝² : D ≠ E ∧ (x, y) ∉ E;  h✝¹ : ¬D = E;  h✝ : D ≠ E ∧ (x, y) ∈ E  ⊢ False -/ tauto]
  --> ⊢ WD {y} T D ≤ (1.028 * f ((x, y) ∉ E) * if D = E then 1 else 1.019 * f ((x, y) ∈ E) * 1.028) * WD ∅ T E
  rw [WD, WD, ind_pos s, ind_pos (p := SC T _) fun x a y b => (s x a y b).mono e.1, one_mul, one_mul]
  --> ⊢ ∏ v ∈ T, Vf {y} D v ≤ … * ∏ v ∈ T, Vf ∅ E v
  refine (prod_le_prod (g := fun v => (if v = y then 1.028 * f ((x, y) ∉ E) else 1) * (if v = x then if D = E then 1 else 1.019 * f ((x, y) ∈ E) * 1.028 else 1) * Vf ∅ E v)
    (fun v m => (k v m).1) fun v m => ?_).trans (by simp only [prod_mul_distrib]; /-> ⊢ ((∏ x_1 ∈ T, if x_1 = y then 1.028 * f ((x, y) ∉ E) else 1) * ∏ x_1 ∈ T, if x_1 = x then … else 1) * ∏ x ∈ T, Vf ∅ E x ≤ (1.028 * f ((x, y) ∉ E) * if D = E then 1 else 1.019 * f ((x, y) ∈ E) * 1.028) * ∏ x ∈ T, Vf ∅ E x -/ simp [hx, hy])
  --> v : Site;  m : v ∈ T
  --> ⊢ Vf {y} D v ≤ ((if v = y then 1.028 * f ((x, y) ∉ E) else 1) * if v = x then … else 1) * Vf ∅ E v
  by_cases b : v = y
  --> b : v = y
  · subst b
    --> a : Adj x v;  hy : v ∈ T;  e : D ⊆ E ∧ E ⊆ insert (x, v) (insert (v, x) D) ∧ ((x, v) ∈ E ∨ (v, x) ∈ E)
    --> n : ¬Brg D {v} v x;  ne : x ≠ v
    --> k : ∀ v_1 ∈ T, 0 ≤ Vf {v} D v_1 ∧ Vf {v} D v_1 ≤ 1.019 * (eps * HH True D v_1 / (1 - eps))
    --> ⊢ Vf {v} D v ≤ ((if v = v then 1.028 * f ((x, v) ∉ E) else 1) * if v = x then if D = E then 1 else 1.019 * f ((x, v) ∈ E) * 1.028 else 1) * Vf ∅ E v
    grw [if_pos rfl, if_neg ne.symm, mul_one, mul_right_comm]
    --> ⊢ Vf {v} D v ≤ 1.028 * Vf ∅ E v * f ((x, v) ∉ E)
    obtain ⟨u, i⟩ := s.inarc l m
    --> u : Site;  i : (u, v) ∈ D
    grw [← Vf_two (adj_comm.1 (mem_Arcs.1 (d i)).2.2) (e.1 i)]
    --> ⊢ Vf {v} D v ≤ eps * HH True E (u, v).2 / (1 - eps) * f ((x, v) ∉ E)
    · grw [Vf, HH_one (E := E) (c := f ((x, v) ∉ E)) (adj_comm.1 a) (by clear * - e ne; grind) (by clear * - e this; have := inv_mul_cancel₀ lam_pos.ne'; have : 1 ≤ lam⁻¹ := (by norm_num [lam, th_def]); unfold f hf; /-> ⊢ (if (x, v) ∈ D then if True then 1 else eps else if (v, x) ∈ D then if True then lam else -eps else 1) ≤ (if D ≠ E ∧ (x, v) ∉ E then lam⁻¹ else 1) * if (x, v) ∈ E then if True then 1 else eps else if (v, x) ∈ E then if True then lam else -eps else 1 -/ split_ifs <;> first | linarith | grind)]
      --> ⊢ (eps * (f ((x, v) ∉ E) * HH True E v) + -ind (v ∉ {v}) * HH False D v) / (1 - eps) ≤ …
      apply le_of_eq; simp; /-> ⊢ eps * (f ((x, v) ∉ E) * HH True E v) / (1 - eps) = eps * HH True E v / (1 - eps) * f ((x, v) ∉ E) -/ ring
    --> ⊢ Two E (u, v).2 (u, v).1
    obtain ⟨w, o, -⟩ := (Relation.ReflTransGen.cases_head (s v m x hx)).resolve_left ne.symm
    --> w : Site;  o : (v, w) ∈ D
    contrapose n
    --> n : ¬Two E (u, v).2 (u, v).1  ⊢ Brg D {v} v x
    obtain rfl : x = u := by_contra fun k => n ⟨x, by simp [k, adj_comm.1 a], e.2.2.symm⟩
    have o z (i : (v, z) ∈ D ∨ (z, v) ∈ D) : z = x := by_contra fun e => n ⟨z, by clear k; have := @adj_comm v z; /-> z : Site;  i : (v, z) ∈ D ∨ (z, v) ∈ D;  e : ¬z = x;  this : Adj v z ↔ Adj z v  ⊢ z ∈ (nb (x, v).2).erase (x, v).1 ∧ (((x, v).2, z) ∈ E ∨ (z, (x, v).2) ∈ E) -/ grind⟩
    simp [Brg, ne]; clear k; /-> ⊢ ∀ (v_1 : Site), ¬v_1 = v → ((v, v_1) ∈ D ↔ v_1 = x) ∧ ((v_1, v) ∈ D ↔ v_1 = x) -/ grind
  --> b : ¬v = y
  obtain c | rfl := ne_or_eq v x
  --> hc : D = E ∧ c✝ = 1.028 ∨ c✝ = 1.156;  c : v ≠ x
  · rw [Vf_congr (J := ∅) (D' := E)] <;> (try simp [b, c]) <;> clear * - e b c <;> grind
  --> a : Adj v y;  hx : v ∈ T;  e : D ⊆ E ∧ E ⊆ insert (v, y) (insert (y, v) D) ∧ ((v, y) ∈ E ∨ (y, v) ∈ E)
  --> n : ¬Brg D {y} y v;  ne : v ≠ y
  --> ⊢ Vf {y} D v ≤ ((if v = y then 1.028 * f ((v, y) ∉ E) else 1) * if v = v then if D = E then 1 else 1.019 * f ((v, y) ∈ E) * 1.028 else 1) * Vf ∅ E v
  rw [if_neg b, if_pos rfl]; split_ifs with c; /-> hc : D = E ∧ c✝ = 1.028 ∨ c✝ = 1.156;  c : D = E  ⊢ Vf {y} D v ≤ 1 * 1 * Vf ∅ E v -/ · simp [c, Vf, b]
  --> hc : D = E ∧ c✝ = 1.028 ∨ c✝ = 1.156;  c : ¬D = E
  --> ⊢ Vf {y} D v ≤ 1 * (1.019 * f ((v, y) ∈ E) * 1.028) * Vf ∅ E v
  · obtain ⟨u, i⟩ := s.inarc l m
    --> u : Site;  i : (u, v) ∈ D
    have a' := adj_comm.1 (mem_Arcs.1 (d i)).2.2
    --> a' : Adj (u, v).2 (u, v).1
    by_cases t : Two E v u; swap
    --> t : ¬Two E v u
    · rw [Vf_leaf a' (e.1 i) t, mul_zero, ← Vf_leaf a' i fun ⟨z, m, o⟩ => t ⟨z, m, o.imp (e.1 ·) (e.1 ·)⟩]; /-> ⊢ Vf {y} D v ≤ Vf ∅ D (u, v).2 -/ simp [Vf, b]
    --> t : Two E v u
    grw [(k v m).2, one_mul, mul_assoc, ← Vf_two a' (e.1 i) t, HH_one (E := E) (c := f ((v, y) ∈ E)) a (by clear * - e ne; grind) (by
      --> ⊢ hf True ((v, y) ∈ D) ((y, v) ∈ D) ≤ f ((v, y) ∈ E) * hf True ((v, y) ∈ E) ((y, v) ∈ E)
      clear * - e this c; have := inv_mul_cancel₀ lam_pos.ne'; have : 1 ≤ lam⁻¹ := (by norm_num [lam, th_def]); unfold f hf; /-> ⊢ (if (y, v) ∈ D then if True then 1 else eps else if (v, y) ∈ D then if True then lam else -eps else 1) ≤ (if D ≠ E ∧ (v, y) ∈ E then lam⁻¹ else 1) * if (y, v) ∈ E then if True then 1 else eps else if (v, y) ∈ E then if True then lam else -eps else 1 -/ split_ifs <;> first | linarith | grind)]
    --> ⊢ 1.019 * (eps * (f ((v, y) ∈ E) * HH True E v) / (1 - eps)) ≤ 1.019 * f ((v, y) ∈ E) * (eps * HH True E (u, v).2 / (1 - eps))
    apply le_of_eq; /-> ⊢ 1.019 * (eps * (f ((v, y) ∈ E) * HH True E v) / (1 - eps)) = 1.019 * f ((v, y) ∈ E) * (eps * HH True E (u, v).2 / (1 - eps)) -/ ring

lemma root_le (a : Adj x y) (hx : x ∈ T) (hy : y ∈ T) (l : 1 < #T) : mco y T ≤ eps * mco x (T \ {y}) + 1.431 * gas.w T := by
  have p : ww T {y} ∅ - BrW {y} T {y} y x ≤ (1.028 + 1.156 / 3) * ww T ∅ ∅ := by
    have ne : x ≠ y := by grind [adj_irrefl]
    have a' := adj_comm.1 a
    --> a' : Adj y x
    rw [ww_WD, ww_WD, BrW, mul_sum, ← sum_sub_distrib, show Arcs T = insert (x, y) (insert (y, x) (Arcs T \ {(x, y), (y, x)})) by grind]
    --> ⊢ ∑ x_1 ∈ (insert (x, y) (insert (y, x) (Arcs T \ {(x, y), (y, x)}))).powerset, (WD {y} T x_1 - ind (Brg x_1 {y} y x) * WD {y} T x_1) ≤ ∑ i ∈ (insert (x, y) (insert (y, x) (Arcs T \ {(x, y), (y, x)}))).powerset, (1.028 + 1.156 / 3) * WD ∅ T i
    simp (disch := simp [ne]) only [sum_powerset_insert, ← sum_add_distrib]
    refine sum_le_sum fun D d => ?_
    --> D : Finset (Site × Site);  d : D ∈ (Arcs T \ {(x, y), (y, x)}).powerset  ⊢ (long)
    replace d := (mem_powerset.1 d).trans sdiff_subset
    --> d : D ⊆ Arcs T  ⊢ (long)
    have k E e := add_le_add (div_le_div_of_nonneg_right (add_arc (E := E) a hx hy l d _ e (.inr rfl)) zero_le_three)
      (add_arc (D := E) a hx hy l (by grind) _ (by grind) (.inl ⟨rfl, rfl⟩))
    --> k : ∀ (E : Finset (Site × Site)), D ⊆ E ∧ E ⊆ insert (x, y) (insert (y, x) D) ∧ ((x, y) ∈ E ∨ (y, x) ∈ E) → (WD {y} T D - ind (Brg D {y} y x) * WD {y} T D) / 3 + (WD {y} T E - ind (Brg E {y} y x) * WD {y} T E) ≤ 1.156 * WD ∅ T E / 3 + 1.028 * WD ∅ T E
    --> ⊢ (long)
    linarith [k (insert (x, y) D) (by clear k; grind), k (insert (y, x) D) (by clear k; /-> ⊢ D ⊆ insert (y, x) D ∧ insert (y, x) D ⊆ insert (x, y) (insert (y, x) D) ∧ ((x, y) ∈ insert (y, x) D ∨ (y, x) ∈ insert (y, x) D) -/ grind),
      k (insert (x, y) (insert (y, x) D)) (by clear k; grind), WD_pos (I := ∅) (mem_powerset.2 d) l]
  rw [← BrW_leaf (adj_comm.1 a) hy hx]; simp [mco, gas_w, hy, l]
  --> ⊢ eps / (1 - eps) * ww T ∅ ∅ + ww T {y} ∅ ≤ BrW {y} T {y} y x + 1.431 * ww T ∅ ∅
  nlinarith [aa_mem.2, ww_nonneg (X := ∅) (I := ∅) (by simp) (.inl l)]

def RS' (c : Finset Site → ℝ) (A : Finset Site) : ℝ := ∑ S ∈ A.powerset, c S * gas.rho S A
lemma RS_pos (Λ) {c : Finset Site → ℝ} (h : ∀ S, 0 ≤ c S) : Pos Λ (RS' c) :=
  (Pos.sum Λ.powerset fun S _ => (Pos.sub_ind S).mul ((gas.rho_pos Λ S).smul (h S))).congr fun _ m => (sum_sub_ind m _).symm
lemma split0 (x A) : ∑ S ∈ powerset A, ind (x ∈ S) * ww S ∅ ∅ * gas.Z (A \ S) = -ind (x ∈ A) * gas.Z A := by
  by_cases h : x ∈ A
  --> h : x ∈ A
  · simp [h, gas, GG_split (I := ∅) (X := ∅) h]
  --> h : x ∉ A
  · rw [sum_eq_zero fun S m => by simp [show x ∉ S by grind]]; /-> ⊢ 0 = -ind (x ∈ A) * gas.Z A -/ simp [h]
lemma mg_RS (h : x ∈ A) : mg x A = RS' (mco x) A := by
  have := split0 x A; have := gas.Z_ne A
  --> this✝ : ∑ S ∈ A.powerset, ind (x ∈ S) * ww S ∅ ∅ * gas.Z (A \ S) = -ind (x ∈ A) * gas.Z A
  --> this : gas.Z A ≠ 0
  simp only [RS', mco, Gas.rho, ← mul_div_assoc _ (gas.Z _), ← sum_div, mul_add, add_mul, sum_add_distrib, mul_left_comm _ (eps / _), mul_assoc (eps / _), ← mul_sum, split0]
  --> ⊢ mg x A = (eps / (1 - eps) * (-ind (x ∈ A) * gas.Z A) + ∑ x_1 ∈ A.powerset, ind (x ∈ x_1) * ww x_1 {x} ∅ * gas.Z (A \ x_1)) / gas.Z A
  rw [mg, YY_ratio (by simpa) (by simp) (by simp), GG_split h (by simpa) (by simp) (by simp)]
  --> ⊢ ind (x ∈ A) * ((∑ S ∈ A.powerset, ind (x ∈ S ∧ {x} ⊆ S) * ww S {x} ∅ * GG (A \ S) ∅ ∅) / gas.Z A - eps / (1 - eps)) = …
  simp [h, show ∀ B, GG B ∅ ∅ = gas.Z B from fun _ => rfl]; /-> ⊢ (∑ x_1 ∈ A.powerset, …) / gas.Z A - eps / (1 - eps) = (-(eps / (1 - eps) * gas.Z A) + ∑ x_1 ∈ A.powerset, ind (x ∈ x_1) * ww x_1 {x} ∅ * gas.Z (A \ x_1)) / gas.Z A -/ field
lemma RS_conv (x) (g : Finset Site → ℝ) (h : x ∈ A) :
    RS' (fun T => ∑ S ∈ T.powerset, ind (x ∈ S) * ww S ∅ ∅ * g (T \ S)) A + RS' (fun T => ind (x ∉ T) * g T) A = 0 := by
  rw [show RS' _ A = ∑ U ∈ A.powerset, (∑ S ∈ (A \ U).powerset, ind (x ∈ S) * ww S ∅ ∅ * gas.Z ((A \ U) \ S)) * (g U / gas.Z A) from ?_, RS', ← sum_add_distrib]
  --> ⊢ ∑ x_1 ∈ A.powerset, ((∑ S ∈ (A \ x_1).powerset, ind (x ∈ S) * ww S ∅ ∅ * gas.Z ((A \ x_1) \ S)) * (g x_1 / gas.Z A) + ind (x ∉ x_1) * g x_1 * gas.rho x_1 A) = 0
  · exact sum_eq_zero fun U _ => by simp [split0, h, Gas.rho]; /-> U : Finset Site;  x✝ : U ∈ A.powerset  ⊢ -(ind (x ∉ U) * gas.Z (A \ U) * (g U / gas.Z A)) + ind (x ∉ U) * g U * (gas.Z (A \ U) / gas.Z A) = 0 -/ ring
  --> ⊢ … = ∑ U ∈ A.powerset, (∑ S ∈ (A \ U).powerset, ind (x ∈ S) * ww S ∅ ∅ * gas.Z ((A \ U) \ S)) * (g U / gas.Z A)
  simp only [RS', sum_mul, sum_sigma', Gas.rho]
  --> ⊢ ∑ x_1 ∈ A.powerset.sigma powerset, ind (x ∈ x_1.snd) * ww x_1.snd ∅ ∅ * g (x_1.fst \ x_1.snd) * (gas.Z (A \ x_1.fst) / gas.Z A) = ∑ x_1 ∈ A.powerset.sigma fun a => (A \ a).powerset, ind (x ∈ x_1.snd) * ww x_1.snd ∅ ∅ * gas.Z ((A \ x_1.fst) \ x_1.snd) * (g x_1.fst / gas.Z A)
  refine sum_bij' (fun p _ => ⟨p.1 \ p.2, p.2⟩) (fun p _ => ⟨p.1 ∪ p.2, p.2⟩) ?_ ?_ ?_ ?_ ?_ <;> simp only [Sigma.forall, mem_sigma, mem_powerset, Sigma.mk.injEq, heq_eq_eq, and_true, and_imp]
  --> ⊢ ∀ (a b : Finset Site), a ⊆ A → b ⊆ a → a \ b ⊆ A ∧ b ⊆ A \ (a \ b)
  any_goals grind
  --> ⊢ ∀ (a b : Finset Site), a ⊆ A → b ⊆ a → ind (x ∈ b) * ww b ∅ ∅ * g (a \ b) * (gas.Z (A \ a) / gas.Z A) = ind (x ∈ b) * ww b ∅ ∅ * gas.Z ((A \ (a \ b)) \ b) * (g (a \ b) / gas.Z A)
  intro T S _ s; rw [show (A \ (T \ S)) \ S = A \ T by grind]; /-> T S : Finset Site;  a✝ : T ⊆ A;  s : S ⊆ T  ⊢ ind (x ∈ S) * ww S ∅ ∅ * g (T \ S) * (gas.Z (A \ T) / gas.Z A) = ind (x ∈ S) * ww S ∅ ∅ * gas.Z (A \ T) * (g (T \ S) / gas.Z A) -/ ring

def qco (x y : Site) (T : Finset Site) : ℝ := ind (x ∈ T ∧ y ∈ T) * (mco y (T \ {x}) + 1.431 * gas.w T)
lemma edge_pos (Λ) (a : Adj x y) : Pos Λ fun A => 28 * RS' (qco x y) A + ind (x ∈ A) * ind (y ∈ A) * (mg x A - 28 * mg y A) := by
  let K x y (T : Finset Site) := ∑ S ∈ T.powerset, ind (x ∈ S) * ww S ∅ ∅ * mco y (T \ S) + ind (x ∉ T) * mco y T
  refine ((Pos.sub_ind {x, y}).mul (RS_pos Λ (c := fun T => 28 * (qco x y T + K x y T - eps * K y x T - mco y T) + mco x T) fun T => ?_)).congr fun A _ => ?_
  swap
  --> A : Finset Site;  x✝ : A ⊆ Λ
  --> ⊢ … = ind ({x, y} ⊆ A) * RS' (fun T => 28 * (qco x y T + K x y T - eps * K y x T - mco y T) + mco x T) A
  · by_cases c : x ∈ A ∧ y ∈ A
    --> c : x ∈ A ∧ y ∈ A
    · have p := RS_conv x (mco y) c.1; have q := RS_conv y (mco x) c.2
      --> p : RS' (fun T => ∑ S ∈ T.powerset, ind (x ∈ S) * ww S ∅ ∅ * mco y (T \ S)) A + RS' (fun T => ind (x ∉ T) * mco y T) A = 0
      --> q : RS' (fun T => ∑ S ∈ T.powerset, ind (y ∈ S) * ww S ∅ ∅ * mco x (T \ S)) A + RS' (fun T => ind (y ∉ T) * mco x T) A = 0
      simp [c, insert_subset_iff, mg_RS, RS', K, add_mul, sub_mul, sum_add_distrib, mul_assoc, ← mul_sum] at p q ⊢
      --> p : ∑ x_1 ∈ A.powerset, (∑ x_2 ∈ x_1.powerset, ind (x ∈ x_2) * (ww x_2 ∅ ∅ * mco y (x_1 \ x_2))) * gas.rho x_1 A + ∑ x_1 ∈ A.powerset, ind (x ∉ x_1) * (mco y x_1 * gas.rho x_1 A) = 0
      --> q : ∑ x_1 ∈ A.powerset, (∑ x_2 ∈ x_1.powerset, ind (y ∈ x_2) * (ww x_2 ∅ ∅ * mco x (x_1 \ x_2))) * gas.rho x_1 A + ∑ x_1 ∈ A.powerset, ind (y ∉ x_1) * (mco x x_1 * gas.rho x_1 A) = 0
      --> ⊢ (long)
      rw [p, q]; /-> ⊢ 28 * ∑ S ∈ A.powerset, qco x y S * gas.rho S A + (∑ S ∈ A.powerset, mco x S * gas.rho S A - 28 * ∑ S ∈ A.powerset, mco y S * gas.rho S A) = 28 * (∑ x_1 ∈ A.powerset, qco x y x_1 * gas.rho x_1 A + 0 - eps * 0 - ∑ x ∈ A.powerset, mco y x * gas.rho x A) + ∑ S ∈ A.powerset, mco x S * gas.rho S A -/ ring
    --> c : ¬(x ∈ A ∧ y ∈ A)
    rw [RS', sum_eq_zero fun S m => by rw [qco, ind_neg (by grind)]; simp]; /-> ⊢ 28 * 0 + … = … -/ simp [← ind_and, c, insert_subset_iff]
  --> T : Finset Site  ⊢ 0 ≤ 28 * (qco x y T + K x y T - eps * K y x T - mco y T) + mco x T
  have k x y : K x y T = if x ∈ T then ∑ S ∈ T.powerset, ind (x ∈ S) * gas.w S * mco y (T \ S) - mco y (T \ {x}) else mco y T := by
    split_ifs with h <;> simp [K, h]; swap; /-> h : x ∉ T  ⊢ ∑ S ∈ T.powerset, ind (x ∈ S) * ww S ∅ ∅ * mco y (T \ S) = 0 -/ · exact sum_eq_zero fun S m => by simp [show x ∉ S by grind]
    --> h : x ∈ T  ⊢ ∑ S ∈ T.powerset, ind (x ∈ S) * ww S ∅ ∅ * mco y (T \ S) = …
    have := sum_ind_eq T.powerset {x} fun S => mco y (T \ S)
    --> this : ∑ a ∈ T.powerset, ind ({x} = a) * mco y (T \ a) = ind ({x} ∈ T.powerset) * mco y (T \ {x})
    rw [ind_pos (by simpa), one_mul] at this
    --> this : ∑ a ∈ T.powerset, ind ({x} = a) * mco y (T \ a) = mco y (T \ {x})
    rw [← this, ← sum_sub_distrib]; clear this; congr! 1 with S
    --> S : Finset Site;  a✝ : S ∈ T.powerset
    --> ⊢ ind (x ∈ S) * ww S ∅ ∅ * mco y (T \ S) = ind (x ∈ S) * gas.w S * mco y (T \ S) - ind ({x} = S) * mco y (T \ S)
    by_cases a : x ∈ S; swap; · simp [a, show {x} ≠ S by grind]
    --> a : x ∈ S
    by_cases b : 1 < #S; · simp [a, b, gas_w, show {x} ≠ S by grind]
    --> b : ¬1 < #S
    have := eps1_pos; simp [eq_single a b, ww_single, gas_w]; /-> this : 0 < 1 - eps  ⊢ (eps - 1) / (1 - eps) * mco y (T \ {x}) = -mco y (T \ {x}) -/ field
  have ⟨e1, e2⟩ := eps_mem; have p := @mco_pos x T; have q := @mco_ge x T
  --> e1 : 1732e-5 < eps;  e2 : eps < 17321e-6;  p : 0 ≤ mco x T
  --> q : ind (x ∈ T) * gas.w T ≤ 1.002 * mco x T
  have z x (h : x ∉ T) : mco x T = 0 := by simp [mco, h]
  have j x y : 0 ≤ ∑ S ∈ T.powerset, ind (x ∈ S) * gas.w S * mco y (T \ S) := sum_nonneg fun S _ => mul_nonneg (gas.iw ..) mco_pos
  by_cases hx : x ∈ T; swap; /-> hx : x ∉ T -/ · simp [k, qco, hx, mco]
  --> hx : x ∈ T
  by_cases hy : y ∈ T; swap; /-> hy : y ∉ T -/ · simp [k, qco, hx, hy, mco.eq_1 y]; /-> ⊢ 28 * (eps * mco x T) ≤ mco x T -/ nlinarith
  --> hy : y ∈ T
  have l : 1 < #T := one_lt_card.2 ⟨x, hx, y, hy, fun e => by simp [e] at a⟩
  simp [k, qco, hx, hy] at q ⊢
  --> q : gas.w T ≤ 1.002 * mco x T
  --> ⊢ 0 ≤ 28 * (mco y (T \ {x}) + 1.431 * gas.w T + (∑ S ∈ T.powerset, ind (x ∈ S) * gas.w S * mco y (T \ S) - mco y (T \ {x})) - eps * (∑ S ∈ T.powerset, ind (y ∈ S) * gas.w S * mco x (T \ S) - mco x (T \ {y})) - mco y T) + mco x T
  nlinarith [j x y, j y x, root_le a hx hy l, join_le (adj_comm.1 a) hx l]

/-- The site marginal without its dangling tails. -/
def gm (x : Site) (A : Finset Site) : ℝ :=
  (1 - eps) / eps / 2 ^ 17 * (1617 * mg x A + ∑ y ∈ nb x, ind (x ∈ A) * ind (y ∈ A) * (mg x A - 28 * mg y A))
lemma gm_ge (Λ x) : Pos Λ fun A => 2 ^ 17 / 1372 * (eps / (1 - eps)) * gm x A - gas.r x A := by
  have := eps_pos; have := eps1_pos
  --> this✝ : 0 < eps;  this : 0 < 1 - eps
  refine (((Pos.sum _ fun y m => edge_pos Λ (mem_nb (v := x).1 m)).add (RS_pos Λ
    (c := fun T => 1617 * mco x T - 1372 * (ind (x ∈ T) * gas.w T) - 28 * ∑ y ∈ nb x, qco x y T) fun T => ?_)).smul (c := 1 / 1372) (by simp)).congr fun A _ => ?_
  swap
  --> A : Finset Site;  x✝ : A ⊆ Λ
  --> ⊢ … = 1 / 1372 * (∑ i ∈ nb x, (28 * RS' (qco x i) A + ind (x ∈ A) * ind (i ∈ A) * (mg x A - 28 * mg i A)) + RS' (fun T => 1617 * mco x T - 1372 * (ind (x ∈ T) * gas.w T) - 28 * ∑ y ∈ nb x, qco x y T) A)
  · have e : mg x A = RS' (mco x) A := by
      by_cases h : x ∈ A; /-> h : x ∈ A -/ · exact mg_RS h
      --> h : x ∉ A
      rw [RS', sum_eq_zero fun S m => by simp [mco, show x ∉ S by grind]]; /-> ⊢ mg x A = 0 -/ simp [mg, h]
    rw [gas.r_eq subset_rfl, gm, e]
    --> ⊢ 2 ^ 17 / 1372 * (eps / (1 - eps)) * ((1 - eps) / eps / 2 ^ 17 * (1617 * RS' (mco x) A + ∑ y ∈ nb x, ind (x ∈ A) * ind (y ∈ A) * (RS' (mco x) A - 28 * mg y A))) - ∑ S ∈ A.powerset, ind (x ∈ S) * gas.w S * (ind (S ⊆ A) * gas.rho S A) = 1 / 1372 * (∑ i ∈ nb x, (28 * RS' (qco x i) A + ind (x ∈ A) * ind (i ∈ A) * (RS' (mco x) A - 28 * mg i A)) + …)
    simp +contextual only [mem_powerset.1, ind_true, one_mul, sum_add_distrib, RS', sub_mul, sum_sub_distrib, mul_assoc, ← mul_sum, sum_mul, sum_comm (t := nb x)]
    field
  --> T : Finset Site  ⊢ 0 ≤ 1617 * mco x T - 1372 * (ind (x ∈ T) * gas.w T) - 28 * ∑ y ∈ nb x, qco x y T
  by_cases hx : x ∈ T; swap; · simp [mco, qco, hx]
  --> hx : x ∈ T
  by_cases l : 1 < #T; swap; /-> l : ¬1 < #T -/ · rw [mco_one l]; /-> ⊢ 0 ≤ 1617 * 0 - 1372 * (ind (x ∈ T) * gas.w T) - 28 * ∑ y ∈ nb x, qco x y T -/ simp [eq_single hx l, qco, gas_w, mco]
  --> l : 1 < #T
  have w := gas.w_nonneg T
  --> w : 0 ≤ gas.w T
  grw [sum_le_sum (g := fun y => eps⁻¹ * BrW {x} T {x} x y + 1.431 * gas.w T) fun y a => ?_, sum_add_distrib, ← mul_sum, le_sub_iff_add_le'.2 (leaf_le hx l)]
  --> ⊢ 0 ≤ … - 28 * (eps⁻¹ * (mco x T - gas.w T / 1.002) + ∑ x ∈ nb x, 1.431 * gas.w T)
  · norm_num [hx, card_nb, eps, th_def]; /-> ⊢ 28 * (125000000000000000000000000000000000000000000000 / 2165097910501034115960741474603498831101608939 * (mco x T - gas.w T / (501 / 500)) + 6 * (1431 / 1000 * gas.w T)) ≤ 1617 * mco x T - 1372 * gas.w T -/ linarith [@mco_pos x T]
  --> y : Site;  a : y ∈ nb x  ⊢ qco x y T ≤ eps⁻¹ * BrW {x} T {x} x y + 1.431 * gas.w T
  by_cases hy : y ∈ T <;> simp [qco, hx, hy]
  --> hy : y ∈ T  ⊢ mco y (T \ {x}) ≤ eps⁻¹ * BrW {x} T {x} x y
  · simp [BrW_leaf (mem_nb.1 a) hx hy, eps_pos.ne']
  --> hy : y ∉ T  ⊢ 0 ≤ eps⁻¹ * BrW {x} T {x} x y + 1.431 * gas.w T
  have : 0 ≤ BrW {x} T {x} x y := sum_nonneg fun D d => mul_nonneg (ind_nonneg _) (WD_pos d l)
  positivity

lemma gm_pos (Λ x) : Pos Λ (gm x) := by
  have := eps_pos; have := eps1_pos
  --> this✝ : 0 < eps;  this : 0 < 1 - eps
  exact (((gm_ge Λ x).add (gas.r_pos Λ x)).smul (c := 1372 / 2 ^ 17 * (1 - eps) / eps) (by positivity)).congr fun A _ => by field
lemma gm_ge' (Λ x) : Pos Λ fun A => 1.684 * gm x A - gas.r x A :=
  ((gm_ge Λ x).add ((gm_pos Λ x).smul (c := 1.684 - 2 ^ 17 / 1372 * (eps / (1 - eps))) (by linarith [aa_mem.2]))).congr fun A _ => by ring
lemma gm_mv {σ} (h : Iso σ) : gm (σ x) (mv σ A) = gm x A := by
  simp [gm, show nb (σ x) = mv σ (nb x) by ext; simp [← h x], sum_mv, mg_mv h]

end
end CS

end

section -- T.Lim


open Finset Filter Topology
namespace CS
noncomputable section
variable {x y z t : Site} {A S T Λ : Finset Site} {n : ℕ}

abbrev sh (t : Site) (T : Finset Site) : Finset Site := mv (.addRight t) T
lemma sh_sub : sh t T ⊆ A ↔ ∀ z ∈ T, z + t ∈ A := by rw [subset_iff]; /-> ⊢ (∀ ⦃x : Site⦄, x ∈ sh t T → x ∈ A) ↔ ∀ z ∈ T, z + t ∈ A -/ exact forall_mem_map
@[simp] lemma sh_sh : sh x (sh y T) = sh (y + x) T := by ext; /-> ⊢ a✝ ∈ sh x (sh y T) ↔ a✝ ∈ sh (y + x) T -/ simp [add_assoc, -Equiv.addRight_add]
@[simp] lemma sh_zero : sh 0 T = T := by ext; /-> a✝ : Site  ⊢ a✝ ∈ sh 0 T ↔ a✝ ∈ T -/ simp [-Equiv.addRight_zero]

def base : ℝ := Real.log (1 - eps) - 3 * Real.log (th * (1 - eps))

lemma count_bounds : ∃ l u : ℕ → ℝ, Tendsto l atTop (𝓝 (base - 5e-22)) ∧ Tendsto u atTop (𝓝 base) ∧ ∀ᶠ n : ℕ in atTop,
    l n - gas.F (cube n) / n ^ 3 ≤ Real.log (Problem.count n) / n ^ 3 ∧
    Real.log (Problem.count n) / n ^ 3 ≤ u n - gas.F (cube n) / n ^ 3 := by
  have b := (edge_dens.mul_const (Real.log (th * (1 - eps)))).const_sub (Real.log (1 - eps))
  --> b : Tendsto (fun x => Real.log (1 - eps) - ↑(#(Edges (cube x))) / ↑x ^ 3 * Real.log (th * (1 - eps))) atTop (𝓝 (Real.log (1 - eps) - 3 * Real.log (th * (1 - eps))))
  have l := b.sub ((edge_dens.const_mul (1e-22 - 2e22)).add_const (6e22 + 2e-22))
  --> l : Tendsto (fun x => Real.log (1 - eps) - ↑(#(Edges (cube x))) / ↑x ^ 3 * Real.log (th * (1 - eps)) - ((1e-22 - 2e22) * (↑(#(Edges (cube x))) / ↑x ^ 3) + (6e22 + 2e-22))) atTop (𝓝 (Real.log (1 - eps) - 3 * Real.log (th * (1 - eps)) - ((1e-22 - 2e22) * 3 + (6e22 + 2e-22))))
  have u := b.sub (((tendsto_pow_atTop three_ne_zero).comp tendsto_natCast_atTop_atTop).const_div_atTop (Real.log (1 - gh)))
  --> u : Tendsto (fun x => Real.log (1 - eps) - ↑(#(Edges (cube x))) / ↑x ^ 3 * Real.log (th * (1 - eps)) - Real.log (1 - gh) / ((fun x => x ^ 3) ∘ Nat.cast) x) atTop (𝓝 (Real.log (1 - eps) - 3 * Real.log (th * (1 - eps)) - 0))
  rw [sub_zero] at u; rw [show (1e-22 - 2e22 : ℝ) * 3 + (6e22 + 2e-22) = 5e-22 by norm_num] at l
  --> l : Tendsto … atTop (𝓝 (… - 5e-22))
  --> u : Tendsto … atTop (𝓝 (Real.log (1 - eps) - 3 * Real.log (th * (1 - eps))))
  refine ⟨_, _, l, u, ?_⟩
  --> ⊢ ∀ᶠ (n : ℕ) in atTop, Real.log (1 - eps) - ↑(#(Edges (cube n))) / ↑n ^ 3 * Real.log (th * (1 - eps)) - ((1e-22 - 2e22) * (↑(#(Edges (cube n))) / ↑n ^ 3) + (6e22 + 2e-22)) - gas.F (cube n) / ↑n ^ 3 ≤ … ∧ … ≤ Real.log (1 - eps) - ↑(#(Edges (cube n))) / ↑n ^ 3 * Real.log (th * (1 - eps)) - Real.log (1 - gh) / ((fun x => x ^ 3) ∘ Nat.cast) n - gas.F (cube n) / ↑n ^ 3
  clear b l u
  filter_upwards [eventually_gt_atTop 0] with n hn
  --> n : ℕ;  hn : 0 < n
  have ne : (cube n).Nonempty := ⟨0, by simp [mem_cube, hn]⟩
  have a := YY_le (δ := 1e-22) (by norm_num) (by norm_num) ne cube_sc
  --> a : YY (cube n) ∅ ∅ ≤ Real.exp 1e-22 ^ #(Edges (cube n)) * conn (cube n) * Real.exp (((7 - gh) * ↑(#(cube n)) - 2 * ↑(#(Edges (cube n)))) / 1e-22)
  have p := @YY_pos (cube n)
  --> p : 0 < YY (cube n) ∅ ∅
  have c : 0 < conn (cube n) := pos_of_mul_pos_right (pos_of_mul_pos_left (p.trans_le a) (by positivity)) (by positivity)
  have g := sub_pos.2 gh_lt; have := th_pos; have := eps1_pos
  --> g : 0 < 1 - gh;  this✝ : 0 < th;  this : 0 < 1 - eps
  have b := Real.log_le_log (by positivity) (conn_le ne)
  --> b : Real.log (conn (cube n) * (1 - gh)) ≤ Real.log (YY (cube n) ∅ ∅)
  replace a := Real.log_le_log p a
  --> a : Real.log (YY (cube n) ∅ ∅) ≤ Real.log (… * …)
  rw [count_eq hn, Gas.F, gas_Z, Real.log_div, Real.log_mul (x := _ ^ _)]
  any_goals positivity
  --> ⊢ … - -(Real.log ((th * (1 - eps)) ^ #(Edges (cube n))) + Real.log (YY (cube n) ∅ ∅) - Real.log ((1 - eps) ^ #(cube n))) / ↑n ^ 3 ≤ Real.log (conn (cube n)) / ↑n ^ 3 ∧ Real.log (conn (cube n)) / ↑n ^ 3 ≤ … - -(Real.log ((th * (1 - eps)) ^ #(Edges (cube n))) + Real.log (YY (cube n) ∅ ∅) - Real.log ((1 - eps) ^ #(cube n))) / ↑n ^ 3
  rw [Real.log_mul c.ne' g.ne'] at b
  --> b : Real.log (conn (cube n)) + Real.log (1 - gh) ≤ Real.log (YY (cube n) ∅ ∅)
  rw [Real.log_mul (by positivity) (by positivity), Real.log_mul (by positivity) c.ne'] at a
  --> a : Real.log (YY (cube n) ∅ ∅) ≤ Real.log (Real.exp 1e-22 ^ #(Edges (cube n))) + Real.log (conn (cube n)) + Real.log (Real.exp …)
  simp only [Real.log_pow, Real.log_exp, card_cube, Nat.cast_pow, Function.comp] at a ⊢
  --> a : Real.log (YY (cube n) ∅ ∅) ≤ ↑(#(Edges (cube n))) * 1e-22 + Real.log (conn (cube n)) + ((7 - gh) * ↑n ^ 3 - 2 * ↑(#(Edges (cube n)))) / 1e-22
  --> ⊢ … - -(↑(#(Edges (cube n))) * Real.log (th * (1 - eps)) + Real.log (YY (cube n) ∅ ∅) - ↑n ^ 3 * Real.log (1 - eps)) / ↑n ^ 3 ≤ Real.log (conn (cube n)) / ↑n ^ 3 ∧ Real.log (conn (cube n)) / ↑n ^ 3 ≤ … - Real.log (1 - gh) / ↑n ^ 3 - -(↑(#(Edges (cube n))) * Real.log (th * (1 - eps)) + Real.log (YY (cube n) ∅ ∅) - ↑n ^ 3 * Real.log (1 - eps)) / ↑n ^ 3
  have q : (0 : ℝ) < n ^ 3 := by positivity
  generalize (n : ℝ) ^ 3 = m at *
  --> m : ℝ;  a : Real.log (YY (cube n) ∅ ∅) ≤ … + ((7 - gh) * m - 2 * ↑(#(Edges (cube n)))) / 1e-22
  --> q : 0 < m
  --> ⊢ Real.log (1 - eps) - ↑(#(Edges (cube n))) / m * Real.log (th * (1 - eps)) - ((1e-22 - 2e22) * (↑(#(Edges (cube n))) / m) + (6e22 + 2e-22)) - -(… - m * Real.log (1 - eps)) / m ≤ Real.log (conn (cube n)) / m ∧ Real.log (conn (cube n)) / m ≤ Real.log (1 - eps) - ↑(#(Edges (cube n))) / m * Real.log (th * (1 - eps)) - Real.log (1 - gh) / m - -(… - m * Real.log (1 - eps)) / m
  have := mul_lt_mul_of_pos_left gh_mem.1 q
  --> this : m * (1 - 2e-44) < m * gh
  rw [mul_comm th]; generalize Real.log ((1 - eps) * th) = k
  --> k : ℝ
  --> ⊢ Real.log (1 - eps) - ↑(#(Edges (cube n))) / m * k - … - -(↑(#(Edges (cube n))) * k + Real.log (YY (cube n) ∅ ∅) - m * Real.log (1 - eps)) / m ≤ Real.log (conn (cube n)) / m ∧ Real.log (conn (cube n)) / m ≤ Real.log (1 - eps) - ↑(#(Edges (cube n))) / m * k - Real.log (1 - gh) / m - -(↑(#(Edges (cube n))) * k + Real.log (YY (cube n) ∅ ∅) - m * Real.log (1 - eps)) / m
  constructor <;> field_simp <;> norm_num at a this ⊢ <;> linarith

lemma value_ge {f : ℕ → ℝ} {c : ℝ} (h : Tendsto f atTop (𝓝 c)) (k : ∀ n > 0, gas.F (cube n) / n ^ 3 ≤ f n) :
    base - 5e-22 - c ≤ value := by
  obtain ⟨l, u, a, b, e⟩ := count_bounds
  --> l u : ℕ → ℝ;  a : Tendsto l atTop (𝓝 (base - 5e-22));  b : Tendsto u atTop (𝓝 base)
  --> e : ∀ᶠ (n : ℕ) in atTop, l n - gas.F (cube n) / ↑n ^ 3 ≤ Real.log ↑(Problem.count n) / ↑n ^ 3 ∧ Real.log ↑(Problem.count n) / ↑n ^ 3 ≤ u n - gas.F (cube n) / ↑n ^ 3
  rw [← (a.sub h).limsup_eq]
  --> ⊢ limsup (fun x => l x - f x) atTop ≤ value
  refine limsup_le_limsup ?_ (a.sub h).isCoboundedUnder_le (b.isBoundedUnder_le.mono_le ?_)
  --> ⊢ (fun x => l x - f x) ≤ᶠ[atTop] fun L => Real.log ↑(Problem.count L) / ↑L ^ 3
  · filter_upwards [e, eventually_gt_atTop 0] with n e hn; /-> n : ℕ;  e : l n - gas.F (cube n) / ↑n ^ 3 ≤ Real.log ↑(Problem.count n) / ↑n ^ 3 ∧ Real.log ↑(Problem.count n) / ↑n ^ 3 ≤ u n - gas.F (cube n) / ↑n ^ 3;  hn : 0 < n  ⊢ l n - f n ≤ Real.log ↑(Problem.count n) / ↑n ^ 3 -/ linarith [k n hn, e.1]
  --> ⊢ (fun L => Real.log ↑(Problem.count L) / ↑L ^ 3) ≤ᶠ[atTop] u
  · filter_upwards [e] with n e
    --> n : ℕ
    --> e : l n - gas.F (cube n) / ↑n ^ 3 ≤ Real.log ↑(Problem.count n) / ↑n ^ 3 ∧ Real.log ↑(Problem.count n) / ↑n ^ 3 ≤ u n - gas.F (cube n) / ↑n ^ 3
    --> ⊢ Real.log ↑(Problem.count n) / ↑n ^ 3 ≤ u n
    exact e.2.trans (sub_le_self _ (div_nonneg ((gas.F_pos _).nonneg subset_rfl) (by positivity)))

lemma value_le {f : ℕ → ℝ} {c : ℝ} (h : Tendsto f atTop (𝓝 c)) (k : ∀ n, f n ≤ gas.F (cube n) / n ^ 3) :
    value ≤ base - c := by
  obtain ⟨l, u, a, b, e⟩ := count_bounds
  --> l u : ℕ → ℝ;  a : Tendsto l atTop (𝓝 (base - 5e-22));  b : Tendsto u atTop (𝓝 base)
  --> e : ∀ᶠ (n : ℕ) in atTop, l n - gas.F (cube n) / ↑n ^ 3 ≤ Real.log ↑(Problem.count n) / ↑n ^ 3 ∧ Real.log ↑(Problem.count n) / ↑n ^ 3 ≤ u n - gas.F (cube n) / ↑n ^ 3
  rw [← (b.sub h).limsup_eq]
  --> ⊢ value ≤ limsup (fun x => u x - f x) atTop
  refine limsup_le_limsup ?_ (isCoboundedUnder_le_of_le (x := 0) _ fun n => by positivity) (b.sub h).isBoundedUnder_le
  --> ⊢ (fun L => Real.log ↑(Problem.count L) / ↑L ^ 3) ≤ᶠ[atTop] fun x => u x - f x
  filter_upwards [e] with n e; /-> n : ℕ;  e : l n - gas.F (cube n) / ↑n ^ 3 ≤ Real.log ↑(Problem.count n) / ↑n ^ 3 ∧ Real.log ↑(Problem.count n) / ↑n ^ 3 ≤ u n - gas.F (cube n) / ↑n ^ 3  ⊢ Real.log ↑(Problem.count n) / ↑n ^ 3 ≤ u n - f n -/ linarith [k n, e.2]

/-- A linked cluster expansion that counts each covered set once. -/
structure NLCE (ι : Type) (Cov : Finset Site → Prop) where
  s : Finset ι
  c : ι → ℝ
  R : ι → Finset Site
  down : ∀ S T, S ⊆ T → Cov T → Cov S
  once : ∀ T, ∀ x ∈ T, ∑ i ∈ s, c i * ∑ y ∈ R i, ind (sh (y - x) T ⊆ R i) = ind (Cov T)

namespace NLCE
variable {ι : Type} {Cov : Finset Site → Prop} (E : NLCE ι Cov)

def tot (f : Finset Site → ℝ) : ℝ := ∑ i ∈ E.s, E.c i * f (E.R i)

lemma pointed (g : Site → Finset Site → ℝ) (h0 : ∀ x T, x ∉ T → g x T = 0) (h : ∀ x t T, g (x + t) (sh t T) = g x T) (x) :
    ∑ T ∈ Λ.powerset, ind (Cov T) * g x T = E.tot fun R => ∑ y ∈ R, ∑ T ∈ R.powerset, ind (sh (x - y) T ⊆ Λ) * g y T := by
  trans ∑ T ∈ Λ.powerset, (∑ i ∈ E.s, E.c i * ∑ y ∈ E.R i, ind (sh (y - x) T ⊆ E.R i)) * g x T
  --> ⊢ … = ∑ T ∈ Λ.powerset, (∑ i ∈ E.s, E.c i * ∑ y ∈ E.R i, ind (sh (y - x) T ⊆ E.R i)) * g x T
  · congr! 1 with T
    --> T : Finset Site;  a✝ : T ∈ Λ.powerset
    --> ⊢ ind (Cov T) * g x T = (∑ i ∈ E.s, E.c i * ∑ y ∈ E.R i, ind (sh (y - x) T ⊆ E.R i)) * g x T
    by_cases k : x ∈ T
    --> k : x ∈ T
    · rw [E.once T x k]
    --> k : x ∉ T
    · simp [h0 x T k]
  --> ⊢ ∑ T ∈ Λ.powerset, (∑ i ∈ E.s, E.c i * ∑ y ∈ E.R i, ind (sh (y - x) T ⊆ E.R i)) * g x T = …
  simp only [sum_mul, mul_assoc, sum_comm (s := Λ.powerset), ← mul_sum, tot]
  --> ⊢ ∑ x_1 ∈ E.s, E.c x_1 * ∑ y ∈ E.R x_1, ∑ x_2 ∈ Λ.powerset, ind (sh (y - x) x_2 ⊆ E.R x_1) * g x x_2 = ∑ x_1 ∈ E.s, E.c x_1 * ∑ y ∈ E.R x_1, ∑ T ∈ (E.R x_1).powerset, ind (sh (x - y) T ⊆ Λ) * g y T
  simp only [sum_ind]
  --> ⊢ ∑ x_1 ∈ E.s, E.c x_1 * ∑ x_2 ∈ E.R x_1, ∑ a ∈ Λ.powerset with sh (x_2 - x) a ⊆ E.R x_1, g x a = ∑ x_1 ∈ E.s, E.c x_1 * ∑ x_2 ∈ E.R x_1, ∑ a ∈ (E.R x_1).powerset with sh (x - x_2) a ⊆ Λ, g x_2 a
  refine sum_congr rfl fun i _ => congrArg _ (sum_congr rfl fun y _ => ?_)
  --> i : ι;  x✝¹ : i ∈ E.s;  y : Site;  x✝ : y ∈ E.R i
  --> ⊢ ∑ a ∈ Λ.powerset with sh (y - x) a ⊆ E.R i, g x a = ∑ a ∈ (E.R i).powerset with sh (x - y) a ⊆ Λ, g y a
  refine sum_bij' (fun T _ => sh (y - x) T) (fun T _ => sh (x - y) T) ?_ ?_ ?_ ?_ fun T _ => by rw [← h x (y - x)]; /-> T : Finset Site;  x✝ : T ∈ {a ∈ Λ.powerset | sh (y - x) a ⊆ E.R i}  ⊢ g (x + (y - x)) (sh (y - x) T) = g y (sh (y - x) T) -/ simp
  --> ⊢ ∀ a ∈ {a ∈ Λ.powerset | sh (y - x) a ⊆ E.R i}, sh (y - x) a ∈ {a ∈ (E.R i).powerset | sh (x - y) a ⊆ Λ}
  all_goals simp +contextual

lemma lim : Tendsto (fun n : ℕ => prt (cube n) Cov gas.F / n ^ 3) atTop (𝓝 (E.tot gas.F)) := by
  let g x (T : Finset Site) := ind (x ∈ T) * (mob gas.F T / #T)
  have e {A : Finset Site} (T) (h : T ∈ A.powerset) : mob gas.F T = ∑ x ∈ A, g x T := by
    rw [Gas.sum_mem_ind (mem_powerset.1 h)]
    --> ⊢ mob gas.F T = ∑ y ∈ T, mob gas.F T / ↑(#T)
    by_cases k : T = ∅ <;> simp [k, mob_empty, mul_div_cancel₀]
  convert tendsto_finsetSum E.s fun i _ => (tendsto_finsetSum (E.R i) fun y _ => tendsto_finsetSum (E.R i).powerset fun T _ =>
    (dens T (· - y)).mul_const (g y T)).const_mul (E.c i) using 2 with n
  --> n : ℕ
  --> ⊢ prt (cube n) Cov gas.F / ↑n ^ 3 = ∑ c ∈ E.s, E.c c * ∑ c_1 ∈ E.R c, ∑ c ∈ (E.R c).powerset, (∑ x ∈ cube n, ind (∀ z ∈ c, x + (z - c_1) ∈ cube n)) / ↑n ^ 3 * g c_1 c
  · rw [prt, sum_congr rfl fun T hT => by rw [e T hT, mul_sum], sum_comm]
    --> ⊢ (∑ y ∈ cube n, ∑ x ∈ (cube n).powerset, ind (Cov x) * g y x) / ↑n ^ 3 = …
    simp only [E.pointed g (by simp +contextual [g]) fun x t T => by simp [g, ← mob_mv, F_mv (iso_add t)], tot,
      sum_comm (s := cube n), sum_div, mul_sum, sum_mul, sh_sub, add_sub_left_comm _ _ (_ : Site)]
    --> ⊢ ∑ x ∈ E.s, ∑ x_1 ∈ E.R x, ∑ x_2 ∈ (E.R x).powerset, ∑ i ∈ cube n, E.c x * (ind (∀ z ∈ x_2, z + (i - x_1) ∈ cube n) * g x_1 x_2) / ↑n ^ 3 = ∑ x ∈ E.s, ∑ x_1 ∈ E.R x, ∑ x_2 ∈ (E.R x).powerset, ∑ i ∈ cube n, E.c x * (ind (∀ z ∈ x_2, z + (i - x_1) ∈ cube n) / ↑n ^ 3 * g x_1 x_2)
    congr! 4; /-> x✝³ : ι;  a✝³ : x✝³ ∈ E.s;  x✝² : Site;  a✝² : x✝² ∈ E.R x✝³;  x✝¹ : Finset Site;  a✝¹ : x✝¹ ∈ (E.R x✝³).powerset;  x✝ : Site;  a✝ : x✝ ∈ cube n  ⊢ E.c x✝³ * (ind (∀ z ∈ x✝¹, z + (x✝ - x✝²) ∈ cube n) * g x✝² x✝¹) / ↑n ^ 3 = E.c x✝³ * (ind (∀ z ∈ x✝¹, z + (x✝ - x✝²) ∈ cube n) / ↑n ^ 3 * g x✝² x✝¹) -/ ring
  --> ⊢ E.tot gas.F = ∑ c ∈ E.s, E.c c * ∑ c_1 ∈ E.R c, ∑ c ∈ (E.R c).powerset, 1 * g c_1 c
  · simp only [one_mul, tot]; congr! 2
    --> x✝ : ι;  a✝ : x✝ ∈ E.s  ⊢ gas.F (E.R x✝) = ∑ x ∈ E.R x✝, ∑ x_1 ∈ (E.R x✝).powerset, g x x_1
    rw [sum_comm, ← sum_congr rfl e, sum_mob]

lemma local_eq (f : Site → Finset Site → ℝ) (h : ∀ x A, x ∉ A → f x A = 0) (i : ∀ σ, Iso σ → ∀ x A, f (σ x) (mv σ A) = f x A) (x) :
    ∀ᶠ Λ in atTop, prt Λ Cov (f x) = E.tot fun R => ∑ y ∈ R, f y R := by
  filter_upwards [eventually_ge_atTop (E.s.biUnion fun i => (E.R i).biUnion fun y => sh (x - y) (E.R i))] with Λ l
  --> Λ : Finset Site;  l : (E.s.biUnion fun i => (E.R i).biUnion fun y => sh (x - y) (E.R i)) ⊆ Λ
  refine (E.pointed (fun x => mob (f x)) (fun x T k => mob_zero fun A hA => h x A (k <| hA ·)) (fun x t T => ?_) x).trans ?_
  --> l : (E.s.biUnion fun i => (E.R i).biUnion fun y => sh (x✝ - y) (E.R i)) ⊆ Λ;  t : Site
  --> T : Finset Site  ⊢ mob (f (x + t)) (sh t T) = mob (f x) T
  · rw [← mob_mv]; congr! 2; /-> l : (E.s.biUnion fun i => (E.R i).biUnion fun y => sh (x✝¹ - y) (E.R i)) ⊆ Λ  ⊢ f (x + t) (mv (Equiv.addRight t) x✝) = f x x✝ -/ exact i _ (iso_add t) ..
  --> ⊢ (E.tot fun R => ∑ y ∈ R, ∑ T ∈ R.powerset, ind (sh (x - y) T ⊆ Λ) * mob (f y) T) = E.tot fun R => ∑ y ∈ R, f y R
  refine sum_congr rfl fun i hi => congrArg _ (sum_congr rfl fun y hy => .trans (sum_congr rfl fun T hT => ?_) (sum_mob (f y) _))
  --> i : ι;  hi : i ∈ E.s;  y : Site;  hy : y ∈ E.R i;  T : Finset Site;  hT : T ∈ (E.R i).powerset
  --> ⊢ ind (sh (x - y) T ⊆ Λ) * mob (f y) T = mob (f y) T
  rw [ind_pos, one_mul]
  --> ⊢ sh (x - y) T ⊆ Λ
  exact (mv_sub.2 (mem_powerset.1 hT)).trans fun z hz => l (mem_biUnion.2 ⟨i, hi, mem_biUnion.2 ⟨y, hy, hz⟩⟩)

include E in
lemma prt_gm (h : x ∈ Λ) : (1617 * prt Λ Cov (mg x) - 28 * ∑ y ∈ nb x, prt Λ Cov (mg y)) * ((1 - eps) / eps / 2 ^ 17) ≤ prt Λ Cov (gm x) := by
  have e y A : ind (x ∈ A) * ind (y ∈ A) * (mg x A - 28 * mg y A) = ind ({y} ⊆ A) * mg x A - 28 * (mg y A * ind ({x} ⊆ A)) := by
    by_cases x ∈ A <;> by_cases y ∈ A <;> simp [*, mg]
  unfold gm; simp only [e, prt_smul, prt_add, prt_sum, prt_sub]
  --> ⊢ … ≤ (1 - eps) / eps / 2 ^ 17 * (1617 * prt Λ Cov (mg x) + ∑ x_1 ∈ nb x, ((prt Λ Cov fun A => ind ({x_1} ⊆ A) * mg x A) - 28 * prt Λ Cov fun A => mg x_1 A * ind ({x} ⊆ A)))
  rw [mul_comm, sub_eq_add_neg (1617 * _), mul_sum, ← sum_neg_distrib]; gcongr with y; /-> ⊢ 0 ≤ (1 - eps) / eps / 2 ^ 17 -/ norm_num [eps, th_def]
  --> y : Site;  a✝ : y ∈ nb x
  --> ⊢ -(28 * prt Λ Cov (mg y)) ≤ (prt Λ Cov fun A => ind ({y} ⊆ A) * mg x A) - 28 * prt Λ Cov fun A => mg y A * ind ({x} ⊆ A)
  grw [← ((Pos.sub_ind {y}).mul (mg_pos Λ x)).prt_nonneg Cov, zero_sub, prt_mul, prt]; gcongr with T m
  --> T : Finset Site;  m : T ∈ Λ.powerset
  --> ⊢ ∑ Q ∈ Λ.powerset, mob (mg y) T * mob (fun A => ind ({x} ⊆ A)) Q * ind (Cov (T ∪ Q)) ≤ ind (Cov T) * mob (mg y) T
  simp only [mob_ind, mul_assoc, ← mul_sum, sum_ind_eq]; rw [ind_pos (by simpa), one_mul, mul_comm]
  --> ⊢ ind (Cov (T ∪ {x})) * mob (mg y) T ≤ ind (Cov T) * mob (mg y) T
  exact mul_le_mul_of_nonneg_right (ind_mono (E.down _ _ subset_union_left)) (mg_pos Λ y T (mem_powerset.1 m))

theorem upper : value ≤ base - E.tot gas.F := value_le E.lim fun n => by gcongr; /-> ⊢ prt (cube n) Cov gas.F ≤ gas.F (cube n) -/ exact (gas.F_pos _).prt_le _

theorem lower {N : ℕ} {b t τ m : ℝ} (hb : 0 ≤ b) (hN : ∀ S, Cov S → #S ≤ N) (hbN : b * N ≤ 1 / 62)
    (hm : m = E.tot fun R => ∑ y ∈ R, gm y R) (h : 1.6 * m * (1 + b) ^ N + t ≤ 1 - (1 + b)⁻¹)
    (ht : ∀ n x, ∑ S ∈ (cube n).powerset, ind (x ∈ S) * gas.w S * (ind (¬Cov S) * min ((1 + b) ^ #S) (gas.rho S (cube n))) ≤ t)
    (hτ : ∀ n, ∑ S ∈ (cube n).powerset, ind (¬Cov S) * gas.w S * (1 + 1.034 * b * #S * min ((1 + b) ^ #S) (gas.rho S (cube n))) ≤ n ^ 3 * τ) :
    base - 5e-22 - (E.tot gas.F + (1.467 * (m * m - E.tot fun R => ∑ y ∈ R, gm y R * gm y R) + τ)) ≤ value := by
  refine value_ge (E.lim.add_const _) fun n hn => ?_
  --> n : ℕ;  hn : n > 0  ⊢ gas.F (cube n) / ↑n ^ 3 ≤ prt (cube n) Cov gas.F / ↑n ^ 3 + …
  set Δ := m * m - _ with hΔ
  --> ⊢ gas.F (cube n) / ↑n ^ 3 ≤ prt (cube n) Cov gas.F / ↑n ^ 3 + (1.467 * Δ + τ)
  have k x : 0 ≤ Δ ∧ prt (cube n) Cov (gas.r x) ≤ 1.6 * m ∧ dlt (cube n) Cov (gas.r x) ≤ 1.684 * 1.684 * Δ := by
    have o x A (h : x ∉ A) : gm x A = 0 := by simp [gm, mg, h]
    have p := E.local_eq mg (by simp +contextual [mg]) fun _ i _ _ => mg_mv i
    --> p : ∀ (x : Site), ∀ᶠ (Λ : Finset Site) in atTop, prt Λ Cov (mg x) = E.tot fun R => ∑ y ∈ R, mg y R
    obtain ⟨Λ, s, i, e1, e2, e3, e4⟩ := ((eventually_ge_atTop (cube n)).and <| (eventually_ge_atTop {x}).and <|
      (E.local_eq gm o (fun _ i _ _ => gm_mv i) x).and <| (E.local_eq (fun x A => gm x A * gm x A) (by simpa) (fun _ i => by simp [gm_mv i]) x).and <|
      (p x).and <| (nb x).eventually_all.2 fun y _ => p y).exists
    --> Λ : Finset Site;  s : cube n ⊆ Λ;  i : {x} ⊆ Λ
    --> e1 : prt Λ Cov (gm x) = E.tot fun R => ∑ y ∈ R, gm y R
    --> e2 : (prt Λ Cov fun A => gm x A * gm x A) = E.tot fun R => ∑ y ∈ R, gm y R * gm y R
    --> e3 : prt Λ Cov (mg x) = E.tot fun R => ∑ y ∈ R, mg y R
    --> e4 : ∀ i ∈ nb x, prt Λ Cov (mg i) = E.tot fun R => ∑ y ∈ R, mg y R
    rw [← hm] at e1
    --> e1 : prt Λ Cov (gm x) = m
    replace p := E.prt_gm (singleton_subset_iff.1 i)
    --> p : (1617 * prt Λ Cov (mg x) - 28 * ∑ y ∈ nb x, prt Λ Cov (mg y)) * ((1 - eps) / eps / 2 ^ 17) ≤ prt Λ Cov (gm x)
    rw [sum_congr rfl e4, e1, e3] at p; norm_num [card_nb, eps, th_def] at p
    --> p : ((1617 * E.tot fun R => ∑ y ∈ R, mg y R) - 28 * (6 * E.tot fun R => ∑ y ∈ R, mg y R)) * (122834902089498965884039258525396501168898391061 / 283783713325191543647206306559229798790150086852608) ≤ m
    have a := dlt_mono E.down s (gas.r_pos Λ x) (gm_ge' Λ x)
    --> a : dlt (cube n) Cov (gas.r x) ≤ dlt Λ Cov fun A => 1.684 * gm x A
    have b := dlt_mono (g := gm x) E.down s Pos.zero (by simpa using gm_pos Λ x)
    --> hb : 0 ≤ b✝;  hbN : b✝ * ↑N ≤ 1 / 62;  h : 1.6 * m * (1 + b✝) ^ N + t ≤ 1 - (1 + b✝)⁻¹
    --> ht : ∀ (n : ℕ) (x : Site), ∑ S ∈ (cube n).powerset, ind (x ∈ S) * gas.w S * ((ind ¬Cov S) * min ((1 + b✝) ^ #S) (gas.rho S (cube n))) ≤ t
    --> hτ : ∀ (n : ℕ), ∑ S ∈ (cube n).powerset, (ind ¬Cov S) * gas.w S * (1 + 1.034 * b✝ * ↑(#S) * min ((1 + b✝) ^ #S) (gas.rho S (cube n))) ≤ ↑n ^ 3 * τ
    --> b : (dlt (cube n) Cov fun x => 0) ≤ dlt Λ Cov (gm x)
    have c := (mg_ge Λ x).prt_nonneg Cov
    --> c : 0 ≤ prt Λ Cov fun A => 1.002 * mg x A - gas.r x A
    have d : prt (cube n) Cov (gas.r x) ≤ prt Λ Cov (gas.r x) := sum_le_sum_of_subset_of_nonneg (powerset_mono.2 s)
      fun T hT _ => mul_nonneg (ind_nonneg _) (gas.r_pos Λ x T (mem_powerset.1 hT))
    have z : prt (cube n) Cov (fun _ => 0) = 0 := by simp [prt, mob_zero]
    --> z : (prt (cube n) Cov fun x => 0) = 0
    simp only [dlt, mul_mul_mul_comm _ (gm _ _), prt_smul, prt_sub, e1, e2, mul_zero, z] at a b c ⊢
    --> a : (prt (cube n) Cov (gas.r x) * prt (cube n) Cov (gas.r x) - prt (cube n) Cov fun A => gas.r x A * gas.r x A) ≤ 1.684 * m * (1.684 * m) - 1.684 * 1.684 * E.tot fun R => ∑ y ∈ R, gm y R * gm y R
    --> b : 0 - 0 ≤ m * m - E.tot fun R => ∑ y ∈ R, gm y R * gm y R
    --> c : 0 ≤ 1.002 * prt Λ Cov (mg x) - prt Λ Cov (gas.r x)
    --> ⊢ 0 ≤ Δ ∧ … ∧ (prt (cube n) Cov (gas.r x) * prt (cube n) Cov (gas.r x) - prt (cube n) Cov fun A => gas.r x A * gas.r x A) ≤ 1.684 * 1.684 * Δ
    refine ⟨?_, ?_, ?_⟩ <;> linarith [(mg_pos Λ x).prt_nonneg Cov]
  have r := gas.dobrushin hb hN (fun x => (k x).2.1) (ht n) h
  --> r : ∀ A ⊆ cube n, ∀ (x : Site), gas.r x A ≤ b
  have f := gas.F_bound hb hN hbN (r _ subset_rfl) fun x => (k x).2.2
  --> f : gas.F (cube n) ≤ prt (cube n) Cov gas.F + ↑(#(cube n)) * (0.517 * (1.684 * 1.684 * Δ)) + ∑ S ∈ (cube n).powerset, (ind ¬Cov S) * gas.w S * (1 + 1.034 * b * ↑(#S) * gas.rho S (cube n))
  have g := hτ n
  --> g : ∑ S ∈ (cube n).powerset, (ind ¬Cov S) * gas.w S * (1 + 1.034 * b * ↑(#S) * min ((1 + b) ^ #S) (gas.rho S (cube n))) ≤ ↑n ^ 3 * τ
  simp only [min_eq_right (gas.rho_le hb r _), card_cube, Nat.cast_pow] at f g
  --> f : gas.F (cube n) ≤ prt (cube n) Cov gas.F + ↑n ^ 3 * (0.517 * (1.684 * 1.684 * Δ)) + …
  --> g : ∑ x ∈ (cube n).powerset, (ind ¬Cov x) * gas.w x * (1 + 1.034 * b * ↑(#x) * gas.rho x (cube n)) ≤ ↑n ^ 3 * τ
  have q : (0 : ℝ) < n ^ 3 := by positivity
  rw [div_add' _ _ _ q.ne']; gcongr
  --> ⊢ gas.F (cube n) ≤ prt (cube n) Cov gas.F + (1.467 * Δ + τ) * ↑n ^ 3
  linarith [mul_nonneg q.le (k 0).1]

end NLCE
end
end CS

end

section -- N.Cell


open Finset Numerics
namespace CS
noncomputable section
variable {x y z t : Site} {A B T : Finset Site} {c k g e u : ℕ}

def ax (u : ℕ) : Fin 3 := Fin.ofNat 3 u
def sg (u : ℕ) : ℤˣ := if u < 3 then 1 else -1
def co (u : ℕ) (x : Site) : ℤ := sg u * x (ax u)
@[simp] lemma co_val : co 0 x = x 0 ∧ co 1 x = x 1 ∧ co 2 x = x 2 ∧ co 3 x = -x 0 ∧ co 4 x = -x 1 ∧ co 5 x = -x 2 := by
  simp [co, sg, ax]; /-> ⊢ x ↑1 = x 1 -/ rfl
lemma co_add : co u (x + y) = co u x + co u y := mul_add ..
def ds (c : ℕ) (x : Site) (u : ℕ) : ℤ := co u x + if u < 3 then 0 else (Dm c (u - 3) : ℤ) - 1
lemma ds_add : ds c (z + y) u = co u z + ds c y u := by simp only [ds, co_add, add_assoc]
lemma all6 {p : ℕ → Prop} : (∀ u < 6, p u) ↔ p 0 ∧ p 1 ∧ p 2 ∧ p 3 ∧ p 4 ∧ p 5 := by
  simp only [Nat.forall_lt_succ_right]; /-> ⊢ ((((((∀ m < 0, p m) ∧ p 0) ∧ p 1) ∧ p 2) ∧ p 3) ∧ p 4) ∧ p 5 ↔ p 0 ∧ p 1 ∧ p 2 ∧ p 3 ∧ p 4 ∧ p 5 -/ simp [and_assoc]
lemma EU_lt : EU e < 6 := by unfold EU; /-> ⊢ (e / 4 + 1) % 3 + 3 * (e / 2 % 2) < 6 -/ omega
lemma EV_lt : EV e < 6 := by unfold EV; /-> ⊢ (e / 4 + 2) % 3 + 3 * (e % 2) < 6 -/ omega
lemma Dm_lt (c) : Dm c 0 < 32 ∧ Dm c 1 < 32 ∧ Dm c 2 < 32 := by unfold Dm; /-> ⊢ (if 0 % 3 = 0 then c / 531441 else if 0 % 3 = 1 then c / 531441 / 32 else c / 531441 / 1024) % 32 < 32 ∧ (if 1 % 3 = 0 then c / 531441 else if 1 % 3 = 1 then c / 531441 / 32 else c / 531441 / 1024) % 32 < 32 ∧ (if 2 % 3 = 0 then c / 531441 else if 2 % 3 = 1 then c / 531441 / 32 else c / 531441 / 1024) % 32 < 32 -/ omega

open Classical in irreducible_def Reg (c : ℕ) : Finset Site :=
  {x ∈ cube 32 | (∀ u < 6, 0 ≤ ds c x u) ∧ ∀ e < 12, Dg 3 c e ≤ ds c x (EU e) + ds c x (EV e)}
lemma mem_Reg : x ∈ Reg c ↔ (∀ u < 6, 0 ≤ ds c x u) ∧ ∀ e < 12, Dg 3 c e ≤ ds c x (EU e) + ds c x (EV e) := by
  simp only [Reg_def, mem_filter]
  --> ⊢ (x ∈ cube 32 ∧ …) ↔ (∀ u < 6, 0 ≤ ds c x u) ∧ ∀ e < 12, ↑(Dg 3 c e) ≤ ds c x (EU e) + ds c x (EV e)
  rw [and_iff_right_iff_imp, mem_cube, all3, all6]
  --> ⊢ ((0 ≤ ds c x 0 ∧ 0 ≤ ds c x 1 ∧ 0 ≤ ds c x 2 ∧ 0 ≤ ds c x 3 ∧ 0 ≤ ds c x 4 ∧ 0 ≤ ds c x 5) ∧ …) → (0 ≤ x 0 ∧ x 0 < ↑32) ∧ (0 ≤ x 1 ∧ x 1 < ↑32) ∧ 0 ≤ x 2 ∧ x 2 < ↑32
  have := Dm_lt c
  --> this : Dm c 0 < 32 ∧ Dm c 1 < 32 ∧ Dm c 2 < 32
  rintro ⟨h, -⟩; simp [ds] at h; /-> h : 0 ≤ x 0 ∧ 0 ≤ x 1 ∧ 0 ≤ x 2 ∧ x 0 < ↑(Dm c 0) ∧ x 1 < ↑(Dm c 1) ∧ x 2 < ↑(Dm c 2) -/ omega

lemma Dg_lt : Dg 3 c e < 3 := Nat.mod_lt _ (by simp)
lemma Dg_add {b : ℕ} (hb : 0 < b) (h : e < k) : Dg b (c + b ^ k * g) e = Dg b c e := by
  obtain ⟨k, rfl⟩ := Nat.exists_eq_add_of_lt h
  --> h : e < e + k + 1  ⊢ Dg b (c + b ^ (e + k + 1) * g) e = Dg b c e
  rw [Dg, PT, show b ^ (e + k + 1) * g = b ^ e * (b * (b ^ k * g)) by ring, Nat.add_mul_div_left _ _ (by positivity)]
  --> ⊢ (c / b ^ e + b * (b ^ k * g)) % b = Dg b c e
  simp [Dg, PT]
lemma Dg_top {b : ℕ} (h : c < b ^ k) : Dg b (c + b ^ k * g) (k + e) = Dg b g e := by
  simp [Dg, PT, pow_add, ← Nat.div_div_eq_div_mul, Nat.add_mul_div_left _ _ (pos_of_gt h), Nat.div_eq_of_lt h]
@[simp] lemma Dg_zero {b} : Dg b c 0 = c % b := by simp [Dg, PT]
lemma Dg_succ {b} : Dg b c (e + 1) = Dg b (c / b) e := by simp [Dg, PT, pow_succ', Nat.div_div_eq_div_mul]
lemma Dg_sum {b : ℕ} (f : ℕ → ℕ) (k) (h : ∀ e < k, f e < b) :
    ∑ e ∈ range k, PT b e * f e < b ^ k ∧ ∀ e < k, Dg b (∑ e ∈ range k, PT b e * f e) e = f e := by
  induction k with
  --> h : ∀ e < 0, f e < b
  --> ⊢ ∑ e ∈ range 0, PT b e * f e < b ^ 0 ∧ ∀ e < 0, Dg b (∑ e ∈ range 0, PT b e * f e) e = f e
  | zero => simp
  | succ k ih =>
    --> ih : (∀ e < k, f e < b) → ∑ e ∈ range k, PT b e * f e < b ^ k ∧ ∀ e < k, Dg b (∑ e ∈ range k, PT b e * f e) e = f e
    --> h : ∀ e < k + 1, f e < b
    --> ⊢ ∑ e ∈ range (k + 1), PT b e * f e < b ^ (k + 1) ∧ ∀ e < k + 1, Dg b (∑ e ∈ range (k + 1), PT b e * f e) e = f e
    rw [Nat.forall_lt_succ_right] at h ⊢
    --> h : (∀ m < k, f m < b) ∧ f k < b
    --> ⊢ … ∧ (∀ m < k, Dg b (∑ e ∈ range (k + 1), PT b e * f e) m = f m) ∧ Dg b (∑ e ∈ range (k + 1), PT b e * f e) k = f k
    obtain ⟨p, q⟩ := ih h.1
    --> p : ∑ e ∈ range k, PT b e * f e < b ^ k;  q : ∀ e < k, Dg b (∑ e ∈ range k, PT b e * f e) e = f e
    rw [sum_range_succ, PT]
    --> ⊢ ∑ x ∈ range k, PT b x * f x + b ^ k * f k < b ^ (k + 1) ∧ (∀ m < k, Dg b (∑ x ∈ range k, PT b x * f x + b ^ k * f k) m = f m) ∧ Dg b (∑ x ∈ range k, PT b x * f x + b ^ k * f k) k = f k
    exact ⟨by grw [pow_succ, ← Nat.mul_le_mul_left _ h.2, Nat.mul_succ]; omega, fun e l => (Dg_add (pos_of_gt h.2) l).trans (q e l),
      (Dg_top (e := 0) p).trans (by simpa using Nat.mod_eq_of_lt h.2)⟩

lemma Dm_mk {d p q r : ℕ} (h : d < 531441 ∧ p < 32 ∧ q < 32 ∧ r < 32) (e : c = d + 531441 * (p + 32 * q + 1024 * r)) :
    Dm c 0 = p ∧ Dm c 1 = q ∧ Dm c 2 = r := by simp [Dm]; /-> ⊢ c / 531441 % 32 = p ∧ c / 531441 / 32 % 32 = q ∧ c / 531441 / 1024 % 32 = r -/ omega

lemma CutH_spec (x h k) : CutH x h k < 3 ^ 6 ∧ ∀ e < 6, Dg 3 (CutH x h k) e = Dg 3 x e - Dg 16 k (EU (6 * h + e)) - Dg 16 k (EV (6 * h + e)) :=
  Dg_sum _ 6 fun e _ => by have := @Dg_lt x e; /-> this : Dg 3 x e < 3  ⊢ Dg 3 x e - Dg 16 k (EU (6 * h + e)) - Dg 16 k (EV (6 * h + e)) < 3 -/ omega
lemma Dm_Cut (c k) : Dm (Cut c k) 0 = Dm c 0 - Dg 16 k 0 - Dg 16 k 3 ∧ Dm (Cut c k) 1 = Dm c 1 - Dg 16 k 1 - Dg 16 k 4 ∧
    Dm (Cut c k) 2 = Dm c 2 - Dg 16 k 2 - Dg 16 k 5 := by
  rw [Dg_zero]; refine Dm_mk ?_ rfl
  --> ⊢ CutH (c % 729) 0 k + 729 * CutH (c / 729 % 729) 1 k < 531441 ∧ Dm c 0 - k % 16 - Dg 16 k 3 < 32 ∧ Dm c 1 - Dg 16 k 1 - Dg 16 k 4 < 32 ∧ Dm c 2 - Dg 16 k 2 - Dg 16 k 5 < 32
  have := Dm_lt c; have := (CutH_spec (c % 729) 0 k).1; have := (CutH_spec (c / 729 % 729) 1 k).1; /-> this✝¹ : Dm c 0 < 32 ∧ Dm c 1 < 32 ∧ Dm c 2 < 32;  this✝ : CutH (c % 729) 0 k < 3 ^ 6;  this : CutH (c / 729 % 729) 1 k < 3 ^ 6 -/ omega
lemma Dg_half (h : e < 6) : Dg 3 (c % 729) e = Dg 3 c e ∧ Dg 3 (c / 729) e = Dg 3 c (6 + e) := by
  simp only [Dg, PT]; /-> ⊢ c % 729 / 3 ^ e % 3 = c / 3 ^ e % 3 ∧ c / 729 / 3 ^ e % 3 = c / 3 ^ (6 + e) % 3 -/ interval_cases e <;> omega
lemma all12 {p : ℕ → Prop} : (∀ e < 12, p e) ↔ ∀ e < 6, p e ∧ p (6 + e) := by
  simp only [Nat.forall_lt_succ_right]; simp; /-> ⊢ ((((((((((p 0 ∧ p 1) ∧ p 2) ∧ p 3) ∧ p 4) ∧ p 5) ∧ p 6) ∧ p 7) ∧ p 8) ∧ p 9) ∧ p 10) ∧ p 11 ↔ (((((p 0 ∧ p 6) ∧ p 1 ∧ p 7) ∧ p 2 ∧ p 8) ∧ p 3 ∧ p 9) ∧ p 4 ∧ p 10) ∧ p 5 ∧ p 11 -/ tauto
lemma Dg_Cut : ∀ e < 12, Dg 3 (Cut c k) e = Dg 3 c e - Dg 16 k (EU e) - Dg 16 k (EV e) := by
  refine all12.2 fun e h => ⟨?_, ?_⟩ <;> refine (Dg_add (b := 3) (k := 12) (by simp) (by omega)).trans ?_
  --> e : ℕ;  h : e < 6
  --> ⊢ Dg 3 (CutH (c % 729) 0 k + 729 * CutH (c / 729 % 729) 1 k) e = Dg 3 c e - Dg 16 k (EU e) - Dg 16 k (EV e)
  · exact (Dg_add (b := 3) (by simp) h).trans (by simp [(CutH_spec ..).2 e h, Dg_half h])
  --> e : ℕ;  h : e < 6
  --> ⊢ Dg 3 (CutH (c % 729) 0 k + 729 * CutH (c / 729 % 729) 1 k) (6 + e) = Dg 3 c (6 + e) - Dg 16 k (EU (6 + e)) - Dg 16 k (EV (6 + e))
  · exact (Dg_top (CutH_spec ..).1).trans (by simp [(CutH_spec ..).2 e h, Dg_half h])

def pt (a b c : ℕ) : Site := ![a, b, c]
@[simp] lemma pt_val : pt c k g 0 = c ∧ pt c k g 1 = k ∧ pt c k g 2 = g := ⟨rfl, rfl, rfl⟩
def kt (k : ℕ) : Site := pt (Dg 16 k 0) (Dg 16 k 1) (Dg 16 k 2)

lemma mem_Cut : x ∈ Reg (Cut c k) ↔ x + kt k ∈ Reg c ∧ ∀ u < 6, Dg 16 k u ≤ ds c (x + kt k) u := by
  have a : (∀ u < 6, 0 ≤ ds (Cut c k) x u) ↔ ∀ u < 6, Dg 16 k u ≤ ds c (x + kt k) u := by
    simp [all6, ds, kt, Dm_Cut, -Dg_zero]; /-> ⊢ 0 ≤ x 0 → 0 ≤ x 1 → 0 ≤ x 2 → (x 0 < ↑(Dm c 0 - Dg 16 k 0 - Dg 16 k 3) ∧ x 1 < ↑(Dm c 1 - Dg 16 k 1 - Dg 16 k 4) ∧ x 2 < ↑(Dm c 2 - Dg 16 k 2 - Dg 16 k 5) ↔ ↑(Dg 16 k 3) ≤ -↑(Dg 16 k 0) + -x 0 + (↑(Dm c 0) - 1) ∧ ↑(Dg 16 k 4) ≤ -↑(Dg 16 k 1) + -x 1 + (↑(Dm c 1) - 1) ∧ ↑(Dg 16 k 5) ≤ -↑(Dg 16 k 2) + -x 2 + (↑(Dm c 2) - 1)) -/ omega
  rw [mem_Reg, mem_Reg, a, and_comm]
  --> ⊢ ((∀ e < 12, ↑(Dg 3 (Cut c k) e) ≤ ds (Cut c k) x (EU e) + ds (Cut c k) x (EV e)) ∧ …) ↔ ((∀ u < 6, 0 ≤ ds c (x + kt k) u) ∧ ∀ e < 12, ↑(Dg 3 c e) ≤ ds c (x + kt k) (EU e) + ds c (x + kt k) (EV e)) ∧ ∀ u < 6, ↑(Dg 16 k u) ≤ ds c (x + kt k) u
  refine and_congr_left fun h => ?_
  --> h : ∀ u < 6, ↑(Dg 16 k u) ≤ ds c (x + kt k) u  ⊢ … ↔ (∀ u < 6, 0 ≤ ds c (x + kt k) u) ∧ …
  have b : ∀ u < 6, ds (Cut c k) x u = ds c (x + kt k) u - Dg 16 k u := by
    simp [all6, ds, kt, Dm_Cut, -Dg_zero] at h ⊢; omega
  rw [and_iff_right fun u l => le_trans (by simp) (h u l)]
  --> ⊢ (∀ e < 12, ↑(Dg 3 (Cut c k) e) ≤ ds (Cut c k) x (EU e) + ds (Cut c k) x (EV e)) ↔ ∀ e < 12, ↑(Dg 3 c e) ≤ ds c (x + kt k) (EU e) + ds c (x + kt k) (EV e)
  refine forall₂_congr fun e l => ?_
  --> e : ℕ;  l : e < 12
  --> ⊢ ↑(Dg 3 (Cut c k) e) ≤ ds (Cut c k) x (EU e) + ds (Cut c k) x (EV e) ↔ ↑(Dg 3 c e) ≤ ds c (x + kt k) (EU e) + ds c (x + kt k) (EV e)
  have := h _ (@EU_lt e); have := h _ (@EV_lt e)
  --> this✝ : ↑(Dg 16 k (EU e)) ≤ ds c (x + kt k) (EU e);  this : ↑(Dg 16 k (EV e)) ≤ ds c (x + kt k) (EV e)
  rw [Dg_Cut e l, b _ EU_lt, b _ EV_lt]; /-> ⊢ ↑(Dg 3 c e - Dg 16 k (EU e) - Dg 16 k (EV e)) ≤ ds c (x + kt k) (EU e) - ↑(Dg 16 k (EU e)) + (ds c (x + kt k) (EV e) - ↑(Dg 16 k (EV e))) ↔ … -/ omega

abbrev Oct := Equiv.Perm (Fin 3) × (Fin 3 → ℤˣ)
def rot (γ : Oct) : Site ≃+ Site where
  toFun x i := γ.2 i * x (γ.1 i)
  invFun x i := γ.2 (γ.1.symm i) * x (γ.1.symm i)
  left_inv x := by simp [← mul_assoc]
  right_inv x := by simp [← mul_assoc]
  map_add' x y := by ext; /-> x✝ : Fin 3  ⊢ ↑(γ.2 x✝) * (x + y) (γ.1 x✝) = ((fun i => ↑(γ.2 i) * x (γ.1 i)) + fun i => ↑(γ.2 i) * y (γ.1 i)) x✝ -/ simp [mul_add]
def omul (γ δ : Oct) : Oct := (δ.1 * γ.1, γ.2 * δ.2 ∘ γ.1)
lemma rot_omul {γ δ} : rot (omul γ δ) x = rot γ (rot δ x) := by simp [rot, omul, mul_assoc]
lemma omul_bij (δ) : Function.Bijective (omul δ) := Function.Injective.bijective_of_finite fun a b h => by
  --> ⊢ a = b
  simpa [omul, Prod.ext_iff, δ.1.surjective.injective_comp_right.eq_iff] using h
lemma rot_inv (γ) : ∃ δ, rot δ = (rot γ).symm := ⟨(γ.1.symm, γ.2 ∘ γ.1.symm), AddEquiv.ext fun _ => rfl⟩

abbrev Corr (g : ℕ) (γ : Oct) := ∀ u < 6, ax (PG g u) = γ.1 (ax u) ∧ sg (PG g u) = sg u * γ.2 (ax u)
lemma corr1 : ∀ g < 48, ∃ γ, Corr g γ := by decide +kernel
lemma corr2 : ∀ γ, ∃ g < 48, Corr g γ := by decide +kernel
lemma PG_ok : ∀ g < 48, (range 6).image (PG g) = range 6 ∧ (range 12).image (PE g) = range 12 := by decide +kernel
lemma PE_ok : ∀ g < 48, ∀ e < 12, s(EU (PE g e), EV (PE g e)) = s(PG g (EU e), PG g (EV e)) := by decide +kernel

lemma ActD_spec (h : g < 48) : ActD g c < 3 ^ 12 ∧ ∀ e < 12, Dg 3 (ActD g c) e = Dg 3 c (PE g e) := by
  suffices ActD g c = _ from this ▸ Dg_sum _ 12 fun e _ => @Dg_lt c (PE g e)
  --> ⊢ ActD g c = ∑ e ∈ range 12, PT 3 e * Dg 3 c (PE g e)
  simp only [ActD, AH, ← sum_add_distrib, ← mul_add]
  --> ⊢ ∑ x ∈ range 12, PT 3 x * (Dg 3 (c % 729 * 729 ^ 0) (PE g x) + Dg 3 (c / 729 % 729 * 729 ^ 1) (PE g x)) = …
  congr! 2 with e he
  --> e : ℕ;  he : e ∈ range 12
  --> ⊢ Dg 3 (c % 729 * 729 ^ 0) (PE g e) + Dg 3 (c / 729 % 729 * 729 ^ 1) (PE g e) = Dg 3 c (PE g e)
  have := mem_range.1 ((PG_ok g h).2 ▸ mem_image_of_mem _ he)
  --> this : PE g e < 12
  simp only [Dg, PT]; /-> ⊢ c % 729 * 729 ^ 0 / 3 ^ PE g e % 3 + c / 729 % 729 * 729 ^ 1 / 3 ^ PE g e % 3 = c / 3 ^ PE g e % 3 -/ interval_cases PE g e <;> omega

lemma mem_Act {γ} (h : g < 48) (r : Corr g γ) (c) : ∃ t, ∀ x, rot γ x + t ∈ Reg (Act g c) ↔ x ∈ Reg c := by
  have d := Dm_mk (c := Act g c) ⟨(ActD_spec h).1, by unfold Dm; omega⟩ rfl
  --> d : Dm (Act g c) 0 = Dm c (PG g 0) ∧ Dm (Act g c) 1 = Dm c (PG g 1) ∧ Dm (Act g c) 2 = Dm c (PG g 2)
  refine ⟨fun i => ds c 0 (PG g i), fun x => ?_⟩
  --> x : Site  ⊢ ((rot γ) x + fun i => ds c 0 (PG g ↑i)) ∈ Reg (Act g c) ↔ x ∈ Reg c
  have a u (l : u < 6) : ds (Act g c) (rot γ x + fun i : Fin 3 => ds c 0 (PG g i)) u = ds c x (PG g u) := by
    rw [ds_add, show ds c x _ = _ from add_zero x ▸ ds_add]; congr 1
    --> ⊢ co u ((rot γ) x) = co (PG g u) x
    · simp [co, r u l, rot, mul_assoc]
    --> ⊢ ds (Act g c) (fun i => ds c 0 (PG g ↑i)) u = ds c 0 (PG g u)
    have k v : ds c 0 (PG g (v + 3)) = Dm c (PG g v) - 1 - ds c 0 (PG g v) := by
      have : PG g v < 6 := by unfold PG; /-> ⊢ (g / 16 + v * (1 + g / 8 % 2)) % 3 + 3 * ((v / 3 + Dg 2 g (v % 3)) % 2) < 6 -/ omega
      rw [show PG g (v + 3) = (PG g v + 3) % 6 by simp only [PG, add_mul, Nat.add_mod_right]; /-> ⊢ (g / 16 + (v * (1 + g / 8 % 2) + 3 * (1 + g / 8 % 2))) % 3 + 3 * (((v + 3) / 3 + Dg 2 g (v % 3)) % 2) = ((g / 16 + v * (1 + g / 8 % 2)) % 3 + 3 * ((v / 3 + Dg 2 g (v % 3)) % 2) + 3) % 6 -/ omega]
      --> ⊢ ds c 0 ((PG g v + 3) % 6) = ↑(Dm c (PG g v)) - 1 - ds c 0 (PG g v)
      interval_cases PG g v <;> simp [ds, Dm]
    rw [ds]; /-> ⊢ ((co u fun i => ds c 0 (PG g ↑i)) + if u < 3 then 0 else ↑(Dm (Act g c) (u - 3)) - 1) = ds c 0 (PG g u) -/ interval_cases u <;> simp [d, k 0, k 1, k 2] <;> ring
  have b e (l : e < 12) : Dg 3 (Act g c) e = _ := (Dg_add (b := 3) (by simp) l).trans ((ActD_spec h).2 e l)
  --> b : ∀ e < 12, Dg 3 (Act g c) e = Dg 3 c (PE g e)
  rw [mem_Reg, mem_Reg]
  --> ⊢ ((∀ u < 6, 0 ≤ ds (Act g c) … u) ∧ ∀ e < 12, ↑(Dg 3 (Act g c) e) ≤ ds (Act g c) ((rot γ) x + fun i => ds c 0 (PG g ↑i)) (EU e) + ds (Act g c) ((rot γ) x + fun i => ds c 0 (PG g ↑i)) (EV e)) ↔ (∀ u < 6, 0 ≤ ds c x u) ∧ ∀ e < 12, ↑(Dg 3 c e) ≤ ds c x (EU e) + ds c x (EV e)
  conv_rhs => simp only [← mem_range]; rw [← (PG_ok g h).1, ← (PG_ok g h).2]; simp only [forall_mem_image, mem_range]
  --> ⊢ … ↔ (∀ ⦃x_1 : ℕ⦄, x_1 < 6 → 0 ≤ ds c x (PG g x_1)) ∧ ∀ ⦃x_1 : ℕ⦄, x_1 < 12 → ↑(Dg 3 c (PE g x_1)) ≤ ds c x (EU (PE g x_1)) + ds c x (EV (PE g x_1))
  refine and_congr (forall₂_congr fun u l => by rw [a u l]) (forall₂_congr fun e l => ?_)
  --> e : ℕ;  l : e < 12  ⊢ … ↔ ↑(Dg 3 c (PE g e)) ≤ ds c x (EU (PE g e)) + ds c x (EV (PE g e))
  rw [b e l, a _ EU_lt, a _ EV_lt]
  --> ⊢ ↑(Dg 3 c (PE g e)) ≤ ds c x (PG g (EU e)) + ds c x (PG g (EV e)) ↔ …
  rcases Sym2.eq_iff.1 (PE_ok g h e l) with k | k <;> simp only [k, add_comm]

lemma Mem_iff {x y z : ℕ} : Mem c x y z ≠ 0 ↔ pt x y z ∈ Reg c := by
  have a : (∀ u < 6, 0 ≤ ds c (pt x y z) u) ↔ x < Dm c 0 ∧ y < Dm c 1 ∧ z < Dm c 2 := by simp [all6, ds]
  simp only [Mem, ite_ne_right_iff, mem_Reg, a, and_assoc]
  refine and_congr_right fun p => and_congr_right fun q => and_congr_right fun r => ?_
  --> p : x < Dm c 0;  q : y < Dm c 1;  r : z < Dm c 2  ⊢ (long)
  have b : ∀ u < 6, ds c (pt x y z) u = [x, y, z, Dm c 0 - 1 - x, Dm c 1 - 1 - y, Dm c 2 - 1 - z].getD u 0 := by
    simp [all6, ds]; /-> ⊢ -↑x + (↑(Dm c 0) - 1) = ↑(Dm c 0 - 1 - x) ∧ -↑y + (↑(Dm c 1) - 1) = ↑(Dm c 1 - 1 - y) ∧ -↑z + (↑(Dm c 2) - 1) = ↑(Dm c 2 - 1 - z) -/ omega
  simp only [b _ EU_lt, b _ EV_lt, ← Nat.cast_add, Nat.cast_le, Nat.forall_lt_succ_right]
  simp [EU, EV, Dg, PT, and_assoc]

lemma Reg_pt (h : t ∈ Reg c) : ∃ x < Dm c 0, ∃ y < Dm c 1, ∃ z < Dm c 2, pt x y z = t := by
  have := (mem_Reg.1 h).1
  --> this : ∀ u < 6, 0 ≤ ds c t u
  simp [all6, ds] at this
  --> this : 0 ≤ t 0 ∧ 0 ≤ t 1 ∧ 0 ≤ t 2 ∧ t 0 < ↑(Dm c 0) ∧ t 1 < ↑(Dm c 1) ∧ t 2 < ↑(Dm c 2)
  exact ⟨(t 0).toNat, by omega, (t 1).toNat, by omega, (t 2).toNat, by omega, by simp [site_ext, this]⟩

lemma card_Reg : #(Reg c) ≤ ∑ x ∈ range (Dm c 0), ∑ y ∈ range (Dm c 1), ∑ z ∈ range (Dm c 2), Mem c x y z := by
  simp only [← sum_product']
  --> ⊢ #(Reg c) ≤ ∑ x ∈ range (Dm c 0) ×ˢ range (Dm c 1) ×ˢ range (Dm c 2), Mem c x.1 x.2.1 x.2.2
  grw [← sum_le_sum (f := fun v : ℕ × ℕ × ℕ => if Mem c v.1 v.2.1 v.2.2 ≠ 0 then 1 else 0) (by grind), ← card_filter]
  --> ⊢ #(Reg c) ≤ #({i ∈ range (Dm c 0) ×ˢ range (Dm c 1) ×ˢ range (Dm c 2) | Mem c i.1 i.2.1 i.2.2 ≠ 0})
  refine card_le_card_of_surjOn (fun v => pt v.1 v.2.1 v.2.2) fun t h => ?_
  --> t : Site;  h : t ∈ ↑(Reg c)  ⊢ t ∈ (fun v => pt v.1 v.2.1 v.2.2) '' ↑…
  obtain ⟨x, p, y, q, z, r, rfl⟩ := Reg_pt h
  --> x : ℕ;  p : x < Dm c 0;  y : ℕ;  q : y < Dm c 1;  z : ℕ;  r : z < Dm c 2;  h : pt x y z ∈ ↑(Reg c)
  --> ⊢ pt x y z ∈ …
  exact ⟨(x, y, z), by simp [p, q, r, Mem_iff.2 h], rfl⟩

lemma Inc_spec {a b d A B D} (h : Inc c e a b d A B D = 1) (m : t ∈ Reg c) : t + (pt a b d - pt A B D) ∈ Reg e := by
  obtain ⟨x, p, y, q, z, r, rfl⟩ := Reg_pt m
  --> x : ℕ;  p : x < Dm c 0;  y : ℕ;  q : y < Dm c 1;  z : ℕ;  r : z < Dm c 2;  m : pt x y z ∈ Reg c
  --> ⊢ pt x y z + (pt a b d - pt A B D) ∈ Reg e
  obtain ⟨p, q, r, s⟩ := (one_ne_zero.ite_eq_left_iff.1 h x p y q z r).resolve_left (Mem_iff.2 m)
  --> p : A ≤ x + a;  q : B ≤ y + b;  r : D ≤ z + d;  s : Mem e (x + a - A) (y + b - B) (z + d - D) ≠ 0
  convert Mem_iff.1 s; simp [site_ext]; /-> ⊢ ↑x + (↑a - ↑A) = ↑(x + a - A) ∧ ↑y + (↑b - ↑B) = ↑(y + b - B) ∧ ↑z + (↑d - ↑D) = ↑(z + d - D) -/ omega

def Cong (A B : Finset Site) : Prop := ∃ γ t, ∀ x, rot γ x + t ∈ B ↔ x ∈ A
def Fit (A B : Finset Site) : Prop := ∃ γ t, ∀ x ∈ A, rot γ x + t ∈ B
@[simp] lemma rot_one : rot 1 x = x := by simp [rot]
lemma Fit.trans : Fit A B → Fit B T → Fit A T
  | ⟨γ, t, h⟩, ⟨δ, s, k⟩ => ⟨omul δ γ, rot δ t + s, fun x m => by simpa [rot_omul, add_assoc] using k _ (h x m)⟩
lemma Cong.fit : Cong A B → Fit B A
  | ⟨γ, t, h⟩ => (rot_inv γ).elim fun δ e => ⟨δ, -rot δ t, fun x m => by simpa [← h, e]⟩
lemma cong_Act (g c) : Cong (Reg c) (Reg (Act (g % 48) c)) :=
  have h := Nat.mod_lt g (by simp : 0 < 48); (corr1 _ h).imp fun _ r => mem_Act h r c
lemma cong_Same (h : Same c k = 1) : Cong (Reg c) (Reg (CC k)) := by
  rw [Same, mul_eq_one] at h
  --> h : Inc c (CC k) (CT k 0) (CT k 1) (CT k 2) 0 0 0 = 1 ∧ Inc (CC k) c 0 0 0 (CT k 0) (CT k 1) (CT k 2) = 1
  exact ⟨1, _, fun x => by rw [rot_one]; /-> x : Site  ⊢ x + ?m.26 ∈ Reg (CC k) ↔ x ∈ Reg c -/ exact ⟨fun m => by convert Inc_spec h.2 m; abel, Inc_spec h.1⟩⟩

def Cov (T : Finset Site) : Prop := ∃ j < NGen, Fit T (Reg (Gen j))
lemma Fit.cov (h : Fit A B) : Cov B → Cov A := .imp fun _ => .imp_right h.trans

lemma LH_pos : 0 < LH c k ↔ ∀ e < 6, Dg 3 c e ≤ Dg 3 k e := by simp [LH, pos_iff_ne_zero, prod_eq_zero_iff]
lemma CovN_pos {b} : 0 < CovN b c ↔ ∃ j < JN b, ∀ e < 12, Dg 3 (PL (JS b + j)) e ≤ Dg 3 c e := by
  have a (p q : ℕ) : 0 < ite (p = 0) 0 q ↔ 0 < q ∧ 0 < p := by grind
  simp +contextual only [CovN, sum_pos_iff, mem_range, a, LH_pos, all12, Dg_half, imp_and, forall_and]

end
end CS

end

section -- T.Prob


open Finset MeasureTheory ProbabilityTheory Chance
namespace CS
noncomputable section

def Likely (p : Draw → Prop) : Prop := (1 : ℝ) / 10 ^ 9 < law.real {d | p d}
variable {p q : Draw → Prop}
lemma Likely.mono (h : Likely p) (k : ∀ d, p d → q d) : Likely q := h.trans_le (measureReal_mono k)
lemma Likely.part (h : Likely p) (i) (k : ∀ d, p d → q (part d i)) : Likely q :=
  (h.mono k).trans_le (ENNReal.toReal_mono (by simp) ((law_part i).measure_preimage_le {d | q d}))

lemma Likely.hash {L : ℕ →₀ ℝ} (h : Likely fun d => L.linearCombination ℝ (fun k => (randint d k 4294967296 : ℝ)) = 0) : L = 0 := by
  ext k; by_contra n
  --> k : ℕ;  n : ¬L k = 0 k  ⊢ False
  have i := (indep_uniform.comp (fun k u => L k * (⌊(4294967296 : ℕ) * u⌋₊ % 4294967296 : ℕ)) fun k =>
    (measurable_from_nat (f := … (left out)
  replace i := iIndepFun.indepFun_finsetSum_of_notMem (f := fun k d => L k * randint d k 4294967296) i (by fun_prop) (notMem_erase k L.support)
  --> i : (∑ j ∈ L.support.erase k, fun d => L j * ↑(randint d j 4294967296)) ⟂ᵢ[law] fun d => L k * ↑(randint d k 4294967296)
  generalize hN : 4294967296 = N at h i
  --> N : ℕ;  hN : 4294967296 = N
  --> h : Likely fun d => (Finsupp.linearCombination ℝ fun k => ↑(randint d k N)) L = 0
  --> i : (∑ j ∈ L.support.erase k, fun d => L j * ↑(randint d j N)) ⟂ᵢ[law] fun d => L k * ↑(randint d k N)
  set Y := ∑ j ∈ L.support.erase k, (_ : Draw → ℝ)
  refine h.not_ge ?_
  --> ⊢ law.real {d | (fun d => (Finsupp.linearCombination ℝ fun k => ↑(randint d k N)) L = 0) d} ≤ 1 / 10 ^ 9
  grw [measureReal_mono (s₂ := ⋃ x ∈ range N, Y ⁻¹' {-(L k * x)} ∩ (fun d => L k * randint d k N) ⁻¹' {L k * x}) (fun d e => ?_) (by simp),
    measureReal_biUnion_finset_le, sum_congr rfl (g := fun x : ℕ => law.real (Y ⁻¹' {-(L k * x)}) * (1 / N)) fun x l => ?_, ← sum_mul,
    sum_measureReal_le_measureReal_univ (fun _ _ => (measurableSet_singleton _).preimage (by fun_prop))
      fun a _ b _ l => .preimage _ (by simpa [l] using n)]
  --> ⊢ law.real Set.univ * (1 / ↑N) ≤ 1 / 10 ^ 9
  · norm_num [← hN]
  --> x : ℕ;  l : x ∈ range N
  --> ⊢ law.real (Y ⁻¹' {-(L k * ↑x)} ∩ (fun d => L k * ↑(randint d k N)) ⁻¹' {L k * ↑x}) = law.real (Y ⁻¹' {-(L k * ↑x)}) * (1 / ↑N)
  · rw [← law_randint k (mem_range.1 l), Measure.real, i.measure_inter_preimage_eq_mul _ _ (by simp) (by simp)]
    --> ⊢ (law (Y ⁻¹' {-(L k * ↑x)}) * law ((fun d => L k * ↑(randint d k N)) ⁻¹' {L k * ↑x})).toReal = law.real (Y ⁻¹' {-(L k * ↑x)}) * law.real {d | randint d k N = x}
    simp [Measure.real, Set.preimage, show L k ≠ 0 from n]
  --> d : Draw;  e : d ∈ {d | (fun d => (Finsupp.linearCombination ℝ fun k => ↑(randint d k N)) L = 0) d}
  --> ⊢ d ∈ ⋃ x ∈ range N, Y ⁻¹' {-(L k * ↑x)} ∩ (fun d => L k * ↑(randint d k N)) ⁻¹' {L k * ↑x}
  · refine Set.mem_biUnion (mem_range.2 (randint_lt d k (by omega))) ⟨?_, rfl⟩
    --> ⊢ d ∈ Y ⁻¹' {-(L k * ↑(randint d k N))}
    simpa [Y, show L k ≠ 0 from n] using! e

end
end CS

end

section -- N.Once


open Finset Numerics
namespace CS
noncomputable section
variable {x y z t : Site} {A B T : Finset Site} {b c k g e u : ℕ}

lemma mu_le (cv : ℕ → ℕ) (h : ∀ d, cv d ≤ 1) (k d) : HashB.mu cv k d ≤ 2 ^ (k + 1) := by
  induction k generalizing d with
  --> ⊢ HashB.mu cv 0 d ≤ 2 ^ (0 + 1)
  | zero => rw [HashB.mu]; /-> ⊢ (if 0 = 0 then 1 + cv d else HashB.mu cv (0 - 1) d + if Dg 3 d (0 - 1) = 0 then PT 2 (0 - 1) else PT 2 0 - HashB.mu cv (0 - 1) (d - PT 3 (0 - 1))) ≤ 2 ^ (0 + 1) -/ grind
  --> ih : ∀ (d : ℕ), HashB.mu cv k d ≤ 2 ^ (k + 1)  ⊢ HashB.mu cv (k + 1) d ≤ 2 ^ (k + 1 + 1)
  | succ k ih => rw [HashB.mu]; simp [PT]; have := ih d; /-> this : HashB.mu cv k d ≤ 2 ^ (k + 1)  ⊢ (HashB.mu cv k d + if Dg 3 d k = 0 then 2 ^ k else 2 ^ (k + 1) - HashB.mu cv k (d - 3 ^ k)) ≤ 2 ^ (k + 1 + 1) -/ split_ifs <;> omega

lemma mu_sum (cv : ℕ → ℕ) (h : ∀ d, cv d ≤ 1) (D : ℕ → ℕ) (k g) :
    ∑ d ∈ range (3 ^ k), (HashB.mu cv k (d + 3 ^ k * g) - 2 ^ k) * ind (∀ e < k, Dg 3 d e ≤ D e) =
      cv (∑ e ∈ range k, PT 3 e * min (D e) 2 + 3 ^ k * g) := by
  induction k generalizing g with
  --> ⊢ ∑ d ∈ range (3 ^ 0), (↑(HashB.mu cv 0 (d + 3 ^ 0 * g)) - 2 ^ 0) * ind (∀ e < 0, Dg 3 d e ≤ D e) = ↑(cv (∑ e ∈ range 0, PT 3 e * min (D e) 2 + 3 ^ 0 * g))
  | zero => unfold HashB.mu; /-> ⊢ ∑ x ∈ range (3 ^ 0), (↑(if 0 = 0 then 1 + cv (x + 3 ^ 0 * g) else HashB.mu cv (0 - 1) (x + 3 ^ 0 * g) + if Dg 3 (x + 3 ^ 0 * g) (0 - 1) = 0 then PT 2 (0 - 1) else PT 2 0 - HashB.mu cv (0 - 1) (x + 3 ^ 0 * g - PT 3 (0 - 1))) - 2 ^ 0) * ind (∀ e < 0, Dg 3 x e ≤ D e) = … -/ simp
  | succ k ih =>
    --> ih : ∀ (g : ℕ), ∑ d ∈ range (3 ^ k), (↑(HashB.mu cv k (d + 3 ^ k * g)) - 2 ^ k) * ind (∀ e < k, Dg 3 d e ≤ D e) = ↑(cv (∑ e ∈ range k, PT 3 e * min (D e) 2 + 3 ^ k * g))
    --> ⊢ ∑ d ∈ range (3 ^ (k + 1)), (↑(HashB.mu cv (k + 1) (d + 3 ^ (k + 1) * g)) - 2 ^ (k + 1)) * ind (∀ e < k + 1, Dg 3 d e ≤ D e) = ↑(cv (∑ e ∈ range (k + 1), PT 3 e * min (D e) 2 + 3 ^ (k + 1) * g))
    have a (f : ℕ → ℝ) : ∑ d ∈ range (3 ^ (k + 1)), f d = ∑ d ∈ range (3 ^ k), ∑ t ∈ range 3, f (d + 3 ^ k * t) := by
      simp [pow_succ, Nat.mul_succ, sum_range_add _ _ (3 ^ k), sum_range_succ, sum_add_distrib]; /-> ⊢ ∑ x ∈ range (3 ^ k), f x + ∑ x ∈ range (3 ^ k), f (3 ^ k + x) + ∑ x ∈ range (3 ^ k), f (3 ^ k + 3 ^ k + x) = ∑ x ∈ range (3 ^ k), f x + ∑ x ∈ range (3 ^ k), f (x + 3 ^ k) + ∑ x ∈ range (3 ^ k), f (x + (3 ^ k + 3 ^ k)) -/ simp only [add_comm]
    rw [sum_range_succ, show ∀ s, s + PT 3 k * min (D k) 2 + 3 ^ (k + 1) * g = s + 3 ^ k * (min (D k) 2 + 3 * g) by
      intro; unfold PT; ring, ← ih, a]
    --> ⊢ ∑ d ∈ range (3 ^ k), ∑ t ∈ range 3, (↑(HashB.mu cv (k + 1) (d + 3 ^ k * t + 3 ^ (k + 1) * g)) - 2 ^ (k + 1)) * ind (∀ e < k + 1, Dg 3 (d + 3 ^ k * t) e ≤ D e) = ∑ d ∈ range (3 ^ k), (↑(HashB.mu cv k (d + 3 ^ k * (min (D k) 2 + 3 * g))) - 2 ^ k) * ind (∀ e < k, Dg 3 d e ≤ D e)
    refine sum_congr rfl fun d l => ?_
    --> d : ℕ;  l : d ∈ range (3 ^ k)
    --> ⊢ ∑ t ∈ range 3, (↑(HashB.mu cv (k + 1) (d + 3 ^ k * t + 3 ^ (k + 1) * g)) - 2 ^ (k + 1)) * ind (∀ e < k + 1, Dg 3 (d + 3 ^ k * t) e ≤ D e) = (↑(HashB.mu cv k (d + 3 ^ k * (min (D k) 2 + 3 * g))) - 2 ^ k) * ind (∀ e < k, Dg 3 d e ≤ D e)
    have p t := Dg_top (e := 0) (g := t) (mem_range.1 l)
    --> p : ∀ (t : ℕ), Dg 3 (d + 3 ^ k * t) (k + 0) = Dg 3 t 0
    have q t : d + 3 ^ k * t + 3 ^ (k + 1) * g = d + 3 ^ k * (t + 3 * g) := by ring
    have r t : d + 3 ^ k * (t + 1 + 3 * g) - 3 ^ k = d + 3 ^ k * (t + 3 * g) := by simp only [mul_add]; /-> ⊢ d + (3 ^ k * t + 3 ^ k * 1 + 3 ^ k * (3 * g)) - 3 ^ k = d + (3 ^ k * t + 3 ^ k * (3 * g)) -/ omega
    simp only [add_zero] at p
    --> p : ∀ (t : ℕ), Dg 3 (d + 3 ^ k * t) k = Dg 3 t 0
    simp +contextual only [q, p, Nat.forall_lt_succ_right, Dg_add three_pos, ind_and, HashB.mu.eq_1 _ (k + 1)]
    --> ⊢ ∑ x ∈ range 3, (↑(if k + 1 = 0 then 1 + cv (d + 3 ^ k * (x + 3 * g)) else HashB.mu cv (k + 1 - 1) (d + 3 ^ k * (x + 3 * g)) + if Dg 3 (d + 3 ^ k * (x + 3 * g)) (k + 1 - 1) = 0 then PT 2 (k + 1 - 1) else PT 2 (k + 1) - HashB.mu cv (k + 1 - 1) (d + 3 ^ k * (x + 3 * g) - PT 3 (k + 1 - 1))) - 2 ^ (k + 1)) * (ind (∀ m < k, Dg 3 d m ≤ D m) * ind (Dg 3 x 0 ≤ D k)) = …
    rcases D k with _ | _ | m <;> simp [sum_range_succ, PT, mu_le cv h, p, r 0, r 1, -mul_eq_mul_right_iff] <;> ring

def cvB (b d : ℕ) : ℕ := min 1 (CovN b d)
def HL {M : Type} [AddCommGroup M] [Module ℝ M] (f : ℕ → M) : M := ∑ b ∈ range 32768, ind (JN b ≠ 0) • (MultC (531441 * b) : ℝ) •
  ∑ d ∈ range (3 ^ JE b), (HashB.mu (cvB b) (JE b) d - 2 ^ JE b : ℝ) • ∑ g ∈ range 64, SG g • f (Cut (d + 531441 * b) (KD g))
def HR {M : Type} [AddCommGroup M] [Module ℝ M] (f : ℕ → M) : M :=
  ∑ i ∈ range NR, ∑ k ∈ range (CS (i + 1) - CS i), CW (CS i + k) • f (CC (CS i + k))

lemma junk {p q : Prop} {i a b : ℕ} {d} : @ite _ (p ∧ i < i ∧ q) d a b = b := by simp

lemma hash_eq (h : Facts) (f : ℕ → ℝ) : HL (fun c => f (Key c)) = HR fun c => f (Key c) := by
  have a (f : ℕ → ℝ) : Finsupp.linearCombination ℝ f (HL (fun c => .single (Key c) 1) - HR fun c => .single (Key c) 1) =
      HL (fun c => f (Key c)) - HR fun c => f (Key c) := by
    simp only [HL, HR, map_sub, map_sum, map_smul, Finsupp.linearCombination_single, one_smul]
  rw [← sub_eq_zero, ← a, Likely.hash (L := _ - _) (Likely.part h.luck 0 fun d p => .trans ?_ p.nlce.1), map_zero]
  --> d : Chance.Draw;  p : Passes d
  --> ⊢ (Finsupp.linearCombination ℝ fun k => ↑(Chance.randint (Chance.part d 0) k 4294967296)) ((HL fun c => fun₀ | Key c => 1) - HR fun c => fun₀ | Key c => 1) = Hsh (Chance.part d 0)
  rw [a]; refine congrArg₂ _ (sum_congr rfl fun b _ => ?_) rfl
  --> b : ℕ;  x✝ : b ∈ range 32768
  --> ⊢ ind (JN b ≠ 0) • ↑(MultC (531441 * b)) • ∑ d_1 ∈ range (3 ^ JE b), (↑(HashB.mu (cvB b) (JE b) d_1) - 2 ^ JE b) • ∑ g ∈ range 64, SG g • (fun c => ↑(Chance.randint (Chance.part d 0) (Key c) 4294967296)) (Cut (d_1 + 531441 * b) (KD g)) = if JN b = 0 then 0 else HashB (Chance.part d 0) b
  by_cases z : JN b = 0; /-> z : JN b = 0 -/ · simp [z]
  --> z : ¬JN b = 0
  rw [if_neg z, ind_pos z, one_smul]; unfold HashB
  extract_lets n hi lo _ _ _ _ one cv
  --> n : ℕ;  hi lo : ℕ → ℕ;  qq1✝ : ℕ → ℕ → ℕ;  qw1✝ : ℕ → ℕ;  qq2✝ : ℕ → ℕ → ℕ;  qw2✝ : ℕ → ℕ
  --> one : ℕ → ℕ → ℕ;  cv : ℕ → ℕ
  --> ⊢ … = ↑(MultC (531441 * b)) * ∑ d_1 ∈ range (PT 3 (JE b)), if HashB.mu cv (JE b) d_1 = PT 2 (JE b) then 0 else (↑(HashB.mu cv (JE b) d_1) - ↑(PT 2 (JE b))) * ∑ g ∈ range 64, SG g * ↑(Chance.randint (Chance.part d 0) (Key (Shr (d_1 + 531441 * b) g)) 4294967296)
  rw [show cv = cvB b from funext fun d => congrArg (min 1) (sum_congr rfl fun j l => by
    --> p : Passes d✝;  d j : ℕ;  l : j ∈ range (JN b)
    --> ⊢ one d j = if LH (PL (JS b + j) / 729 % 729) (d / 729 % 729) = 0 then 0 else LH (PL (JS b + j) % 729) (d % 729)
    simp +zetaDelta [↓junk, Nat.mod_eq_of_lt (mem_range.1 l), Nat.add_mul_div_left _ _ (Nat.pos_of_ne_zero z), Nat.div_eq_of_lt (mem_range.1 l)])]
  --> ⊢ … = ↑(MultC (531441 * b)) * ∑ d_1 ∈ range (PT 3 (JE b)), if HashB.mu (cvB b) (JE b) d_1 = PT 2 (JE b) then 0 else (↑(HashB.mu (cvB b) (JE b) d_1) - ↑(PT 2 (JE b))) * …
  refine congrArg (_ * ·) (sum_congr rfl fun d _ => ?_)
  --> p : Passes d✝;  d : ℕ;  x✝ : d ∈ range (PT 3 (JE b))
  --> ⊢ (↑(HashB.mu (cvB b) (JE b) d) - 2 ^ JE b) • ∑ g ∈ range 64, SG g • (fun c => ↑(Chance.randint (Chance.part d✝ 0) (Key c) 4294967296)) (Cut (d + 531441 * b) (KD g)) = if HashB.mu (cvB b) (JE b) d = PT 2 (JE b) then 0 else (↑(HashB.mu (cvB b) (JE b) d) - ↑(PT 2 (JE b))) * ∑ g ∈ range 64, SG g * ↑(Chance.randint (Chance.part d✝ 0) (Key (Shr (d + 531441 * b) g)) 4294967296)
  split_ifs with k <;> simp [k, PT, Shr, Cut, SK]

def NP (T : Finset Site) (x : Site) (R : Finset Site) : ℝ := ∑ y ∈ R, ind (sh (y - x) T ⊆ R)
lemma NP_eq (h : x ∈ T) : NP T x A = {t | ∀ z ∈ T, z + t ∈ A}.ncard := by
  simp only [NP, ind_eq, sum_boole, ← Set.ncard_coe_finset, sh_sub, Nat.cast_inj]
  --> ⊢ (↑({x_1 ∈ A | ∀ z ∈ T, z + (x_1 - x) ∈ A})).ncard = {t | ∀ z ∈ T, z + t ∈ A}.ncard
  exact Nat.card_congr ((Equiv.subRight x).subtypeEquiv fun y => by simp; intro k; /-> y : Site;  k : ∀ z ∈ T, z + (y - x) ∈ A  ⊢ y ∈ A -/ simpa using k x h)
def NG (T R : Finset Site) : ℝ := (∑ γ, {t | ∀ z ∈ T, rot γ z + t ∈ R}.ncard : ℕ)

lemma Cong.ng : Cong A B → NG T A = NG T B
  | ⟨δ, s, h⟩ => by
    --> ⊢ NG T A = NG T B
    rw [NG, NG, Nat.cast_inj]
    --> ⊢ ∑ γ, {t | ∀ z ∈ T, (rot γ) z + t ∈ A}.ncard = ∑ γ, {t | ∀ z ∈ T, (rot γ) z + t ∈ B}.ncard
    refine Fintype.sum_bijective _ (omul_bij δ) _ _ fun γ => ?_
    --> γ : Oct  ⊢ {t | ∀ z ∈ T, (rot γ) z + t ∈ A}.ncard = {t | ∀ z ∈ T, (rot (omul δ γ)) z + t ∈ B}.ncard
    exact Nat.card_congr (((rot δ).toEquiv.trans (.addRight s)).subtypeEquiv
      (by intro; /-> ⊢ a✝ ∈ {t | ∀ z ∈ T, (rot γ) z + t ∈ A} ↔ ((rot δ).trans (Equiv.addRight s)) a✝ ∈ … -/ simp [← h, rot_omul, add_assoc]))

/-- The least values of the coordinates on `T`, and the depths at the edges. -/
structure Hull (T : Finset Site) where
  m : ℕ → ℤ
  D : ℕ → ℕ
  a : ℕ → ℕ
  hm : ∀ u v, (∀ z ∈ T, v ≤ co u z) ↔ v ≤ m u
  hD : ∀ e v, (∀ z ∈ T, v ≤ co (EU e) z + co (EV e) z) ↔ v ≤ m (EU e) + m (EV e) + D e
  ha : a 0 = 1 - m 0 - m 3 ∧ a 1 = 1 - m 1 - m 4 ∧ a 2 = 1 - m 2 - m 5 ∧ 0 < a 0 ∧ 0 < a 1 ∧ 0 < a 2

def wid (T : Finset Site) (i : Fin 3) : ℕ := (T.sup fun x => T.sup fun y => (x i - y i).natAbs) + 1
lemma wid_le {i} : wid T i ≤ k + 1 ↔ ∀ x ∈ T, ∀ y ∈ T, (x i - y i).natAbs ≤ k := by simp [wid]

lemma hull (h : T.Nonempty) : ∃ H : Hull T, H.a = fun u => wid T (ax u) := by
  refine ⟨⟨fun u => T.inf' h (co u), fun e => (T.inf' h (fun z => co (EU e) z + co (EV e) z) -
    (T.inf' h (co (EU e)) + T.inf' h (co (EV e)))).toNat, fun u => wid T (ax u), by simp, fun e v => ?_, ?_⟩, rfl⟩
  --> e : ℕ;  v : ℤ
  --> ⊢ (∀ z ∈ T, v ≤ co (EU e) z + co (EV e) z) ↔ v ≤ T.inf' h (co (EU e)) + T.inf' h (co (EV e)) + ↑((T.inf' h fun z => co (EU e) z + co (EV e) z) - (T.inf' h (co (EU e)) + T.inf' h (co (EV e)))).toNat
  · rw [Int.toNat_sub_of_le (le_inf' _ _ fun z k => add_le_add (inf'_le _ k) (inf'_le _ k))]; /-> ⊢ (∀ z ∈ T, v ≤ co (EU e) z + co (EV e) z) ↔ v ≤ T.inf' h (co (EU e)) + T.inf' h (co (EV e)) + ((T.inf' h fun z => co (EU e) z + co (EV e) z) - (T.inf' h (co (EU e)) + T.inf' h (co (EV e)))) -/ simp
  --> ⊢ ↑(wid T (ax 0)) = 1 - T.inf' h (co 0) - T.inf' h (co 3) ∧ ↑(wid T (ax 1)) = 1 - T.inf' h (co 1) - T.inf' h (co 4) ∧ ↑(wid T (ax 2)) = 1 - T.inf' h (co 2) - T.inf' h (co 5) ∧ 0 < wid T (ax 0) ∧ 0 < wid T (ax 1) ∧ 0 < wid T (ax 2)
  have k i : wid T i = 1 - T.inf' h (· i) - T.inf' h (-· i) := by
    obtain ⟨x, p, q⟩ := exists_mem_eq_inf' h (· i)
    --> x : Site;  p : x ∈ T;  q : (T.inf' h fun x => x i) = x i
    obtain ⟨y, r, s⟩ := exists_mem_eq_inf' h (-· i)
    --> y : Site;  r : y ∈ T;  s : (T.inf' h fun x => -x i) = -y i
    have a := q.ge; have b := s.ge
    --> a : x i ≤ T.inf' h fun x => x i;  b : -y i ≤ T.inf' h fun x => -x i
    rw [le_inf'_iff] at a b
    --> a : ∀ b ∈ T, x i ≤ b i;  b : ∀ b ∈ T, -y i ≤ -b i
    have := wid_le (T := T) (i := i) (k := (x i - y i).natAbs) |>.2 (by grind)
    --> this : wid T i ≤ (x i - y i).natAbs + 1
    have := wid_le (i := i) |>.1 le_rfl x p y r
    --> this : (x i - y i).natAbs ≤ T.sup fun x => T.sup fun y => (x i - y i).natAbs
    have := a y r; unfold wid at *; /-> this✝¹ : (T.sup fun x => T.sup fun y => (x i - y i).natAbs) + 1 ≤ (x i - y i).natAbs + 1;  this : x i ≤ y i  ⊢ ↑((T.sup fun x => T.sup fun y => (x i - y i).natAbs) + 1) = … -/ omega
  refine ⟨?_, ?_, ?_, by simp [wid]⟩ <;> rw [k] <;> simp <;> rfl

namespace Hull
variable (H : Hull T)
def Box (c : ℕ) : Prop := Dm c 0 = H.a 0 ∧ Dm c 1 = H.a 1 ∧ Dm c 2 = H.a 2
def In (c : ℕ) : Prop := ∀ e < 12, Dg 3 c e ≤ H.D e
def s (c : ℕ) (t : Site) (u : ℕ) : ℤ := H.m u + ds c t u
def t0 : Site := ![-H.m 0, -H.m 1, -H.m 2]
lemma le_s {v} : (∀ z ∈ T, v ≤ ds c (z + t) u) ↔ v ≤ H.s c t u := by simp only [s, ds_add, ← sub_le_iff_le_add, H.hm]
lemma sub_iff : (∀ z ∈ T, z + t ∈ Reg c) ↔ (∀ u < 6, 0 ≤ H.s c t u) ∧ ∀ e < 12, Dg 3 c e ≤ H.s c t (EU e) + H.s c t (EV e) + H.D e := by
  simp only [mem_Reg, forall₂_and, ← H.le_s]
  --> ⊢ ((∀ x ∈ T, ∀ u < 6, 0 ≤ ds c (x + t) u) ∧ ∀ x ∈ T, ∀ e < 12, ↑(Dg 3 c e) ≤ ds c (x + t) (EU e) + ds c (x + t) (EV e)) ↔ (∀ u < 6, ∀ z ∈ T, 0 ≤ ds c (z + t) u) ∧ …
  refine and_congr forall₂_comm (forall₂_comm.trans (forall₂_congr fun e _ => ?_))
  --> e : ℕ;  x✝ : e < 12  ⊢ (∀ i₁ ∈ T, ↑(Dg 3 c e) ≤ ds c (i₁ + t) (EU e) + ds c (i₁ + t) (EV e)) ↔ …
  exact (forall₂_congr fun z _ => by simp only [ds_add]; omega).trans
    ((H.hD e (Dg 3 c e - ds c t (EU e) - ds c t (EV e))).trans (by unfold s; /-> ⊢ ↑(Dg 3 c e) - ds c t (EU e) - ds c t (EV e) ≤ H.m (EU e) + H.m (EV e) + ↑(H.D e) ↔ ↑(Dg 3 c e) ≤ H.m (EU e) + ds c t (EU e) + (H.m (EV e) + ds c t (EV e)) + ↑(H.D e) -/ omega))
lemma tight : (∀ z ∈ T, z + t ∈ Reg c) ∧ (∀ u < 6, H.s c t u = 0) ↔ H.t0 = t ∧ H.Box c ∧ H.In c := by
  rw [← and_assoc, show H.t0 = t ∧ H.Box c ↔ ∀ u < 6, H.s c t u = 0 by
    have := H.ha; simp [all6, site_ext, t0, Box, s, ds]; omega, and_comm, H.sub_iff]
  --> ⊢ ((∀ u < 6, H.s c t u = 0) ∧ (∀ u < 6, 0 ≤ H.s c t u) ∧ ∀ e < 12, ↑(Dg 3 c e) ≤ H.s c t (EU e) + H.s c t (EV e) + ↑(H.D e)) ↔ (∀ u < 6, H.s c t u = 0) ∧ H.In c
  exact and_congr_right fun h => by simp +contextual [h, EU_lt, EV_lt, In]

lemma faces (h : x ∈ T) : ∑ g ∈ range 64, SG g * {t | ∀ z ∈ T, z + t ∈ Reg (Cut c (KD g))}.ncard = ind (H.Box c ∧ H.In c) := by
  have a g : ({t | ∀ z ∈ T, z + t ∈ Reg (Cut c (KD g))}.ncard : ℝ) =
      ∑ t ∈ sh (-x) (Reg c), ind ((∀ z ∈ T, z + t ∈ Reg c) ∧ ∀ u < 6, Dg 2 g u ≤ H.s c t u) := by
    simp only [ind_eq, sum_boole, ← Set.ncard_coe_finset, Nat.cast_inj]
    --> ⊢ … = (↑({x ∈ sh (-x) (Reg c) | (∀ z ∈ T, z + x ∈ Reg c) ∧ ∀ u < 6, ↑(Dg 2 g u) ≤ H.s c x u})).ncard
    refine Nat.card_congr ((Equiv.addRight (kt (KD g))).subtypeEquiv fun t => ?_)
    --> t : Site  ⊢ t ∈ … ↔ (Equiv.addRight (kt (KD g))) t ∈ ↑…
    have : ∀ u < 6, Dg 16 (KD g) u = Dg 2 g u := (Dg_sum _ 6 (by unfold Dg; omega)).2
    simp +contextual [mem_Cut, ← H.le_s, this, add_assoc, add_comm _ x, h]; /-> ⊢ (∀ z ∈ T, z + (t + kt (KD g)) ∈ Reg c ∧ ∀ u < 6, ↑(Dg 2 g u) ≤ ds c (z + (t + kt (KD g))) u) ↔ x + (t + kt (KD g)) ∈ Reg c ∧ (∀ z ∈ T, z + (t + kt (KD g)) ∈ Reg c) ∧ ∀ u < 6, ∀ z ∈ T, ↑(Dg 2 g u) ≤ ds c (z + (t + kt (KD g))) u -/ grind
  simp only [a, mul_sum]
  --> ⊢ ∑ x_1 ∈ range 64, ∑ i ∈ sh (-x) (Reg c), SG x_1 * ind ((∀ z ∈ T, z + i ∈ Reg c) ∧ ∀ u < 6, ↑(Dg 2 x_1 u) ≤ H.s c i u) = ind (H.Box c ∧ H.In c)
  rw [sum_comm, sum_congr rfl (g := fun t => ind (H.t0 = t) * ind (H.Box c ∧ H.In c)) fun t _ => ?_, sum_ind_eq, ← ind_and,
    and_iff_right_of_imp fun k => by simpa [add_comm] using (H.tight.2 ⟨rfl, k⟩).1 x h]
  --> t : Site;  x✝ : t ∈ sh (-x) (Reg c)
  --> ⊢ ∑ x ∈ range 64, SG x * ind ((∀ z ∈ T, z + t ∈ Reg c) ∧ ∀ u < 6, ↑(Dg 2 x u) ≤ H.s c t u) = ind (H.t0 = t) * ind (H.Box c ∧ H.In c)
  rw [← ind_and, ← H.tight]
  --> ⊢ … = ind ((∀ z ∈ T, z + t ∈ Reg c) ∧ ∀ u < 6, H.s c t u = 0)
  by_cases k : ∀ z ∈ T, z + t ∈ Reg c; swap; /-> k : ¬∀ z ∈ T, z + t ∈ Reg c -/ · simp only [k]; /-> ⊢ ∑ x ∈ range 64, SG x * ind (False ∧ ∀ u < 6, ↑(Dg 2 x u) ≤ H.s c t u) = ind (False ∧ ∀ u < 6, H.s c t u = 0) -/ simp
  --> k : ∀ z ∈ T, z + t ∈ Reg c
  have l := (H.sub_iff.1 k).1
  --> l : ∀ u < 6, 0 ≤ H.s c t u
  have m : ∀ u < 6, ind (H.s c t u = 0) = 1 - ind (1 ≤ H.s c t u) := fun u k => ind_not _ ▸ ind_congr (by grind)
  simp only [eq_true k, all6, ind_and] at l m ⊢
  --> l : 0 ≤ H.s c t 0 ∧ 0 ≤ H.s c t 1 ∧ 0 ≤ H.s c t 2 ∧ 0 ≤ H.s c t 3 ∧ 0 ≤ H.s c t 4 ∧ 0 ≤ H.s c t 5
  --> m : ind (H.s c t 0 = 0) = 1 - ind (1 ≤ H.s c t 0) ∧ ind (H.s c t 1 = 0) = 1 - ind (1 ≤ H.s c t 1) ∧ ind (H.s c t 2 = 0) = 1 - ind (1 ≤ H.s c t 2) ∧ ind (H.s c t 3 = 0) = 1 - ind (1 ≤ H.s c t 3) ∧ ind (H.s c t 4 = 0) = 1 - ind (1 ≤ H.s c t 4) ∧ ind (H.s c t 5 = 0) = 1 - ind (1 ≤ H.s c t 5)
  --> ⊢ ∑ x ∈ range 64, SG x * (ind True * (ind (↑(Dg 2 x 0) ≤ H.s c t 0) * (ind (↑(Dg 2 x 1) ≤ H.s c t 1) * (ind (↑(Dg 2 x 2) ≤ H.s c t 2) * (ind (↑(Dg 2 x 3) ≤ H.s c t 3) * (ind (↑(Dg 2 x 4) ≤ H.s c t 4) * ind (↑(Dg 2 x 5) ≤ H.s c t 5))))))) = ind True * (ind (H.s c t 0 = 0) * (ind (H.s c t 1 = 0) * (ind (H.s c t 2 = 0) * (ind (H.s c t 3 = 0) * (ind (H.s c t 4 = 0) * ind (H.s c t 5 = 0))))))
  norm_num [sum_range_succ, SG, prod_range_succ, Dg, PT, l, m]; ring

lemma fit (p : H.Box c) (q : H.In c) : Fit T (Reg c) := ⟨1, H.t0, by simpa using (H.tight.2 ⟨rfl, p, q⟩).1⟩
end Hull

lemma cov_PL (h : JW k 0 < NGen) : Cov (Reg (PL k)) :=
  ⟨_, h, .trans ⟨1, _, fun x m => by rw [rot_one]; exact (mem_Cut.1 m).1⟩ (cong_Act (JW k 1) _).fit⟩

lemma Cut_lt : Cut c k / 531441 < 32768 := by
  have := Dm_lt c; have := (CutH_spec (c % 729) 0 k).1; have := (CutH_spec (c / 729 % 729) 1 k).1
  --> this✝¹ : Dm c 0 < 32 ∧ Dm c 1 < 32 ∧ Dm c 2 < 32;  this✝ : CutH (c % 729) 0 k < 3 ^ 6
  --> this : CutH (c / 729 % 729) 1 k < 3 ^ 6
  have : CutB c k < 32768 := by unfold CutB; /-> ⊢ Dm c 0 - k % 16 - k / 4096 % 16 + 32 * (Dm c 1 - k / 16 % 16 - k / 65536 % 16) + 1024 * (Dm c 2 - k / 256 % 16 - k / 1048576 % 16) < 32768 -/ omega
  unfold Cut; /-> ⊢ (CutH (c % 729) 0 k + 729 * CutH (c / 729 % 729) 1 k + 531441 * CutB c k) / 531441 < 32768 -/ omega

lemma Hull.complete (H : Hull T) (h : Facts) (k : Cov T) : ∃ c, c / 531441 < 32768 ∧ H.Box c ∧ H.In c ∧ 0 < CovOK c := by
  obtain ⟨j, l, γ, t, k⟩ := k
  --> j : ℕ;  l : j < NGen;  γ : Oct;  t : Site;  k : ∀ x ∈ T, (rot γ) x + t ∈ Reg (Gen j)
  obtain ⟨δ, e⟩ := rot_inv γ
  --> δ : Oct;  e : rot δ = (rot γ).symm
  obtain ⟨g, p, q⟩ := corr2 δ
  --> g : ℕ;  p : g < 48;  q : Corr g δ
  obtain ⟨s, r⟩ := mem_Act p q (Gen j)
  --> s : Site;  r : ∀ (x : Site), (rot δ) x + s ∈ Reg (Act g (Gen j)) ↔ x ∈ Reg (Gen j)
  obtain ⟨a, -, b⟩ := h.gens j l
  --> a : ∀ u < 3, Dm (Gen j) u < 16
  --> b : ∀ g < 48, ∀ x < Dm (Act g (Gen j)) 0, ∀ X < Dm (Act g (Gen j)) 0 - x, ∀ y < Dm (Act g (Gen j)) 1, ∀ Y < Dm (Act g (Gen j)) 1 - y, ∀ z < Dm (Act g (Gen j)) 2, ∀ Z < Dm (Act g (Gen j)) 2 - z, CovOK (Cut (Act g (Gen j)) (x + 16 * y + 256 * z + 4096 * X + 65536 * Y + 1048576 * Z)) > 0
  replace a u : Dm (Gen j) u < 16 := by simpa [Dm] using a (u % 3) (by omega)
  have d := Dm_mk (c := Act g (Gen j)) ⟨(ActD_spec p).1, by unfold Dm; omega⟩ rfl
  --> d : Dm (Act g (Gen j)) 0 = Dm (Gen j) (PG g 0) ∧ Dm (Act g (Gen j)) 1 = Dm (Gen j) (PG g 1) ∧ Dm (Act g (Gen j)) 2 = Dm (Gen j) (PG g 2)
  specialize b g p
  --> b : ∀ x < Dm (Act g (Gen j)) 0, ∀ X < Dm (Act g (Gen j)) 0 - x, ∀ y < Dm (Act g (Gen j)) 1, ∀ Y < Dm (Act g (Gen j)) 1 - y, ∀ z < Dm (Act g (Gen j)) 2, ∀ Z < Dm (Act g (Gen j)) 2 - z, CovOK (Cut (Act g (Gen j)) (x + 16 * y + 256 * z + 4096 * X + 65536 * Y + 1048576 * Z)) > 0
  generalize Act g (Gen j) = c at *
  --> c : ℕ;  r : ∀ (x : Site), (rot δ) x + s ∈ Reg c ↔ x ∈ Reg (Gen j)
  --> b : ∀ x < Dm c 0, ∀ X < Dm c 0 - x, ∀ y < Dm c 1, ∀ Y < Dm c 1 - y, ∀ z < Dm c 2, ∀ Z < Dm c 2 - z, CovOK (Cut c …) > 0
  --> d : Dm c 0 = Dm (Gen j) (PG g 0) ∧ Dm c 1 = Dm (Gen j) (PG g 1) ∧ Dm c 2 = Dm (Gen j) (PG g 2)
  replace d : Dm c 0 < 16 ∧ Dm c 1 < 16 ∧ Dm c 2 < 16 := by simp [d, a]
  obtain ⟨t, k⟩ : ∃ t, ∀ z ∈ T, z + t ∈ Reg c := ⟨rot δ t + s, fun z m => by simpa [e, add_assoc] using (r _).2 (k z m)⟩
  rw [H.sub_iff] at k
  --> k : (∀ u < 6, 0 ≤ H.s c t u) ∧ ∀ e < 12, ↑(Dg 3 c e) ≤ H.s c t (EU e) + H.s c t (EV e) + ↑(H.D e)
  choose! v hv using fun u l => Int.eq_ofNat_of_zero_le (k.1 u l)
  --> v : ℕ → ℕ;  hv : ∀ u < 6, H.s c t u = ↑(v u)
  have w : H.a 0 + v 0 + v 3 = Dm c 0 ∧ H.a 1 + v 1 + v 4 = Dm c 1 ∧ H.a 2 + v 2 + v 5 = Dm c 2 := by
    have := H.ha; simp [all6, Hull.s, ds] at hv; /-> this : ↑(H.a 0) = 1 - H.m 0 - H.m 3 ∧ ↑(H.a 1) = 1 - H.m 1 - H.m 4 ∧ ↑(H.a 2) = 1 - H.m 2 - H.m 5 ∧ 0 < H.a 0 ∧ 0 < H.a 1 ∧ 0 < H.a 2;  hv : H.m 0 + t 0 = ↑(v 0) ∧ H.m 1 + t 1 = ↑(v 1) ∧ H.m 2 + t 2 = ↑(v 2) ∧ H.m 3 + (-t 0 + (↑(Dm c 0) - 1)) = ↑(v 3) ∧ H.m 4 + (-t 1 + (↑(Dm c 1) - 1)) = ↑(v 4) ∧ H.m 5 + (-t 2 + (↑(Dm c 2) - 1)) = ↑(v 5) -/ omega
  have := H.ha.2.2.2
  --> this : 0 < H.a 0 ∧ 0 < H.a 1 ∧ 0 < H.a 2
  replace b := b (v 0) (by omega) (v 3) (by omega) (v 1) (by omega) (v 4) (by omega) (v 2) (by omega) (v 5) (by omega)
  --> b : CovOK (Cut c (v 0 + 16 * v 1 + 256 * v 2 + 4096 * v 3 + 65536 * v 4 + 1048576 * v 5)) > 0
  set K := _ + _ * v 5
  have m : ∀ u < 6, Dg 16 K u = v u := by simpa [sum_range_succ, PT] using (Dg_sum (b := 16) v 6 (by rw [all6]; omega)).2
  refine ⟨_, Cut_lt, by simp [Box, Dm_Cut, m, -Dg_zero]; omega, fun e l => ?_, b⟩
  --> e : ℕ;  l : e < 12  ⊢ Dg 3 (Cut c K) e ≤ H.D e
  have := k.2 e l
  --> this : ↑(Dg 3 c e) ≤ H.s c t (EU e) + H.s c t (EV e) + ↑(H.D e)
  simp only [Dg_Cut e l, m, hv, EU_lt, EV_lt] at this ⊢; /-> this : ↑(Dg 3 c e) ≤ ↑(v (EU e)) + ↑(v (EV e)) + ↑(H.D e)  ⊢ Dg 3 c e - v (EU e) - v (EV e) ≤ H.D e -/ omega

lemma Hull.once (H : Hull T) (h : Facts) (hx : x ∈ T) :
    HL (fun c => ({t | ∀ z ∈ T, z + t ∈ Reg c}.ncard : ℝ)) = Mult (H.a 0) (H.a 1) (H.a 2) * ind (Cov T) := by
  have bx {b c} (e : c / 531441 = b) : H.Box c ↔ H.Box (531441 * b) := by simp [Box, Dm, e]
  trans ∑ b ∈ range 32768, ind (H.Box (531441 * b) ∧ ∃ j < JN b, H.In (PL (JS b + j))) * Mult (H.a 0) (H.a 1) (H.a 2)
  --> ⊢ … = ∑ b ∈ range 32768, ind (H.Box (531441 * b) ∧ ∃ j < JN b, H.In (PL (JS b + j))) * ↑(Mult (H.a 0) (H.a 1) (H.a 2))
  · refine sum_congr rfl fun b l => ?_
    --> b : ℕ;  l : b ∈ range 32768
    --> ⊢ ind (JN b ≠ 0) • ↑(MultC (531441 * b)) • ∑ d ∈ range (3 ^ JE b), (↑(HashB.mu (cvB b) (JE b) d) - 2 ^ JE b) • ∑ g ∈ range 64, SG g • (fun c => ↑{t | ∀ z ∈ T, z + t ∈ Reg c}.ncard) (Cut (d + 531441 * b) (KD g)) = …
    obtain ⟨p, q⟩ := h.boxes b (mem_range.1 l)
    --> p : JE b ≤ 12
    --> q : ∀ j < JN b, PL (JS b + j) / 531441 = b ∧ PL (JS b + j) % 531441 < PT 3 (JE b) ∧ JW (JS b + j) 0 < NGen
    have r := Nat.pow_le_pow_right three_pos p
    --> r : 3 ^ JE b ≤ 3 ^ 12
    have s {d} (l : d < 3 ^ JE b) (D : ℕ → ℕ) c : (∀ e < 12, Dg 3 (d + 531441 * c) e ≤ D e) ↔ ∀ e < JE b, Dg 3 d e ≤ D e := by
      refine forall_congr' fun e => ?_
      --> e : ℕ  ⊢ e < 12 → Dg 3 (d + 531441 * c) e ≤ D e ↔ e < JE b → Dg 3 d e ≤ D e
      have := @Dg_add d 12 c e 3
      --> this : 0 < 3 → e < 12 → Dg 3 (d + 3 ^ 12 * c) e = Dg 3 d e
      have (k : JE b ≤ e) : Dg 3 d e = 0 := by simp [Dg, PT, Nat.div_eq_of_lt (l.trans_le (Nat.pow_le_pow_right three_pos k))]
      clear q; grind
    simp only [smul_eq_mul, H.faces hx, ind_and]
    --> ⊢ ind (JN b ≠ 0) * (↑(MultC (531441 * b)) * ∑ x ∈ range (3 ^ JE b), (↑(HashB.mu (cvB b) (JE b) x) - 2 ^ JE b) * (ind (H.Box (x + 531441 * b)) * ind (H.In (x + 531441 * b)))) = ind (H.Box (531441 * b)) * ind (∃ j < JN b, H.In (PL (JS b + j))) * ↑(Mult (H.a 0) (H.a 1) (H.a 2))
    rw [sum_congr rfl fun d l => by rw [bx (b := b) (by grind), In, s (mem_range.1 l), mul_left_comm], ← mul_sum]
    --> ⊢ ind (JN b ≠ 0) * (↑(MultC (531441 * b)) * (ind (H.Box (531441 * b)) * ∑ i ∈ range (3 ^ JE b), (↑(HashB.mu (cvB b) (JE b) i) - 2 ^ JE b) * ind (∀ e < JE b, Dg 3 i e ≤ H.D e))) = …
    have := mu_sum (cvB b) (fun _ => min_le_left ..) H.D (JE b) 0
    --> this : ∑ d ∈ range (3 ^ JE b), (↑(HashB.mu (cvB b) (JE b) (d + 3 ^ JE b * 0)) - 2 ^ JE b) * ind (∀ e < JE b, Dg 3 d e ≤ H.D e) = ↑(cvB b (∑ e ∈ range (JE b), PT 3 e * min (H.D e) 2 + 3 ^ JE b * 0))
    simp only [mul_zero, add_zero] at this
    --> this : ∑ x ∈ range (3 ^ JE b), (↑(HashB.mu (cvB b) (JE b) x) - 2 ^ JE b) * ind (∀ e < JE b, Dg 3 x e ≤ H.D e) = ↑(cvB b (∑ e ∈ range (JE b), PT 3 e * min (H.D e) 2))
    by_cases k : H.Box (531441 * b); swap; /-> k : ¬H.Box (531441 * b) -/ · simp [k]
    --> k : H.Box (531441 * b)
    by_cases z : JN b = 0; · simp [z]
    --> z : ¬JN b = 0
    rw [this, cvB, show ∀ n : ℕ, ((min 1 n : ℕ) : ℝ) = ind (0 < n) by rintro (_ | _) <;> simp, CovN_pos, ind_pos z, ind_pos k,
      MultC, k.1, k.2.1, k.2.2, one_mul, mul_comm]
    --> ⊢ 1 * ind (∃ j < JN b, ∀ e < 12, Dg 3 (PL (JS b + j)) e ≤ Dg 3 (∑ e ∈ range (JE b), PT 3 e * min (H.D e) 2) e) * ↑(Mult (H.a 0) (H.a 1) (H.a 2)) = 1 * … * ↑(Mult (H.a 0) (H.a 1) (H.a 2))
    refine congrArg (1 * · * _) (ind_congr (exists_congr fun j => and_congr_right fun l => ?_))
    --> j : ℕ;  l : j < JN b  ⊢ (∀ e < 12, …) ↔ H.In (PL (JS b + j))
    rw [In, ← Nat.mod_add_div (PL _) 531441, s (q j l).2.1, s (q j l).2.1]
    --> ⊢ (∀ e < JE b, Dg 3 (PL (JS b + j) % 531441) e ≤ …) ↔ ∀ e < JE b, Dg 3 (PL (JS b + j) % 531441) e ≤ H.D e
    refine forall₂_congr fun e l => ?_
    --> e : ℕ;  l : e < JE b
    --> ⊢ Dg 3 (PL (JS b + j) % 531441) e ≤ Dg 3 (∑ e ∈ range (JE b), PT 3 e * min (H.D e) 2) e ↔ Dg 3 (PL (JS b + j) % 531441) e ≤ H.D e
    rw [(Dg_sum _ _ (by omega)).2 e l, le_min_iff, and_iff_left (Nat.le_of_lt_succ Dg_lt)]
  --> ⊢ ∑ b ∈ range 32768, ind (H.Box (531441 * b) ∧ ∃ j < JN b, H.In (PL (JS b + j))) * ↑(Mult (H.a 0) (H.a 1) (H.a 2)) = …
  by_cases k : Cov T
  --> k : Cov T
  · obtain ⟨c, p, q, r, s⟩ := H.complete h k
    --> c : ℕ;  p : c / 531441 < 32768;  q : H.Box c;  r : H.In c;  s : 0 < CovOK c
    rw [CovOK, MultC, q.1, q.2.1, q.2.2] at s
    --> s : 0 < if Mult (H.a 0) (H.a 1) (H.a 2) = 0 then 1 else CovN (c / 531441) c
    split_ifs at s with z; /-> z : Mult (H.a 0) (H.a 1) (H.a 2) = 0;  s : 0 < 1 -/ · simp [z]
    --> z : ¬Mult (H.a 0) (H.a 1) (H.a 2) = 0;  s : 0 < CovN (c / 531441) c
    obtain ⟨j, l, s⟩ := CovN_pos.1 s
    --> j : ℕ;  l : j < JN (c / 531441);  s : ∀ e < 12, Dg 3 (PL (JS (c / 531441) + j)) e ≤ Dg 3 c e
    rw [sum_eq_single_of_mem _ (mem_range.2 p) fun b l n => ?_, ind_pos ⟨(bx rfl).1 q, j, l, fun e l => (s e l).trans (r e l)⟩, ind_pos k, mul_comm]
    --> b : ℕ;  l : b ∈ range 32768;  n : b ≠ c / 531441
    --> ⊢ ind (H.Box (531441 * b) ∧ ∃ j < JN b, H.In (PL (JS b + j))) * ↑(Mult (H.a 0) (H.a 1) (H.a 2)) = 0
    rw [ind_neg, zero_mul]; rintro ⟨k, -⟩; simp [Box, Dm] at k q l; /-> k : b % 32 = H.a 0 ∧ b / 32 % 32 = H.a 1 ∧ b / 1024 % 32 = H.a 2;  q : c / 531441 % 32 = H.a 0 ∧ c / 531441 / 32 % 32 = H.a 1 ∧ c / 531441 / 1024 % 32 = H.a 2;  l : b < 32768  ⊢ False -/ omega
  --> k : ¬Cov T
  · rw [sum_eq_zero fun b l => ?_]; /-> ⊢ 0 = ↑(Mult (H.a 0) (H.a 1) (H.a 2)) * ind (Cov T) -/ simp [k]
    --> b : ℕ;  l : b ∈ range 32768
    --> ⊢ ind (H.Box (531441 * b) ∧ ∃ j < JN b, H.In (PL (JS b + j))) * ↑(Mult (H.a 0) (H.a 1) (H.a 2)) = 0
    rw [ind_neg, zero_mul]; rintro ⟨p, j, m, q⟩
    --> p : H.Box (531441 * b);  j : ℕ;  m : j < JN b;  q : H.In (PL (JS b + j))  ⊢ False
    have r := (h.boxes b (mem_range.1 l)).2 j m
    --> r : PL (JS b + j) / 531441 = b ∧ PL (JS b + j) % 531441 < PT 3 (JE b) ∧ JW (JS b + j) 0 < NGen
    exact k ((H.fit ((bx r.1).2 p) q).cov (cov_PL r.2.2))

lemma coef_sum (h : Facts) (hx : x ∈ T) : ∑ i ∈ range NZ, Coef i * NG T (Reg (RC i)) = 48 * ind (Cov T) := by
  rw [sum_subset (range_mono h.sizes.2.2.1) fun i p q => by simp at p ⊢; have := h.sizes.2.2.2 i p; /-> i : ℕ;  q : i ∉ range NZ;  p : i < NR;  this : i < NZ ∨ Coef i = 0  ⊢ Coef i = 0 ∨ NG T (Reg (RC i)) = 0 -/ grind]
  --> ⊢ ∑ x ∈ range NR, Coef x * NG T (Reg (RC x)) = 48 * ind (Cov T)
  have e := hash_eq h fun c => NG T (Reg c)
  --> e : (HL fun c => NG T (Reg (Key c))) = HR fun c => NG T (Reg (Key c))
  simp only [Key, ← (cong_Act ..).ng] at e
  --> e : (HL fun c => NG T (Reg c)) = HR fun c => NG T (Reg c)
  refine .trans (sum_congr rfl fun i l => ?_) (e.symm.trans ?_)
  --> i : ℕ;  l : i ∈ range NR
  --> ⊢ Coef i * NG T (Reg (RC i)) = ∑ k ∈ range (CS (i + 1) - CS i), CW (CS i + k) • (fun c => NG T (Reg c)) (CC (CS i + k))
  · rw [Coef, sum_mul]; /-> ⊢ ∑ i_1 ∈ range (CS (i + 1) - CS i), CW (CS i + i_1) * NG T (Reg (RC i)) = … -/ exact sum_congr rfl fun k m => congrArg _ (cong_Same (h.same i (mem_range.1 l) k (mem_range.1 m))).ng
  --> ⊢ (HL fun c => NG T (Reg c)) = 48 * ind (Cov T)
  trans ∑ γ : Oct, Mult (wid T (γ.1 0)) (wid T (γ.1 1)) (wid T (γ.1 2)) * ind (Cov T)
  --> ⊢ (HL fun c => NG T (Reg c)) = ∑ γ, ↑(Mult (wid T (γ.1 0)) (wid T (γ.1 1)) (wid T (γ.1 2))) * ind (Cov T)
  · simp only [HL, NG, Nat.cast_sum, smul_sum (s := univ), sum_comm (t := univ)]
    --> ⊢ ∑ y, ∑ x ∈ range 32768, ind (JN x ≠ 0) • ↑(MultC (531441 * x)) • ∑ x_1 ∈ range (3 ^ JE x), (↑(HashB.mu (cvB x) (JE x) x_1) - 2 ^ JE x) • ∑ x_2 ∈ range 64, SG x_2 • ↑{t | ∀ z ∈ T, (rot y) z + t ∈ Reg (Cut (x_1 + 531441 * x) (KD x_2))}.ncard = …
    refine sum_congr rfl fun γ _ => ?_
    --> γ : Oct;  x✝ : γ ∈ univ
    --> ⊢ ∑ x ∈ range 32768, ind (JN x ≠ 0) • ↑(MultC (531441 * x)) • ∑ x_1 ∈ range (3 ^ JE x), … • ∑ x_2 ∈ range 64, SG x_2 • ↑{t | ∀ z ∈ T, (rot γ) z + t ∈ …}.ncard = …
    have m : rot γ x ∈ T.image (rot γ) := mem_image_of_mem _ hx
    obtain ⟨H, e⟩ := hull ⟨_, m⟩
    --> H : Hull (image (⇑(rot γ)) T);  e : H.a = fun u => wid (image (⇑(rot γ)) T) (ax u)
    have w i : wid (T.image (rot γ)) i = wid T (γ.1 i) := by simp [wid, Function.comp_def, rot, ← mul_sub, Int.natAbs_mul]
    have c : Cong T (T.image (rot γ)) := ⟨γ, 0, by simp⟩
    simpa only [e, w, forall_mem_image, Iff.intro (Fit.cov ⟨γ, 0, by simp⟩) c.fit.cov] using! H.once h m
  --> ⊢ ∑ γ, ↑(Mult (wid T (γ.1 0)) (wid T (γ.1 1)) (wid T (γ.1 2))) * ind (Cov T) = 48 * ind (Cov T)
  rw [← sum_mul, Fintype.sum_prod_type, show (univ : Finset (Equiv.Perm (Fin 3))) =
    ⟨{1, .swap 0 1, .swap 0 2, .swap 1 2, .swap 0 1 * .swap 1 2, .swap 1 2 * .swap 0 1}, by decide⟩ by decide]
  --> ⊢ (∑ x ∈ { val := {1, Equiv.swap 0 1, Equiv.swap 0 2, Equiv.swap 1 2, Equiv.swap 0 1 * Equiv.swap 1 2, Equiv.swap 1 2 * Equiv.swap 0 1}, nodup := ⋯ }, ∑ y, ↑(Mult (wid T ((x, y).1 0)) (wid T ((x, y).1 1)) (wid T ((x, y).1 2)))) * ind (Cov T) = 48 * ind (Cov T)
  refine congrArg (· * _) ?_; simp only [← Nat.cast_sum]; refine congrArg (Nat.cast (R := ℝ)) (a₂ := 48) ?_
  --> ⊢ ∑ x ∈ …, ∑ x_1, Mult (wid T (x 0)) (wid T (x 1)) (wid T (x 2)) = 48
  rw [sum_mk]; simp [Equiv.swap_apply_def, ← mul_add]
  --> ⊢ 8 * (Mult (wid T 0) (wid T 1) (wid T 2) + (Mult (wid T 1) (wid T 0) (wid T 2) + (Mult (wid T 2) (wid T 1) (wid T 0) + (Mult (wid T 0) (wid T 2) (wid T 1) + (Mult (wid T 1) (wid T 2) (wid T 0) + Mult (wid T 2) (wid T 0) (wid T 1)))))) = 48
  generalize wid T 0 = a, wid T 1 = b, wid T 2 = c
  --> a b c : ℕ
  --> ⊢ 8 * (Mult a b c + (Mult b a c + (Mult c b a + (Mult a c b + (Mult b c a + Mult c a b))))) = 48
  clear e
  rcases lt_trichotomy a b with p | p | p <;> rcases lt_trichotomy a c with q | q | q <;> rcases lt_trichotomy b c with r | r | r <;>
    first | omega | simp (disch := omega) only [Mult, if_pos, if_neg] <;> rfl

def nlce (h : Facts) : NLCE (ℕ × Oct) Cov where
  s := range NZ ×ˢ univ
  c i := Coef i.1 / 48
  R i := mv (rot i.2).toEquiv.symm (Reg (RC i.1))
  down S T k := Fit.cov ⟨1, 0, by simpa⟩
  once T x hx := by
    --> ⊢ ∑ i ∈ range NZ ×ˢ univ, Coef i.1 / 48 * ∑ y ∈ mv (rot i.2).symm (Reg (RC i.1)), ind (sh (y - x) T ⊆ mv (rot i.2).symm (Reg (RC i.1))) = ind (Cov T)
    rw [← mul_right_inj' (a := 48) (by simp), ← coef_sum h hx, sum_product]
    --> ⊢ 48 * ∑ x_1 ∈ range NZ, ∑ y, Coef (x_1, y).1 / 48 * ∑ y_1 ∈ mv (rot (x_1, y).2).symm (Reg (RC (x_1, y).1)), ind (sh (y_1 - x) T ⊆ mv (rot (x_1, y).2).symm (Reg (RC (x_1, y).1))) = ∑ i ∈ range NZ, Coef i * NG T (Reg (RC i))
    simp only [← NP.eq_1, NP_eq hx, NG, Nat.cast_sum, mul_sum, ← mul_assoc]
    --> ⊢ ∑ x ∈ range NZ, ∑ x_1, 48 * (Coef x / 48) * ↑{t | ∀ z ∈ T, z + t ∈ mv (rot x_1).symm (Reg (RC x))}.ncard = ∑ x ∈ range NZ, ∑ i, Coef x * ↑{t | ∀ z ∈ T, (rot i) z + t ∈ Reg (RC x)}.ncard
    congr! 3 with i _ γ; /-> i : ℕ;  a✝¹ : i ∈ range NZ;  γ : Oct;  a✝ : γ ∈ univ  ⊢ 48 * (Coef i / 48) = Coef i -/ ring
    --> i : ℕ;  a✝¹ : i ∈ range NZ;  γ : Oct;  a✝ : γ ∈ univ
    --> ⊢ ↑{t | ∀ z ∈ T, z + t ∈ mv (rot γ).symm (Reg (RC i))}.ncard = ↑{t | ∀ z ∈ T, (rot γ) z + t ∈ Reg (RC i)}.ncard
    exact congrArg _ (Nat.card_congr ((rot γ).toEquiv.subtypeEquiv (by simp)))

lemma iso_rot (γ) : Iso (rot γ).toEquiv := fun x y => by
  --> ⊢ Adj ((rot γ).toEquiv x) ((rot γ).toEquiv y) ↔ Adj x y
  simp [Adj, rot, ← mul_sub, Int.natAbs_mul, Equiv.sum_comp γ.1 fun i => (x i - y i).natAbs]

lemma tot_eq (h : Facts) {f : Finset Site → ℝ} (k : ∀ σ A, Iso σ → f (mv σ A) = f A) :
    (nlce h).tot f = ∑ i ∈ range NZ, Coef i * f (Reg (RC i)) := by
  refine (sum_product ..).trans (sum_congr rfl fun i _ => ?_)
  --> i : ℕ;  x✝ : i ∈ range NZ  ⊢ ∑ y, (nlce h).c (i, y) * f ((nlce h).R (i, y)) = Coef i * f (Reg (RC i))
  have this γ : Iso (rot γ).toEquiv.symm := fun x y => by rw [← iso_rot γ]; /-> γ : Oct;  x y : Site  ⊢ Adj ((rot γ).toEquiv ((rot γ).symm x)) ((rot γ).toEquiv ((rot γ).symm y)) ↔ Adj x y -/ simp
  simp only [nlce, k _ _ (this _)]; simp [Fintype.card_perm, Nat.factorial]; /-> ⊢ 48 * (Coef i / 48 * f (Reg (RC i))) = Coef i * f (Reg (RC i)) -/ ring

end
end CS

end

section -- S.Geo

open Finset Numerics Chance
namespace CS
noncomputable section
set_option maxHeartbeats 500000
variable {S T : Finset ℕ} {h g : ℕ → ℕ} {p q i j k n u t c : ℕ} {α : Type}

def Fr (q : ℕ) : Prop := (6144 ≤ q ∧ 4 ≤ q % 64) ∧ q % 64 < 59 ∧ 2 ≤ q / 64 % 32 ∧ q / 64 % 32 < 30 ∧ q < 61440
def site (q : ℕ) : Site := pt (q % 64) (q / 64 % 32) (q / 2048)
@[simp] lemma site_inj : site p = site q ↔ p = q := by simp [site, site_ext]; /-> ⊢ ↑p % 64 = ↑q % 64 ∧ ↑p / 64 % 32 = ↑q / 64 % 32 ∧ ↑p / 2048 = ↑q / 2048 ↔ p = q -/ omega
lemma site_i : site.Injective := fun _ _ => site_inj.1
def im (S : Finset ℕ) := S.map ⟨site, site_i⟩
lemma site_Mv (f : Fr q) (l : j < 6) : site q + dir j = site (Mv q j) := by
  unfold Fr at f; simp only [site_ext, Pi.add_apply]; /-> f : (6144 ≤ q ∧ 4 ≤ q % 64) ∧ q % 64 < 59 ∧ 2 ≤ q / 64 % 32 ∧ q / 64 % 32 < 30 ∧ q < 61440  ⊢ site q 0 + dir j 0 = site (Mv q j) 0 ∧ site q 1 + dir j 1 = site (Mv q j) 1 ∧ site q 2 + dir j 2 = site (Mv q j) 2 -/ interval_cases j <;> simp [site, dir, Mv] <;> omega
lemma Mv_Mv (f : Fr q) (l : j < 6) : Mv (Mv q j) ((j + 3) % 6) = q := by
  interval_cases j <;> simp [Fr, Mv] at * <;> omega

abbrev ap6 (f : ℕ → ℕ → ℕ → ℕ → ℕ → ℕ → α) (h : ℕ → ℕ) (k : ℕ) := f (h k) (h (k + 1)) (h (k + 2)) (h (k + 3)) (h (k + 4)) (h (k + 5))
abbrev F13 (α : Type) := ℕ → ℕ → ℕ → ℕ → ℕ → ℕ → ℕ → ℕ → ℕ → ℕ → ℕ → ℕ → ℕ → ℕ → ℕ → ℕ → ℕ → ℕ → α
def ap (f : F13 α) (h : ℕ → ℕ) (k : ℕ) := f (h k) (h (k + 1)) (h (k + 2)) (h (k + 3)) (h (k + 4)) (h (k + 5))
  (h (k + 6)) (h (k + 7)) (h (k + 8)) (h (k + 9)) (h (k + 10)) (h (k + 11)) (h (k + 12)) (h (k + 13)) (h (k + 14)) (h (k + 15)) (h (k + 16)) (h (k + 17))

structure Hist (h g : ℕ → ℕ) (T : Finset ℕ) : Prop where
  dv : ∀ i, h i / 65536 = h (i + 18)
  md : ∀ i, h i % 65536 = g i
  zero : ∀ i, h i = 0 ↔ #T ≤ i
  lt : ∀ i j, i < j → i < #T → g j < g i
  mem : ∀ q, q ∈ T ↔ ∃ i < #T, g i = q
  fr : ∀ q ∈ T, Fr q

def push (o : ℕ) (h : ℕ → ℕ) : ℕ → ℕ | 0 => 65536 * h 17 + o | i + 1 => h i
def hs (S : Finset ℕ) : ℕ → ℕ → ℕ | 0 => 0 | p + 1 => if p ∈ S then push p (hs S p) else hs S p
lemma hs_eq (l : p ≤ q) (e : ∀ o ∈ S, o < q → o < p) : hs S q = hs S p := by
  induction q, l using Nat.le_induction <;> grind [hs]
lemma hist (f : ∀ q ∈ S, Fr q) (p) : Hist (hs S p) (hs S p · % 65536) {q ∈ S | q < p} := by
  induction p with
  --> ⊢ Hist (hs S 0) (fun x => hs S 0 x % 65536) ({q ∈ S | q < 0})
  | zero => constructor <;> simp [hs]
  | succ p ih =>
    --> ih : Hist (hs S p) (fun x => hs S p x % 65536) ({q ∈ S | q < p})
    --> ⊢ Hist (hs S (p + 1)) (fun x => hs S (p + 1) x % 65536) ({q ∈ S | q < p + 1})
    rw [hs]; split_ifs with m; swap; /-> m : p ∉ S  ⊢ Hist (hs S p) (fun x => hs S p x % 65536) ({q ∈ S | q < p + 1}) -/ · convert ih using 1; clear ih; /-> ⊢ {q ∈ S | q < p + 1} = {q ∈ S | q < p} -/ grind
    --> m : p ∈ S  ⊢ Hist (push p (hs S p)) (fun x => push p (hs S p) x % 65536) ({q ∈ S | q < p + 1})
    generalize hs S p = h at ih
    --> h : ℕ → ℕ;  ih : Hist h (fun x => h x % 65536) ({q ∈ S | q < p})
    --> ⊢ Hist (push p h) (fun x => push p h x % 65536) ({q ∈ S | q < p + 1})
    obtain ⟨a, -, b, c, d, e⟩ := ih
    --> a : ∀ (i : ℕ), h i / 65536 = h (i + 18);  b : ∀ (i : ℕ), h i = 0 ↔ #({q ∈ S | q < p}) ≤ i
    --> c : ∀ (i j : ℕ), i < j → i < #({q ∈ S | q < p}) → h j % 65536 < h i % 65536
    --> d : ∀ (q : ℕ), q ∈ {q ∈ S | q < p} ↔ ∃ i < #({q ∈ S | q < p}), h i % 65536 = q
    --> e : ∀ q ∈ {q ∈ S | q < p}, Fr q
    have n : p ∉ {q ∈ S | q < p} := by simp
    have l : ∀ q ∈ {q ∈ S | q < p}, q < p := by simp
    rw [show {q ∈ S | q < p + 1} = insert p {q ∈ S | q < p} by clear * - m; grind]
    --> ⊢ Hist (push p h) (fun x => push p h x % 65536) (insert p ({q ∈ S | q < p}))
    generalize {q ∈ S | q < p} = T at *
    --> T : Finset ℕ;  b : ∀ (i : ℕ), h i = 0 ↔ #T ≤ i
    --> c : ∀ (i j : ℕ), i < j → i < #T → h j % 65536 < h i % 65536
    --> d : ∀ (q : ℕ), q ∈ T ↔ ∃ i < #T, h i % 65536 = q;  e : ∀ q ∈ T, Fr q;  n : p ∉ T;  l : ∀ q ∈ T, q < p
    --> ⊢ Hist (push p h) (fun x => push p h x % 65536) (insert p T)
    replace f := f p m
    --> f : Fr p
    have z : (65536 * h 17 + p) % 65536 = p ∧ p ≠ 0 := by unfold Fr at f; /-> f : (6144 ≤ p ∧ 4 ≤ p % 64) ∧ p % 64 < 59 ∧ 2 ≤ p / 64 % 32 ∧ p / 64 % 32 < 30 ∧ p < 61440 -/ omega
    refine ⟨?_, fun _ => rfl, ?_, ?_, ?_, by simpa [f]⟩
    --> ⊢ ∀ (i : ℕ), push p h i / 65536 = push p h (i + 18)
    · rintro (_ | i); simp [push]; omega; /-> i : ℕ  ⊢ push p h (i + 1) / 65536 = push p h (i + 1 + 18) -/ exact a i
    --> ⊢ ∀ (i : ℕ), push p h i = 0 ↔ #(insert p T) ≤ i
    · rintro (_ | i) <;> simp [push, n, z, b]
    --> ⊢ ∀ (i j : ℕ), i < j → i < #(insert p T) → push p h j % 65536 < push p h i % 65536
    · rintro (_ | i) (_ | j) <;> simp only [push, z] <;> simp [n]
      --> j : ℕ  ⊢ h j % 65536 < p
      · have := b j; have := l (h j % 65536); rw [d] at this; clear a b c d; /-> this✝ : h j = 0 ↔ #T ≤ j;  this : (∃ i < #T, h i % 65536 = h j % 65536) → h j % 65536 < p -/ grind
      --> i j : ℕ  ⊢ i < j → i < #T → h j % 65536 < h i % 65536
      exact c i j
    --> ⊢ ∀ (q : ℕ), q ∈ insert p T ↔ ∃ i < #(insert p T), push p h i % 65536 = q
    simp only [card_insert_of_notMem n, Nat.exists_lt_succ_left, push, z, mem_insert, d, eq_comm, implies_true]
lemma hist_all (f : ∀ q ∈ S, Fr q) (l : 61440 ≤ p) : Hist (hs S p) (hs S p · % 65536) S := by
  simpa only [filter_true_of_mem fun q m => (f q m).2.2.2.2.trans_le l] using hist f p

lemma tail_sum (f : ℕ → ℕ) (z : ∀ i, n ≤ i → f i = 0) :
    ∃ t : ℕ → ℕ, t 0 = ∑ i ∈ range n, f i ∧ (∀ k, t k = f k + t (k + 1)) ∧ ∀ k, (∀ i, k ≤ i → f i = 0) → t k = 0 :=
  ⟨fun k => ∑ i ∈ range n, f (k + i), by simp, fun k => by
    --> ⊢ (fun k => ∑ i ∈ range n, f (k + i)) k = f k + (fun k => ∑ i ∈ range n, f (k + i)) (k + 1)
    simpa [sum_range_succ, z, add_comm, add_left_comm, add_assoc] using sum_range_succ' (fun i => f (k + i)) n, by simp +contextual⟩
lemma down (n) {P : ℕ → Prop} (s : ∀ k, (k < n → P (k + 18)) → P k) (k) : P k := s k fun _ => down n s _
termination_by n - k

def lk (S : Finset ℕ) (u t : ℕ) := {q ∈ S | Co u q = t ∧ Mv q (u + 3) ∈ S}
def fa (u q : ℕ) := if u < 3 then Co u q else 63 - Co (u - 3) q
def hout (a b : ℕ → ℕ) := ∑ e ∈ range 12, PT 3 e * min 2 (b e - a (EU e) - a (EV e)) + 531441 * (64 - a 0 - a 3 + 32 * (64 - a 1 - a 4) + 1024 * (64 - a 2 - a 5))
abbrev hul (n : ℕ) (a b : ℕ → ℕ) := ap (ap6 (ap6 (ap6 (Hul n) a 0) b 0) b 6)
def Ext (T : Finset ℕ) (u a w : ℕ) := (∀ q ∈ T, a ≤ Co u q ∧ Co u q < a + w) ∧ (∃ q ∈ T, Co u q ≤ a) ∧ ∃ q ∈ T, a + w ≤ Co u q + 1
lemma site_Co (u : Fin 3) : site q u = Co u q := by fin_cases u <;> rfl
lemma wid_im {u} : wid (im T) u ≤ k + 1 ↔ ∀ p ∈ T, ∀ q ∈ T, Co u p ≤ Co u q + k := by
  simp [wid_le, im, site_Co]; /-> ⊢ (∀ a ∈ T, ∀ a_2 ∈ T, (↑(Co (↑u) a) - ↑(Co (↑u) a_2)).natAbs ≤ k) ↔ ∀ p ∈ T, ∀ q ∈ T, Co (↑u) p ≤ Co (↑u) q + k -/ constructor <;> intro h p a q b <;> have := h p a q b <;> have := h q b p a <;> omega
lemma Ext.wid {u : Fin 3} : Ext T u i k → wid (im T) u = k
  | ⟨a, ⟨p, b, c⟩, q, d, e⟩ => by
    --> ⊢ CS.wid (im T) u = k
    have := (wid_im (u := u)).1 le_rfl q d p b
    --> this : Co (↑u) q ≤ Co (↑u) p + (im T).sup fun x => (im T).sup fun y => (x u - y u).natAbs
    have := (@wid_im T (k - 1) u).2 fun p b q d => by have := a p b; have := a q d; /-> b✝ : p✝ ∈ T;  c : Co (↑u) p✝ ≤ i;  d✝ : q✝ ∈ T;  e : i + k ≤ Co (↑u) q✝ + 1;  this✝¹ : Co (↑u) q✝ ≤ Co (↑u) p✝ + (im T).sup fun x => (im T).sup fun y => (x u - y u).natAbs;  this✝ : i ≤ Co (↑u) p ∧ Co (↑u) p < i + k;  this : i ≤ Co (↑u) q ∧ Co (↑u) q < i + k  ⊢ Co (↑u) p ≤ Co (↑u) q + (k - 1) -/ omega
    --> this : CS.wid (im T) u ≤ k - 1 + 1
    have := a p b; unfold CS.wid at *; /-> this✝ : ((im T).sup fun x => (im T).sup fun y => (x u - y u).natAbs) + 1 ≤ k - 1 + 1;  this : i ≤ Co (↑u) p ∧ Co (↑u) p < i + k  ⊢ ((im T).sup fun x => (im T).sup fun y => (x u - y u).natAbs) + 1 = k -/ omega

namespace Hist
variable (H : Hist h g T)
include H
lemma g0 (l : #T ≤ i) : g i = 0 := by rw [← H.md, (H.zero i).2 l]
lemma anti (l : i ≤ j) : g j ≤ g i := by have := H.lt i j; have := H.g0 (i := j); /-> this✝ : i < j → i < #T → g j < g i;  this : #T ≤ j → g j = 0 -/ grind
lemma has (l : i < #T) : g i ∈ T := (H.mem _).2 ⟨i, l, rfl⟩
lemma inj (l : i < #T) : g i = g j ↔ i = j := by have := H.lt i j; have := H.lt j i; /-> this✝ : i < j → i < #T → g j < g i;  this : j < i → j < #T → g i < g j -/ grind
@[to_additive] lemma prod [CommMonoid α] (f : ℕ → α) : ∏ q ∈ T, f q = ∏ i ∈ range #T, f (g i) :=
  (prod_bij (fun i _ => g i) (by simp +contextual [H.has]) (by simp +contextual [H.inj]) (by simp [H.mem]) (by simp)).symm
lemma len : ap Len h 0 = #T := by
  obtain ⟨t, a, b, c⟩ := @tail_sum #T (fun i => min (h i) 1) (by simp [H.zero])
  --> t : ℕ → ℕ;  a : t 0 = ∑ i ∈ range #T, min (h i) 1;  b : ∀ (k : ℕ), t k = min (h k) 1 + t (k + 1)
  --> c : ∀ (k : ℕ), (∀ (i : ℕ), k ≤ i → min (h i) 1 = 0) → t k = 0
  refine (down #T (P := fun k => ap Len h k = t k) (fun k ih => ?_) 0).trans (a.trans ?_)
  --> k : ℕ;  ih : k < #T → ap Len h (k + 18) = t (k + 18)  ⊢ ap Len h k = t k
  · rw [ap, Len]; split_ifs with z <;> rw [H.zero] at z; /-> z : #T ≤ k  ⊢ 0 = t k -/ · rw [c]; simp [H.zero]; /-> ⊢ ∀ (i : ℕ), k ≤ i → #T ≤ i -/ omega
    --> z : ¬#T ≤ k  ⊢ (long)
    iterate 18 rw [b]
    simp only [H.dv, add_assoc, Nat.reduceAdd, ← ih (by omega), ap]
  --> ⊢ ∑ i ∈ range #T, min (h i) 1 = #T
  rw [sum_const_nat (m := 1)] <;> simp [Nat.one_le_iff_ne_zero, H.zero]
lemma nth (k) : ap (Nth k) h 0 = g k := by
  have e i n : h (i + 18 * n) = h i / 65536 ^ n := by
    induction n <;> simp [mul_add, ← add_assoc, ← H.dv, *, pow_succ, Nat.div_div_eq_div_mul]
  conv_rhs => rw [← H.md, ← k.mod_add_div 18, e]
  --> ⊢ ap (Nth k) h 0 = h (k % 18) / 65536 ^ (k / 18) % 65536
  have : k % 18 < 18 := by omega
  rw [ap, Nth]; interval_cases k % 18 <;> simp
lemma idx0 (m : q ∉ T) (z : q ≠ 0) (n k) : ap (Idx n q) h k = 0 := by
  have e i : g i ≠ q := by have := H.has (i := i); have := H.g0 (i := i); /-> this✝ : i < #T → g i ∈ T;  this : #T ≤ i → g i = 0 -/ grind
  induction n using Nat.strong_induction_on generalizing k with | _ n ih => ?_
  --> ih : ∀ m < n, ∀ (k : ℕ), ap (Idx m q) h k = 0
  rw [ap, Idx]; simp [H.md, H.dv, e]; /-> ⊢ ¬n = 0 → q ≤ g k → q < g (k + 17) → Idx (n - 18) q (h (k + 18)) (h (k + 1 + 18)) (h (k + 2 + 18)) (h (k + 3 + 18)) (h (k + 4 + 18)) (h (k + 5 + 18)) (h (k + 6 + 18)) (h (k + 7 + 18)) (h (k + 8 + 18)) (h (k + 9 + 18)) (h (k + 10 + 18)) (h (k + 11 + 18)) (h (k + 12 + 18)) (h (k + 13 + 18)) (h (k + 14 + 18)) (h (k + 15 + 18)) (h (k + 16 + 18)) (h (k + 17 + 18)) = 0 -/ exact fun _ _ _ => ih _ (by omega) (k + 18)
lemma idx (l : i < #T) (k) : k ≤ i → ∀ n, ap (Idx n (g i)) h k = n + k - i := by
  induction k using down #T with | _ k ih => ?_
  --> ih : k < #T → k + 18 ≤ i → ∀ (n : ℕ), ap (Idx n (g i)) h (k + 18) = n + (k + 18) - i
  intro a n
  --> a : k ≤ i;  n : ℕ
  have e j : g i < g j ↔ j < i := ⟨fun h => not_le.1 fun l => (H.anti l).not_gt h, fun h => H.lt _ _ h (h.trans l)⟩
  rw [ap, Idx]; simp only [H.md, H.dv, (H.anti a).not_gt, e, eq_comm (b := g i), H.inj l, or_false]
  by_cases z : n = 0; /-> z : n = 0  ⊢ (long) -/ · simp [z, a]
  --> z : ¬n = 0  ⊢ (long)
  by_cases c : k + 17 < i; /-> c : k + 17 < i  ⊢ (long) -/ · rw [if_neg z, if_pos c]; /-> ⊢ Idx (n - 18) (g i) (h (k + 18)) (h (k + 1 + 18)) (h (k + 2 + 18)) (h (k + 3 + 18)) (h (k + 4 + 18)) (h (k + 5 + 18)) (h (k + 6 + 18)) (h (k + 7 + 18)) (h (k + 8 + 18)) (h (k + 9 + 18)) (h (k + 10 + 18)) (h (k + 11 + 18)) (h (k + 12 + 18)) (h (k + 13 + 18)) (h (k + 14 + 18)) (h (k + 15 + 18)) (h (k + 16 + 18)) (h (k + 17 + 18)) = n + k - i -/ exact (ih (by omega) c _).trans (by omega)
  --> c : ¬k + 17 < i  ⊢ (long)
  obtain ⟨i, rfl⟩ := exists_add_of_le a
  --> l : k + i < #T
  --> ih : k < #T → k + 18 ≤ k + i → ∀ (n : ℕ), ap (Idx n (g (k + i))) h (k + 18) = n + (k + 18) - (k + i)
  --> a : k ≤ k + i;  e : ∀ (j : ℕ), g (k + i) < g j ↔ j < k + i;  c : ¬k + 17 < k + i  ⊢ (long)
  have : i < 18 := by omega
  interval_cases i <;> simp [z] <;> omega
lemma links (l : u < 3) (z : u = 2 → 0 < t) : ap (Links u t) h 0 = #(lk T u t) := by
  obtain ⟨s, a, b, c⟩ := @tail_sum #T (fun i => if h i ≠ 0 ∧ Co u (g i) = t then if Mv (g i) (u + 3) ∈ T then 1 else 0 else 0) (by simp +contextual [H.zero])
  --> s : ℕ → ℕ
  --> a : s 0 = ∑ i ∈ range #T, if h i ≠ 0 ∧ Co u (g i) = t then if Mv (g i) (u + 3) ∈ T then 1 else 0 else 0
  --> b : ∀ (k : ℕ), s k = (if h k ≠ 0 ∧ Co u (g k) = t then if Mv (g k) (u + 3) ∈ T then 1 else 0 else 0) + s (k + 1)
  --> c : ∀ (k : ℕ), (∀ (i : ℕ), k ≤ i → (if h i ≠ 0 ∧ Co u (g i) = t then if Mv (g i) (u + 3) ∈ T then 1 else 0 else 0) = 0) → s k = 0
  refine (down #T (P := fun k => ap (Links u t) h k = s k) (fun k ih => ?_) 0).trans (a.trans ?_); swap
  --> ⊢ (∑ i ∈ range #T, if h i ≠ 0 ∧ Co u (g i) = t then if Mv (g i) (u + 3) ∈ T then 1 else 0 else 0) = #(lk T u t)
  · rw [lk, card_filter, H.sum]; /-> ⊢ … = ∑ i ∈ range #T, if Co u (g i) = t ∧ Mv (g i) (u + 3) ∈ T then 1 else 0 -/ exact sum_congr rfl (by have := H.zero; clear * - this; /-> this : ∀ (i : ℕ), h i = 0 ↔ #T ≤ i  ⊢ ∀ x ∈ range #T, (if h x ≠ 0 ∧ Co u (g x) = t then if Mv (g x) (u + 3) ∈ T then 1 else 0 else 0) = if Co u (g x) = t ∧ Mv (g x) (u + 3) ∈ T then 1 else 0 -/ grind)
  --> k : ℕ;  ih : k < #T → ap (Links u t) h (k + 18) = s (k + 18)  ⊢ ap (Links u t) h k = s k
  rw [ap, Links]; by_cases y : h k = 0; /-> y : h k = 0  ⊢ (long) -/ · rw [c]; simp [y]; have := H.zero; clear * - this y; /-> this : ∀ (i : ℕ), h i = 0 ↔ #T ≤ i  ⊢ ∀ (i : ℕ), k ≤ i → (if h i ≠ 0 ∧ Co u (g i) = t then if Mv (g i) (u + 3) ∈ T then 1 else 0 else 0) = 0 -/ grind
  --> y : ¬h k = 0  ⊢ (long)
  have e i : g i / Mv 0 u % (if u = 0 then 64 else 32) = Co u (g i) := by rw [← H.md]; interval_cases u <;> simp [Co, Mv]; omega
  replace b i (o : k ≤ i) : s i = (if h i ≠ 0 ∧ Co u (g i) = t then if ap (Idx 65536 (Mv (g i) (u + 3))) h k ≠ 0 then 1 else 0 else 0) + s (i + 1) := by
    rw [b]; congr 1; refine ite_congr rfl (fun p => if_congr ?_ rfl rfl) (by simp)
    --> p : h i ≠ 0 ∧ Co u (g i) = t  ⊢ Mv (g i) (u + 3) ∈ T ↔ ap (Idx 65536 (Mv (g i) (u + 3))) h k ≠ 0
    have f := H.fr _ (H.has (i := i) (by simpa [H.zero] using p.1))
    --> f : Fr (g i)
    have m : Mv (g i) (u + 3) ≠ 0 ∧ Mv (g i) (u + 3) < g i := by clear * - f p l z; interval_cases u <;> simp [Mv, Co, Fr] at * <;> omega
    refine ⟨fun x => ?_, not_imp_comm.1 (H.idx0 · m.1 _ _)⟩
    --> x : Mv (g i) (u + 3) ∈ T  ⊢ ap (Idx 65536 (Mv (g i) (u + 3))) h k ≠ 0
    obtain ⟨j, x, w⟩ := (H.mem _).1 x
    --> j : ℕ;  x : j < #T;  w : g j = Mv (g i) (u + 3)
    have := H.anti (i := j) (j := i)
    --> this : j ≤ i → g i ≤ g j
    have := (card_le_card fun q m => mem_range.2 (H.fr q m).2.2.2.2).trans_eq (card_range _)
    --> this : #T ≤ 61440
    rw [← w, H.idx x] <;> omega
  iterate 18 rw [b _ (by omega)]
  simp only [if_neg y, H.dv, H.md, e, add_assoc, Nat.reduceAdd, ← ih (by simpa [H.zero] using y), ap]; rfl
lemma hul_min (n a b k) : ∃ A B, hul n a b h k = 4096 * hout A B + 64 * A 1 + A 0 ∧ (∀ u v, v ≤ A u ↔ v ≤ a u ∧ ∀ i < n, v ≤ fa u (g (i + k))) ∧
    ∀ e v, v ≤ B e ↔ v ≤ b e ∧ ∀ i < n, v ≤ fa (EU e) (g (i + k)) + fa (EV e) (g (i + k)) := by
  induction n generalizing a b k with
  --> ⊢ ∃ A B, hul 0 a b h k = 4096 * hout A B + 64 * A 1 + A 0 ∧ (∀ (u v : ℕ), v ≤ A u ↔ v ≤ a u ∧ ∀ i < 0, v ≤ fa u (g (i + k))) ∧ ∀ (e v : ℕ), v ≤ B e ↔ v ≤ b e ∧ ∀ i < 0, …
  | zero => exact ⟨a, b, by simp only [hul, ap, ap6]; rw [Hul]; simp [hout, Cell, sum_range_succ, PT, EU, EV], by simp⟩
  | succ n ih =>
    --> ih : ∀ (a b : ℕ → ℕ) (k : ℕ), ∃ A B, hul n a b h k = 4096 * hout A B + 64 * A 1 + A 0 ∧ (∀ (u v : ℕ), v ≤ A u ↔ v ≤ a u ∧ ∀ i < n, v ≤ fa u (g (i + k))) ∧ ∀ (e v : ℕ), v ≤ B e ↔ v ≤ b e ∧ ∀ i < n, v ≤ fa (EU e) (g (i + k)) + fa (EV e) (g (i + k))
    --> ⊢ ∃ A B, hul (n + 1) a b h k = 4096 * hout A B + 64 * A 1 + A 0 ∧ (∀ (u v : ℕ), v ≤ A u ↔ v ≤ a u ∧ ∀ i < n + 1, v ≤ fa u (g (i + k))) ∧ ∀ (e v : ℕ), v ≤ B e ↔ v ≤ b e ∧ ∀ i < n + 1, …
    obtain ⟨A, B, e, p, q⟩ := ih (fun u => min (a u) (fa u (g k))) (fun e => min (b e) (fa (EU e) (g k) + fa (EV e) (g k))) (k + 1)
    --> A B : ℕ → ℕ
    --> e : hul n (fun u => min (a u) (fa u (g k))) (fun e => min (b e) (fa (EU e) (g k) + fa (EV e) (g k))) h (k + 1) = 4096 * hout A B + 64 * A 1 + A 0
    --> p : ∀ (u v : ℕ), v ≤ A u ↔ v ≤ min (a u) (fa u (g k)) ∧ ∀ i < n, v ≤ fa u (g (i + (k + 1)))
    --> q : ∀ (e v : ℕ), v ≤ B e ↔ v ≤ min (b e) (fa (EU e) (g k) + fa (EV e) (g k)) ∧ ∀ i < n, v ≤ fa (EU e) (g (i + (k + 1))) + fa (EV e) (g (i + (k + 1)))
    refine ⟨A, B, ?_, by simp only [p, q, Nat.forall_lt_succ_left]; simp [and_assoc, add_assoc, add_comm 1]⟩
    --> ⊢ hul (n + 1) a b h k = 4096 * hout A B + 64 * A 1 + A 0
    simp only [← e, hul, ap, ap6]; rw [Hul]; simp [fa, EU, EV, H.md, H.dv]
lemma hull (m : p ∈ T) (w : ∀ u, wid (im T) u ≤ 31) : let R := hul #T (fun _ => 199) (fun _ => 199) h 0
    (∀ u < 2, Ext T u (R / 64 ^ u % 64) (Dm (R / 4096) u)) ∧ Fit (im T) (Reg (R / 4096)) := by
  obtain ⟨A, B, e, a, b⟩ := H.hul_min #T (fun _ => 199) (fun _ => 199) 0
  --> A B : ℕ → ℕ;  e : hul (#T) (fun x => 199) (fun x => 199) h 0 = 4096 * hout A B + 64 * A 1 + A 0
  --> a : ∀ (u v : ℕ), v ≤ A u ↔ v ≤ 199 ∧ ∀ i < #T, v ≤ fa u (g (i + 0))
  --> b : ∀ (e v : ℕ), v ≤ B e ↔ v ≤ 199 ∧ ∀ i < #T, v ≤ fa (EU e) (g (i + 0)) + fa (EV e) (g (i + 0))
  have l u q (m : q ∈ T) : Co u q < 64 := by have := H.fr q m; unfold Fr Co at *; /-> this : (6144 ≤ q ∧ 4 ≤ q % 64) ∧ q % 64 < 59 ∧ 2 ≤ q / 64 % 32 ∧ q / 64 % 32 < 30 ∧ q < 61440  ⊢ (if u = 0 then q % 64 else if u = 1 then q / 64 % 32 else q / 2048) < 64 -/ split_ifs <;> omega
  replace a u v : v ≤ A u ↔ v ≤ 199 ∧ ∀ q ∈ T, v ≤ fa u q := by simp [a, H.mem]
  replace b e : ∀ q ∈ T, B e ≤ fa (EU e) q + fa (EV e) q := by simpa [H.mem] using ((b e _).1 le_rfl).2
  have c u := ((a u _).1 le_rfl).2
  --> c : ∀ (u q : ℕ), q ∈ T → A u ≤ fa u q
  have d u : ∃ q ∈ T, fa u q ≤ A u := by have := a u (A u + 1); have : A u < 199 := (c u p m).trans_lt (by unfold fa; have := l u p m; split <;> omega); clear a b c; grind
  have x u (k : u < 3) : Ext T u (A u) (64 - A u - A (u + 3)) := by
    have x := And.intro (And.intro (c u) (c (u + 3))) (And.intro (d u) (d (u + 3))); specialize l u
    --> l : ∀ q ∈ T, Co u q < 64
    --> x : ((∀ q ∈ T, A u ≤ fa u q) ∧ ∀ q ∈ T, A (u + 3) ≤ fa (u + 3) q) ∧ (∃ q ∈ T, fa u q ≤ A u) ∧ ∃ q ∈ T, fa (u + 3) q ≤ A (u + 3)
    simp [fa, k] at x; clear * - x l; unfold Ext; /-> x : ((∀ q ∈ T, A u ≤ Co u q) ∧ ∀ q ∈ T, A (u + 3) ≤ 63 - Co u q) ∧ (∃ q ∈ T, Co u q ≤ A u) ∧ ∃ q ∈ T, 63 ≤ A (u + 3) + Co u q  ⊢ (∀ q ∈ T, A u ≤ Co u q ∧ Co u q < A u + (64 - A u - A (u + 3))) ∧ (∃ q ∈ T, Co u q ≤ A u) ∧ ∃ q ∈ T, A u + (64 - A u - A (u + 3)) ≤ Co u q + 1 -/ and_intros <;> grind
  have y u (k : u < 3) := (Ext.wid (u := ⟨u, k⟩) (x u k)).ge.trans (w _)
  --> y : ∀ u < 3, 64 - A u - A (u + 3) ≤ 31
  have := y 0; have := y 1; have := y 2; simp only [Nat.reduceAdd] at *
  --> this✝¹ : 0 < 3 → 64 - A 0 - A 3 ≤ 31;  this✝ : 1 < 3 → 64 - A 1 - A 4 ≤ 31
  --> this : 2 < 3 → 64 - A 2 - A 5 ≤ 31
  --> ⊢ (∀ u < 2, Ext T u (… / 64 ^ u % 64) (Dm (hul (#T) (fun x => 199) (fun x => 199) h 0 / 4096) u)) ∧ Fit (im T) (Reg (hul (#T) (fun x => 199) (fun x => 199) h 0 / 4096))
  have s := Dg_sum (b := 3) (fun e => min 2 (B e - A (EU e) - A (EV e))) 12 (by simp)
  --> s : ∑ e ∈ range 12, PT 3 e * min 2 (B e - A (EU e) - A (EV e)) < 3 ^ 12 ∧ ∀ e < 12, Dg 3 (∑ e ∈ range 12, PT 3 e * min 2 (B e - A (EU e) - A (EV e))) e = min 2 (B e - A (EU e) - A (EV e))
  have D := Dm_mk (c := hout A B) ⟨s.1, by omega⟩ rfl
  --> D : Dm (hout A B) 0 = 64 - A 0 - A 3 ∧ Dm (hout A B) 1 = 64 - A 1 - A 4 ∧ Dm (hout A B) 2 = 64 - A 2 - A 5
  have := (x 0 (by simp)).1 p m; have := (x 1 (by simp)).1 p m
  --> this✝ : A 0 ≤ Co 0 p ∧ Co 0 p < A 0 + (64 - A 0 - A (0 + 3))
  --> this : A 1 ≤ Co 1 p ∧ Co 1 p < A 1 + (64 - A 1 - A (1 + 3))
  rw [e, show (4096 * hout A B + 64 * A 1 + A 0) / 4096 = hout A B by omega]; clear e
  --> ⊢ (∀ u < 2, Ext T u ((4096 * hout A B + 64 * A 1 + A 0) / 64 ^ u % 64) (Dm (hout A B) u)) ∧ Fit (im T) (Reg (hout A B))
  refine ⟨fun u k => ?_, 1, -pt (A 0) (A 1) (A 2), forall_mem_map.2 fun q m => ?_⟩
  --> u : ℕ;  k : u < 2  ⊢ Ext T u ((4096 * hout A B + 64 * A 1 + A 0) / 64 ^ u % 64) (Dm (hout A B) u)
  · convert x u (by omega) using 1 <;> interval_cases u <;> simp only [D, pow_zero, pow_one, Nat.reduceAdd] <;> omega
  --> q : ℕ;  m : q ∈ T
  --> ⊢ (rot 1) ({ toFun := site, inj' := site_i } q) + -pt (A 0) (A 1) (A 2) ∈ Reg (hout A B)
  have e : ∀ u < 6, ds (hout A B) (site q + -pt (A 0) (A 1) (A 2)) u = fa u q - A u := by
    have a := (x 0 (by simp)).1 q m; have b := (x 1 (by simp)).1 q m; have c := (x 2 (by simp)).1 q m
    --> a : A 0 ≤ Co 0 q ∧ Co 0 q < A 0 + (64 - A 0 - A (0 + 3))
    --> b : A 1 ≤ Co 1 q ∧ Co 1 q < A 1 + (64 - A 1 - A (1 + 3))
    --> c : A 2 ≤ Co 2 q ∧ Co 2 q < A 2 + (64 - A 2 - A (2 + 3))
    simp [all6, ds, D, fa, site_Co] at a b c ⊢; clear * - a b c; omega
  change rot 1 (site q) + _ ∈ _; rw [rot_one, mem_Reg]
  --> ⊢ (∀ u < 6, 0 ≤ ds (hout A B) (site q + -pt (A 0) (A 1) (A 2)) u) ∧ ∀ e < 12, ↑(Dg 3 (hout A B) e) ≤ ds (hout A B) (site q + -pt (A 0) (A 1) (A 2)) (EU e) + ds (hout A B) (site q + -pt (A 0) (A 1) (A 2)) (EV e)
  refine ⟨fun u l => by simpa [e u l] using c u q m, fun i l => ?_⟩
  --> i : ℕ;  l : i < 12
  --> ⊢ ↑(Dg 3 (hout A B) i) ≤ ds (hout A B) (site q + -pt (A 0) (A 1) (A 2)) (EU i) + ds (hout A B) (site q + -pt (A 0) (A 1) (A 2)) (EV i)
  rw [e _ EU_lt, e _ EV_lt, show Dg 3 (hout A B) i = _ from (Dg_add (b := 3) (by simp) l).trans (s.2 i l)]
  --> ⊢ ↑(min 2 (B i - A (EU i) - A (EV i))) ≤ ↑(fa (EU i) q) - ↑(A (EU i)) + (↑(fa (EV i) q) - ↑(A (EV i)))
  have a := c (EU i) q m; have b := b i q m; have c := c (EV i) q m; clear * - a b c; /-> a : A (EU i) ≤ fa (EU i) q;  b : B i ≤ fa (EU i) q + fa (EV i) q;  c : A (EV i) ≤ fa (EV i) q -/ omega
end Hist

lemma Covered_cov (h : Facts) (e : Covered c = 1) : Cov (Reg c) := by
  obtain ⟨γ, t, k⟩ := cong_Act (Srt 5 (c / 531441)) c
  --> γ : Oct;  t : Site
  --> k : ∀ (x : Site), (rot γ) x + t ∈ Reg (Act (Srt 5 (c / 531441) % 48) c) ↔ x ∈ Reg c
  refine Fit.cov ⟨γ, t, (k · |>.2)⟩ ?_
  --> ⊢ Cov (Reg (Act (Srt 5 (c / 531441) % 48) c))
  simp only [Covered] at e; generalize Act _ c = c at e
  --> k : ∀ (x : Site), (rot γ) x + t ∈ Reg (Act (Srt 5 (c✝ / 531441) % 48) c✝) ↔ x ∈ Reg c✝
  --> e : Hit (JN (c / 531441 % 32768)) (JS (c / 531441 % 32768)) c = 1  ⊢ Cov (Reg c)
  have b := (h.boxes (c / 531441 % 32768) (by omega)).2
  --> b : ∀ j < JN (c / 531441 % 32768), PL (JS (c / 531441 % 32768) + j) / 531441 = c / 531441 % 32768 ∧ PL (JS (c / 531441 % 32768) + j) % 531441 < PT 3 (JE (c / 531441 % 32768)) ∧ JW (JS (c / 531441 % 32768) + j) 0 < NGen
  generalize JN _ = n, JS _ = o at e b
  --> n o : ℕ;  e : Hit n o c = 1
  --> b : ∀ j < n, PL (o + j) / 531441 = c / 531441 % 32768 ∧ PL (o + j) % 531441 < PT 3 (JE (c / 531441 % 32768)) ∧ JW (o + j) 0 < NGen
  fun_induction Hit n o c with
  --> e : 0 = 1
  --> b : ∀ j < 0, PL (o + j) / 531441 = c / 531441 % 32768 ∧ PL (o + j) % 531441 < PT 3 (JE (c / 531441 % 32768)) ∧ JW (o + j) 0 < NGen
  | case1 => simp at e
  --> h✝¹ : ¬x✝ = 0
  --> h✝ : ¬(LH (PL (o + (x✝ - 1)) / 729 % 729) (c / 729 % 729) ≠ 0 ∧ LH (PL (o + (x✝ - 1)) % 729) (c % 729) ≠ 0)
  --> ih : Hit (x✝ - 1) o c = 1 → (∀ j < x✝ - 1, PL (o + j) / 531441 = c / 531441 % 32768 ∧ PL (o + j) % 531441 < PT 3 (JE (c / 531441 % 32768)) ∧ JW (o + j) 0 < NGen) → Cov (Reg c)
  --> e : Hit (x✝ - 1) o c = 1;  b : ∀ j < x✝, …
  | case3 _ _ _ ih => exact ih e fun j l => b j (by omega)
  | case2 n z l =>
    --> z : ¬n = 0
    --> l : LH (PL (o + (n - 1)) / 729 % 729) (c / 729 % 729) ≠ 0 ∧ LH (PL (o + (n - 1)) % 729) (c % 729) ≠ 0
    --> e : 1 = 1
    obtain ⟨a, -, b⟩ := b (n - 1) (by omega)
    --> a : PL (o + (n - 1)) / 531441 = c / 531441 % 32768;  b : JW (o + (n - 1)) 0 < NGen
    refine Fit.cov ⟨1, 0, fun x => ?_⟩ (cov_PL b)
    --> x : Site  ⊢ x ∈ Reg c → (rot 1) x + 0 ∈ Reg (PL (o + (n - 1)))
    generalize PL _ = p at a l
    --> p : ℕ;  a : p / 531441 = c / 531441 % 32768
    --> l : LH (p / 729 % 729) (c / 729 % 729) ≠ 0 ∧ LH (p % 729) (c % 729) ≠ 0
    --> ⊢ x ∈ Reg c → (rot 1) x + 0 ∈ Reg p
    have d u : Dm p u = Dm c u := by unfold Dm; /-> ⊢ (if u % 3 = 0 then p / 531441 else if u % 3 = 1 then p / 531441 / 32 else p / 531441 / 1024) % 32 = (if u % 3 = 0 then c / 531441 else if u % 3 = 1 then c / 531441 / 32 else c / 531441 / 1024) % 32 -/ split_ifs <;> omega
    simp +contextual only [← pos_iff_ne_zero, LH_pos, Dg_half] at l
    --> l : (∀ e < 6, Dg 3 p (6 + e) ≤ Dg 3 c (6 + e)) ∧ ∀ e < 6, Dg 3 p e ≤ Dg 3 c e
    simp only [rot_one, add_zero, mem_Reg, ds, d, all12]
    exact .imp_right (forall₂_imp fun e m => by grw [l.1 e m, l.2 e m]; /-> e : ℕ;  m : e < 6  ⊢ (long) -/ exact id)

end
end CS

end

section -- T.Ub


open Finset MeasureTheory ProbabilityTheory Chance
namespace CS
noncomputable section

def slot : List ℕ × ℕ → ℕ
  | ([], j) => 2 * j
  | (i :: _, _) => 2 * i + 1

/-- `|f|` is at most a function of the slots in `s` whose mean is at most `c`. -/
def Ub (s : Set ℕ) (f : Draw → ℝ) (c : ℝ) : Prop := ∃ g : Draw → ℝ,
  Measurable[cylinderEvents (slot ⁻¹' s)] g ∧ Integrable g law ∧ (∀ d, |f d| ≤ g d) ∧ ∫ d, g d ∂law ≤ c

namespace Ub
variable {s t : Set ℕ} {f g : Draw → ℝ} {a b : ℝ} {i j n : ℕ}
lemma const (h : |a| ≤ b) : Ub s (fun _ => a) b := ⟨fun _ => b, by simpa⟩
lemma nonneg : Ub s f a → 0 ≤ a
  | ⟨_, _, _, l, e⟩ => (integral_nonneg fun d => (abs_nonneg _).trans (l d)).trans e
lemma le (h : Ub s f a) (k : a ≤ b) : Ub s f b := h.imp fun _ ⟨m, i, l, e⟩ => ⟨m, i, l, e.trans k⟩
lemma mono (h : Ub s f a) (k : ∀ d, |g d| ≤ |f d|) : Ub s g a := h.imp fun _ ⟨m, i, l, e⟩ => ⟨m, i, fun d => (k d).trans (l d), e⟩
lemma sub (h : Ub s f a) (k : s ⊆ t) : Ub t f a := h.imp fun _ => .imp_left (·.mono (cylinderEvents_mono (Set.preimage_mono k)) le_rfl)
lemma add : Ub s f a → Ub s g b → Ub s (fun d => f d + g d) (a + b)
  | ⟨f, m, i, l, e⟩, ⟨g, n, j, k, d⟩ => ⟨f + g, m.add n, i.add j, fun d => by grw [abs_add_le, l, k]; rfl, by grw [integral_add' i j, e, d]⟩
lemma mul : Ub s f a → Ub t g b → Disjoint s t → Ub (s ∪ t) (fun d => f d * g d) (a * b)
  | ⟨f, m, i, l, e⟩, ⟨g, n, j, k, d⟩, h => by
    --> ⊢ Ub (s ∪ t) (fun d => f✝ d * g✝ d) (a * b)
    have I : IndepFun f g law := indep_of_indep_of_le_left (indep_of_indep_of_le_right (indep_iSup_of_disjoint
      (fun k => (measurable_pi_apply k).comap_le) (iIndepFun_infinitePi (X := … (left out)
      (h.preimage slot)) n.comap_le) m.comap_le
    have p d := (abs_nonneg _).trans (l d); have q d := (abs_nonneg _).trans (k d)
    --> p : ∀ (d : Draw), 0 ≤ f d;  q : ∀ (d : Draw), 0 ≤ g d
    refine ⟨f * g, .mul (m.mono (cylinderEvents_mono (by simp)) le_rfl) (n.mono (cylinderEvents_mono (by simp)) le_rfl), I.integrable_mul i j,
      fun d => (abs_mul ..).trans_le (mul_le_mul (l d) (k d) (by simp) (p d)), ?_⟩
    --> ⊢ ∫ (d : Draw), (f * g) d ∂law ≤ a * b
    rw [I.integral_mul_eq_mul_integral i.1 j.1]
    --> ⊢ (∫ (x : Draw), f x ∂law) * ∫ (x : Draw), g x ∂law ≤ a * b
    exact mul_le_mul e d (integral_nonneg q) ((integral_nonneg p).trans e)
lemma part (i) : Ub s f a → Ub {2 * i + 1} (fun d => f (part d i)) a
  | ⟨f, m, j, l, e⟩ => ⟨fun d => f (Chance.part d i), (m.mono cylinderEvents_le_pi le_rfl).comp
      (@measurable_pi_lambda _ _ _ (_) _ _ fun k => measurable_cylinderEvent_apply rfl), (law_part i).integrable_comp_of_integrable j, fun _ => l _,
    … (left out)
lemma sum {ι : Type} (u : Finset ι) {f : ι → Draw → ℝ} {c : ι → ℝ} (h : ∀ i ∈ u, Ub s (f i) (c i)) : Ub s (fun d => ∑ i ∈ u, f i d) (∑ i ∈ u, c i) := by
  induction u using cons_induction with
  --> h : ∀ i ∈ ∅, Ub s (f i) (c i)  ⊢ Ub s (fun d => ∑ i ∈ ∅, f i d) (∑ i ∈ ∅, c i)
  | empty => simp; /-> ⊢ Ub s (fun d => 0) 0 -/ exact const (by simp)
  --> i : ι;  h✝ : i ∉ u;  ih : (∀ i ∈ u, Ub s (f i) (c i)) → Ub s (fun d => ∑ i ∈ u, f i d) (∑ i ∈ u, c i)
  --> h : ∀ i_1 ∈ cons i u h✝, Ub s (f i_1) (c i_1)
  --> ⊢ Ub s (fun d => ∑ i ∈ cons i u h✝, f i d) (∑ i ∈ cons i u h✝, c i)
  | cons i u _ ih => simp at h ⊢; /-> h : Ub s (f i) (c i) ∧ ∀ a ∈ u, Ub s (f a) (c a)  ⊢ Ub s (fun d => f i d + ∑ i ∈ u, f i d) (c i + ∑ i ∈ u, c i) -/ exact h.1.add (ih h.2)
lemma bind (f : ℕ → Draw → ℝ) {c : ℕ → ℝ} (h : ∀ k < n, Ub s (f k) (c k)) (hn : 0 < n) (hj : 2 * j ∉ s) :
    Ub ({2 * j} ∪ s) (fun d => f (randint d j n) d) ((∑ k ∈ range n, c k) / n) := by
  have a k (l : k < n) : Ub {2 * j} ({d | randint d j n = k}.indicator 1) (1 / n) := by
    have u : Measurable[cylinderEvents (slot ⁻¹' {2 * j})] fun d : Draw => d ([], j) := measurable_cylinderEvent_apply rfl
    have v : Measurable fun u : unitInterval => randint (fun _ => u) j n := by fun_prop
    --> v : Measurable fun u => randint (fun x => u) j n
    have m : MeasurableSet[cylinderEvents (slot ⁻¹' {2 * j})] {d | randint d j n = k} := v.comp u (measurableSet_singleton k)
    have o := cylinderEvents_le_pi _ m
    --> o : MeasurableSet {d | randint d j n = k}
    exact ⟨_, Measurable.indicator (f := fun _ => (1 : ℝ)) measurable_const m, (integrable_const _).indicator o, fun d => (abs_of_nonneg (Set.indicator_nonneg (by simp) _)).le,
      by simp [integral_indicator_const _ o, law_randint j l]⟩
  exact ((sum (range n) fun k l => (a k (mem_range.1 l)).mul (h k (mem_range.1 l)) (by simpa)).mono
    (by simp [Set.indicator, randint_lt, hn])).le (by simp [← mul_sum, div_eq_inv_mul])
lemma prod {f : ℕ → Draw → ℝ} {c : ℕ → ℝ} (h : ∀ i < n, Ub s (f i) (c i)) :
    Ub {k | k < 2 * n} (fun d => ∏ i ∈ range n, f i (Chance.part d i)) (∏ i ∈ range n, c i) := by
  induction n with
  --> h : ∀ i < 0, Ub s (f i) (c i)
  --> ⊢ Ub {k | k < 2 * 0} (fun d => ∏ i ∈ range 0, f i (Chance.part d i)) (∏ i ∈ range 0, c i)
  | zero => simp; /-> ⊢ Ub ∅ (fun d => 1) 1 -/ exact const (by simp)
  --> ih : (∀ i < n, Ub s (f i) (c i)) → Ub {k | k < 2 * n} (fun d => ∏ i ∈ range n, f i (Chance.part d i)) (∏ i ∈ range n, c i)
  --> h : ∀ i < n + 1, Ub s (f i) (c i)
  --> ⊢ Ub {k | k < 2 * (n + 1)} (fun d => ∏ i ∈ range (n + 1), f i (Chance.part d i)) (∏ i ∈ range (n + 1), c i)
  | succ n ih => simp only [prod_range_succ]; /-> ⊢ Ub {k | k < 2 * (n + 1)} (fun d => (∏ i ∈ range n, f i (Chance.part d i)) * f n (Chance.part d n)) ((∏ i ∈ range n, c i) * c n) -/ exact ((ih (by grind)).mul ((h n (by simp)).part n) (by simp)).sub (by grind)
lemma markov : Ub s f a → 0 < a → ¬Likely fun d => 1000000000 * a ≤ f d
  | ⟨g, _, i, l, e⟩, p, h => by
    --> ⊢ False
    have := mul_meas_ge_le_integral_of_nonneg (.of_forall fun d => (abs_nonneg _).trans (l d)) i (1000000000 * a)
    --> this : 1000000000 * a * law.real {x | 1000000000 * a ≤ g x} ≤ ∫ (x : Draw), g x ∂law
    have := mul_lt_mul_of_pos_left (h.mono fun d k => k.trans (le_of_abs_le (l d))) p
    --> this : a * (1 / 10 ^ 9) < a * law.real {d | 1000000000 * a ≤ g d}
    linarith
lemma test (h : Ub s f a) (k : Likely fun d => 1000000000 * b ^ n ≤ ∏ i ∈ range n, f (Chance.part d i)) (p : 0 < b) : b < a :=
  not_le.1 fun l => ((prod fun _ _ => h.le l).le (by simp)).markov (pow_pos p n) k
end Ub

variable {ι κ α : Type} [DecidableEq ι] [DecidableEq κ] {E E' ω : Finset ι} {f g : Finset ι → ℝ} {s t : Set ι} {e : ι} {c : ℝ}

def Dep (s : Set ι) {α : Sort*} (f : Finset ι → α) : Prop := ∀ ω η, (∀ e ∈ s, e ∈ ω ↔ e ∈ η) → f ω = f η
omit [DecidableEq ι] in
lemma Dep.mono {α : Sort*} {f : Finset ι → α} (h : Dep s f) (k : ∀ e ∈ s, e ∈ t) : Dep t f := fun _ _ l => h _ _ fun e m => l e (k e m)

/-- The average over the bonds of `E`. -/
def Cv (E : Finset ι) (f : Finset ι → ℝ) (ω : Finset ι) : ℝ := (∑ η ∈ E.powerset, f (ω \ E ∪ η)) / 2 ^ #E
@[simp] lemma Cv_empty : Cv ∅ f ω = f ω := by simp [Cv]
@[simp] lemma Cv_const : Cv E (fun _ => c) ω = c := by simp [Cv]
lemma Cv_add : Cv E (fun ω => f ω + g ω) ω = Cv E f ω + Cv E g ω := by simp [Cv, sum_add_distrib, add_div]
lemma Cv_sub : Cv E (fun ω => f ω - g ω) ω = Cv E f ω - Cv E g ω := by simp [Cv, sub_div]
lemma Cv_smul : Cv E (fun ω => c * f ω) ω = c * Cv E f ω := by simp [Cv, ← mul_sum, mul_div]
lemma Cv_sum (u : Finset α) (f : α → Finset ι → ℝ) : Cv E (fun ω => ∑ i ∈ u, f i ω) ω = ∑ i ∈ u, Cv E (f i) ω := by
  simp only [Cv, ← sum_div, sum_comm (s := u)]
lemma Cv_le (h : ∀ η, (∀ e ∉ E, e ∈ η ↔ e ∈ ω) → f η ≤ g η) : Cv E f ω ≤ Cv E g ω := by
  unfold Cv; gcongr; /-> η : Finset ι;  a✝ : η ∈ E.powerset  ⊢ f (ω \ E ∪ η) ≤ g (ω \ E ∪ η) -/ exact h _ (by clear h; /-> ⊢ ∀ e ∉ E, e ∈ ω \ E ∪ η ↔ e ∈ ω -/ grind)
lemma Cv_congr (h : ∀ η, (∀ e ∉ E, e ∈ η ↔ e ∈ ω) → f η = g η) : Cv E f ω = Cv E g ω :=
  (Cv_le (h · · |>.le)).antisymm (Cv_le (h · · |>.ge))
lemma Cv_nonneg (h : ∀ η, 0 ≤ f η) : 0 ≤ Cv E f ω := Cv_const.ge.trans (Cv_le fun η _ => h η)
lemma Cv_dep : Dep {e | e ∉ E} (Cv E f) := fun ω η h => by rw [Cv, Cv, show ω \ E = η \ E by grind]
lemma Dep.cv (h : Dep s f) (k : ∀ e ∈ s, e ∈ E) (ω η) : Cv E f ω = Cv E f η := by
  unfold Cv; congr! 2; /-> a✝ : x✝ ∈ E.powerset  ⊢ f (ω \ E ∪ x✝) = f (η \ E ∪ x✝) -/ exact h _ _ (by simp +contextual [k])
lemma Cv_mono (h : Monotone f) : Monotone (Cv E f) := fun ω η k => by unfold Cv; gcongr; /-> k : ω ⊆ η✝;  a✝ : η ∈ E.powerset  ⊢ f (ω \ E ∪ η) ≤ f (η✝ \ E ∪ η) -/ exact h (by gcongr)
lemma Cv_anti (h : Antitone f) : Antitone (Cv E f) := fun ω η k => by unfold Cv; gcongr; /-> k : ω ⊆ η✝;  a✝ : η ∈ E.powerset  ⊢ f (η✝ \ E ∪ η) ≤ f (ω \ E ∪ η) -/ exact h (by gcongr)
lemma Cv_union (h : Disjoint E E') : Cv (E ∪ E') f ω = Cv E (Cv E' f) ω := by
  simp only [Cv, ← sum_div, div_div, ← pow_add, card_union_of_disjoint h, sum_powerset_union h, add_comm]
  --> ⊢ (∑ P ∈ E.powerset, ∑ Q ∈ E'.powerset, f (ω \ (E ∪ E') ∪ (P ∪ Q))) / 2 ^ (#E + #E') = (∑ i ∈ E.powerset, ∑ η ∈ E'.powerset, f ((ω \ E ∪ i) \ E' ∪ η)) / 2 ^ (#E + #E')
  rw [disjoint_left] at h; congr! 4; /-> h : ∀ ⦃a : ι⦄, a ∈ E → a ∉ E';  a✝¹ : x✝¹ ∈ E.powerset;  a✝ : x✝ ∈ E'.powerset  ⊢ ω \ (E ∪ E') ∪ (x✝¹ ∪ x✝) = (ω \ E ∪ x✝¹) \ E' ∪ x✝ -/ grind
lemma Cv_tower (h : E' ⊆ E) : Cv E (Cv E' f) ω = Cv E f ω := by
  rw [← sdiff_union_of_subset h, Cv_union sdiff_disjoint, Cv_union sdiff_disjoint]
  --> ⊢ Cv (E \ E') (Cv E' (Cv E' f)) ω = Cv (E \ E') (Cv E' f) ω
  exact Cv_congr fun ω _ => (Cv_congr (Cv_dep · ω)).trans Cv_const
lemma Cv_insert (h : e ∉ E) : Cv (insert e E) f ω = (Cv E f (ω.erase e) + Cv E f (insert e ω)) / 2 := by
  rw [insert_eq, Cv_union (by simpa), Cv, ← insert_empty, sum_powerset_insert (by simp)]; simp
  --> ⊢ Cv E f (ω \ {e}) + Cv E f (insert e (ω \ {e})) = Cv E f (ω.erase e) + Cv E f (insert e ω)
  congr 2 <;> grind

lemma harris (h : Monotone f) (k : Antitone g) : Cv E (fun ω => g ω * f ω) ω ≤ Cv E g ω * Cv E f ω := by
  induction E using Finset.induction generalizing ω with
  --> ⊢ Cv ∅ (fun ω => g ω * f ω) ω ≤ Cv ∅ g ω * Cv ∅ f ω
  | empty => simp
  | insert e E n ih =>
    --> e : ι;  n : e ∉ E;  ih : ∀ {ω : Finset ι}, Cv E (fun ω => g ω * f ω) ω ≤ Cv E g ω * Cv E f ω
    --> ⊢ Cv (insert e E) (fun ω => g ω * f ω) ω ≤ Cv (insert e E) g ω * Cv (insert e E) f ω
    simp only [Cv_insert n]; grw [ih, ih]
    --> ⊢ (Cv E g (ω.erase e) * Cv E f (ω.erase e) + Cv E g (insert e ω) * Cv E f (insert e ω)) / 2 ≤ (Cv E g (ω.erase e) + Cv E g (insert e ω)) / 2 * ((Cv E f (ω.erase e) + Cv E f (insert e ω)) / 2)
    have l : ω.erase e ⊆ insert e ω := by grind
    nlinarith [Cv_mono (E := E) h l, Cv_anti (E := E) k l]

/-- The mean of `f` is at most `c`. -/
def Mean (f : Finset ι → ℝ) (c : ℝ) : Prop := ∀ᶠ E in Filter.atTop, ∀ ω, Cv E f ω ≤ c
lemma mean_of (h : ∀ ω, Cv E f ω ≤ c) : Mean f c := Filter.eventually_atTop.2 ⟨E, fun _ k _ =>
  Cv_tower k ▸ (Cv_le fun η _ => h η).trans Cv_const.le⟩
namespace Mean
variable {a b : ℝ}
lemma mono (h : Mean f a) (k : ∀ ω, g ω ≤ f ω) (l : a ≤ b) : Mean g b := Filter.Eventually.mono h fun _ h ω => ((Cv_le fun η _ => k η).trans (h ω)).trans l
lemma add (h : Mean f a) (k : Mean g b) : Mean (fun ω => f ω + g ω) (a + b) := (h.and k).mono fun _ h ω => by grw [Cv_add, h.1, h.2]
lemma sum (u : Finset α) {f : α → Finset ι → ℝ} (h : ∀ i ∈ u, Mean (f i) a) : Mean (fun ω => ∑ i ∈ u, f i ω) (#u * a) :=
  (u.eventually_all.2 h).mono fun _ h ω => by grw [Cv_sum, sum_le_sum (h · · ω)]; /-> ⊢ ∑ i ∈ u, a ≤ ↑(#u) * a -/ simp
lemma mul (h : Mean f a) (k : Mean g b) (p : Dep s f) (q : Dep sᶜ g) (n : ∀ ω, 0 ≤ g ω) (z : 0 ≤ a) : Mean (fun ω => g ω * f ω) (a * b) := by
  classical
  refine (h.and k).mono fun E h ω => ?_
  --> E : Finset ι;  h : (∀ (ω : Finset ι), Cv E f ω ≤ a) ∧ ∀ (ω : Finset ι), Cv E g ω ≤ b;  ω : Finset ι
  --> ⊢ Cv E (fun ω => g ω * f ω) ω ≤ a * b
  grw [← h.2 ω, ← Cv_smul, ← Cv_tower (filter_subset (· ∈ s) E)]
  --> ⊢ Cv E (Cv ({x ∈ E | x ∈ s}) fun ω => g ω * f ω) ω ≤ Cv E (fun ω => a * g ω) ω
  refine Cv_le fun ω _ => ?_
  --> x✝ : ∀ e ∉ E, e ∈ ω ↔ e ∈ ω✝  ⊢ Cv ({x ∈ E | x ∈ s}) (fun ω => g ω * f ω) ω ≤ a * g ω
  rw [Cv_congr fun η l => by rw [q η ω (by grind)], Cv_smul, mul_comm]
  --> ⊢ Cv ({x ∈ E | x ∈ s}) f ω * g ω ≤ a * g ω
  refine mul_le_mul_of_nonneg_right (le_of_eq_of_le ?_ (h.1 ω)) (n _)
  --> ⊢ Cv ({x ∈ E | x ∈ s}) f ω = Cv E f ω
  conv_rhs => rw [← sdiff_union_of_subset (filter_subset (· ∈ s) E), Cv_union sdiff_disjoint]
  --> ⊢ Cv ({x ∈ E | x ∈ s}) f ω = Cv (E \ {x ∈ E | x ∈ s}) (Cv ({x ∈ E | x ∈ s}) f) ω
  refine Cv_const.symm.trans (Cv_congr fun η l => ?_)
  --> η : Finset ι;  l : ∀ e ∉ E \ {x ∈ E | x ∈ s}, e ∈ η ↔ e ∈ ω
  --> ⊢ Cv ({x ∈ E | x ∈ s}) f ω = Cv ({x ∈ E | x ∈ s}) f η
  unfold Cv; congr! 2; /-> a✝ : x✝ ∈ {x ∈ E | x ∈ s}.powerset  ⊢ f (ω \ {x ∈ E | x ∈ s} ∪ x✝) = f (η \ {x ∈ E | x ∈ s} ∪ x✝) -/ exact p _ _ (by grind)
end Mean

lemma Ub.bits (φ : ℕ → ι) (i : φ.Injective) (K : Finset ℕ) (F : (ℕ → Prop) → ℝ)
    (h : ∀ p η, (∀ k ∈ K, p k ↔ φ k ∈ η) → (∀ e ∉ K.image φ, e ∈ η ↔ e ∈ ω) → |F p| ≤ f η) :
    Ub {k | k / 2 ∈ K} (fun d => F (randint d · 2 = 1)) (Cv (K.image φ) f ω) := by
  induction K using Finset.induction generalizing ω F with
  --> h : ∀ (p : ℕ → Prop) (η : Finset ι), (∀ k ∈ ∅, p k ↔ φ k ∈ η) → (∀ e ∉ image φ ∅, e ∈ η ↔ e ∈ ω) → |F p| ≤ f η
  --> ⊢ Ub {k | k / 2 ∈ ∅} (fun d => F fun x => randint d x 2 = 1) (Cv (image φ ∅) f ω)
  | empty => exact ⟨fun _ => f ω, by simpa using fun d => h _ _ (by simp) (by simp)⟩
  | insert k K n ih =>
    --> k : ℕ;  n : k ∉ K
    --> ih : ∀ {ω : Finset ι} (F : (ℕ → Prop) → ℝ), (∀ (p : ℕ → Prop) (η : Finset ι), (∀ k ∈ K, p k ↔ φ k ∈ η) → (∀ e ∉ image φ K, e ∈ η ↔ e ∈ ω) → |F p| ≤ f η) → Ub {k | k / 2 ∈ K} (fun d => F fun x => randint d x 2 = 1) (Cv (image φ K) f ω)
    --> h : ∀ (p : ℕ → Prop) (η : Finset ι), (∀ k_1 ∈ insert k K, p k_1 ↔ φ k_1 ∈ η) → (∀ e ∉ image φ (insert k K), e ∈ η ↔ e ∈ ω) → |F p| ≤ f η
    --> ⊢ Ub {k_1 | k_1 / 2 ∈ insert k K} (fun d => F fun x => randint d x 2 = 1) (Cv (image φ (insert k K)) f ω)
    have b b (l : b < 2) := ih (ω := if b = 1 then insert (φ k) ω else ω.erase (φ k)) (fun p => F (Function.update p k (b = 1)))
      fun p η a c => h _ _ (by have := c (φ k) (by simpa [i.eq_iff]); clear h ih c; grind) (by clear h ih; simp only [image_insert]; /-> b : ℕ;  l : b < 2;  p : ℕ → Prop;  η : Finset ι;  a : ∀ k ∈ K, p k ↔ φ k ∈ η;  c : ∀ e ∉ image φ K, e ∈ η ↔ e ∈ if b = 1 then insert (φ k) ω else ω.erase (φ k)  ⊢ ∀ e ∉ insert (φ k) (image φ K), e ∈ η ↔ e ∈ ω -/ grind)
    --> b : ∀ b < 2, Ub {k | k / 2 ∈ K} (fun d => F (Function.update (fun x => randint d x 2 = 1) k (b = 1))) (Cv (image φ K) f (if b = 1 then insert (φ k) ω else ω.erase (φ k)))
    refine (((bind (j := k) _ b two_pos (by simpa)).sub (by clear h ih b; grind)).mono fun d => ?_).le ?_
    --> d : Draw
    --> ⊢ |F fun x => randint d x 2 = 1| ≤ |F (Function.update (fun x => randint d x 2 = 1) k (randint d k 2 = 1))|
    · rw [Function.update_eq_self k (randint d · 2 = 1)]
    --> ⊢ (∑ k_1 ∈ range 2, Cv (image φ K) f (if k_1 = 1 then insert (φ k) ω else ω.erase (φ k))) / ↑2 ≤ Cv (image φ (insert k K)) f ω
    · rw [image_insert, Cv_insert (by simpa [i.eq_iff])]; /-> ⊢ … ≤ (Cv (image φ K) f (ω.erase (φ k)) + Cv (image φ K) f (insert (φ k) ω)) / 2 -/ simp [sum_range_succ]

/-- A Monte Carlo test bounds the mean of a function of finitely many fair bits. -/
lemma mean_test (φ : ℕ → ι) (i : φ.Injective) (K n : ℕ) (F : (ℕ → Prop) → ℝ) {l : ℝ} (h : ∀ p q, (∀ k < K, p k ↔ q k) → F p = F q)
    (b : ∀ p, F p ≤ 1) (hl : 0 < l ∧ l ≤ 1 ∧ l * c < 1)
    (k : Likely fun d => 1000000000 * (1 - l * c) ^ n ≤ ∏ i ∈ range n, (1 - l * F (randint (part d i) · 2 = 1))) : Mean (fun ω => F (φ · ∈ ω)) c := by
  refine mean_of (E := (range K).image φ) fun ω => ?_
  --> ω : Finset ι  ⊢ Cv (image φ (range K)) (fun ω => F fun x => φ x ∈ ω) ω ≤ c
  have := (Ub.bits (ω := ω) (f := fun ω => 1 - l * F (φ · ∈ ω)) φ i (range K) (1 - l * F ·) fun p η a _ => by
    --> p : ℕ → Prop;  η : Finset ι;  a : ∀ k ∈ range K, p k ↔ φ k ∈ η
    --> x✝ : ∀ e ∉ image φ (range K), e ∈ η ↔ e ∈ ω  ⊢ |1 - l * F p| ≤ 1 - l * F fun x => φ x ∈ η
    rw [← h p (φ · ∈ η) (by simpa using a), abs_of_nonneg]; nlinarith [b p]).test k (by linarith)
  --> this : 1 - l * c < Cv (image φ (range K)) (fun ω => 1 - l * F fun x => φ x ∈ ω) ω
  rw [Cv_sub, Cv_const, Cv_smul] at this; /-> this : 1 - l * c < 1 - l * Cv (image φ (range K)) (fun ω => F fun x => φ x ∈ ω) ω -/ nlinarith

end
end CS

end

section -- S.Pay


open Finset Numerics Chance
namespace CS
noncomputable section
set_option maxHeartbeats 500000
variable {f g : ℕ → Draw → ℝ} {r r' t h h' v v' : ℝ} {n m G p p0 p1 : ℕ} {s s' : Set ℕ}

def ex (a : ℕ) : ℝ := Real.exp (-(a / 2 ^ 48))
lemma ex_pos : 0 < ex n := Real.exp_pos _
@[simp] lemma ex_zero : ex 0 = 1 := by simp [ex]
@[simp] lemma abs_ex : |ex n| = ex n := abs_of_pos ex_pos
lemma ex_add : ex (n + m) = ex n * ex m := by simp only [ex, ← Real.exp_add]; push_cast; /-> ⊢ Real.exp (-((↑n + ↑m) / 2 ^ 48)) = Real.exp (-(↑n / 2 ^ 48) + -(↑m / 2 ^ 48)) -/ ring_nf
lemma ex_sum (f : ℕ → ℕ) : ex (∑ i ∈ range n, f i) = ∏ i ∈ range n, ex (f i) := by simp [ex, sum_div, ← Real.exp_sum]

def Avg (s : Set ℕ) (n : ℕ) (f : ℕ → Draw → ℝ) (r : ℝ) : Prop := ∃ ρ : ℕ → ℝ, (∀ u < n, Ub s (f u) (ρ u)) ∧ ∑ u ∈ range n, ρ u ≤ r
lemma Ub.avg {f} (h : Ub s f r) (n) : Avg s n (fun _ => f) (n * r) := ⟨_, fun _ _ => h, by simp⟩
namespace Avg
lemma imp (c : ℝ) (h : Avg s n f r) (p : 0 ≤ c) (k : ∀ u < n, ∀ r, Ub s (f u) r → Ub s' (g u) (c * r)) : Avg s' n g (c * r) :=
  h.elim fun _ h => ⟨_, fun u l => k u l _ (h.1 u l), by grw [← mul_sum, h.2]⟩
lemma mono (h : Avg s n f r) (l : r ≤ r') (a : s ⊆ s') (k : ∀ u < n, ∀ d, g u d = f u d) : Avg s' n g r' :=
  h.elim fun _ h => ⟨_, fun u l => ((h.1 u l).sub a).mono (by simp [k u l]), h.2.trans l⟩
lemma cat : Avg s n f r → Avg s m g r' → Avg s (n + m) (fun u => if u < n then f u else g (u - n)) (r + r')
  | ⟨a, b, c⟩, ⟨d, e, k⟩ => ⟨fun u => if u < n then a u else d (u - n), fun u l => by dsimp only; split_ifs with i; /-> i : u < n  ⊢ Ub s (f u) (a u) -/ exacts [b u i, e _ (by omega)],
    by simpa +contextual [sum_range_add, -sum_ite_mem, sum_ite_of_true] using add_le_add c k⟩
lemma draw (j) (h : Avg s n f (n * r)) (p : 0 < n) (k : 2 * j ∉ s) : Ub ({2 * j} ∪ s) (fun d => f (randint d j n) d) r :=
  h.elim fun _ h => (Ub.bind f h.1 p k).le (by grw [h.2]; field_simp; /-> ⊢ r ≤ r -/ rfl)
end Avg

def hv (H : ℕ) : ℝ := (max H ((H - 1099511627776) * 1073741824) : ℕ) / 4096
lemma hv_nonneg : 0 ≤ hv G := by unfold hv; /-> ⊢ 0 ≤ ↑(max G ((G - 1099511627776) * 1073741824)) / 4096 -/ positivity
lemma hv_le : hv G ≤ 1 ↔ G ≤ 4096 := by rw [hv, div_le_one (by simp)]; norm_cast; /-> ⊢ max G ((G - 1099511627776) * 1073741824) ≤ 4096 ↔ G ≤ 4096 -/ omega
lemma hv_Mul : hv G * p / 1048576 ≤ hv (Numerics.Mul G p) := by
  unfold hv; field_simp; norm_cast; unfold Numerics.Mul
  --> ⊢ max G ((G - 1099511627776) * 1073741824) * p ≤ 1048576 * max (if G ≤ 1099511627776 then (1048575 + G * p) / 1048576 else Big (max (G - 1099511627776) 1025) p) (((if G ≤ 1099511627776 then (1048575 + G * p) / 1048576 else Big (max (G - 1099511627776) 1025) p) - 1099511627776) * 1073741824)
  split_ifs with h; /-> h : G ≤ 1099511627776  ⊢ … ≤ 1048576 * max ((1048575 + G * p) / 1048576) (((1048575 + G * p) / 1048576 - 1099511627776) * 1073741824) -/ · rw [max_eq_left (by omega)]; /-> ⊢ G * p ≤ 1048576 * max ((1048575 + G * p) / 1048576) (((1048575 + G * p) / 1048576 - 1099511627776) * 1073741824) -/ omega
  --> h : ¬G ≤ 1099511627776
  --> ⊢ … ≤ 1048576 * max (Big (max (G - 1099511627776) 1025) p) ((… - 1099511627776) * 1073741824)
  grw [show max G _ ≤ 1073741824 * max (G - 1099511627776) 1025 by omega, mul_assoc]
  --> ⊢ 1073741824 * (max (G - 1099511627776) 1025 * p) ≤ …
  generalize max _ 1025 = g
  --> g : ℕ  ⊢ 1073741824 * (g * p) ≤ 1048576 * max (Big g p) ((Big g p - 1099511627776) * 1073741824)
  rcases p with _ | p; /-> ⊢ 1073741824 * (g * 0) ≤ 1048576 * max (Big g 0) ((Big g 0 - 1099511627776) * 1073741824) -/ · simp
  --> ⊢ 1073741824 * (g * (p + 1)) ≤ 1048576 * max (Big g (p + 1)) ((Big g (p + 1) - 1099511627776) * 1073741824)
  unfold Big; split_ifs with k; rotate_left; omega; /-> k : ¬1099511627776 ≤ g;  h✝ : ¬1073741824 ≤ g * (p + 1)  ⊢ 1073741824 * (g * (p + 1)) ≤ 1048576 * max (g * (p + 1) * 1024) ((g * (p + 1) * 1024 - 1099511627776) * 1073741824) -/ omega
  --> k : 1099511627776 ≤ g
  --> ⊢ 1073741824 * (g * (p + 1)) ≤ 1048576 * max ((g / 1048576 + 1) * (p + 1) + 1099511627776) (((g / 1048576 + 1) * (p + 1) + 1099511627776 - 1099511627776) * 1073741824)
  have := Nat.mul_le_mul_right (p + 1) (show g ≤ 1048576 * (g / 1048576 + 1) by omega)
  --> this : g * (p + 1) ≤ 1048576 * (g / 1048576 + 1) * (p + 1)
  rw [mul_assoc] at this; /-> this : g * (p + 1) ≤ 1048576 * ((g / 1048576 + 1) * (p + 1)) -/ omega
lemma hv_Heavy : hv G * p / 1048576 ≤ hv (Heavy G p) ∨ 1048576 < p := by
  unfold Heavy; split; /-> h✝ : G = 4096  ⊢ hv G * ↑p / 1048576 ≤ hv 4096 ∨ 1048576 < p -/ · subst G; norm_num [hv, div_le_one]; /-> ⊢ p ≤ 1048576 ∨ 1048576 < p -/ omega
  --> h✝ : ¬G = 4096
  --> ⊢ hv G * ↑p / 1048576 ≤ hv (max (if G ≤ 1099511627776 then (1048575 + G * p) / 1048576 else Numerics.Mul (G + 0) (p + 0)) 4096) ∨ 1048576 < p
  refine .inl (hv_Mul.trans ?_)
  --> ⊢ hv (Numerics.Mul G p) ≤ …
  unfold hv; /-> ⊢ ↑(max (Numerics.Mul G p) ((Numerics.Mul G p - 1099511627776) * 1073741824)) / 4096 ≤ ↑(max … ((max (if G ≤ 1099511627776 then (1048575 + G * p) / 1048576 else Numerics.Mul (G + 0) (p + 0)) 4096 - 1099511627776) * 1073741824)) / 4096 -/ gcongr <;> split_ifs with h <;> simp [Numerics.Mul, h]
lemma one_Heavy : 1 ≤ hv (Heavy G p) := by
  rw [hv, one_le_div (by simp)]; norm_cast; unfold Heavy; /-> ⊢ 4096 ≤ max (if G = 4096 then 4096 else max (if G ≤ 1099511627776 then (1048575 + G * p) / 1048576 else Numerics.Mul (G + 0) (p + 0)) 4096) (((if G = 4096 then 4096 else max (if G ≤ 1099511627776 then (1048575 + G * p) / 1048576 else Numerics.Mul (G + 0) (p + 0)) 4096) - 1099511627776) * 1073741824) -/ split <;> omega

/-- The bound for a node of weight `h` and relative value `v`. -/
def gb (h v : ℝ) : ℝ := if h ≤ 1 then 1 - h * v else Real.exp (-(h * v))
lemma gb_le : gb h v ≤ Real.exp (-(h * v)) := by unfold gb; split; /-> h✝ : h ≤ 1  ⊢ 1 - h * v ≤ Real.exp (-(h * v)) -/ exacts [Real.one_sub_le_exp_neg _, le_rfl]
lemma gb_mono (a : h * v ≤ h' * v') (b : h ≤ 1 → h' ≤ 1) : gb h' v' ≤ gb h v := by
  rw [gb.eq_1 h]; split_ifs with c; /-> c : h ≤ 1  ⊢ gb h' v' ≤ 1 - h * v -/ · grw [gb, if_pos (b c), a]
  --> c : ¬h ≤ 1  ⊢ gb h' v' ≤ Real.exp (-(h * v))
  grw [gb_le, a]
lemma gb_mem (a : 0 ≤ h) (b : 0 ≤ v) (c : v ≤ 1) : 0 ≤ gb h v ∧ gb h v ≤ 1 :=
  ⟨by unfold gb; split; nlinarith; positivity, gb_le.trans (by simp; /-> ⊢ 0 ≤ h * v -/ positivity)⟩
lemma prob_eq : (min (min G 4294967296 * p) 4294967296 : ℕ) = 4294967296 * min (hv G * p / 1048576) 1 := by
  trans ((min (max G ((G - 1099511627776) * 1073741824) * p) 4294967296 : ℕ) : ℝ)
  --> ⊢ ↑(min (min G 4294967296 * p) 4294967296) = ↑(min (max G ((G - 1099511627776) * 1073741824) * p) 4294967296)
  · by_cases h : G ≤ 4294967296; /-> h : G ≤ 4294967296 -/ · rw [min_eq_left h, max_eq_left (by omega)]
    --> h : ¬G ≤ 4294967296
    rcases p with _ | p; /-> ⊢ ↑(min (min G 4294967296 * 0) 4294967296) = ↑(min (max G ((G - 1099511627776) * 1073741824) * 0) 4294967296) -/ · simp
    --> ⊢ ↑(min (min G 4294967296 * (p + 1)) 4294967296) = ↑(min (… * (p + 1)) 4294967296)
    rw [Nat.cast_inj, Nat.mul_succ, Nat.mul_succ]; /-> ⊢ min (min G 4294967296 * p + min G 4294967296) 4294967296 = min (… * p + max G ((G - 1099511627776) * 1073741824)) 4294967296 -/ omega
  --> ⊢ ↑(min (max G ((G - 1099511627776) * 1073741824) * p) 4294967296) = 4294967296 * min (hv G * ↑p / 1048576) 1
  rw [mul_min_of_nonneg _ _ (by simp), hv]; push_cast; /-> ⊢ min (max (↑G) (↑(G - 1099511627776) * 1073741824) * ↑p) 4294967296 = min (4294967296 * (max (↑G) (↑(G - 1099511627776) * 1073741824) / 4096 * ↑p / 1048576)) (4294967296 * 1) -/ ring_nf
lemma gb_child (l : p ≤ 1048576) (b : 0 ≤ v) : let h := hv G * p / 1048576; 1 - min h 1 * (1 - gb (hv (Heavy G p)) v) ≤ gb h v := by
  intro h
  --> h : ℝ  ⊢ 1 - min h 1 * (1 - gb (hv (Heavy G p)) v) ≤ gb h v
  by_cases c : h ≤ 1; swap
  --> c : ¬h ≤ 1
  · simpa [(not_le.1 c).le] using gb_mono (mul_le_mul_of_nonneg_right (hv_Heavy.resolve_right l.not_gt) b) c.elim
  --> c : h ≤ 1
  rcases p with _ | p; /-> l : 0 ≤ 1048576  ⊢ 1 - min h 1 * (1 - gb (hv (Heavy G 0)) v) ≤ gb h v -/ · simp [h, gb]
  --> l : p + 1 ≤ 1048576  ⊢ 1 - min h 1 * (1 - gb (hv (Heavy G (p + 1))) v) ≤ gb h v
  rw [← one_Heavy.antisymm (hv_le.2 ?_)]; /-> ⊢ 1 - min h 1 * (1 - gb 1 v) ≤ gb h v -/ · simp [gb, c]
  --> ⊢ Heavy G (p + 1) ≤ 4096
  unfold h hv at c; field_simp at c; norm_cast at c; grw [← le_max_left] at c
  --> c : G * (p + 1) ≤ 4096 * 1048576
  unfold Heavy; rw [Nat.mul_succ] at c ⊢; /-> c : G * p + G ≤ 4096 * 1048576  ⊢ (if G = 4096 then 4096 else max (if G ≤ 1099511627776 then (1048575 + (G * p + G)) / 1048576 else Numerics.Mul (G + 0) (p + 1 + 0)) 4096) ≤ 4096 -/ split_ifs <;> omega

abbrev Prog := Draw → ℕ → ℕ → ℕ
variable {ι : Type} {U : Finset ι} {W W0 W1 : ι → ℝ} {F F0 F1 : Prog}
def Gd (U : Finset ι) (n : ℕ) (F : Prog) (H : ℕ) (W : ι → ℝ) : Prop := ∃ v, 0 ≤ v ∧ v ≤ 1 ∧ ∑ i ∈ U, max (W i) 0 ≤ v ∧
  ∀ c, Avg (.Iio n) c (fun u d => ex (F d u c)) (c * gb (hv H) v)
lemma gd_of (h : ∀ i, 0 < W i → Gd U n F G W) : Gd U n F G W := by
  by_cases! k : ∃ i, 0 < W i; /-> k : ∃ i, 0 < W i -/ · exact k.elim h
  --> k : ∀ (i : ι), W i ≤ 0
  exact ⟨0, le_rfl, by simp, by simp [k], fun _ => ⟨1, fun _ _ => (Ub.const abs_one.le).mono fun _ => by simp [ex]; positivity, by simp [gb]⟩⟩
lemma Gd.mono (h : Gd U n F G W0) (l : n ≤ m) (k : ∀ i, 0 < W i → W i ≤ W0 i) : Gd U m F G W :=
  h.imp fun _ ⟨a, b, c, d⟩ => ⟨a, b, (sum_le_sum (by clear * - k; grind)).trans c, fun c => (d c).mono le_rfl (by simpa) (by simp)⟩
lemma Gd.waste (l : p ≤ 1048576) (k : ∀ i, W i ≤ p / 1048576 * W0 i) : Gd U n F (Numerics.Mul G p) W0 → Gd U n F G W
  | ⟨v, a, b, c, d⟩ => ⟨p / 1048576 * v, by positivity, by grw [l, b]; simp, by
      --> ⊢ ∑ i ∈ U, max (W i) 0 ≤ ↑p / 1048576 * v
      grw [← c, mul_sum]; /-> ⊢ ∑ i ∈ U, max (W i) 0 ≤ ∑ i ∈ U, ↑p / 1048576 * max (W0 i) 0 -/ exact sum_le_sum fun i _ => max_le (by grw [k, ← le_max_left]) (by positivity),
    fun c => (d c).mono (by
      --> ⊢ ↑c * gb (hv (Numerics.Mul G p)) v ≤ ↑c * gb (hv G) (↑p / 1048576 * v)
      gcongr; refine gb_mono (by grw [← hv_Mul]; push_cast; linarith) ?_
      --> ⊢ hv G ≤ 1 → hv (Numerics.Mul G p) ≤ 1
      have := Nat.mul_le_mul_left G l; simp only [hv_le, Numerics.Mul]; split <;> omega) subset_rfl (by simp)⟩
lemma Gd.mix {F : ℕ → Prog} {W : ℕ → ι → ℝ} (h : ∀ k, Gd U (6 * n) (F k) G (W k)) (p : 0 < m) (l : m = 1 ∨ G ≤ 4096) :
    Gd U (6 * n + 1) (fun d => F (randint d (3 * n) m) d) G fun i => (∑ k ∈ range m, max (W k i) 0) / m := by
  choose v a b c d using h
  --> v : ℕ → ℝ;  a : ∀ (k : ℕ), 0 ≤ v k;  b : ∀ (k : ℕ), v k ≤ 1
  --> c : ∀ (k : ℕ), ∑ i ∈ U, max (W k i) 0 ≤ v k
  --> d : ∀ (k c : ℕ), Avg (Set.Iio (6 * n)) c (fun u d => ex (F k d u c)) (↑c * gb (hv G) (v k))
  refine ⟨(∑ k ∈ range m, v k) / m, by grw [← a]; simp, by grw [b]; simp [p.ne'], ?_, fun K => ?_⟩
  --> ⊢ ∑ i ∈ U, max ((fun i => (∑ k ∈ range m, max (W k i) 0) / ↑m) i) 0 ≤ (∑ k ∈ range m, v k) / ↑m
  · grw [← c, sum_comm, sum_div]; /-> ⊢ … ≤ ∑ i ∈ U, (∑ x ∈ range m, max (W x i) 0) / ↑m -/ exact sum_le_sum fun _ _ => max_le le_rfl (by positivity)
  --> K : ℕ
  --> ⊢ Avg (Set.Iio (6 * n + 1)) K (fun u d => ex (… d u K)) (↑K * gb (hv G) ((∑ k ∈ range m, v k) / ↑m))
  choose ρ e k using (d · K)
  --> ρ : ℕ → ℕ → ℝ;  e : ∀ (x u : ℕ), u < K → Ub (Set.Iio (6 * n)) ((fun u d => ex (F x d u K)) u) (ρ x u)
  --> k : ∀ (x : ℕ), ∑ u ∈ range K, ρ x u ≤ ↑K * gb (hv G) (v x)
  refine ⟨_, fun u l => (Ub.bind (j := 3 * n) _ (fun k _ => e k u l) p (by simp; omega)).sub (by intro; simp; omega), ?_⟩
  --> ⊢ ∑ u ∈ range K, (∑ k ∈ range m, ρ k u) / ↑m ≤ ↑K * gb (hv G) ((∑ k ∈ range m, v k) / ↑m)
  grw [← sum_div, sum_comm, k]
  --> ⊢ (∑ y ∈ range m, ↑K * gb (hv G) (v y)) / ↑m ≤ ↑K * gb (hv G) ((∑ k ∈ range m, v k) / ↑m)
  rcases l with l | l <;> simp [l, gb, hv_le, ← mul_sum]; field_simp; /-> l : G ≤ 4096  ⊢ ↑K * (↑m - hv G * ∑ i ∈ range m, v i) ≤ ↑K * (↑m - hv G * ∑ i ∈ range m, v i) -/ rfl

lemma Ceil_spec {s} {x : ℝ} : Ceil x n s ≤ n ∧ (x ≤ n → x ≤ Ceil x n s) := by fun_induction Ceil <;> grind
lemma ex_Cost {x : ℝ} (l : 3e-4 ≤ x) : ex (Cost x) ≤ x := by
  have p : 0 < x := by linarith
  rw [ex, ← Real.le_log_iff_exp_le p, Cost, max_eq_left (by linarith)]
  --> ⊢ -(↑(Ceil (0.5 - 281474976710656 * Real.log x) 1152921504606846976 576460752303423488) / 2 ^ 48) ≤ Real.log x
  grw [← Ceil_spec.2 (by grw [← Real.one_sub_inv_le_log_of_pos p, ← l]; norm_num)]; /-> ⊢ -((0.5 - 281474976710656 * Real.log x) / 2 ^ 48) ≤ Real.log x -/ linarith

lemma ex_Mid : ex (Mid n m) ≤ (ex n + ex m) / 2 := by
  have a n : ex n ≤ 1 := by simp [ex]; /-> ⊢ 0 ≤ ↑n / 2 ^ 48 -/ positivity
  have p := @ex_pos n; have q := @ex_pos m
  --> p : 0 < ex n;  q : 0 < ex m
  unfold Mid; split_ifs with e l; /-> e : n + m = 0  ⊢ ex 0 ≤ (ex n + ex m) / 2 -/ · simp at e; /-> e : n = 0 ∧ m = 0 -/ simp [e]
  --> e : ¬n + m = 0;  l : 281474976710656 < n + m  ⊢ ex (n + m) ≤ (ex n + ex m) / 2
  · rw [ex_add]; /-> ⊢ ex n * ex m ≤ (ex n + ex m) / 2 -/ nlinarith [a n, a m]
  --> e : ¬n + m = 0;  l : ¬281474976710656 < n + m
  --> ⊢ ex (Cost ((Real.exp (-(↑n / 281474976710656)) + Real.exp (-(↑m / 281474976710656))) / 2)) ≤ (ex n + ex m) / 2
  refine (ex_Cost ?_).trans (by norm_num [ex])
  --> ⊢ 3e-4 ≤ (Real.exp (-(↑n / 281474976710656)) + Real.exp (-(↑m / 281474976710656))) / 2
  grw [← Real.add_one_le_exp, ← Real.add_one_le_exp]; rify at l; /-> l : ¬281474976710656 < ↑n + ↑m  ⊢ 3e-4 ≤ (-(↑n / 281474976710656) + 1 + (-(↑m / 281474976710656) + 1)) / 2 -/ linarith
def Twice (n : ℕ) (F : Prog) : Prog := fun d u K => Mid (F (part d (3 * n)) (randint d (3 * n + 1) 9223372036854775808) 9223372036854775808) (F d u K)
lemma Gd.twice (h : Gd U (6 * n) F G W) : Gd U (6 * n + 6) (Twice n F) G W := h.imp fun v ⟨a, b, c, e⟩ => ⟨a, b, c, fun K => by
  --> ⊢ Avg (Set.Iio (6 * n + 6)) K (fun u d => ex (Twice n F d u K)) (↑K * gb (hv G) v)
  have b := (((e 9223372036854775808).imp (s' := {6 * n + 1}) 1 (by simp) fun u _ r h => ((h.part (3 * n)).sub (by simp; omega)).le (by simp)).mono
    (one_mul _).le subset_rfl fun _ _ _ => rfl).draw (3 * n + 1) (by simp) (by simp; /-> ⊢ ¬2 * (3 * n + 1) = 6 * n + 1 -/ omega)
  --> b : Ub ({2 * (3 * n + 1)} ∪ {6 * n + 1}) (fun d => ex (F (part d (3 * n)) (randint d (3 * n + 1) 9223372036854775808) 9223372036854775808)) (gb (hv G) v)
  obtain ⟨ρ, p, q⟩ := e K
  --> ρ : ℕ → ℝ;  p : ∀ u < K, Ub (Set.Iio (6 * n)) ((fun u d => ex (F d u K)) u) (ρ u)
  --> q : ∑ u ∈ range K, ρ u ≤ ↑K * gb (hv G) v
  refine ⟨_, fun u l => (((Ub.const (s := ∅) (a := 2⁻¹) le_rfl).mul ((b.sub (t := .Iio (6 * n + 6)) (by intro; simp; omega)).add
    ((p u l).sub (by simp))) (by simp)).sub (by simp)).mono fun d => by grw [abs_ex, Twice, ex_Mid, ← le_abs_self, inv_mul_eq_div], ?_⟩
  --> ⊢ ∑ u ∈ range K, |2⁻¹| * (gb (hv G) v + ρ u) ≤ ↑K * gb (hv G) v
  simp [← mul_sum, sum_add_distrib]; /-> ⊢ 2⁻¹ * (↑K * gb (hv G) v + ∑ x ∈ range K, ρ x) ≤ ↑K * gb (hv G) v -/ linarith⟩

def Step (n : ℕ) (F0 F1 : Prog) (p0 p1 G : ℕ) : Prog := fun d u K =>
  let A := min (min G 4294967296 * p0) 4294967296; let B := 4294967296 - min G 4294967296 * p1; let k0 := K / 4294967296
  let U := if u < 4294967296 * k0 then u else randint d (3 * n + 2) 9223372036854775808
  let k := if u < 4294967296 * k0 then k0 else 2147483648
  Plus (if U < k * B then 0 else if U < k * A then F1 (part d (3 * n)) (randint d (3 * n + 1) 9223372036854775808) 9223372036854775808
    else F1 d (U - k * max A B) (k * (4294967296 - max A B)))
    (if U < k * A then F0 d (if U < k * B then U else U - k * B) (k * if U < k * B then min A B else A - B) else 0)
def lo0 (p0 p1 G K : ℕ) := K / 4294967296 * min (min (min G 4294967296 * p0) 4294967296) (4294967296 - min G 4294967296 * p1)
lemma Plus_eq : Plus n m = n + m := by unfold Plus; /-> ⊢ (if m = 0 then n else n + m) = n + m -/ grind
lemma Step_lo {d u K} (h : u < lo0 p0 p1 G K) : Step n F0 F1 p0 p1 G d u K = F0 d u (lo0 p0 p1 G K) := by
  have a : u < 4294967296 * (K / 4294967296) := h.trans_le (by grw [lo0, mul_comm, min_le_right, Nat.sub_le])
  rw [lo0, mul_min, lt_min_iff] at h
  --> h : u < K / 4294967296 * min (min G 4294967296 * p0) 4294967296 ∧ u < K / 4294967296 * (4294967296 - min G 4294967296 * p1)
  simp only [Step, a, h, if_true, Plus_eq, zero_add, lo0]

theorem Gd.step (h0 : Gd U (6 * n) F0 (Heavy G p0) W0) (h1 : Gd U (6 * n + 1) F1 (Heavy G p1) W1) (h : Gd U (6 * n + 6) F (Heavy G p0) W0)
    (hW : ∀ i, 0 < W i → p0 + p1 ≤ 1048576 ∧ W i * 1048576 ≤ p0 * max (W0 i) 0 + p1 * max (W1 i) 0) :
    Gd U (6 * n + 6) (fun d u K => if u < lo0 p0 p1 G K then F d u (lo0 p0 p1 G K) else Step n F0 F1 p0 p1 G d u K) G W := by
  have low {n F H W} (h : Gd U n F H W) : let v := ind (p0 + p1 ≤ 1048576) * ∑ i ∈ U, max (W i) 0
      0 ≤ v ∧ v ≤ 1 ∧ ∀ c, Avg (.Iio n) c (fun u d => ex (F d u c)) (c * gb (hv H) v) := by
    obtain ⟨v, a, b, c, d⟩ := h
    --> h : Gd U (6 * n✝ + 6) F✝ (Heavy G p0) W0;  v : ℝ;  a : 0 ≤ v;  b : v ≤ 1
    --> c : ∑ i ∈ U, max (W i) 0 ≤ v
    --> d : ∀ (c : ℕ), Avg (Set.Iio n) c (fun u d => ex (F d u c)) (↑c * gb (hv H) v)
    intro w; have l : w ≤ v := by unfold w; /-> w : ℝ  ⊢ ind (p0 + p1 ≤ 1048576) * ∑ i ∈ U, max (W i) 0 ≤ v -/ grw [c, ind_le_one, one_mul]
    --> w : ℝ  ⊢ 0 ≤ w ∧ w ≤ 1 ∧ ∀ (c : ℕ), Avg (Set.Iio n) c (fun u d => ex (F d u c)) (↑c * gb (hv H) w)
    exact ⟨by positivity, l.trans b, fun c => (d c).mono (by gcongr; exact gb_mono (mul_le_mul_of_nonneg_left l hv_nonneg) id) subset_rfl (by simp)⟩
  replace h := (low h).2.2
  --> h : ∀ (c : ℕ), Avg (Set.Iio (6 * n + 6)) c (fun u d => ex (F d u c)) (↑c * gb (hv (Heavy G p0)) (ind (p0 + p1 ≤ 1048576) * ∑ i ∈ U, max (W0 i) 0))
  obtain ⟨a0, b0, c0⟩ := low h0; obtain ⟨a1, b1, c1⟩ := low h1; clear low h0 h1
  --> a0 : 0 ≤ ind (p0 + p1 ≤ 1048576) * ∑ i ∈ U, max (W0 i) 0
  --> b0 : ind (p0 + p1 ≤ 1048576) * ∑ i ∈ U, max (W0 i) 0 ≤ 1
  --> c0 : ∀ (c : ℕ), Avg (Set.Iio (6 * n)) c (fun u d => ex (F0 d u c)) (↑c * gb (hv (Heavy G p0)) (ind (p0 + p1 ≤ 1048576) * ∑ i ∈ U, max (W0 i) 0))
  --> a1 : 0 ≤ ind (p0 + p1 ≤ 1048576) * ∑ i ∈ U, max (W1 i) 0
  --> b1 : ind (p0 + p1 ≤ 1048576) * ∑ i ∈ U, max (W1 i) 0 ≤ 1
  --> c1 : ∀ (c : ℕ), Avg (Set.Iio (6 * n + 1)) c (fun u d => ex (F1 d u c)) (↑c * gb (hv (Heavy G p1)) (ind (p0 + p1 ≤ 1048576) * ∑ i ∈ U, max (W1 i) 0))
  set v0 := _ * ∑ i ∈ U, max (W0 i) 0; set v1 := _ * ∑ i ∈ U, max (W1 i) 0
  have z : p0 + p1 ≤ 1048576 ∨ v0 = 0 ∧ v1 = 0 := or_iff_not_imp_left.2 fun h => by simp only [v0, v1, ind_neg h, zero_mul, and_self]
  refine ⟨(p0 * v0 + p1 * v1) / 1048576, by positivity, ?_, ?_, fun K => ?_⟩
  --> ⊢ (↑p0 * v0 + ↑p1 * v1) / 1048576 ≤ 1
  · rcases z with z | z; grw [b0, b1]; rify at z; linarith; /-> z : v0 = 0 ∧ v1 = 0 -/ simp [z]
  --> ⊢ ∑ i ∈ U, max (W i) 0 ≤ (↑p0 * v0 + ↑p1 * v1) / 1048576
  · simp only [v0, v1, mul_sum, ← sum_add_distrib, sum_div]
    --> ⊢ ∑ i ∈ U, max (W i) 0 ≤ ∑ i ∈ U, (↑p0 * (ind (p0 + p1 ≤ 1048576) * max (W0 i) 0) + ↑p1 * (ind (p0 + p1 ≤ 1048576) * max (W1 i) 0)) / 1048576
    refine sum_le_sum fun i _ => ?_
    --> i : ι;  x✝ : i ∈ U  ⊢ max (W i) 0 ≤ …
    rcases le_or_gt (W i) 0 with l | l; /-> l : W i ≤ 0 -/ · rw [max_eq_right l]; /-> ⊢ 0 ≤ (↑p0 * (ind (p0 + p1 ≤ 1048576) * max (W0 i) 0) + ↑p1 * (ind (p0 + p1 ≤ 1048576) * max (W1 i) 0)) / 1048576 -/ positivity
    --> l : 0 < W i
    rw [max_eq_left l.le, ind_pos (hW i l).1]; /-> ⊢ W i ≤ (↑p0 * (1 * max (W0 i) 0) + ↑p1 * (1 * max (W1 i) 0)) / 1048576 -/ linarith [(hW i l).2]
  --> K : ℕ
  --> ⊢ Avg (Set.Iio (6 * n + 6)) K (fun u d => ex (… d u K)) (↑K * gb (hv G) ((↑p0 * v0 + ↑p1 * v1) / 1048576))
  clear_value v0 v1; clear hW
  have m0 := gb_mem (@hv_nonneg (Heavy G p0)) a0 b0; have m1 := gb_mem (@hv_nonneg (Heavy G p1)) a1 b1
  --> m0 : 0 ≤ gb (hv (Heavy G p0)) v0 ∧ gb (hv (Heavy G p0)) v0 ≤ 1
  --> m1 : 0 ≤ gb (hv (Heavy G p1)) v1 ∧ gb (hv (Heavy G p1)) v1 ≤ 1
  have e0 := @prob_eq G p0; have e1 := @prob_eq G p1
  --> e0 : ↑(min (min G 4294967296 * p0) 4294967296) = 4294967296 * min (hv G * ↑p0 / 1048576) 1
  --> e1 : ↑(min (min G 4294967296 * p1) 4294967296) = 4294967296 * min (hv G * ↑p1 / 1048576) 1
  have g0 := (@gb_child v0 G p0 · a0); have g1 := (@gb_child v1 G p1 · a1)
  --> g0 : p0 ≤ 1048576 → have h := hv G * ↑p0 / 1048576; 1 - min h 1 * (1 - gb (hv (Heavy G p0)) v0) ≤ gb h v0
  --> g1 : p1 ≤ 1048576 → have h := hv G * ↑p1 / 1048576; 1 - min h 1 * (1 - gb (hv (Heavy G p1)) v1) ≤ gb h v1
  simp only [Step, lo0, Plus_eq] at g0 g1 ⊢
  --> g0 : p0 ≤ 1048576 → 1 - min (hv G * ↑p0 / 1048576) 1 * (1 - gb (hv (Heavy G p0)) v0) ≤ gb (hv G * ↑p0 / 1048576) v0
  --> g1 : p1 ≤ 1048576 → 1 - min (hv G * ↑p1 / 1048576) 1 * (1 - gb (hv (Heavy G p1)) v1) ≤ gb (hv G * ↑p1 / 1048576) v1
  --> ⊢ (long)
  rw [← tsub_min, min_comm 4294967296]
  generalize hA : min (_ * p0) 4294967296 = A, hB : min (_ * p1) 4294967296 = B, gb (hv _) v0 = r0, gb (hv _) v1 = r1 at *
  --> A B : ℕ;  r0 r1 : ℝ;  hA : min (min G 4294967296 * p0) 4294967296 = A
  --> hB : min (min G 4294967296 * p1) 4294967296 = B
  --> h : ∀ (c : ℕ), Avg (Set.Iio (6 * n + 6)) c (fun u d => ex (F d u c)) (↑c * r0)
  --> c0 : ∀ (c : ℕ), Avg (Set.Iio (6 * n)) c (fun u d => ex (F0 d u c)) (↑c * r0)
  --> c1 : ∀ (c : ℕ), Avg (Set.Iio (6 * n + 1)) c (fun u d => ex (F1 d u c)) (↑c * r1)
  --> m0 : 0 ≤ r0 ∧ r0 ≤ 1;  m1 : 0 ≤ r1 ∧ r1 ≤ 1;  e0 : ↑A = 4294967296 * min (hv G * ↑p0 / 1048576) 1
  --> e1 : ↑B = 4294967296 * min (hv G * ↑p1 / 1048576) 1
  --> g0 : p0 ≤ 1048576 → 1 - min (hv G * ↑p0 / 1048576) 1 * (1 - r0) ≤ gb (hv G * ↑p0 / 1048576) v0
  --> g1 : p1 ≤ 1048576 → 1 - min (hv G * ↑p1 / 1048576) 1 * (1 - r1) ≤ gb (hv G * ↑p1 / 1048576) v1
  --> ⊢ (long)
  obtain ⟨x, w, y, t, e, hx⟩ : ∃ x w y t, x + w + y + t = 4294967296 ∧ A = x + w ∧ B = w + t ∧ (w = 0 ∨ y = 0) :=
    ⟨A - (A + B - 4294967296), A + B - 4294967296, 4294967296 - (A + B), B - (A + B - 4294967296), by omega⟩
  clear hA hB; obtain ⟨rfl, rfl, o⟩ := hx
  --> e0 : ↑(x + w) = 4294967296 * min (hv G * ↑p0 / 1048576) 1;  o : w = 0 ∨ y = 0
  --> e1 : ↑(w + t) = 4294967296 * min (hv G * ↑p1 / 1048576) 1  ⊢ (long)
  set R := gb (hv G) _
  have key : x * r0 + w * (r1 * r0) + y + t * r1 ≤ 4294967296 * R := by
    rify at e e0 e1
    --> e : ↑x + ↑w + ↑y + ↑t = 4294967296;  e0 : ↑x + ↑w = 4294967296 * min (hv G * ↑p0 / 1048576) 1
    --> e1 : ↑w + ↑t = 4294967296 * min (hv G * ↑p1 / 1048576) 1
    rcases z with z | ⟨rfl, rfl⟩; swap; /-> a0 : 0 ≤ 0;  b0 : 0 ≤ 1;  g0 : p0 ≤ 1048576 → 1 - min (hv G * ↑p0 / 1048576) 1 * (1 - r0) ≤ gb (hv G * ↑p0 / 1048576) 0;  a1 : 0 ≤ 0;  b1 : 0 ≤ 1;  g1 : p1 ≤ 1048576 → 1 - min (hv G * ↑p1 / 1048576) 1 * (1 - r1) ≤ gb (hv G * ↑p1 / 1048576) 0 -/ · grw [m0.2, m1.2]; simp [R, gb, e]; /-> ⊢ 0 ≤ r1 -/ exact m1.1
    --> z : p0 + p1 ≤ 1048576
    specialize g0 (by omega); specialize g1 (by omega)
    --> g0 : 1 - min (hv G * ↑p0 / 1048576) 1 * (1 - r0) ≤ gb (hv G * ↑p0 / 1048576) v0
    --> g1 : 1 - min (hv G * ↑p1 / 1048576) 1 * (1 - r1) ≤ gb (hv G * ↑p1 / 1048576) v1
    have n0 := @hv_nonneg G
    --> n0 : 0 ≤ hv G
    set h0 := hv G * p0 / 1048576; set h1 := hv G * p1 / 1048576
    have : 0 ≤ h0 ∧ 0 ≤ h1 ∧ h0 + h1 ≤ hv G := ⟨by positivity, by positivity, by rify at z; unfold h0 h1; /-> z : ↑p0 + ↑p1 ≤ 1048576  ⊢ hv G * ↑p0 / 1048576 + hv G * ↑p1 / 1048576 ≤ hv G -/ nlinarith only [z, n0]⟩
    simp only [R, gb.eq_1 (hv G), show hv G * ((p0 * v0 + p1 * v1) / 1048576) = h0 * v0 + h1 * v1 by unfold h0 h1; /-> ⊢ hv G * ((↑p0 * v0 + ↑p1 * v1) / 1048576) = hv G * ↑p0 / 1048576 * v0 + hv G * ↑p1 / 1048576 * v1 -/ ring]
    --> ⊢ … ≤ 4294967296 * if hv G ≤ 1 then 1 - (h0 * v0 + h1 * v1) else Real.exp (-(h0 * v0 + h1 * v1))
    clear_value h0 h1
    have q : w - y = 4294967296 * (min h0 1 + min h1 1 - 1) := by linarith
    trans 4294967296 * (1 - min h0 1 * (1 - r0) - min h1 1 * (1 - r1)) + w * ((1 - r0) * (1 - r1))
    --> ⊢ … ≤ 4294967296 * (1 - min h0 1 * (1 - r0) - min h1 1 * (1 - r1)) + ↑w * ((1 - r0) * (1 - r1))
    · linear_combination e - (1 - r0) * e0 - (1 - r1) * e1
    --> ⊢ 4294967296 * (1 - min h0 1 * (1 - r0) - min h1 1 * (1 - r1)) + ↑w * ((1 - r0) * (1 - r1)) ≤ …
    have pp : 0 ≤ (1 - r0) * (1 - r1) := mul_nonneg (by linarith) (by linarith)
    have l0 := min_le_right h0 1; have l1 := min_le_right h1 1
    --> l0 : min h0 1 ≤ 1;  l1 : min h1 1 ≤ 1
    split_ifs with c
    --> c : hv G ≤ 1  ⊢ … ≤ 4294967296 * (1 - (h0 * v0 + h1 * v1))
    · rw [gb, if_pos (by linarith)] at g0 g1
      --> g0 : 1 - min h0 1 * (1 - r0) ≤ 1 - h0 * v0;  g1 : 1 - min h1 1 * (1 - r1) ≤ 1 - h1 * v1
      grw [show (w : ℝ) ≤ 0 by rcases o with rfl | rfl <;> push_cast at q ⊢ <;> linarith [min_le_left h0 1, min_le_left h1 1]]; /-> ⊢ … + 0 * ((1 - r0) * (1 - r1)) ≤ … -/ linarith
    --> c : ¬hv G ≤ 1  ⊢ … ≤ 4294967296 * Real.exp (-(h0 * v0 + h1 * v1))
    have n0 := le_min this.1 zero_le_one; have n1 := le_min this.2.1 zero_le_one
    --> n0 : 0 ≤ min h0 1;  n1 : 0 ≤ min h1 1
    grw [neg_add, Real.exp_add, ← mul_le_mul (g0.trans gb_le) (g1.trans gb_le) (by nlinarith only [n1, l1, m1.1]) (by positivity),
      show w ≤ 4294967296 * (min h0 1 * min h1 1) by rcases o with rfl | rfl <;> push_cast at q ⊢ <;> nlinarith only [q, l0, l1, n0, n1]]
    --> ⊢ … + 4294967296 * (min h0 1 * min h1 1) * ((1 - r0) * (1 - r1)) ≤ 4294967296 * ((1 - min h0 1 * (1 - r0)) * (1 - min h1 1 * (1 - r1)))
    linarith
  clear_value R; clear g0 g1 e0 e1 z
  simp only [show 4294967296 - (w + t) = x + y by omega, show min (x + w) (x + y) = x by omega, show max (x + w) (x + y) = x + w + y by omega,
    show 4294967296 - (x + w + y) = t by omega, show x + w - (x + y) = w by omega]
  have b := (((c1 9223372036854775808).imp (s' := {6 * n + 1}) 1 (by simp) fun u _ r h => ((h.part (3 * n)).sub (by simp; omega)).le (by simp)).mono
    (one_mul _).le subset_rfl fun _ _ _ => rfl).draw (3 * n + 1) (by simp) (by simp; omega)
  --> b : Ub ({2 * (3 * n + 1)} ∪ {6 * n + 1}) (fun d => ex (F1 (part d (3 * n)) (randint d (3 * n + 1) 9223372036854775808) 9223372036854775808)) r1
  --> ⊢ (long)
  have all (k : ℕ) {N F} (l : 6 * n + 3 ≤ N) (h : Avg (.Iio N) (k * x) F ((k * x : ℕ) * r0)) :=
    (((h.cat ((c0 (k * w)).imp r1 m1.1 fun u _ r h => (b.mul h (by simp; omega)).sub (by intro; simp; omega))).cat ((Ub.const abs_one.le).avg (k * y))).cat
      ((c1 (k * t)).mono le_rfl (by simp; omega) fun _ _ _ => rfl)).mono (r' := (4294967296 * k : ℕ) * R)
      (by push_cast; nlinarith only [key, k.cast_nonneg (α := ℝ)]) subset_rfl fun _ _ _ => rfl
  simp only [show ∀ k, k * x + k * w + k * y + k * t = 4294967296 * k by intro; rw [← e]; ring] at all
  have := (all (K / 4294967296) (by simp) (h _)).cat ((((all 2147483648 le_rfl ((c0 _).mono le_rfl (by simp) fun _ _ _ => rfl)).draw (3 * n + 2)
    (by simp) (by simp; omega)).sub (by intro; simp; omega)).avg (K % 4294967296))
  rw [← add_mul, ← Nat.cast_add, Nat.div_add_mod] at this
  refine this.mono le_rfl subset_rfl fun u _ d => ?_
  --> u : ℕ;  x✝ : u < K;  d : Draw  ⊢ (long)
  clear * - e o
  generalize K / 4294967296 = k
  --> k : ℕ  ⊢ (long)
  replace e : k * x + k * w + k * y + k * t = 4294967296 * k := by rw [← e]; /-> ⊢ k * x + k * w + k * y + k * t = (x + w + y + t) * k -/ ring
  simp only [ite_apply, mul_add, Nat.reduceMul]
  generalize randint d (3 * n + 2) _ = v
  --> v : ℕ  ⊢ (long)
  by_cases c : u < 4294967296 * k <;> rcases o with rfl | rfl <;> simp only [c, if_true, if_false, mul_zero, add_zero] <;>
    split_ifs <;> first | omega | simp [ex_add]

lemma Gd.step0 (h0 : Gd U (6 * n) F0 (Heavy G p0) W0) (h1 : Gd U (6 * n + 1) F1 (Heavy G p1) W1)
    (hW : ∀ i, 0 < W i → p0 + p1 ≤ 1048576 ∧ W i * 1048576 ≤ p0 * max (W0 i) 0 + p1 * max (W1 i) 0) : Gd U (6 * n + 6) (Step n F0 F1 p0 p1 G) G W := by
  simpa only [ite_eq_right_iff.2 fun h => (Step_lo h).symm] using h0.step h1 (h0.mono (by simp) fun _ _ => le_rfl) hW

end
end CS

end

section -- S.Tab


open Finset Numerics Chance
namespace CS
noncomputable section
set_option maxHeartbeats 500000
structure St where (pl xa xb ya yb f j : ℕ) (h : ℕ → ℕ)
abbrev St.z (σ : St) := σ.pl / 2048
variable {S : Finset ℕ} {h g : ℕ → ℕ} {p q i j k n o t c e s z : ℕ} {b b' : ℕ → Bool} {l W : List ℕ}

def hor (b : ℕ → Bool) : List ℕ → ℕ | [] => 0 | o :: l => (b o).toNat + 2 * hor b l
lemma hor_dm (h : n % 2 = 0) : hor b (o :: l) / n = hor b l / (n / 2) ∧ hor b (o :: l) % n = (b o).toNat + 2 * (hor b l % (n / 2)) := by
  obtain ⟨n, rfl⟩ := Nat.dvd_of_mod_eq_zero h
  --> h : 2 * n % 2 = 0
  --> ⊢ hor b (o :: l) / (2 * n) = hor b l / (2 * n / 2) ∧ hor b (o :: l) % (2 * n) = (b o).toNat + 2 * (hor b l % (2 * n / 2))
  rw [hor, Nat.mod_mul, ← Nat.div_div_eq_div_mul]; /-> ⊢ ((b o).toNat + 2 * hor b l) / 2 / n = hor b l / (2 * n / 2) ∧ ((b o).toNat + 2 * hor b l) % 2 + 2 * (((b o).toNat + 2 * hor b l) / 2 % n) = … -/ cases b o <;> simp [Nat.add_mul_div_left]
lemma hor_mul : n * hor b (o :: l) = (if b o then n else 0) + 2 * n * hor b l := by rw [hor]; /-> ⊢ n * ((b o).toNat + 2 * hor b l) = (if b o = true then n else 0) + 2 * n * hor b l -/ cases b o <;> simp <;> ring
lemma hor_lt (b l) : hor b l < 2 ^ l.length := by fun_induction hor <;> grind [Bool.toNat_le]
lemma hor_zero : hor b l = 0 ↔ ∀ o ∈ l, b o = false := by induction l <;> simp [hor, *]
lemma hor_congr (h : ∀ o ∈ l, b o = b' o) : hor b l = hor b' l := by induction l <;> simp_all [hor]
def win (W : List ℕ) (S : Finset ℕ) (s : ℕ) := hor (s - · ∈ S) W
abbrev Ofs (o : ℕ) := o ≤ 4228 ∧ (o + 132) % 2048 ≤ 264 ∧ (o + 4) % 64 ≤ 8
lemma margin (f : Fr (s - o)) (h : Ofs o) : s / 2048 = (s - o) / 2048 + (o + 1024) / 2048 ∧ s % 64 < 63 ∧ s - o < 61440 ∧ o < s := by
  unfold Fr Ofs at *; obtain ⟨s, rfl⟩ := exists_add_of_le (by omega : o ≤ s); simp only [Nat.add_sub_cancel_left] at *; /-> h : o ≤ 4228 ∧ (o + 132) % 2048 ≤ 264 ∧ (o + 4) % 64 ≤ 8;  f : (6144 ≤ s ∧ 4 ≤ s % 64) ∧ s % 64 < 59 ∧ 2 ≤ s / 64 % 32 ∧ s / 64 % 32 < 30 ∧ s < 61440  ⊢ (o + s) / 2048 = s / 2048 + (o + 1024) / 2048 ∧ (o + s) % 64 < 63 ∧ s < 61440 ∧ o < o + s -/ omega

def Scan (op : ℕ → ℕ → ℕ) (z B : ℕ) (tb : ℕ → ℕ) (F : ℕ → F13 ℕ) := ∀ p h k, ap (F p) h k =
  let o := (65536 - p) % 65536; let f i := op (tb (h (k + i) % 65536 + o))
  [0, 1, 2, 3, 4, 5, 6, 7, 8, 9].foldr f (if h (k + 10) % 65536 + o < B then z else [10, 11, 12, 13, 14, 15, 16, 17].foldr f
    (if h k < 65536 ∨ h k / 65536 % 65536 + o < B then z else ap (F p) (h · / 65536) k))
lemma Scan.ind {op B tb F} (e : Scan op z B tb F) (H : Hist h g S) (l : 6144 ≤ p ∧ 60000 < B) (P : ℕ → ℕ → Prop)
    (a : ∀ k r, P (k + 1) r → P k (op (tb (g k + (65536 - p))) r)) (b : ∀ k, g k + (65536 - p) < B → P k z) (k) : P k (ap (F p) h k) := by
  induction k using down #S with | _ k ih => ?_
  --> ih : k < #S → P (k + 18) (ap (F p) h (k + 18))
  rw [e]; simp only [List.foldr, H.md, H.dv, show (65536 - p) % 65536 = 65536 - p by omega]
  iterate 10 apply a
  split; /-> h✝ : g (k + 10) + (65536 - p) < B  ⊢ P (k + 1 + 1 + 1 + 1 + 1 + 1 + 1 + 1 + 1 + 1) z -/ · exact b _ ‹_›
  --> h✝ : ¬g (k + 10) + (65536 - p) < B  ⊢ (long)
  iterate 8 apply a
  --> ⊢ P (k + 1 + 1 + 1 + 1 + 1 + 1 + 1 + 1 + 1 + 1 + 1 + 1 + 1 + 1 + 1 + 1 + 1 + 1) (if h k < 65536 ∨ g (k + 18) + (65536 - p) < B then z else ap (F p) (fun x => h (x + 18)) k)
  have := H.g0 (i := k + 10); have := H.dv k; have := H.md (k + 18)
  --> this✝¹ : #S ≤ k + 10 → g (k + 10) = 0;  this✝ : h k / 65536 = h (k + 18)
  --> this : h (k + 18) % 65536 = g (k + 18)
  split; /-> h✝ : h k < 65536 ∨ g (k + 18) + (65536 - p) < B  ⊢ P (k + 1 + 1 + 1 + 1 + 1 + 1 + 1 + 1 + 1 + 1 + 1 + 1 + 1 + 1 + 1 + 1 + 1 + 1) z -/ exacts [b (k + 18) (by omega), ih (by omega)]

def Tel (W : List ℕ) (c : ℕ) (mn : ℕ → ℕ → ℕ) (ps : ℕ → ℕ → ℕ → ℕ) := (∀ z, 30 ≤ z + c → ps z 0 0 = mn z 0) ∧
  ∀ S a N, (∀ q ∈ S, Fr q ∧ a ≤ q) → 30 ≤ a / 2048 + c ∧ a ≤ N ∧ 65536 ≤ N →
    ∑ s ∈ Ico a N, ps (s / 2048) (win W S s) (decide (s ∈ S)).toNat = ∑ s ∈ Ico a N, mn (s / 2048) (win W S s)
lemma Tel.add {m p n q} (a : Tel W c m p) (b : Tel W c n q) : Tel W c (fun z w => m z w + n z w) fun z w x => p z w x + q z w x :=
  ⟨by simp +contextual [a.1, b.1], fun S x N f l => by simp only [sum_add_distrib, a.2 S x N f l, b.2 S x N f l]⟩
lemma tsub_tsub_eq_add_tsub_of_le (h : t ≤ o) : s - (o - t) = s + t - o := by omega
lemma tel (mn pl : ℕ → ℕ → ℕ) (t d o n k : ℕ) (m : List ℕ) (e : ∀ (z : ℕ) (b : ℕ → Bool), mn z (hor b W) = PD (o + n * (32 - z) + hor b m) ∧
    pl z (hor b W) + (b 0).toNat * k = o + n * (32 - (z + d)) + hor (fun o => b (o - t)) m) (hz : ∀ k < c + 3, PD (o + n * k) = q)
    (hd : ∀ o ∈ m, t ≤ o ∧ Ofs o ∧ Ofs (o - t) ∧ (o + 1024) / 2048 = (o - t + 1024) / 2048 + d := by decide) :
    Tel W c mn fun z w x => PD (pl z w + x * k) := by
  refine ⟨fun z l => ?_, fun S a N f l => ?_⟩
  --> z : ℕ;  l : 30 ≤ z + c  ⊢ (fun z w x => PD (pl z w + x * k)) z 0 0 = mn z 0
  · have := e z fun _ => false
    --> this : mn z (hor (fun x => false) W) = PD (o + n * (32 - z) + hor (fun x => false) m) ∧ pl z (hor (fun x => false) W) + false.toNat * k = o + n * (32 - (z + d)) + hor (fun o => false) m
    simp [hor_zero.2] at this; /-> this : mn z 0 = PD (o + n * (32 - z)) ∧ pl z 0 = o + n * (32 - (z + d)) -/ simp [this, hz (32 - z) (by omega), hz (32 - (z + d)) (by omega)]
  --> S : Finset ℕ;  a N : ℕ;  f : ∀ q ∈ S, Fr q ∧ a ≤ q;  l : 30 ≤ a / 2048 + c ∧ a ≤ N ∧ 65536 ≤ N
  --> ⊢ ∑ s ∈ Ico a N, (fun z w x => PD (pl z w + x * k)) (s / 2048) (win W S s) (decide (s ∈ S)).toNat = ∑ s ∈ Ico a N, mn (s / 2048) (win W S s)
  let φ s := PD (o + n * (32 - s / 2048) + win m S s)
  have w s (h : ∀ o ∈ m, s - o ∉ S) : win m S s = 0 := by simpa [win, hor_zero]
  have y x (h : x = a ∨ x = N) : ∑ s ∈ Ico x (x + t), φ s = q * t := by
    rw [sum_const_nat (m := q) fun s i => ?_]; /-> ⊢ #(Ico x (x + t)) * q = q * t -/ simp [mul_comm]
    --> s : ℕ;  i : s ∈ Ico x (x + t)  ⊢ φ s = q
    rw [mem_Ico] at i; unfold φ; rw [w s fun o i j => ?_]; /-> i : x ≤ s ∧ s < x + t  ⊢ PD (o + n * (32 - s / 2048) + 0) = q -/ exact hz _ (by omega)
    --> e : ∀ (z : ℕ) (b : ℕ → Bool), mn z (hor b W) = PD (o✝ + n * (32 - z) + hor b m) ∧ pl z (hor b W) + (b 0).toNat * k = o✝ + n * (32 - (z + d)) + hor (fun o => b (o - t)) m
    --> hz : ∀ k < c + 3, PD (o✝ + n * k) = q;  i✝ : x ≤ s ∧ s < x + t;  i : o ∈ m;  j : s - o ∈ S  ⊢ False
    have d := hd o i; have f := f _ j; have := margin f.1 d.2.1; have := d.2.1.1; omega
  trans ∑ s ∈ Ico a N, φ (s + t)
  --> ⊢ … = ∑ s ∈ Ico a N, φ (s + t)
  · refine sum_congr rfl fun s i => ?_
    --> s : ℕ;  i : s ∈ Ico a N
    --> ⊢ (fun z w x => PD (pl z w + x * k)) (s / 2048) (win W S s) (decide (s ∈ S)).toNat = φ (s + t)
    refine (congrArg PD (e _ (s - · ∈ S)).2).trans ?_
    --> ⊢ PD (o + n * (32 - (s / 2048 + d)) + hor (fun o => decide (s - (o - t) ∈ S)) m) = φ (s + t)
    rw [hor_congr (b' := (s + t - · ∈ S)) fun o i => by rw [tsub_tsub_eq_add_tsub_of_le (hd o i).1], ← win]; unfold φ
    --> ⊢ PD (o + n * (32 - (s / 2048 + d)) + win m S (s + t)) = PD (o + n * (32 - (s + t) / 2048) + win m S (s + t))
    by_cases c : (s + t) / 2048 = s / 2048 + d; /-> hz : ∀ k < c✝ + 3, PD (o + n * k) = q;  l : 30 ≤ a / 2048 + c✝ ∧ a ≤ N ∧ 65536 ≤ N;  c : (s + t) / 2048 = s / 2048 + d -/ · rw [c]
    --> hz : ∀ k < c✝ + 3, PD (o + n * k) = q;  l : 30 ≤ a / 2048 + c✝ ∧ a ≤ N ∧ 65536 ≤ N
    --> c : ¬(s + t) / 2048 = s / 2048 + d
    rw [mem_Ico] at i; rw [w _ fun o i j => ?_, add_zero, add_zero, hz, hz]; omega; /-> i : a ≤ s ∧ s < N  ⊢ 32 - (s / 2048 + d) < c✝ + 3 -/ omega
    --> e : ∀ (z : ℕ) (b : ℕ → Bool), mn z (hor b W) = PD (o✝ + n * (32 - z) + hor b m) ∧ pl z (hor b W) + (b 0).toNat * k = o✝ + n * (32 - (z + d)) + hor (fun o => b (o - t)) m
    --> hz : ∀ k < c✝ + 3, PD (o✝ + n * k) = q;  i✝ : a ≤ s ∧ s < N;  i : o ∈ m;  j : s + t - o ∈ S  ⊢ False
    obtain ⟨x, y, u, v⟩ := hd o i
    --> x : t ≤ o;  y : Ofs o;  u : Ofs (o - t);  v : (o + 1024) / 2048 = (o - t + 1024) / 2048 + d
    have a := (margin (f _ j).1 y).1; rw [← tsub_tsub_eq_add_tsub_of_le x] at j a
    --> f : ∀ q ∈ S, Fr q ∧ a✝ ≤ q;  l : 30 ≤ a✝ / 2048 + c✝ ∧ a✝ ≤ N ∧ 65536 ≤ N
    --> y✝ : ∀ (x : ℕ), x = a✝ ∨ x = N → ∑ s ∈ Ico x (x + t), φ s = q * t;  i✝ : a✝ ≤ s ∧ s < N
    --> j : s - (o - t) ∈ S;  a : (s + t) / 2048 = (s - (o - t)) / 2048 + (o + 1024) / 2048
    apply c; /-> ⊢ (s + t) / 2048 = s / 2048 + d -/ rw [a, (margin (f _ j).1 u).1, v, add_assoc]
  --> ⊢ ∑ s ∈ Ico a N, φ (s + t) = ∑ s ∈ Ico a N, mn (s / 2048) (win W S s)
  rw [sum_Ico_add', sum_congr (s₁ := Ico a N) (g := φ) rfl fun s _ => by exact (e ..).1]
  --> ⊢ ∑ x ∈ Ico (a + t) (N + t), φ x = (Ico a N).sum φ
  have := sum_Ico_consecutive φ l.2.1 (N.le_add_right t)
  --> this : ∑ i ∈ Ico a N, φ i + ∑ i ∈ Ico N (N + t), φ i = ∑ i ∈ Ico a (N + t), φ i
  rw [← sum_Ico_consecutive φ (a.le_add_right t) (k := N + t), y, y] at this <;> first | omega | linarith

lemma Ceil_ge {x : ℝ} : x ≤ n → x ≤ Ceil x n s := by fun_induction Ceil <;> grind
def ev (n : ℕ) := Real.exp (n / 65536)
lemma ev_pos : 0 < ev n := Real.exp_pos _
lemma ev_add : ev (n + k) = ev n * ev k := by simp [ev, add_div, Real.exp_add]
@[gcongr] lemma ev_mono (h : n ≤ k) : ev n ≤ ev k := by unfold ev; /-> ⊢ Real.exp (↑n / 65536) ≤ Real.exp (↑k / 65536) -/ gcongr
lemma Ex_ge : 1048576 / ev n ≤ Ex n := by
  have a q : 1073741824 / ev (if q < 1024 then q else 1024 * (q - 1024)) ≤ EX q := by
    rw [ev, div_eq_mul_inv, ← Real.exp_neg]; /-> ⊢ 1073741824 * Real.exp (-(↑(if q < 1024 then q else 1024 * (q - 1024)) / 65536)) ≤ ↑(EX q) -/ exact Ceil_ge (by simp [-Nat.cast_ite]; /-> ⊢ 0 ≤ ↑(if q < 1024 then q else 1024 * (q - 1024)) / 65536 -/ positivity)
  have := mul_le_mul (a (n % 1024)) (a (1024 + min (n / 1024) 1023)) (by simp [ev_pos, le_of_lt]) (by simp)
  --> this : 1073741824 / ev (if n % 1024 < 1024 then n % 1024 else 1024 * (n % 1024 - 1024)) * (1073741824 / ev (if 1024 + min (n / 1024) 1023 < 1024 then 1024 + min (n / 1024) 1023 else 1024 * (1024 + min (n / 1024) 1023 - 1024))) ≤ ↑(EX (n % 1024)) * ↑(EX (1024 + min (n / 1024) 1023))
  rw [div_mul_div_comm, ← ev_add] at this
  --> this : 1073741824 * 1073741824 / ev (… + if 1024 + min (n / 1024) 1023 < 1024 then 1024 + min (n / 1024) 1023 else …) ≤ …
  replace this := (div_le_div_of_nonneg_left (by simp) ev_pos (@ev_mono n _ (by split_ifs <;> omega))).trans this
  --> this : 1073741824 * 1073741824 / ev n ≤ ↑(EX (n % 1024)) * ↑(EX (1024 + min (n / 1024) 1023))
  have b : EX (n % 1024) * EX (1024 + min (n / 1024) 1023) ≤ 1099511627776 * Ex n := by simp only [Ex, ↓junk]; /-> ⊢ … ≤ 1099511627776 * ((1099511627775 + EX (n % 1024) * EX (1024 + min (n / 1024) 1023)) / 1099511627776) -/ omega
  replace b := (Nat.cast_le (α := ℝ)).2 b; push_cast at b; /-> b : ↑(EX (n % 1024)) * ↑(EX (1024 + min (n / 1024) 1023)) ≤ 1099511627776 * ↑(Ex n) -/ linear_combination (this + b) / 1099511627776
lemma Ex_sub (l : k ≤ n) : ev k / ev n * 1048576 ≤ Ex (n - k) := by
  obtain ⟨n, rfl⟩ := exists_add_of_le l
  --> l : k ≤ k + n  ⊢ ev k / ev (k + n) * 1048576 ≤ ↑(Ex (k + n - k))
  simpa [ev_add, div_mul_cancel_left₀ ev_pos.ne', inv_mul_eq_div] using Ex_ge

abbrev St.put (σ : St) (o : ℕ) : St := let c := σ.j / 32
  ⟨σ.pl, max σ.xa (o % 64 + 1 - c), min σ.xb (o % 64 + c), max σ.ya (o / 64 % 32 + 1 - c), min σ.yb (o / 64 % 32 + c), σ.f, σ.j, push o σ.h⟩
abbrev St.xc (σ : St) (y : ℕ) := if σ.ya ≤ y ∧ y < σ.yb then σ.xb else 0
def St.rem (σ : St) (q : ℕ) := let y := q / 64 - 32 * σ.z
  (σ.xb - σ.xa) * (σ.yb - max σ.ya (y + 1)) + if σ.ya ≤ y ∧ y < σ.yb then σ.xb - max (q % 64) σ.xa else 0
def St.vol (σ : St) (q r : ℕ) := C0 (q + σ.z) * r + CR (q + σ.z) * ((σ.xb - σ.xa) * (σ.yb - σ.ya))
def St.pos (σ : St) (r : ℕ) := Numerics.Pos r (σ.xb - σ.xa + 0) σ.xb σ.yb (σ.z + 0)
def pick (t e : ℕ) := (if t = 0 then e / 2199023255552 else e / 2097152) % 1048576
def newt (t e : ℕ) := max t (e / 9223372036854775808) + e / 4611686018427387904 % 2
abbrev Run := St → ℕ → ℕ → ℕ → ℕ → Prog
def Node (Q : ℕ) (next : ℕ → F13 ℕ) (go : Run) (n : ℕ) (σ : St) (y T vol s e G : ℕ) : Prog :=
  let r := if e % 2097152 ≠ 0 then 0 else (σ.xb - σ.xa) * (σ.yb - max σ.ya (y + 1)) + (σ.xc y - max (s % 64) σ.xa)
  let q1 := if e % 2097152 ≠ 0 then s + 1 else min (s + 1 + ap (next (s + 0)) σ.h 0) (2048 + 2048 * σ.z)
  let m1 := if e % 2097152 ≠ 0 then 0 else r - σ.rem q1
  let bg := e / 2097152 % 1048576 * max (min G 4294967296) 32768
  let m := if m1 ≤ 1024 ∧ m1 * bg ≤ 4294967296 then m1 else min m1 (min 1024 (max 1 (4294967296 / bg)))
  let vol1 := if e % 2097152 ≠ 0 then vol else σ.vol Q (r - m)
  let dv := vol - vol1
  let p1 := if e % 2097152 = 0 then m * (e / 2097152 % 1048576) else if σ.xa ≤ s % 64 ∧ s % 64 < σ.xc y then pick T e else 0
  let p0 := if e % 2097152 ≠ 0 then e % 2097152 else min (1048576 - p1) (if dv < 4096 then 1048577 + dv * dv / 8192 - 16 * dv else Ex (dv + 0))
  Step n (go σ (if m = m1 then q1 else σ.pos (r - m)) T vol1 (Heavy G p0))
    (fun d => let o := if e % 2097152 ≠ 0 then s else σ.pos (r - randint d (3 * n) m); go (σ.put o) (o + 1) (newt T e) vol (Put (Heavy G p1) (σ.j / 32 - 0) (o - 0) σ.xa σ.xb σ.ya σ.yb) d) p0 p1 G
abbrev Kont := ℕ → ℕ → ℕ → ℕ → Prog
abbrev Fast (σ : St) (p T : ℕ) (ent : ℕ → ℕ) (j : ℕ) (f : ℕ → ℕ) (k : Kont) : Kont := fun s G i e d u K =>
  let N := if s ≠ j then 0 else Thr e G K T σ.xa (p % 64 + j) (σ.xc (p / 64 % 32)); let i := if u < N then f i else 0
  k (if u < N then j + 1 else s) (if u < N then Heavy G (e % 2097152) else G) i (if u < N then ent i else e) d u (if u < N then N else K)
def Body (Q N : ℕ) (tab : ℕ → ℕ) (load next : ℕ → F13 ℕ) (f0 f1 f2 f3 : ℕ → ℕ → ℕ) (go : Run) (n : ℕ) : Run := fun σ p t vol H d u K =>
  let T := if σ.pl < p then 3 else t; let G := if σ.pl < p ∧ t = 2 then Numerics.Mul H 546639 else H
  let P := if p < 2048 + 2048 * σ.z then ap (load p) σ.h 0 else 0
  let ent i := tab (i + N * (31 - σ.z)); let F := Fast σ p T ent
  let g := if p < 2048 + 2048 * σ.z ∨ t < 2 then σ.f else ap (Filt σ.f (σ.z + 0) σ.j) σ.h 0
  if σ.pl < p ∧ t < 2 then 0 else if p < 2048 + 2048 * σ.z then F 0 (f0 P) (F 1 (f1 P) (F 2 (f2 P) (F 3 (f3 P) fun s G _ e =>
    Node Q next go n σ (p / 64 % 32) T vol (p + s) e G))) 0 G (P % N) (ent (P % N)) d u K
  else if FM g = 0 then 0 else if 23 < σ.z ∧ σ.z < 29 ∧ G < 268435456 ∧ 70000 < n ∧ t / 1024 < Numerics.Splits (σ.j / 32) (σ.z + 0) (σ.xb - σ.xa) (σ.yb - σ.ya) (ap Len σ.h 0)
  then Twice n (go σ p (1024 + t) vol G) d u K else if σ.z < 31 then go {σ with pl := σ.h 0 % 2048 + p, f := g} p (if σ.z < 29 then 0 else 3) vol G d u K
  else ap (Leaf (part d 0) (G + 0) (FM g * Wide (σ.j / 32) (σ.xb - σ.xa) (σ.yb - σ.ya)) (σ.j / 32)) σ.h 0

def wqb (b : ℕ → Bool) := 4 * ((b 2049).toNat + (b 2112).toNat + (b 4096).toNat) + ((b 2047).toNat + (b 1984).toNat)
def Shf (W R : List ℕ) (j : ℕ) (f : ℕ → ℕ → ℕ) := ∀ b, b 0 = false → f (hor b R) (hor (fun o => b (o - j)) W) = hor (fun o => b (o - (j + 1))) W
/-- What the proof needs of a window layout. -/
structure Lay where
  (Q c N B : ℕ) (W R D : List ℕ) (V : List (ℕ × ℕ)) (tab lt nx seed lnk wq vet : ℕ → ℕ) (f0 f1 f2 f3 tb any : ℕ → ℕ → ℕ) (load next : ℕ → F13 ℕ) (go : ℕ → Run)
  {mn : ℕ → ℕ → ℕ} {ps : ℕ → ℕ → ℕ → ℕ}
  tel : Tel W c mn ps
  hgo : ∀ n σ p t v H d u K, n ≠ 0 → go n σ p t v H d u K = Body Q N tab load next f0 f1 f2 f3 (go (n - 1)) n σ p t v H d u K
  hok : (∀ q < (c + 2) * N, tab q ≠ 0 ∨ q % N = 0) ∧ ZF (Q + 30) + ZF (Q + 31) + C0 (Q + 30) + C0 (Q + 31) = 0 ∧
    ∀ z < 32, z < 30 - c ∨ (30 ≤ z ∨ ps z 0 1 ≤ mn z 0) ∧ SeedOK (C0 (Q + z)) (seed z) = 1
  hld : Scan (· + ·) 0 B lt load
  hnx : Scan min 4096 B nx next
  hlt : ∀ i, lt i = 1 * hor (i + · = 65536) R
  hn : ∀ i, nx i = if i = 0 then 4096 else if ∃ o ∈ W, i + o = 65537 then 0 else nx (i - 1) + 1
  htb : ∀ z w, tab w = tb (31 - w / N) (w % N) ∧ seed z = (if z < 30 then Ex (mn z 0 - ps z 0 1) else 0) ∧
    tb z w = if w = 0 then 2097152 * seed z else if 30 ≤ z ∧ any 0 w ≠ 0 ∨ 31 ≤ z ∧ any 1 w ≠ 0 then 1 else
    Entry z (4194304 + mn z w) (Wt (lnk w) (wq w + 0) + ps z w 0) (Wt (lnk w) (wq w + 1) + ps z w 1) (lnk w) (any 2 w * vet w) (ZF (Q + z))
  hb : ∀ b, let w := hor b W; lnk w = (b 2048).toNat ∧ wq w = wqb b ∧ (∀ k < 2, (∀ o ∈ W, (o + 1024) / 2048 = k → b o = false) → any k w = 0) ∧
    any 2 w = (if ∃ d ∈ D, b d then 1 else 0) ∧ vet w = if ∃ v ∈ V, b v.1 ∧ b (v.1 + v.2) then 0 else 1
  hsh : (∀ b, hor b R % N = hor b W) ∧ Shf W R 0 f0 ∧ Shf W R 1 f1 ∧ Shf W R 2 f2 ∧ Shf W R 3 f3
  hc : c < 28 ∧ Q % 32 = 0 ∧ N = 2 ^ W.length ∧ 60000 < B ∧ 2048 ∈ D ∧ (∀ d ∈ D, d ∈ W) ∧ ∀ d ∈ W, d ∈ R ∧ Ofs d := by decide
  hR : ∀ o ∈ R, 0 < o ∧ B + o ≤ 65536 := by decide
  hV : ∀ v ∈ V, v.1 ∈ W ∧ 0 < v.1 ∧ v.1 < 1024 ∧ v.2 ∈ D := by decide

def lw (S : Finset ℕ) (s : ℕ) := Wt (decide (s - 2048 ∈ S)).toNat (wqb (s - · ∈ S) + (decide (s ∈ S)).toNat)
namespace Lay
variable (L : Lay) (f : ∀ q ∈ S, Fr q)
def qq (S : Finset ℕ) (s : ℕ) := ev (lw S s + L.ps (s / 2048) (win L.W S s) (decide (s ∈ S)).toNat) / ev (4194304 + L.mn (s / 2048) (win L.W S s))
def ent (z i : ℕ) := L.tab (i + L.N * (31 - z))
def Z (z t : ℕ) : ℝ := if t = 0 then 1 + ZF (L.Q + z) / 8 else 1
def NoP (S : Finset ℕ) (z s : ℕ) := ∀ q ∈ S, q < s → q / 2048 = z → ∀ d ∈ L.D, q - d ∉ S
lemma seed_ok (l : z < 32 ∧ 30 ≤ z + L.c) : (30 ≤ z ∨ L.ps z 0 1 ≤ L.mn z 0) ∧ SeedOK (C0 (L.Q + z)) (L.seed z) = 1 := (L.hok.2.2 z l.1).resolve_left (by omega)
lemma ent_eq (l : z < 32 ∧ 30 ≤ z + L.c) (S s) : let w := win L.W S s; L.ent z w = L.tb z w ∧ (L.ent z w ≠ 0 ∨ w = 0) := by
  intro w; have a : w < L.N := L.hc.2.2.1 ▸ hor_lt ..
  --> w : ℕ  ⊢ L.ent z w = L.tb z w ∧ (L.ent z w ≠ 0 ∨ w = 0)
  refine ⟨?_, (L.hok.1 _ (by nlinarith [show 31 - z ≤ L.c + 1 by omega])).imp_right (by simp [Nat.mod_eq_of_lt a])⟩
  --> ⊢ L.ent z w = L.tb z w
  simp [ent, (L.htb 0 _).1, Nat.add_mul_div_left _ _ (pos_of_gt a), Nat.mod_eq_of_lt a, Nat.div_eq_of_lt a, show 31 - (31 - z) = z by omega]
include f
lemma ld (l : 6144 ≤ p ∧ p ≤ 65536) : ap (L.load p) (hs S p) 0 = win L.R S p := by
  have H := hist f p; have B := L.hc.2.2.2.1
  --> H : Hist (hs S p) (fun x => hs S p x % 65536) ({q ∈ S | q < p});  B : 60000 < L.B
  generalize (hs S p · % 65536) = g at H
  --> g : ℕ → ℕ;  H : Hist (hs S p) g ({q ∈ S | q < p})
  have z i (l : i < L.B) : L.lt i = 0 := by have := L.hR; simp [L.hlt, hor_zero]; /-> this : ∀ o ∈ L.R, 0 < o ∧ L.B + o ≤ 65536  ⊢ ∀ o ∈ L.R, ¬i + o = 65536 -/ grind
  obtain ⟨t, a, b, c⟩ := tail_sum (fun i => L.lt (g i + (65536 - p))) fun i k => z _ (by rw [H.g0 k]; /-> i : ℕ;  k : #({q ∈ S | q < p}) ≤ i  ⊢ 0 + (65536 - p) < L.B -/ omega)
  --> t : ℕ → ℕ;  a : t 0 = ∑ i ∈ range #({q ∈ S | q < p}), L.lt (g i + (65536 - p))
  --> b : ∀ (k : ℕ), t k = L.lt (g k + (65536 - p)) + t (k + 1)
  --> c : ∀ (k : ℕ), (∀ (i : ℕ), k ≤ i → L.lt (g i + (65536 - p)) = 0) → t k = 0
  rw [L.hld.ind H ⟨l.1, B⟩ (fun k r => r = t k) (fun k r e => by rw [b, e]) fun k e => (c k fun i l => z _ (by grw [H.anti l]; exact e)).symm,
    a, ← H.sum fun q => L.lt (q + _)]
  --> ⊢ ∑ q ∈ S with q < p, L.lt (q + (65536 - p)) = win L.R S p
  simp only [L.hlt, one_mul, win]
  --> ⊢ ∑ x ∈ S with x < p, hor (fun x_1 => decide (x + (65536 - p) + x_1 = 65536)) L.R = hor (fun x => decide (p - x ∈ S)) L.R
  have R := L.hR; generalize L.R = r at R
  --> r : List ℕ;  R : ∀ o ∈ r, 0 < o ∧ L.B + o ≤ 65536
  --> ⊢ ∑ x ∈ S with x < p, hor … r = hor (fun x => decide (p - x ∈ S)) r
  induction r with
  --> R : ∀ o ∈ [], 0 < o ∧ L.B + o ≤ 65536
  --> ⊢ ∑ x ∈ S with x < p, hor … [] = hor (fun x => decide (p - x ∈ S)) []
  | nil => simp [hor]
  | cons o r ih =>
    --> o : ℕ
    --> ih : (∀ o ∈ r, 0 < o ∧ L.B + o ≤ 65536) → ∑ x ∈ S with x < p, hor (fun x_1 => decide (x + (65536 - p) + x_1 = 65536)) r = hor (fun x => decide (p - x ∈ S)) r
    --> R : ∀ o_1 ∈ o :: r, 0 < o_1 ∧ L.B + o_1 ≤ 65536
    --> ⊢ ∑ x ∈ S with x < p, hor … (o :: r) = hor (fun x => decide (p - x ∈ S)) (o :: r)
    simp at R; simp only [hor, sum_add_distrib, ← mul_sum, ih R.2, add_left_inj, sum_filter]
    --> R : (0 < o ∧ L.B + o ≤ 65536) ∧ ∀ a ∈ r, 0 < a ∧ L.B + a ≤ 65536
    --> ⊢ (∑ a ∈ S, if a < p then (decide (a + (65536 - p) + o = 65536)).toNat else 0) = (decide (p - o ∈ S)).toNat
    rw [sum_congr rfl (g := fun q => if q = p - o then 1 else 0) (by have := R.1; clear * - this l B; grind [Bool.toNat])]; /-> ⊢ (∑ q ∈ S, if q = p - o then 1 else 0) = (decide (p - o ∈ S)).toNat -/ simp [Bool.toNat]
lemma nxt (l : 6144 ≤ p ∧ p ≤ 65536) (k : p < s ∧ s ≤ p + ap (L.next p) (hs S p) 0) (e : ∀ o ∈ S, o < s → o < p) : win L.W S s = 0 := by
  refine hor_zero.2 fun o m => decide_eq_false fun n => ?_
  --> o : ℕ;  m : o ∈ L.W;  n : s - o ∈ S  ⊢ False
  have H := hist f p; have R := L.hR o (L.hc.2.2.2.2.2.2 o m).1
  --> H : Hist (hs S p) (fun x => hs S p x % 65536) ({q ∈ S | q < p});  R : 0 < o ∧ L.B + o ≤ 65536
  generalize (hs S p · % 65536) = g at H
  --> g : ℕ → ℕ;  H : Hist (hs S p) g ({q ∈ S | q < p})
  obtain ⟨i, -, b⟩ := (H.mem _).1 (mem_filter.2 ⟨n, e _ n (by omega)⟩)
  --> i : ℕ;  b : g i = s - o
  have a i : 65537 ≤ i + o → 65537 + L.nx i ≤ i + o := by have := L.hc.2.2.2.1; clear * - this R m; induction i <;> rw [L.hn]; omega; rename_i i _; by_cases e : i + 1 + o = 65537; simp [e, show ∃ o ∈ L.W, i + 1 + o = 65537 from ⟨o, m, e⟩]; simp; /-> this : 60000 < L.B;  a✝ : 65537 ≤ i + o → 65537 + L.nx i ≤ i + o;  e : ¬i + 1 + o = 65537  ⊢ 65537 ≤ i + 1 + o → (65537 + if ∃ o ∈ L.W, i + 1 + o = 65537 then 0 else L.nx i + 1) ≤ i + 1 + o -/ split <;> omega
  have := L.hnx.ind H ⟨l.1, L.hc.2.2.2.1⟩ (fun k r => k ≤ i → r ≤ L.nx (g i + (65536 - p))) (by clear * -; grind) (fun k a b => by have := H.anti b; omega) 0
  --> this : 0 ≤ i → ap (L.next p) (hs S p) 0 ≤ L.nx (g i + (65536 - p))
  have := a (g i + (65536 - p)); have := (f _ n).1; /-> this✝ : 65537 ≤ g i + (65536 - p) + o → 65537 + L.nx (g i + (65536 - p)) ≤ g i + (65536 - p) + o;  this : 6144 ≤ s - o ∧ 4 ≤ (s - o) % 64 -/ omega
lemma ent0 (l : z < 32 ∧ 30 ≤ z + L.c) (e : s / 2048 = z) (w : win L.W S s = 0) :
    L.ent z 0 = 2097152 * L.seed z ∧ L.qq S s ≤ if s ∈ S then L.seed z / (1048576 : ℝ) else 1 := by
  refine ⟨(w ▸ (L.ent_eq l S s).1).trans (L.htb z 0).2.2, ?_⟩
  --> ⊢ L.qq S s ≤ if s ∈ S then ↑(L.seed z) / 1048576 else 1
  rw [qq, w, e, lw, hor_zero.1 w _ (L.hc.2.2.2.2.2.1 _ L.hc.2.2.2.2.1), ev_add, ev_add, show Wt _ _ = 4194304 from rfl, mul_div_mul_left _ _ ev_pos.ne']
  --> ⊢ ev (L.ps z 0 (decide (s ∈ S)).toNat) / ev (L.mn z 0) ≤ if s ∈ S then ↑(L.seed z) / 1048576 else 1
  split_ifs with m; swap; /-> m : s ∉ S  ⊢ ev (L.ps z 0 (decide (s ∈ S)).toNat) / ev (L.mn z 0) ≤ 1 -/ · simp [m, L.tel.1 z l.2, div_self_le_one]
  --> m : s ∈ S  ⊢ ev (L.ps z 0 (decide (s ∈ S)).toNat) / ev (L.mn z 0) ≤ ↑(L.seed z) / 1048576
  have := (f s m).2.2.2.2
  --> this : s < 61440
  rw [(L.htb z 0).2.1, if_pos (by omega)]; grw [← Ex_sub ((L.seed_ok l).1.resolve_left (by omega))]; /-> ⊢ ev (L.ps z 0 (decide (s ∈ S)).toNat) / ev (L.mn z 0) ≤ ev (L.ps z 0 1) / ev (L.mn z 0) * 1048576 / 1048576 -/ simp [m]
lemma ent1 (l : z < 32 ∧ 30 ≤ z + L.c) (hz : s / 2048 = z) (w : win L.W S s ≠ 0) (he : L.ent z (win L.W S s) = e) (n : t = 0 → L.NoP S z s) :
    e % 2097152 ≠ 0 ∧ s % 64 < 63 ∧ e % 2097152 + pick t e ≤ 1048576 ∧ (s ∉ S → L.qq S s * 1048576 ≤ (e % 2097152 : ℕ)) ∧
    (s ∈ S → L.qq S s * 1048576 * L.Z z t ≤ pick t e * L.Z z (newt t e)) ∧ (newt t e = 0 → ∀ d ∈ L.D, s - d ∉ S) ∧ (s - 2048 ∈ S → max t 1 < newt t e) := by
  obtain ⟨a, b⟩ := L.ent_eq l S s
  --> a : L.ent z (win L.W S s) = L.tb z (win L.W S s);  b : L.ent z (win L.W S s) ≠ 0 ∨ win L.W S s = 0
  obtain ⟨c1, c2, c3, c4, c5⟩ := L.hb (s - · ∈ S)
  --> c1 : L.lnk (hor (fun x => decide (s - x ∈ S)) L.W) = (decide (s - 2048 ∈ S)).toNat
  --> c2 : L.wq (hor (fun x => decide (s - x ∈ S)) L.W) = wqb fun x => decide (s - x ∈ S)
  --> c3 : ∀ k < 2, (∀ o ∈ L.W, (o + 1024) / 2048 = k → decide (s - o ∈ S) = false) → L.any k (hor (fun x => decide (s - x ∈ S)) L.W) = 0
  --> c4 : L.any 2 (hor (fun x => decide (s - x ∈ S)) L.W) = if ∃ d ∈ L.D, decide (s - d ∈ S) = true then 1 else 0
  --> c5 : L.vet (hor (fun x => decide (s - x ∈ S)) L.W) = if ∃ v ∈ L.V, decide (s - v.1 ∈ S) = true ∧ decide (s - (v.1 + v.2) ∈ S) = true then 0 else 1
  have M o i (m : s - o ∈ S) := margin (f _ m) (L.hc.2.2.2.2.2.2 o i).2
  --> M : ∀ o ∈ L.W, s - o ∈ S → s / 2048 = (s - o) / 2048 + (o + 1024) / 2048 ∧ s % 64 < 63 ∧ s - o < 61440 ∧ o < s
  replace c3 k l (h : 30 + k ≤ z) := c3 k l fun o i e => decide_eq_false fun m => by have := M o i m; clear * - this h e hz; /-> k : ℕ;  h : 30 + k ≤ z;  o : ℕ;  e : (o + 1024) / 2048 = k;  this : s / 2048 = (s - o) / 2048 + (o + 1024) / 2048 ∧ s % 64 < 63 ∧ s - o < 61440 ∧ o < s  ⊢ False -/ omega
  --> c3 : ∀ k < 2, 30 + k ≤ z → L.any k (hor (fun x => decide (s - x ∈ S)) L.W) = 0
  rw [he] at a b; replace b := b.resolve_right w
  --> a : e = L.tb z (win L.W S s);  b : e ≠ 0
  rw [(L.htb ..).2.2, if_neg w, win, if_neg (by rintro (a | a); exacts [a.2 (c3 0 two_pos a.1), a.2 (c3 1 one_lt_two a.1)]), c1, c2] at a
  have v (h : t = 0) : L.any 2 (hor (s - · ∈ S) L.W) * L.vet (hor (s - · ∈ S) L.W) = if ∃ d ∈ L.D, s - d ∈ S then 1 else 0 := by
    rw [c5, if_neg, c4]; /-> ⊢ (if ∃ d ∈ L.D, decide (s - d ∈ S) = true then 1 else 0) * 1 = if ∃ d ∈ L.D, s - d ∈ S then 1 else 0 -/ simp
    --> ⊢ ¬∃ v ∈ L.V, decide (s - v.1 ∈ S) = true ∧ decide (s - (v.1 + v.2) ∈ S) = true
    rintro ⟨v, i, x⟩; simp at x; obtain ⟨i, j, k, l⟩ := L.hV v i; have := M _ i x.1
    --> v : ℕ × ℕ;  i✝ : v ∈ L.V;  x : s - v.1 ∈ S ∧ s - (v.1 + v.2) ∈ S;  i : v.1 ∈ L.W;  j : 0 < v.1
    --> k : v.1 < 1024;  l : v.2 ∈ L.D
    --> this : s / 2048 = (s - v.1) / 2048 + (v.1 + 1024) / 2048 ∧ s % 64 < 63 ∧ s - v.1 < 61440 ∧ v.1 < s
    --> ⊢ False
    exact n h _ x.1 (by omega) (by omega) _ l (Nat.sub_sub .. ▸ x.2)
  obtain ⟨o, i, m⟩ : ∃ o ∈ L.W, s - o ∈ S := by simpa [win, hor_zero] using w
  replace M := (M o i m).2.1; clear c1 c2 c3 c4 c5 he w n i m l
  --> M : s % 64 < 63
  simp only [qq, lw, hz, win]
  generalize L.any _ _ * _ = r, 4194304 + _ = x at a v ⊢
  --> r x : ℕ
  --> a : e = Entry z x (Wt (decide (s - 2048 ∈ S)).toNat ((wqb fun x => decide (s - x ∈ S)) + 0) + L.ps z (hor (fun x => decide (s - x ∈ S)) L.W) 0) (Wt (decide (s - 2048 ∈ S)).toNat ((wqb fun x => decide (s - x ∈ S)) + 1) + L.ps z (hor (fun x => decide (s - x ∈ S)) L.W) 1) (decide (s - 2048 ∈ S)).toNat r (ZF (L.Q + z))
  --> v : t = 0 → r = if ∃ d ∈ L.D, s - d ∈ S then 1 else 0  ⊢ (long)
  unfold Entry at a; extract_lets p1 at a
  --> p1 : ℕ
  --> a : e = if x < … + … ∨ z < 30 ∧ x < … + … then 0 else Pack (Ex (x - (Wt (decide (s - 2048 ∈ S)).toNat ((wqb fun x => decide (s - x ∈ S)) + 0) + L.ps z (hor (fun x => decide (s - x ∈ S)) L.W) 0))) p1 ((p1 * (8 + r * ZF (L.Q + z)) + 7) / 8) (decide (s - 2048 ∈ S)).toNat r
  --> ⊢ (long)
  obtain ⟨c, d⟩ := ite_ne_left_iff.1 (a ▸ b); rw [if_neg c] at a
  --> a : e = Pack (Ex (x - (Wt (decide (s - 2048 ∈ S)).toNat ((wqb fun x => decide (s - x ∈ S)) + 0) + L.ps z (hor (fun x => decide (s - x ∈ S)) L.W) 0))) p1 ((p1 * (8 + r * ZF (L.Q + z)) + 7) / 8) (decide (s - 2048 ∈ S)).toNat r
  --> c : ¬(x < Wt (decide (s - 2048 ∈ S)).toNat ((wqb fun x => decide (s - x ∈ S)) + 0) + L.ps z (hor (fun x => decide (s - x ∈ S)) L.W) 0 ∨ z < 30 ∧ x < Wt (decide (s - 2048 ∈ S)).toNat ((wqb fun x => decide (s - x ∈ S)) + 1) + L.ps z (hor (fun x => decide (s - x ∈ S)) L.W) 1)
  --> d : 0 ≠ Pack (Ex (x - (Wt (decide (s - 2048 ∈ S)).toNat ((wqb fun x => decide (s - x ∈ S)) + 0) + L.ps z (hor (fun x => decide (s - x ∈ S)) L.W) 0))) p1 ((p1 * (8 + r * ZF (L.Q + z)) + 7) / 8) (decide (s - 2048 ∈ S)).toNat r
  --> ⊢ (long)
  replace d := (ite_ne_right_iff.1 d.symm).1; rw [Pack, if_pos d] at a
  --> a : e = Ex … + 2097152 * p1 + 2199023255552 * … + 4611686018427387904 * (decide (s - 2048 ∈ S)).toNat + 9223372036854775808 * r
  --> d : 0 < Ex … ∧ Ex (x - (Wt (decide (s - 2048 ∈ S)).toNat ((wqb fun x => decide (s - x ∈ S)) + 0) + L.ps z (hor (fun x => decide (s - x ∈ S)) L.W) 0)) + max p1 … ≤ 1048576
  --> ⊢ (long)
  have k : p1 * (8 + r * ZF (L.Q + z)) ≤ 8 * ((p1 * (8 + r * ZF (L.Q + z)) + 7) / 8) := by clear * -; omega
  generalize (_ + 7) / 8 = p2 at a d k
  --> p2 : ℕ;  a : e = … + 2199023255552 * p2 + … + 9223372036854775808 * r
  --> d : … ∧ … + max p1 p2 ≤ 1048576;  k : p1 * (8 + r * ZF (L.Q + z)) ≤ 8 * p2  ⊢ (long)
  have k0 := Ex_sub (not_lt.1 (not_or.1 c).1)
  --> k0 : ev (Wt (decide (s - 2048 ∈ S)).toNat ((wqb fun x => decide (s - x ∈ S)) + 0) + L.ps z (hor (fun x => decide (s - x ∈ S)) L.W) 0) / ev x * 1048576 ≤ ↑(Ex (x - (Wt (decide (s - 2048 ∈ S)).toNat ((wqb fun x => decide (s - x ∈ S)) + 0) + L.ps z (hor (fun x => decide (s - x ∈ S)) L.W) 0)))
  --> ⊢ (long)
  have k1 (l : z < 30) : _ ≤ (p1 : ℝ) := (Ex_sub (not_lt.1 fun h => c (.inr ⟨l, h⟩))).trans (by simp [p1, l])
  --> k1 : z < 30 → ev (Wt (decide (s - 2048 ∈ S)).toNat ((wqb fun x => decide (s - x ∈ S)) + 1) + L.ps z (hor (fun x => decide (s - x ∈ S)) L.W) 1) / ev x * 1048576 ≤ ↑p1
  --> ⊢ (long)
  clear_value p1; clear c b; generalize Ex _ = p0 at a d k0
  --> p0 : ℕ;  a : e = p0 + 2097152 * p1 + 2199023255552 * p2 + … + 9223372036854775808 * r
  --> d : 0 < p0 ∧ p0 + max p1 p2 ≤ 1048576
  --> k0 : ev (Wt (decide (s - 2048 ∈ S)).toNat ((wqb fun x => decide (s - x ∈ S)) + 0) + L.ps z (hor (fun x => decide (s - x ∈ S)) L.W) 0) / ev x * 1048576 ≤ ↑p0
  --> ⊢ (long)
  have e : e % 2097152 = p0 ∧ e / 2097152 % 1048576 = p1 ∧ e / 2199023255552 % 1048576 = p2 ∧ e / 9223372036854775808 = r ∧
    e / 4611686018427387904 % 2 = (decide (s - 2048 ∈ S)).toNat := by have := (decide (s - 2048 ∈ S)).toNat_le; clear * - a d this; /-> this : (decide (s - 2048 ∈ S)).toNat ≤ 1 -/ and_intros <;> omega
  simp only [pick, newt, apply_ite (· % 1048576), e]; clear e a
  --> e : ℕ  ⊢ (long)
  refine ⟨by omega, M, by split <;> omega, fun m => by simpa [m] using k0, fun m => ?_, ?_⟩; swap
  --> ⊢ (max t r + (decide (s - 2048 ∈ S)).toNat = 0 → ∀ d ∈ L.D, s - d ∉ S) ∧ (s - 2048 ∈ S → max t 1 < max t r + (decide (s - 2048 ∈ S)).toNat)
  · have := L.hc.2.2.2.2.1; clear * - v this; by_cases h : t = 0; swap; simp +contextual [h]; /-> this : 2048 ∈ L.D;  h : ¬t = 0  ⊢ s - 2048 ∈ S → 1 ≤ t ∨ t ≤ r ∧ 1 ≤ r -/ omega
    --> this : 2048 ∈ L.D;  h : t = 0
    specialize v h; /-> v : r = if ∃ d ∈ L.D, s - d ∈ S then 1 else 0 -/ split_ifs at v <;> simp_all
  --> m : s ∈ S
  --> ⊢ ev (Wt (decide (s - 2048 ∈ S)).toNat ((wqb fun x => decide (s - x ∈ S)) + (decide (s ∈ S)).toNat) + L.ps z (hor (fun x => decide (s - x ∈ S)) L.W) (decide (s ∈ S)).toNat) / ev x * 1048576 * L.Z z t ≤ ↑(if t = 0 then p2 else p1) * L.Z z (max t r + (decide (s - 2048 ∈ S)).toNat)
  have := (f s m).2.2.2.2
  --> this : s < 61440
  rw [decide_eq_true m]; refine (mul_le_mul_of_nonneg_right (k1 (by omega)) (by unfold Z; positivity)).trans ?_
  --> ⊢ ↑p1 * L.Z z t ≤ ↑(if t = 0 then p2 else p1) * L.Z z (max t r + (decide (s - 2048 ∈ S)).toNat)
  by_cases h : t = 0; swap; /-> h : ¬t = 0 -/ · simp [Z, h]
  --> h : t = 0
  specialize v h; clear k0 k1 d; rify at k
  --> v : r = if ∃ d ∈ L.D, s - d ∈ S then 1 else 0;  k : ↑p1 * (8 + ↑r * ↑(ZF (L.Q + z))) ≤ 8 * ↑p2
  split_ifs at v <;> simp [Z, h, v] at k ⊢; /-> h✝ : ∃ d ∈ L.D, s - d ∈ S;  v : r = 1;  k : ↑p1 * (8 + ↑(ZF (L.Q + z))) ≤ 8 * ↑p2  ⊢ ↑p1 * (1 + ↑(ZF (L.Q + z)) / 8) ≤ ↑p2 -/ linarith
  --> h✝ : ¬∃ d ∈ L.D, s - d ∈ S;  v : r = 0;  k : ↑p1 * 8 ≤ 8 * ↑p2
  --> ⊢ ↑p1 * (1 + ↑(ZF (L.Q + z)) / 8) ≤ if s - 2048 ∈ S then ↑p2 else ↑p2 * (1 + ↑(ZF (L.Q + z)) / 8)
  rw [if_neg fun a => ‹¬∃ d ∈ L.D, s - d ∈ S› ⟨_, L.hc.2.2.2.2.1, a⟩]; gcongr ?_ * _; /-> ⊢ ↑p1 ≤ ↑p2 -/ linarith
end Lay
lemma junk2 {a b c d e : Prop} {x y : ℕ} {i} : @ite _ (a ∧ b ∧ c ∧ d ∧ e ∧ Jk n n n n n n n n n n n n n n n n n n n n n n n n n n n n n n n n n n n n n n n n n n n n n n n n n n n 0 = 77777) i x y = y := by simp [Jk]
lemma ite_ne0 (h : n ≠ 0) {x y : ℕ} : (if n = 0 then x else y) = y := if_neg h
open Lean Elab Tactic Meta in
/-- `rfl`, left to the kernel to check. -/
elab "kernel_rfl" : tactic => liftMetaFinishingTactic fun g => do g.assign (← mkEqRefl (← instantiateMVars (← g.getType)).cleanupAnnotations.appArg!)
macro "bits" : tactic => `(tactic| simp (maxSteps := 9999999) (disch := rfl) only [↓junk, hor_dm, Nat.reduceDiv, Nat.div_one, Nat.mod_one, mul_zero, add_zero])

end
end CS

end

section -- S.Dg


open Finset Numerics Chance
namespace CS
noncomputable section
variable {S : Finset ℕ} {q j n e : ℕ} {D : Finset (Site × Site)}
lemma Ub.smul {f : Draw → ℝ} {a : ℝ} (h : Ub .univ f a) (c : ℝ) (p : 0 ≤ c) : Ub .univ (c * f ·) (c * a) :=
  ((Ub.const (s := ∅) (abs_of_nonneg p).le).mul h (by simp)).sub (by simp)
abbrev arc (D : Finset (Site × Site)) (p q e : ℕ) := (if e = 0 then (site p, site q) else (site q, site p)) ∈ D
def cd (D : Finset (Site × Site)) (q : ℕ) := ∑ k ∈ range 12, PT 2 k * if arc D q (Mv q (k / 2)) (k % 2) then 1 else 0
lemma cd_lt (D q) : cd D q < 4096 := (Dg_sum _ 12 (by grind)).1
lemma Dg_cd (l : j < 6) (m : e < 2) : Dg 2 (cd D q) (2 * j + e) = if arc D q (Mv q j) e then 1 else 0 := by
  rw [cd, (Dg_sum _ 12 (by grind)).2 _ (by omega), show (2 * j + e) / 2 = j by omega, show (2 * j + e) % 2 = e by omega]
lemma VV_cd (f : Fr q) : VV (cd D q) = Vf ∅ D (site q) := by
  simp [VV, Vf, HH, prod_nb, show EPS = eps by rw [eps, th_def]; rfl, ← sub_eq_add_neg]
  refine congrArg (· / (1 - eps)) (congrArg₂ (eps * · - ·) ?_ ?_) <;> refine prod_congr rfl fun j l => ?_ <;> rw [mem_range] at l <;>
    simp [site_Mv f l, hf, Dg_cd l, show Dg 2 _ (2 * j) = _ from Dg_cd l two_pos, arc, lam, th_def, TH, ite_and]
structure Dig (S : Finset ℕ) (D : Finset (Site × Site)) : Prop where
  fr : ∀ q ∈ S, Fr q
  two : 1 < #S
  sub : D ⊆ Arcs (im S)
  sc : SC (im S) D
open Classical in def Digs (S : Finset ℕ) := {D ∈ (Arcs (im S)).powerset | Dig S D}
@[simp] lemma mem_Digs : D ∈ Digs S ↔ Dig S D := by simpa [Digs] using Dig.sub
lemma w_im (f : ∀ q ∈ S, Fr q) : gas.w (im S) = ∑ D ∈ Digs S, ∏ v ∈ im S, Vf ∅ D v := by
  classical
  rw [Digs, ← sum_ind, gas_w, ww, mul_sum]; congr! 1 with D m
  --> D : Finset (Site × Site);  m : D ∈ (Arcs (im S)).powerset
  --> ⊢ ind (1 < #(im S)) * (ind (SC (im S) (D ∪ ∅)) * ∏ v ∈ im S, Vf ∅ D v) = ind (Dig S D) * ∏ v ∈ im S, Vf ∅ D v
  rw [← mul_assoc, ← ind_and, union_empty, show #(im S) = #S from card_map _]
  --> ⊢ ind (1 < #S ∧ SC (im S) D) * ∏ v ∈ im S, Vf ∅ D v = ind (Dig S D) * ∏ v ∈ im S, Vf ∅ D v
  exact congrArg (· * _) (ind_congr ⟨fun a => ⟨f, a.1, mem_powerset.1 m, a.2⟩, fun a => ⟨a.2, a.4⟩⟩)
def Aff (σ : Site ≃ Site) (γ : Oct) := ∀ u v, σ u - σ v = rot γ (u - v)
lemma aff_add (t) : Aff (.addRight t) 1 := by simp [Aff]
lemma cube_aff (γ) {f g : Finset Site → ℝ} (h : ∀ σ T, Aff σ γ → f (mv σ T) = g T) : ∑ T ∈ (cube n).powerset, f T = ∑ T ∈ (cube n).powerset, g T := by
  let σ := (rot γ).toEquiv.trans (.addRight fun i => if γ.2 i = 1 then 0 else n - 1)
  suffices mv σ (cube n) = cube n by nth_rw 1 [← this, sum_powerset_mv]; /-> this : mv σ (cube n) = cube n  ⊢ ∑ S ∈ (cube n).powerset, f (mv σ S) = ∑ T ∈ (cube n).powerset, g T -/ simp only [h σ _ (by simp [Aff, σ])]
  ext x; obtain ⟨x, rfl⟩ := σ.surjective x
  --> x : Site  ⊢ σ x ∈ mv σ (cube n) ↔ σ x ∈ cube n
  rw [mem_mv, σ.symm_apply_apply, mem_cube, mem_cube, γ.1.surjective.forall]
  --> ⊢ (∀ (x_1 : Fin 3), 0 ≤ x (γ.1 x_1) ∧ x (γ.1 x_1) < ↑n) ↔ ∀ (i : Fin 3), 0 ≤ σ x i ∧ σ x i < ↑n
  refine forall_congr' fun i => ?_
  --> i : Fin 3  ⊢ 0 ≤ x (γ.1 i) ∧ x (γ.1 i) < ↑n ↔ 0 ≤ σ x i ∧ σ x i < ↑n
  rcases Int.units_eq_one_or (γ.2 i) with e | e <;> simp [σ, rot, e]; /-> e : γ.2 i = -1  ⊢ 0 ≤ x (γ.1 i) ∧ x (γ.1 i) < ↑n ↔ x (γ.1 i) < ↑n ∧ 0 ≤ x (γ.1 i) -/ omega
namespace Aff
variable {T : Finset Site} {σ : Site ≃ Site} {γ : Oct} (A : Aff σ γ)
include A
lemma wid_eq (i) : wid (mv σ T) i = wid T (γ.1 i) := by
  simp only [wid, mv, sup_map, Function.comp_def, ← Pi.sub_apply, Equiv.coe_toEmbedding, A _ _]; /-> ⊢ (T.sup fun x => T.sup fun x_1 => ((rot γ) (x - x_1) i).natAbs) + 1 = (T.sup fun x => T.sup fun y => ((x - y) (γ.1 i)).natAbs) + 1 -/ simp [rot, Int.natAbs_mul]
end Aff
end
end CS

end

section -- S.Lab


open Finset Numerics Chance
namespace CS
noncomputable section
set_option maxHeartbeats 500000
variable {S : Finset ℕ} {h g : ℕ → ℕ} {p q i j k n u t c e s : ℕ} {D : Finset (Site × Site)}

open MeasureTheory in
lemma Ub.boxes {ι : Type} (U : Finset ι) (B : ι → ℕ → Finset ℕ) (v : ι → ℝ) {f : Draw → ℝ} {c : ℝ} (n N) (hf : ∀ d, 0 ≤ f d ∧ f d ≤ c)
    (hB : ∀ D ∈ U, ∀ i < n, ∀ k ∈ B D i, k < N) (h : ∀ D ∈ U, ∀ d, (∀ i < n, randint d i N ∈ B D i) →
      v D ≤ f d ∧ ∀ E ∈ U, (∀ i < n, randint d i N ∈ B E i) → E = D) :
    Ub .univ (c - f ·) (c - ∑ D ∈ U, (∏ i ∈ range n, #(B D i) / (N : ℝ)) * v D) := by
  let A D := ⋂ i ∈ range n, (randint · i N) ⁻¹' B D i
  have o i (s : Set ℕ) : MeasurableSet ((randint · i N) ⁻¹' s) := .preimage trivial (by fun_prop)
  have m D : MeasurableSet (A D) := measurableSet_biInter _ fun _ _ => o ..
  have I D (_ : D ∈ U) := (integrable_const (μ := law) (v D)).indicator (m D)
  --> I : ∀ D ∈ U, Integrable ((A D).indicator fun x => v D) law
  refine ⟨fun d => c - ∑ D ∈ U, (A D).indicator (fun _ => v D) d, (measurable_const.sub (measurable_sum _ fun D _ => measurable_const.indicator (m D))).mono
    cylinderEvents_univ.ge le_rfl, (integrable_const _).sub (integrable_finsetSum _ I), fun d => ?_, ?_⟩
  --> d : Draw  ⊢ |(fun x => c - f x) d| ≤ (fun d => c - ∑ D ∈ U, (A D).indicator (fun x => v D) d) d
  · rw [abs_of_nonneg (by simp [hf])]; refine sub_le_sub_left ?_ _
    --> ⊢ ∑ D ∈ U, (A D).indicator (fun x => v D) d ≤ f d
    by_cases! k : ∀ D ∈ U, d ∉ A D; /-> k : ∀ D ∈ U, d ∉ A D -/ · simp +contextual [k, hf]
    --> k : ∃ D ∈ U, d ∈ A D
    obtain ⟨D, a, b⟩ := k
    --> D : ι;  a : D ∈ U;  b : d ∈ A D
    have := h D a d (by simpa [A] using b)
    --> this : v D ≤ f d ∧ ∀ E ∈ U, (∀ i < n, randint d i N ∈ B E i) → E = D
    rw [sum_eq_single_of_mem D a fun E a n => Set.indicator_of_notMem (fun b => n (this.2 E a (by simpa [A] using b))) _]; /-> ⊢ (A D).indicator (fun x => v D) d ≤ f d -/ simp [b, this.1]
  --> ⊢ ∫ (d : Draw), (fun d => c - ∑ D ∈ U, (A D).indicator (fun x => v D) d) d ∂law ≤ c - …
  rw [integral_sub (integrable_const _) (integrable_finsetSum _ I), integral_finsetSum _ I]
  --> ⊢ ∫ (a : Draw), c ∂law - ∑ i ∈ U, ∫ (a : Draw), (A i).indicator (fun x => v i) a ∂law ≤ …
  refine sub_le_sub (by simp) (sum_le_sum fun D a => le_of_eq ?_)
  --> D : ι;  a : D ∈ U
  --> ⊢ (∏ i ∈ range n, ↑(#(B D i)) / ↑N) * v D = ∫ (a : Draw), (A D).indicator (fun x => v D) a ∂law
  have i : ProbabilityTheory.iIndepFun (fun i d => randint d i N) law :=
    indep_uniform.comp (fun _ u => ⌊N * u⌋₊ % N) fun k => (measurable_from_nat (f := … (left out)
  rw [integral_indicator_const _ (m D), Measure.real, i.measure_inter_preimage_eq_mul _ fun _ _ => trivial, ENNReal.toReal_prod]
  --> ⊢ … = (∏ i ∈ range n, (law ((fun d => randint d i N) ⁻¹' ↑(B D i))).toReal) • v D
  refine congrArg (· * _) (prod_congr rfl fun i l => .trans ?_ (sum_measureReal_preimage_singleton _ fun _ _ => o ..))
  --> i : ℕ;  l : i ∈ range n
  --> ⊢ ↑(#(B D i)) / ↑N = ∑ b ∈ B D i, law.real ((fun d => randint d i N) ⁻¹' {b})
  exact .symm ((sum_congr rfl fun k m => law_randint i (hB D a i (mem_range.1 l) k m)).trans (by simp [div_eq_mul_inv]))

def typ (S : Finset ℕ) (q e : ℕ) := (if Mv q (3 * e) ∈ S then 1 else 0) + 2 * (if Mv q (3 * e + 1) ∈ S then 1 else 0) +
  (if Mv q (3 * e + 2) ∈ S then 1 else 0) * if #(lk S 2 (Co 2 q + 1 - e)) = 1 then 8 else 4
def hlf (c e : ℕ) := if e = 0 then c % 64 else c / 64
def rwq (S : Finset ℕ) (D : Finset (Site × Site)) (s q : ℕ) := Row (typ S q (1 - s)) (typ S q s) (hlf (cd D q) (1 - s))
def ivl (S : Finset ℕ) (D : Finset (Site × Site)) (s q : ℕ) := Ico (CU (rwq S D s q + hlf (cd D q) s)) (CU (rwq S D s q + hlf (cd D q) s + 1))
def gv (S : Finset ℕ) (q : ℕ) := GV (typ S q 1) (typ S q 0)
def dval (S : Finset ℕ) (D : Finset (Site × Site)) : ℝ := (∏ q ∈ S, VV (cd D q) / gv S q * 65536) / (∏ q ∈ S, (#(ivl S D 0 q) : ℝ) + ∏ q ∈ S, (#(ivl S D 1 q) : ℝ))

namespace Dig
variable (G : Dig S D)
include G
lemma mem (a : arc D p q e) : q ∈ S := by have := G.sub a; /-> this : (if e = 0 then (site p, site q) else (site q, site p)) ∈ Arcs (im S) -/ split_ifs at this <;> simp_all [im]
lemma ex {x y} (a : (x, y) ∈ D ∨ (y, x) ∈ D) : ∃ q ∈ S, ∃ j < 6, x = site q ∧ y = site (Mv q j) := by
  obtain ⟨a, b⟩ : x ∈ im S ∧ Adj x y := by have := a.imp (G.sub ·) (G.sub ·); simp [@adj_comm y] at this; /-> this : x ∈ im S ∧ y ∈ im S ∧ Adj x y ∨ y ∈ im S ∧ x ∈ im S ∧ Adj x y -/ tauto
  obtain ⟨q, m, rfl⟩ := mem_map.1 a; obtain ⟨j, l, rfl⟩ := adj_dir.1 b
  --> q : ℕ;  m : q ∈ S;  a✝ : { toFun := site, inj' := site_i } q ∈ im S;  j : ℕ;  l : j < 6
  --> a : ({ toFun := site, inj' := site_i } q, { toFun := site, inj' := site_i } q + dir j) ∈ D ∨ ({ toFun := site, inj' := site_i } q + dir j, { toFun := site, inj' := site_i } q) ∈ D
  --> b : Adj ({ toFun := site, inj' := site_i } q) ({ toFun := site, inj' := site_i } q + dir j)
  --> ⊢ ∃ q_1 ∈ S, ∃ j_1 < 6, { toFun := site, inj' := site_i } q = site q_1 ∧ { toFun := site, inj' := site_i } q + dir j = site (Mv q_1 j_1)
  exact ⟨q, m, j, l, rfl, site_Mv (G.fr q m) l⟩
lemma closed (P : ℕ → Prop) (e) (k : ∀ q ∈ S, ∀ j < 6, arc D q (Mv q j) e → P (Mv q j) → P q) (a : p ∈ S) (b : q ∈ S) (c : P p) : P q := by
  cases e
  --> k : ∀ q ∈ S, ∀ j < 6, arc D q (Mv q j) 0 → P (Mv q j) → P q
  · refine (G.sc _ (mem_map_of_mem _ b) _ (mem_map_of_mem _ a)).closed (fun x => ∀ p, site p = x → P p → P q) (fun x y m => ?_) (by simp) p rfl c
    --> x y : Site;  m : (x, y) ∈ D
    --> ⊢ (∀ (p : ℕ), site p = x → P p → P q) → ∀ (p : ℕ), site p = y → P p → P q
    obtain ⟨r, a, j, l, rfl, rfl⟩ := G.ex (.inl m); /-> r : ℕ;  a : r ∈ S;  j : ℕ;  l : j < 6;  m : (site r, site (Mv r j)) ∈ D  ⊢ (∀ (p : ℕ), site p = site r → P p → P q) → ∀ (p : ℕ), site p = site (Mv r j) → P p → P q -/ simpa using (· <| k r a j l m ·)
  --> k : ∀ q ∈ S, ∀ j < 6, arc D q (Mv q j) (n✝ + 1) → P (Mv q j) → P q
  refine (G.sc _ (mem_map_of_mem _ a) _ (mem_map_of_mem _ b)).closed (fun x => ∀ p, site p = x → P p) (fun x y m => ?_) (by simpa) q rfl
  --> x y : Site;  m : (x, y) ∈ D  ⊢ (∀ (p : ℕ), site p = x → P p) → ∀ (p : ℕ), site p = y → P p
  obtain ⟨r, a, j, l, rfl, rfl⟩ := G.ex (.inr m); /-> r : ℕ;  a : r ∈ S;  j : ℕ;  l : j < 6;  m : (site (Mv r j), site r) ∈ D  ⊢ (∀ (p : ℕ), site p = site (Mv r j) → P p) → ∀ (p : ℕ), site p = site r → P p -/ simpa using k r a j l m
lemma cut (e) (l : u < 3) (a : p ∈ S) (b : q ∈ S) (c : Co u p < t ∧ t ≤ Co u q) : ∃ q ∈ lk S u t, arc D q (Mv q (u + 3)) e := by
  refine by_contra fun n => c.2.not_gt (G.closed (Co u · < t) e (fun q m j o a b => by_contra fun c => n ?_) a b c.1)
  --> b✝ : q✝ ∈ S;  c✝ : Co u p < t ∧ t ≤ Co u q✝;  n : ¬∃ q ∈ lk S u t, arc D q (Mv q (u + 3)) e
  --> m : q ∈ S;  j : ℕ;  o : j < 6;  a : arc D q (Mv q j) e;  b : Co u (Mv q j) < t;  c : ¬Co u q < t
  obtain ⟨rfl, rfl⟩ : Co u q = t ∧ j = u + 3 := by
    have := G.fr q m; clear * - this b c l o; /-> this : Fr q -/ interval_cases u <;> interval_cases j <;> simp [Fr, Co, Mv] at * <;> omega
  --> ⊢ ∃ q_1 ∈ lk S u (Co u q), arc D q_1 (Mv q_1 (u + 3)) e
  exact ⟨q, by simp [lk, m, G.mem a], a⟩
lemma sub_of {E} (k : ∀ q ∈ S, cd D q = cd E q) : D ⊆ E := fun (x, y) m => by
  --> ⊢ (x, y) ∈ E
  obtain ⟨q, a, j, l, rfl, rfl⟩ := G.ex (.inl m)
  --> q : ℕ;  a : q ∈ S;  j : ℕ;  l : j < 6;  m : (site q, site (Mv q j)) ∈ D
  --> ⊢ (site q, site (Mv q j)) ∈ E
  simpa [arc, m] using (Dg_cd l two_pos).symm.trans ((congrArg (Dg 2 · _) (k q a)).trans (Dg_cd l two_pos))
lemma alw (m : q ∈ S) (l : s < 2) : Alw (typ S q s) (hlf (cd D q) s) ≠ 0 := by
  have a j (l : j < 3) e (o : e < 2) (n : Mv q (3 * s + j) ∉ S) := (Dg_cd (by omega) o).trans (if_neg (mt G.mem n))
  --> a : ∀ j < 3, ∀ e < 2, Mv q (3 * s + j) ∉ S → Dg 2 (cd D q) (2 * (3 * s + j) + e) = 0
  have b e (o : e < 2) (i : Mv q (3 * s + 2) ∈ S) (k : #(lk S 2 (Co 2 q + 1 - s)) = 1) : Dg 2 (cd D q) (2 * (3 * s + 2) + e) = 1 := by
    rw [Dg_cd (by omega) o, if_pos]
    --> ⊢ arc D q (Mv q (3 * s + 2)) e
    have := (G.fr q m).1
    --> this : 6144 ≤ q ∧ 4 ≤ q % 64
    interval_cases s
    --> l : 0 < 2;  a : ∀ j < 3, ∀ e < 2, Mv q (3 * 0 + j) ∉ S → Dg 2 (cd D q) (2 * (3 * 0 + j) + e) = 0
    --> i : Mv q (3 * 0 + 2) ∈ S;  k : #(lk S 2 (Co 2 q + 1 - 0)) = 1  ⊢ arc D q (Mv q (3 * 0 + 2)) e
    · obtain ⟨r, x, y⟩ := G.cut (u := 2) (t := Co 2 q + 1) (1 - e) (by simp) m i (by simp [Co, Mv])
      --> r : ℕ;  x : r ∈ lk S 2 (Co 2 q + 1);  y : arc D r (Mv r (2 + 3)) (1 - e)
      rw [card_le_one.1 k.le r x _ (mem_filter.2 ⟨i, by simpa [Co, Mv]⟩)] at y
      --> y : arc D (Mv q (3 * 0 + 2)) (Mv (Mv q (3 * 0 + 2)) (2 + 3)) (1 - e)
      interval_cases e <;> simpa [arc, Mv] using y
    --> l : 1 < 2;  a : ∀ j < 3, ∀ e < 2, Mv q (3 * 1 + j) ∉ S → Dg 2 (cd D q) (2 * (3 * 1 + j) + e) = 0
    --> i : Mv q (3 * 1 + 2) ∈ S;  k : #(lk S 2 (Co 2 q + 1 - 1)) = 1  ⊢ arc D q (Mv q (3 * 1 + 2)) e
    obtain ⟨r, x, y⟩ := G.cut (u := 2) (t := Co 2 q) e (by simp) i m (by simp [Co, Mv]; /-> ⊢ (q - 2048) / 2048 < q / 2048 -/ omega)
    --> r : ℕ;  x : r ∈ lk S 2 (Co 2 q);  y : arc D r (Mv r (2 + 3)) e
    rwa [card_le_one.1 k.le r x _ (mem_filter.2 ⟨m, rfl, i⟩)] at y
  have := cd_lt D q
  --> this : cd D q < 4096
  simp only [Nat.forall_lt_succ_right] at a b; generalize cd D q = c at *
  --> c : ℕ;  this : c < 4096
  --> b : ((∀ m < 0, Mv q (3 * s + 2) ∈ S → #(lk S 2 (Co 2 q + 1 - s)) = 1 → Dg 2 c (2 * (3 * s + 2) + m) = 1) ∧ (Mv q (3 * s + 2) ∈ S → #(lk S 2 (Co 2 q + 1 - s)) = 1 → Dg 2 c (2 * (3 * s + 2) + 0) = 1)) ∧ (Mv q (3 * s + 2) ∈ S → #(lk S 2 (Co 2 q + 1 - s)) = 1 → Dg 2 c (2 * (3 * s + 2) + 1) = 1)
  --> ⊢ Alw (typ S q s) (hlf c s) ≠ 0
  refine ite_ne_right_iff.2 ⟨?_, one_ne_zero⟩
  --> ⊢ (typ S q s % 2 = 1 ∨ hlf c s % 4 = 0) ∧ (typ S q s / 2 % 2 = 1 ∨ hlf c s / 4 % 4 = 0) ∧ (typ S q s / 4 = 1 ∨ hlf c s / 16 = typ S q s / 8 * 3)
  unfold typ; generalize #(lk ..) = n at b
  --> n : ℕ
  --> b : ((∀ m < 0, Mv q (3 * s + 2) ∈ S → n = 1 → Dg 2 c (2 * (3 * s + 2) + m) = 1) ∧ (Mv q (3 * s + 2) ∈ S → n = 1 → Dg 2 c (2 * (3 * s + 2) + 0) = 1)) ∧ (Mv q (3 * s + 2) ∈ S → n = 1 → Dg 2 c (2 * (3 * s + 2) + 1) = 1)
  --> ⊢ (long)
  interval_cases s <;> simp [Dg, PT, hlf] at a b ⊢ <;> split_ifs <;> simp_all <;> omega
lemma ok (F : Facts) (m : q ∈ S) : (∀ s < 2, ∀ u ∈ ivl S D s q, u < 65536 ∧ Out (rwq S D s q) u = hlf (cd D q) s) ∧
    (VV (cd D q) / gv S q * 65536) ^ 2 ≤ #(ivl S D 0 q) * #(ivl S D 1 q) := by
  have a e : typ S q e < 12 := by unfold typ; /-> ⊢ (((if Mv q (3 * e) ∈ S then 1 else 0) + 2 * if Mv q (3 * e + 1) ∈ S then 1 else 0) + (if Mv q (3 * e + 2) ∈ S then 1 else 0) * if #(lk S 2 (Co 2 q + 1 - e)) = 1 then 8 else 4) < 12 -/ split_ifs <;> simp
  have b e : hlf (cd D q) e < 64 := by have := cd_lt D q; unfold hlf; /-> this : cd D q < 4096  ⊢ (if e = 0 then cd D q % 64 else cd D q / 64) < 64 -/ split <;> omega
  have k s (l : s < 2) := ((F.schur _ (a (1 - s)) _ (a s) _ (b (1 - s)) _ (b s)).resolve_left (G.alw m (by omega))).resolve_left (G.alw m l)
  refine ⟨fun s l u i => ?_, ?_⟩
  --> s : ℕ;  l : s < 2;  u : ℕ;  i : u ∈ ivl S D s q  ⊢ u < 65536 ∧ Out (rwq S D s q) u = hlf (cd D q) s
  · rw [ivl, mem_Ico, rwq] at i; obtain ⟨u, rfl⟩ := exists_add_of_le i.1
    --> i : CU (Row (typ S q (1 - s)) (typ S q s) (hlf (cd D q) (1 - s)) + hlf (cd D q) s) ≤ CU (Row (typ S q (1 - s)) (typ S q s) (hlf (cd D q) (1 - s)) + hlf (cd D q) s) + u ∧ CU (Row (typ S q (1 - s)) (typ S q s) (hlf (cd D q) (1 - s)) + hlf (cd D q) s) + u < CU (Row (typ S q (1 - s)) (typ S q s) (hlf (cd D q) (1 - s)) + hlf (cd D q) s + 1)
    --> ⊢ CU (Row (typ S q (1 - s)) (typ S q s) (hlf (cd D q) (1 - s)) + hlf (cd D q) s) + u < 65536 ∧ Out (rwq S D s q) (CU (Row (typ S q (1 - s)) (typ S q s) (hlf (cd D q) (1 - s)) + hlf (cd D q) s) + u) = hlf (cd D q) s
    exact ⟨i.2.trans_le (k s l).1, (k s l).2.1 u (by unfold PR; /-> ⊢ u < CU (… + hlf (cd D q) s + 1) - … -/ omega)⟩
  --> ⊢ (VV (cd D q) / gv S q * 65536) ^ 2 ≤ ↑(#(ivl S D 0 q)) * ↑(#(ivl S D 1 q))
  replace k := (k 0 two_pos).2.2
  --> k : ∏ e ∈ range 2, ∑ j ∈ range 6, Dg 2 (64 * hlf (cd D q) (1 - 0) + hlf (cd D q) 0) (2 * j + e) = 0 ∨ (VV (64 * hlf (cd D q) (1 - 0) + hlf (cd D q) 0) / GV (typ S q (1 - 0)) (typ S q 0) * 65536) ^ 2 ≤ ↑(PR (typ S q (1 - 0)) (typ S q 0) (hlf (cd D q) (1 - 0)) (hlf (cd D q) 0) * PR (typ S q 0) (typ S q (1 - 0)) (hlf (cd D q) 0) (hlf (cd D q) (1 - 0)))
  rw [show 64 * hlf (cd D q) (1 - 0) + hlf _ 0 = cd D q from Nat.div_add_mod ..] at k
  --> k : ∏ e ∈ range 2, ∑ j ∈ range 6, Dg 2 (cd D q) (2 * j + e) = 0 ∨ (VV (cd D q) / GV (typ S q (1 - 0)) (typ S q 0) * 65536) ^ 2 ≤ …
  simp only [ivl, Nat.card_Ico, ← Nat.cast_mul]
  --> ⊢ (VV (cd D q) / gv S q * 65536) ^ 2 ≤ ↑((CU (rwq S D 0 q + hlf (cd D q) 0 + 1) - CU (rwq S D 0 q + hlf (cd D q) 0)) * (CU (rwq S D 1 q + hlf (cd D q) 1 + 1) - CU (rwq S D 1 q + hlf (cd D q) 1)))
  refine k.resolve_left (prod_ne_zero_iff.2 fun e l z => ?_)
  --> e : ℕ;  l : e ∈ range 2;  z : ∑ j ∈ range 6, Dg 2 (cd D q) (2 * j + e) = 0  ⊢ False
  obtain ⟨p, i, n⟩ := exists_mem_ne G.two q
  --> p : ℕ;  i : p ∈ S;  n : p ≠ q
  refine G.closed (· ≠ q) e ?_ i m n rfl
  --> ⊢ ∀ q_1 ∈ S, ∀ j < 6, arc D q_1 (Mv q_1 j) e → Mv q_1 j ≠ q → q_1 ≠ q
  rintro _ - j o x - rfl
  --> j : ℕ;  o : j < 6;  x : arc D q✝ (Mv q✝ j) e;  m : q✝ ∈ S;  a : ∀ (e : ℕ), typ S q✝ e < 12
  --> b : ∀ (e : ℕ), hlf (cd D q✝) e < 64
  --> k : ∏ e ∈ range 2, ∑ j ∈ range 6, Dg 2 (cd D q✝) (2 * j + e) = 0 ∨ (VV (cd D q✝) / GV (typ S q✝ (1 - 0)) (typ S q✝ 0) * 65536) ^ 2 ≤ ↑(PR (typ S q✝ (1 - 0)) (typ S q✝ 0) (hlf (cd D q✝) (1 - 0)) (hlf (cd D q✝) 0) * PR (typ S q✝ 0) (typ S q✝ (1 - 0)) (hlf (cd D q✝) 0) (hlf (cd D q✝) (1 - 0)))
  --> z : ∑ j ∈ range 6, Dg 2 (cd D q✝) (2 * j + e) = 0;  n : p ≠ q✝  ⊢ False
  exact one_ne_zero (((Dg_cd o (mem_range.1 l)).trans (if_pos x)).symm.trans (sum_eq_zero_iff.1 z j (by simpa)))
lemma val (F : Facts) : dval S D ≤ 0.5 ∧ (∏ q ∈ S, #(ivl S D 0 q) / (65536 : ℝ) + ∏ q ∈ S, #(ivl S D 1 q) / (65536 : ℝ)) * dval S D =
    (∏ v ∈ im S, Vf ∅ D v) / ∏ q ∈ S, gv S q := by
  have k := prod_le_prod (fun _ _ => sq_nonneg _) fun q m => (G.ok F m).2
  --> k : ∏ i ∈ S, (VV (cd D i) / gv S i * 65536) ^ 2 ≤ ∏ i ∈ S, ↑(#(ivl S D 0 i)) * ↑(#(ivl S D 1 i))
  rw [show (∏ v ∈ im S, Vf ∅ D v) / _ = (∏ q ∈ S, VV (cd D q) / gv S q * 65536) / ∏ q ∈ S, 65536 by
    simp +contextual only [← prod_div_distrib, VV_cd, G.fr]; simp [im], dval, prod_div_distrib, prod_div_distrib]
  --> ⊢ (∏ q ∈ S, VV (cd D q) / gv S q * 65536) / (∏ q ∈ S, ↑(#(ivl S D 0 q)) + ∏ q ∈ S, ↑(#(ivl S D 1 q))) ≤ 0.5 ∧ ((∏ x ∈ S, ↑(#(ivl S D 0 x))) / ∏ x ∈ S, 65536 + (∏ x ∈ S, ↑(#(ivl S D 1 x))) / ∏ x ∈ S, 65536) * ((∏ q ∈ S, VV (cd D q) / gv S q * 65536) / (∏ q ∈ S, ↑(#(ivl S D 0 q)) + ∏ q ∈ S, ↑(#(ivl S D 1 q)))) = (∏ q ∈ S, VV (cd D q) / gv S q * 65536) / ∏ q ∈ S, 65536
  rw [prod_pow, prod_mul_distrib (f := fun _ => Nat.cast _)] at k
  --> k : (∏ x ∈ S, VV (cd D x) / gv S x * 65536) ^ 2 ≤ (∏ x ∈ S, ↑(#(ivl S D 0 x))) * ∏ x ∈ S, ↑(#(ivl S D 1 x))
  have a : 0 ≤ ∏ q ∈ S, (#(ivl S D 0 q) : ℝ) ∧ 0 ≤ ∏ q ∈ S, (#(ivl S D 1 q) : ℝ) := by constructor <;> positivity
  generalize ∏ q ∈ S, (#(ivl S D 0 q) : ℝ) = x, ∏ q ∈ S, (#(ivl S D 1 q) : ℝ) = y, ∏ q ∈ S, _ * (65536 : ℝ) = z at *
  --> x y z : ℝ;  k : z ^ 2 ≤ x * y;  a : 0 ≤ x ∧ 0 ≤ y
  --> ⊢ z / (x + y) ≤ 0.5 ∧ (x / ∏ x ∈ S, 65536 + y / ∏ x ∈ S, 65536) * (z / (x + y)) = z / ∏ q ∈ S, 65536
  replace k := abs_le_of_sq_le_sq' (b := (x + y) / 2) (k.trans (by linarith [sq_nonneg (x - y)])) (by linarith)
  --> k : -((x + y) / 2) ≤ z ∧ z ≤ (x + y) / 2
  by_cases n : 0 < x + y; /-> n : 0 < x + y -/ · exact ⟨by rw [div_le_iff₀ n]; linarith, by field_simp⟩
  --> n : ¬0 < x + y
  norm_num [show z = 0 by linarith]
end Dig


lemma side_ub (F : Facts) (H : Hist h g S) (hs : s < 2) (K) :
    Ub .univ (fun d => 0.5 - ap (Side d (K + 1) s #S) h 0) (0.5 - ∑ D ∈ Digs S, (∏ q ∈ S, #(ivl S D s q) / (65536 : ℝ)) * dval S D) := by
  unfold ap Side
  extract_lets ps nb ty; rename_i one
  --> ps nb ty : ℕ → ℕ;  qq101✝ qq102✝ qq103✝ qq104✝ qq105✝ qq106✝ : ℕ → ℕ → ℕ;  one : Draw → ℝ
  --> ⊢ Ub Set.univ (fun d => 0.5 - (∑ k ∈ range (K + 1), one (part d (2 * k + s))) / ↑(K + 1)) …
  have P i : ps i = _ := H.nth _
  --> P : ∀ (i : ℕ), ps i = g (if s = 0 then #S - 1 - i else i)
  have pm i (l : i < #S) : ps i ∈ S := P i ▸ H.has (by split <;> omega)
  have pp (f : ℕ → ℝ) : ∏ q ∈ S, f q = ∏ i ∈ range #S, f (ps i) := by
    simp only [P]; rw [H.prod]; split; /-> h✝ : s = 0  ⊢ ∏ i ∈ range #S, f (g i) = ∏ x ∈ range #S, f (g (#S - 1 - x)) -/ exacts [(prod_range_reflect ..).symm, rfl]
  have px k (l : k < #S) : ∃ i < #S, ps i = g k ∧ i = if s = 0 then #S - 1 - k else k := ⟨_, by split <;> omega, by rw [P]; congr; split_ifs <;> omega, rfl⟩
  have pa {R : ℕ → Prop} (k : ∀ i < #S, R (ps i)) : ∀ q ∈ S, R q := by simp only [H.mem]; clear_value ps; clear * - k px; /-> ⊢ ∀ (q : ℕ), (∃ i < #S, g i = q) → R q -/ grind
  have N i (l : i < #S) j (o : j < 6) : Mv (ps i) j ∉ S ∧ nb (6 * i + j) = 0 ∨ ∃ k < #S, Mv (ps i) j = ps k ∧ nb (6 * i + j) = k + 1 ∧ (j / 3 ≠ s → k < i) := by
    have f : Mv (ps i) j ≠ 0 ∧ (j < 3 → ps i < Mv (ps i) j) ∧ (3 ≤ j → Mv (ps i) j < ps i) := by have := (H.fr _ (pm i l)).1; unfold Mv; /-> this : 6144 ≤ ps i ∧ 4 ≤ ps i % 64  ⊢ (long) -/ split_ifs <;> omega
    simp only [nb, show (6 * i + j) / 6 = i ∧ (6 * i + j) % 6 = j by omega, ← ap.eq_1 (Idx _ _)]
    --> ⊢ Mv (ps i) j ∉ S ∧ (if s = 0 ∨ ap (Idx (#S) (Mv (ps i) j)) h 0 = 0 then ap (Idx (#S) (Mv (ps i) j)) h 0 else #S + 1 - ap (Idx (#S) (Mv (ps i) j)) h 0) = 0 ∨ ∃ k < #S, Mv (ps i) j = ps k ∧ (if s = 0 ∨ ap (Idx (#S) (Mv (ps i) j)) h 0 = 0 then ap (Idx (#S) (Mv (ps i) j)) h 0 else #S + 1 - ap (Idx (#S) (Mv (ps i) j)) h 0) = k + 1 ∧ (j / 3 ≠ s → k < i)
    by_cases m : Mv (ps i) j ∈ S; swap; /-> m : Mv (ps i) j ∉ S -/ · simp [H.idx0 m f.1, m]
    --> m : Mv (ps i) j ∈ S
    obtain ⟨k, a, b⟩ := (H.mem _).1 m
    --> k : ℕ;  a : k < #S;  b : g k = Mv (ps i) j
    obtain ⟨r, c, d, e⟩ := px k a
    --> r : ℕ;  c : r < #S;  d : ps r = g k;  e : r = if s = 0 then #S - 1 - k else k
    rw [← b, P] at f; rw [← b, H.idx a 0 (by simp)]
    --> f : g k ≠ 0 ∧ (j < 3 → g (if s = 0 then #S - 1 - i else i) < g k) ∧ (3 ≤ j → g k < g (if s = 0 then #S - 1 - i else i))
    --> ⊢ g k ∉ S ∧ (if s = 0 ∨ #S + 0 - k = 0 then #S + 0 - k else #S + 1 - (#S + 0 - k)) = 0 ∨ ∃ k_1 < #S, g k = ps k_1 ∧ (if s = 0 ∨ #S + 0 - k = 0 then #S + 0 - k else #S + 1 - (#S + 0 - k)) = k_1 + 1 ∧ (j / 3 ≠ s → k_1 < i)
    refine .inr ⟨r, c, d.symm, ?_⟩
    --> ⊢ (if s = 0 ∨ #S + 0 - k = 0 then #S + 0 - k else #S + 1 - (#S + 0 - k)) = r + 1 ∧ (j / 3 ≠ s → r < i)
    have := f.2.imp (fun f a => mt H.anti (f a).not_ge) fun f a => mt H.anti (f a).not_ge
    --> this : (j < 3 → ¬(if s = 0 then #S - 1 - i else i) ≤ k) ∧ (3 ≤ j → ¬k ≤ if s = 0 then #S - 1 - i else i)
    split_ifs at this e ⊢ <;> omega
  have T i (l : i < #S) e (o : e < 2) : ty (2 * i + e) = typ S (ps i) e := by
    have a j (o : j < 6) : min (nb (6 * i + j)) 1 = if Mv (ps i) j ∈ S then 1 else 0 := by obtain a | ⟨k, a⟩ := N i l j o <;> simp [a, pm]
    have := (H.fr _ (pm i l)).1
    --> this : 6144 ≤ ps i ∧ 4 ≤ ps i % 64
    simp only [ty, show (2 * i + e) / 2 = i ∧ (2 * i + e) % 2 = e ∧ 3 * (2 * i + e) = 6 * i + 3 * e by omega, ← ap.eq_1 (Links _ _), add_assoc (6 * i)]
    --> ⊢ (min (nb (6 * i + 3 * e)) 1 + 2 * min (nb (6 * i + (3 * e + 1))) 1 + min (nb (6 * i + (3 * e + 2))) 1 * if ap (Links 2 (Co 2 (ps i) + 1 - e)) h 0 = 1 then 8 else 4) = typ S (ps i) e
    rw [a, a, a, H.links, typ] <;> try omega
    --> ⊢ 2 = 2 → 0 < Co 2 (ps i) + 1 - e
    simp [Co]; /-> ⊢ e ≤ ps i / 2048 -/ omega
  clear P px; clear_value ty nb ps
  have O {D} (G : Dig S D) r (B : ∀ i < #S, randint r i 65536 ∈ ivl S D s (ps i)) i (l : i < #S) : Side.O s nb ty r i = cd D (ps i) := by
    induction i using Nat.strong_induction_on with | _ i ih => ?_
    --> ih : ∀ m < i, m < #S → Side.O s nb ty r m = cd D (ps m)
    rw [Side.O.eq_def]; extract_lets -underBinder lab l0 l1 l2 w o go pv
    --> lab : ℕ → ℕ;  l0 l1 l2 w o go pv : ℕ  ⊢ (if pv = 4096 then 4096 else go) = cd D (ps i)
    have a j (o : j < 3) e (p : e < 2) : Dg 2 (lab j) (2 * j + (1 - e)) = Dg 2 (cd D (ps i)) (2 * (3 * (1 - s) + j) + e) := by
      rw [Dg_cd (by omega) p]
      --> ⊢ Dg 2 (lab j) (2 * j + (1 - e)) = if arc D (ps i) (Mv (ps i) (3 * (1 - s) + j)) e then 1 else 0
      obtain a | ⟨k, a, b, c, d⟩ := N i l (3 * (1 - s) + j) (by omega); /-> a : Mv (ps i) (3 * (1 - s) + j) ∉ S ∧ nb (6 * i + (3 * (1 - s) + j)) = 0 -/ · rw [if_neg (mt G.mem a.1)]; /-> ⊢ Dg 2 (lab j) (2 * j + (1 - e)) = 0 -/ simp [lab, a, Dg]
      --> k : ℕ;  a : k < #S;  b : Mv (ps i) (3 * (1 - s) + j) = ps k
      --> c : nb (6 * i + (3 * (1 - s) + j)) = k + 1;  d : (3 * (1 - s) + j) / 3 ≠ s → k < i
      specialize d (by omega)
      --> d : k < i
      trans Dg 2 (cd D (ps k)) (2 * ((3 * (1 - s) + j + 3) % 6) + (1 - e))
      --> ⊢ Dg 2 (lab j) (2 * j + (1 - e)) = Dg 2 (cd D (ps k)) (2 * ((3 * (1 - s) + j + 3) % 6) + (1 - e))
      · simp [lab, c, d, ih k d a, Dg, PT, Nat.div_div_eq_div_mul]; congr 2; /-> ⊢ 64 ^ s * 2 ^ (2 * j + (1 - e)) = 2 ^ (2 * ((3 * (1 - s) + j + 3) % 6) + (1 - e)) -/ interval_cases s <;> interval_cases j <;> interval_cases e <;> rfl
      --> ⊢ Dg 2 (cd D (ps k)) (2 * ((3 * (1 - s) + j + 3) % 6) + (1 - e)) = …
      rw [Dg_cd, ← b, Mv_Mv (H.fr _ (pm i l))] <;> try omega
      --> ⊢ (if arc D (Mv (ps i) (3 * (1 - s) + j)) (ps i) (1 - e) then 1 else 0) = …
      interval_cases e <;> rfl
    have z := cd_lt D (ps i)
    --> z : cd D (ps i) < 4096
    have b : w = hlf (cd D (ps i)) (1 - s) := by
      simp only [Nat.forall_lt_succ_right] at a; simp [Dg, PT] at a
      --> a : ((lab 0 / 2 % 2 = cd D (ps i) / 2 ^ (2 * (3 * (1 - s))) % 2 ∧ lab 0 % 2 = cd D (ps i) / 2 ^ (2 * (3 * (1 - s)) + 1) % 2) ∧ lab 1 / 8 % 2 = cd D (ps i) / 2 ^ (2 * (3 * (1 - s) + 1)) % 2 ∧ lab 1 / 4 % 2 = cd D (ps i) / 2 ^ (2 * (3 * (1 - s) + 1) + 1) % 2) ∧ lab 2 / 32 % 2 = cd D (ps i) / 2 ^ (2 * (3 * (1 - s) + 2)) % 2 ∧ lab 2 / 16 % 2 = cd D (ps i) / 2 ^ (2 * (3 * (1 - s) + 2) + 1) % 2
      simp only [w, l0, l1, l2, Nat.div_one, Nat.div_div_eq_div_mul, a]; clear * - z hs; /-> ⊢ 1 * (cd D (ps i) / 2 ^ (2 * (3 * (1 - s))) % 2 + 2 * (cd D (ps i) / 2 ^ (2 * (3 * (1 - s)) + 1) % 2)) + 4 * (cd D (ps i) / 2 ^ (2 * (3 * (1 - s) + 1)) % 2 + 2 * (cd D (ps i) / 2 ^ (2 * (3 * (1 - s) + 1) + 1) % 2)) + 16 * (cd D (ps i) / 2 ^ (2 * (3 * (1 - s) + 2)) % 2 + 2 * (cd D (ps i) / 2 ^ (2 * (3 * (1 - s) + 2) + 1) % 2)) = hlf (cd D (ps i)) (1 - s) -/ interval_cases s <;> simp [hlf] <;> omega
    have c : o = hlf (cd D (ps i)) s := by simp only [o, b, T i l _ hs, T i l (1 - s) (by omega)]; /-> ⊢ Out (Row (typ S (ps i) (1 - s)) (typ S (ps i) s) (hlf (cd D (ps i)) (1 - s))) (randint r i 65536) = hlf (cd D (ps i)) s -/ exact ((G.ok F (pm i l)).1 s hs _ (B i l)).2
    rw [if_neg (by unfold pv; split; simp; rw [ih _ (by omega) (by omega)]; /-> h✝ : ¬i = 0  ⊢ ¬cd D (ps (i - 1)) = 4096 -/ exact (cd_lt ..).ne)]
    --> ⊢ go = cd D (ps i)
    simp only [go, b, c]; clear * - z hs; unfold hlf; /-> ⊢ (if (if s = 0 then cd D (ps i) % 64 else cd D (ps i) / 64) = 64 then 4096 else if s = 0 then (64 * if 1 - s = 0 then cd D (ps i) % 64 else cd D (ps i) / 64) + if s = 0 then cd D (ps i) % 64 else cd D (ps i) / 64 else (64 * if s = 0 then cd D (ps i) % 64 else cd D (ps i) / 64) + if 1 - s = 0 then cd D (ps i) % 64 else cd D (ps i) / 64) = cd D (ps i) -/ grind
  have k := Ub.boxes (Digs S) (fun D i => ivl S D s (ps i)) (dval S) (f := one) (c := 0.5) #S 65536
    (fun d => ⟨le_trans (by simp) (inf_le_ite ..), (ite_le_sup ..).trans (by norm_num)⟩)
    (fun D G i l k m => (((mem_Digs.1 G).ok F (pm i l)).1 s hs k m).1) fun D G r B => ?_
  --> k : Ub Set.univ (fun x => 0.5 - one x) (0.5 - ∑ D ∈ Digs S, (∏ i ∈ range #S, ↑(#(ivl S D s (ps i))) / ↑65536) * dval S D)
  · clear_value one
    convert (Ub.sum (range (K + 1)) fun i _ => (k.part (2 * i + s)).sub (Set.subset_univ _)).smul (K + 1)⁻¹ (by positivity) using 2 <;> simp [pp] <;> field
  --> D : Finset (Site × Site);  G : D ∈ Digs S;  r : Draw
  --> B : ∀ i < #S, randint r i 65536 ∈ ivl S D s (ps i)
  --> ⊢ dval S D ≤ one r ∧ ∀ E ∈ Digs S, (∀ i < #S, randint r i 65536 ∈ ivl S E s (ps i)) → E = D
  simp only [mem_Digs] at G ⊢
  --> G : Dig S D  ⊢ dval S D ≤ one r ∧ ∀ (E : Finset (Site × Site)), Dig S E → …
  refine ⟨?_, fun E K C => ?_⟩; swap
  --> E : Finset (Site × Site);  K : Dig S E;  C : ∀ i < #S, randint r i 65536 ∈ ivl S E s (ps i)
  · have : ∀ q ∈ S, cd E q = cd D q := pa fun i l => (O K r C i l).symm.trans (O G r B i l)
    exact (K.sub_of this).antisymm (G.sub_of (this · · |>.symm))
  --> ⊢ dval S D ≤ one r
  replace O := O G r B
  --> O : ∀ i < #S, Side.O s nb ty r i = cd D (ps i)
  have := G.two
  --> this : 1 < #S
  simp -zeta only [one]; extract_lets -underBinder cut
  --> cut : ℕ → ℕ
  --> ⊢ dval S D ≤ if Side.O s nb ty r (#S - 1) = 4096 ∨ #S < 63 ∧ (cut 0 = 1 ∨ cut 1 = 1) then 0 else max 0 (min 0.5 ((∏ i ∈ range #S, VV (Side.O s nb ty r i) / GV (ty (2 * i + 1)) (ty (2 * i)) * 65536) / (∏ i ∈ range #S, ↑(PR (ty (2 * i + 1)) (ty (2 * i)) (Side.O s nb ty r i / 64) (Side.O s nb ty r i % 64)) + ∏ i ∈ range #S, ↑(PR (ty (2 * i)) (ty (2 * i + 1)) (Side.O s nb ty r i % 64) (Side.O s nb ty r i / 64)))))
  have c e (o : e < 2) : cut e ≠ 1 := by
    simp only [cut, Ne, one_ne_zero.ite_eq_left_iff]; generalize Side.Mk .. = M
    --> M : ℕ
    --> ⊢ ¬(M % 2 = 1 ∧ ∏ x ∈ range #S, M / 2 ^ x % 2 = 0 ∧ (∑ x ∈ range #S, if M / 2 ^ x % 2 = 0 then ∑ x_1 ∈ range 6, if Dg 2 (Side.O s nb ty r x) (2 * x_1 + e) = 0 then 0 else M / 2 ^ (nb (6 * x + x_1) - 1) % 2 else 0) = 0)
    simp only [prod_eq_zero_iff, sum_eq_zero_iff, ite_eq_right_iff, ite_eq_left_iff, mem_range]
    --> ⊢ ¬(M % 2 = 1 ∧ (∃ a < #S, M / 2 ^ a % 2 = 0) ∧ ∀ i < #S, M / 2 ^ i % 2 = 0 → ∀ i_1 < 6, ¬Dg 2 (Side.O s nb ty r i) (2 * i_1 + e) = 0 → M / 2 ^ (nb (6 * i + i_1) - 1) % 2 = 0)
    rintro ⟨a, ⟨i, l, b⟩, c⟩
    --> a : M % 2 = 1
    --> c : ∀ i < #S, M / 2 ^ i % 2 = 0 → ∀ i_1 < 6, ¬Dg 2 (Side.O s nb ty r i) (2 * i_1 + e) = 0 → M / 2 ^ (nb (6 * i + i_1) - 1) % 2 = 0
    --> i : ℕ;  l : i < #S;  b : M / 2 ^ i % 2 = 0  ⊢ False
    have I : Set.InjOn ps (range #S) := injOn_of_surjOn_of_card_le _ (fun i l => pm i (mem_range.1 l)) (pa fun i l => ⟨i, by simpa⟩) (by simp)
    have I i (l : i < #S) : (∀ k < #S, ps k = ps i → M / 2 ^ k % 2 ≠ 0) ↔ M / 2 ^ i % 2 ≠ 0 := ⟨(· i l rfl), fun a k m e => I (by simpa) (by simpa) e ▸ a⟩
    refine G.closed (fun q => ∀ k < #S, ps k = q → M / 2 ^ k % 2 ≠ 0) e (pa fun i l j p a b => (I i l).2 fun z => ?_) (pm 0 (by omega)) (pm i l)
      ((I 0 (by omega)).2 (by omega)) i l rfl b
    --> l✝ : i✝ < #S;  b✝ : M / 2 ^ i✝ % 2 = 0;  j : ℕ;  p : j < 6;  a : arc D (ps i) (Mv (ps i) j) e
    --> b : ∀ k < #S, ps k = Mv (ps i) j → M / 2 ^ k % 2 ≠ 0;  z : M / 2 ^ i % 2 = 0
    obtain ⟨k, x, y, w, -⟩ := (N i l j p).resolve_left (·.1 (G.mem a))
    --> k : ℕ;  x : k < #S;  y : Mv (ps i) j = ps k;  w : nb (6 * i + j) = k + 1
    exact b k x y.symm (by simpa [w] using c i l z j p (by rw [O i l, Dg_cd p o, if_pos a]; /-> ⊢ ¬1 = 0 -/ simp))
  rw [if_neg (by simp [c, O (#S - 1) (by omega), (cd_lt ..).ne])]
  --> ⊢ dval S D ≤ …
  refine le_max_of_le_right (le_min (G.val F).1 (le_of_eq ?_))
  --> ⊢ dval S D = … / …
  simp only [dval, pp]
  --> ⊢ (∏ i ∈ range #S, VV (cd D (ps i)) / gv S (ps i) * 65536) / (∏ i ∈ range #S, ↑(#(ivl S D 0 (ps i))) + ∏ i ∈ range #S, ↑(#(ivl S D 1 (ps i)))) = …
  refine congrArg₂ _ ?_ (congrArg₂ _ ?_ ?_) <;> refine prod_congr rfl fun i l => ?_ <;> rw [mem_range] at l <;>
    rw [O i l, T i l 1 one_lt_two, show ty (2 * i) = _ from T i l 0 two_pos] <;> simp [gv, ivl, PR, rwq, hlf]

def aval (S : Finset ℕ) : ℝ := gas.w (im S) / ∏ q ∈ S, gv S q
lemma gv_pos : 0 < ∏ q ∈ S, gv S q := by unfold gv GV; /-> ⊢ 0 < ∏ q ∈ S, Real.exp ((↑(LG (4 * Pc (typ S q 1) + Pc (typ S q 0))) - 4194304) / 65536) / 1.000084 / 1.385 ^ (typ S q 1 / 8 + typ S q 0 / 8) -/ positivity
lemma lk_pos (f : ∀ q ∈ S, Fr q) (w : gas.w (im S) ≠ 0) (l : u < 3) (a : p ∈ S) (b : q ∈ S) (c : Co u p < t ∧ t ≤ Co u q) : 0 < #(lk S u t) :=
  (exists_ne_zero_of_sum_ne_zero (w_im f ▸ w)).elim fun _ G => card_pos.2 (((mem_Digs.1 G.1).cut 0 l a b c).imp fun _ => (·.1))

lemma Box_cov (F : Facts) {T : Finset Site} (n : T.Nonempty) (b : Box i j k = 1)
    (l : wid T 0 ≤ i ∧ wid T 1 ≤ j ∧ wid T 2 ≤ k ∧ i < 32 ∧ j < 32 ∧ k < 32) : Cov T := by
  obtain ⟨H, e⟩ := hull n
  --> H : Hull T;  e : H.a = fun u => wid T (ax u)
  have d := @Dm_mk (531441 * (i + 32 * j + 1024 * k)) 0 i j k (by omega) (by simp)
  --> d : Dm (531441 * (i + 32 * j + 1024 * k)) 0 = i ∧ Dm (531441 * (i + 32 * j + 1024 * k)) 1 = j ∧ Dm (531441 * (i + 32 * j + 1024 * k)) 2 = k
  have a : ∀ u < 6, 0 ≤ H.s (531441 * (i + 32 * j + 1024 * k)) H.t0 u := by
    have := H.ha; have : H.a 0 = wid T 0 ∧ H.a 1 = wid T 1 ∧ H.a 2 = wid T 2 := e ▸ ⟨rfl, rfl, rfl⟩
    simp [all6, Hull.s, ds, d, Hull.t0]; /-> ⊢ 0 ≤ H.m 3 + (H.m 0 + (↑i - 1)) ∧ 0 ≤ H.m 4 + (H.m 1 + (↑j - 1)) ∧ 0 ≤ H.m 5 + (H.m 2 + (↑k - 1)) -/ omega
  refine Fit.cov ⟨1, H.t0, ?_⟩ (Covered_cov F b)
  --> ⊢ ∀ x ∈ T, (rot 1) x + H.t0 ∈ Reg (531441 * (i + 32 * j + 1024 * k))
  simp only [rot_one]; refine H.sub_iff.2 ⟨a, fun e l => ?_⟩
  --> e : ℕ;  l : e < 12
  --> ⊢ ↑(Dg 3 (531441 * (i + 32 * j + 1024 * k)) e) ≤ H.s (531441 * (i + 32 * j + 1024 * k)) H.t0 (EU e) + H.s (531441 * (i + 32 * j + 1024 * k)) H.t0 (EV e) + ↑(H.D e)
  grw [← a _ EU_lt, ← a _ EV_lt, ← zero_add (_ * _), show 531441 = 3 ^ 12 from rfl, Dg_add three_pos l]; /-> ⊢ ↑(Dg 3 0 e) ≤ 0 + 0 + ↑(H.D e) -/ simp [Dg]

def nl (T : Finset Site) := 1 + wid T 0 / wid T 2 + wid T 1 / wid T 2
structure Pol (c : ℕ) (S : Finset ℕ) : Prop where
  fr : ∀ q ∈ S, Fr q
  w : gas.w (im S) ≠ 0
  cov : ¬Cov (im S)
  wid : wid (im S) 0 ≤ c ∧ wid (im S) 1 ≤ c ∧ wid (im S) 2 = c ∧ c < 28
lemma Pol.ne (P : Pol c S) : S.Nonempty := nonempty_iff_ne_empty.2 fun e => P.w (by simp [e, im, gas_w])
lemma Pol.four (P : Pol c S) (F : Facts) : ¬c < 4 := fun _ => P.cov (Box_cov F P.ne.map F.jobs.1 (by have := P.wid; /-> this : CS.wid (im S) 0 ≤ c ∧ CS.wid (im S) 1 ≤ c ∧ CS.wid (im S) 2 = c ∧ c < 28  ⊢ CS.wid (im S) 0 ≤ 3 ∧ CS.wid (im S) 1 ≤ 3 ∧ CS.wid (im S) 2 ≤ 3 ∧ 3 < 32 ∧ 3 < 32 ∧ 3 < 32 -/ omega))
def lv (c f : ℕ) (S : Finset ℕ) : ℝ := (f * 375 : ℕ) / (RM c * nl (im S) : ℕ) * aval S
lemma lv_nonneg {f} : 0 ≤ lv c f S := mul_nonneg (by positivity) (div_nonneg (gas.w_nonneg _) gv_pos.le)
lemma Pol.rm (P : Pol c S) (F : Facts) : 3001 ≤ RM c * nl (im S) := by
  have w := P.wid
  --> w : CS.wid (im S) 0 ≤ c ∧ CS.wid (im S) 1 ≤ c ∧ CS.wid (im S) 2 = c ∧ c < 28
  obtain a | ⟨a, x, y⟩ := ((F.jobs.2.2 c w.2.2.2).resolve_left (P.four F)).2.2.2.2.2.2; /-> a : 3000 < RM c -/ · simp only [nl, mul_add]; /-> ⊢ 3001 ≤ RM c * 1 + RM c * (CS.wid (im S) 0 / CS.wid (im S) 2) + RM c * (CS.wid (im S) 1 / CS.wid (im S) 2) -/ omega
  --> a : 1000 < RM c;  x : Box (c - 1) c c = 1;  y : Box c (c - 1) c = 1
  have := mt (Box_cov F P.ne.map x) P.cov; have := mt (Box_cov F P.ne.map y) P.cov; have := P.four F
  --> this✝¹ : ¬(CS.wid (map { toFun := site, inj' := site_i } S) 0 ≤ c - 1 ∧ CS.wid (map { toFun := site, inj' := site_i } S) 1 ≤ c ∧ CS.wid (map { toFun := site, inj' := site_i } S) 2 ≤ c ∧ c - 1 < 32 ∧ c < 32 ∧ c < 32)
  --> this✝ : ¬(CS.wid (map { toFun := site, inj' := site_i } S) 0 ≤ c ∧ CS.wid (map { toFun := site, inj' := site_i } S) 1 ≤ c - 1 ∧ CS.wid (map { toFun := site, inj' := site_i } S) 2 ≤ c ∧ c < 32 ∧ c - 1 < 32 ∧ c < 32)
  --> this : ¬c < 4
  obtain ⟨e, f⟩ : CS.wid (im S) 0 = c ∧ CS.wid (im S) 1 = c := by unfold im at *; /-> w : CS.wid (map { toFun := site, inj' := site_i } S) 0 ≤ c ∧ CS.wid (map { toFun := site, inj' := site_i } S) 1 ≤ c ∧ CS.wid (map { toFun := site, inj' := site_i } S) 2 = c ∧ c < 28  ⊢ CS.wid (map { toFun := site, inj' := site_i } S) 0 = c ∧ CS.wid (map { toFun := site, inj' := site_i } S) 1 = c -/ omega
  rw [nl, e, f, w.2.2.1, Nat.div_self] <;> omega

theorem leaf_ub (F : Facts) (P : Pol c S) (H : Hist h g S) {f} (l : f * 3001 ≤ 8 * (RM c * nl (im S))) (G) :
    lv c f S ≤ 1 ∧ Ub .univ (fun d => ex (ap (Leaf d G f c) h 0)) (gb (hv G) (lv c f S)) := by
  have b : Ub .univ (fun d => 1 - ap (Both d (KS c + 1)) h 0) (1 - aval S) := by
    convert (side_ub F H two_pos (KS c)).add (side_ub F H one_lt_two (KS c)) using 1
    --> ⊢ … = fun d => 0.5 - ap (Side d (KS c + 1) 0 #S) h 0 + (0.5 - ap (Side d (KS c + 1) 1 #S) h 0)
    · simp only [← H.len, ap, Both]; ext; /-> x✝ : Draw  ⊢ (long) -/ ring
    --> ⊢ 1 - aval S = 0.5 - ∑ D ∈ Digs S, (∏ q ∈ S, ↑(#(ivl S D 0 q)) / 65536) * dval S D + (0.5 - ∑ D ∈ Digs S, (∏ q ∈ S, ↑(#(ivl S D 1 q)) / 65536) * dval S D)
    rw [aval, w_im P.fr, sum_div, ← sum_congr rfl fun D m => ((mem_Digs.1 m).val F).2]; simp only [add_mul, sum_add_distrib]; /-> ⊢ 1 - (∑ x ∈ Digs S, (∏ q ∈ S, ↑(#(ivl S x 0 q)) / 65536) * dval S x + ∑ x ∈ Digs S, (∏ q ∈ S, ↑(#(ivl S x 1 q)) / 65536) * dval S x) = … -/ ring
  have s d s n : ap (Side d (KS c + 1) s n) h 0 ≤ 0.5 := (div_le_iff₀' (by positivity)).2
    ((sum_le_card_nsmul _ _ 0.5 fun _ _ => (ite_le_sup ..).trans (by norm_num)).trans (by simp))
  replace s d : ap (Both d (KS c + 1)) h 0 ≤ 1 := (add_le_add (s ..) (s ..)).trans (by norm_num)
  obtain ⟨p, m⟩ := P.ne
  --> p : ℕ;  m : p ∈ S
  have w := P.wid
  --> w : wid (im S) 0 ≤ c ∧ wid (im S) 1 ≤ c ∧ wid (im S) 2 = c ∧ c < 28
  have k := (H.hull m (by rw [all3]; omega)).1
  --> k : ∀ u < 2, Ext S u (hul (#S) (fun x => 199) (fun x => 199) h 0 / 64 ^ u % 64) (Dm (hul (#S) (fun x => 199) (fun x => 199) h 0 / 4096) u)
  simp -zeta only [ap, Leaf]; extract_lets R V N
  --> R V N : ℕ
  --> ⊢ lv c f S ≤ 1 ∧ Ub Set.univ (fun d => ex (∑ i ∈ range N, Cost (1 - ↑V / 4096 / ↑N * (↑(f * 375) / ↑(RM c * (1 + Dm R 0 / c + Dm R 1 / c))) * Both (part d i) (KS c + 1) (h 0) (h (0 + 1)) (h (0 + 2)) (h (0 + 3)) (h (0 + 4)) (h (0 + 5)) (h (0 + 6)) (h (0 + 7)) (h (0 + 8)) (h (0 + 9)) (h (0 + 10)) (h (0 + 11)) (h (0 + 12)) (h (0 + 13)) (h (0 + 14)) (h (0 + 15)) (h (0 + 16)) (h (0 + 17))))) (gb (hv G) (lv c f S))
  rw [show 1 + Dm R 0 / c + _ = nl (im S) by rw [nl, w.2.2.1, Ext.wid (u := 0) (k 0 two_pos), Ext.wid (u := 1) (k 1 one_lt_two), ← H.len]; rfl, lv]
  --> ⊢ ↑(f * 375) / ↑(RM c * nl (im S)) * aval S ≤ 1 ∧ Ub Set.univ (fun d => ex (∑ i ∈ range N, Cost (1 - ↑V / 4096 / ↑N * (↑(f * 375) / ↑(RM c * nl (im S))) * …))) (gb (hv G) (↑(f * 375) / ↑(RM c * nl (im S)) * aval S))
  have x : ((f * 375 : ℕ) / (RM c * nl (im S) : ℕ) : ℝ) ∈ Set.Icc 0 0.9997 := ⟨by positivity, div_le_of_le_mul₀ (by positivity) (by norm_num) (by rify at l; push_cast; /-> l : ↑f * 3001 ≤ 8 * (↑(RM c) * ↑(nl (im S)))  ⊢ ↑f * 375 ≤ 0.9997 * (↑(RM c) * ↑(nl (im S))) -/ linarith [f.cast_nonneg (α := ℝ)])⟩
  generalize (f * 375 : ℕ) / (_ : ℝ) = r at x
  --> r : ℝ;  x : r ∈ Set.Icc 0 0.9997
  --> ⊢ r * aval S ≤ 1 ∧ Ub Set.univ (fun d => ex (∑ i ∈ range N, Cost (1 - ↑V / 4096 / ↑N * r * …))) (gb (hv G) (r * aval S))
  have n : 0 < N := by omega
  have y : hv G / N ∈ Set.Icc (0 : ℝ) 1 := ⟨div_nonneg hv_nonneg N.cast_nonneg, div_le_one_of_le₀ ((div_le_iff₀' (by simp)).2 (mod_cast (by omega : V ≤ 4096 * N))) N.cast_nonneg⟩
  have y1 : hv G ≤ 1 → N = 1 := by rw [hv_le]; /-> ⊢ G ≤ 4096 → N = 1 -/ omega
  clear_value N
  have a := b.nonneg
  --> a : 0 ≤ 1 - aval S
  have z : hv G / N * r ≤ 0.9997 := (mul_le_of_le_one_left x.1 y.2).trans x.2
  refine ⟨by nlinarith [x.1, x.2], ?_⟩
  --> ⊢ Ub Set.univ (fun d => ex (∑ i ∈ range N, Cost (1 - ↑V / 4096 / ↑N * r * Both (part d i) (KS c + 1) (h 0) (h (0 + 1)) (h (0 + 2)) (h (0 + 3)) (h (0 + 4)) (h (0 + 5)) (h (0 + 6)) (h (0 + 7)) (h (0 + 8)) (h (0 + 9)) (h (0 + 10)) (h (0 + 11)) (h (0 + 12)) (h (0 + 13)) (h (0 + 14)) (h (0 + 15)) (h (0 + 16)) (h (0 + 17))))) (gb (hv G) (r * aval S))
  simp only [ex_sum]
  --> ⊢ Ub Set.univ (fun d => ∏ i ∈ range N, ex (Cost …)) (gb (hv G) (r * aval S))
  refine ((Ub.prod (f := fun _ d => ex (Cost (1 - hv G / N * r * ap (Both d (KS c + 1)) h 0))) (c := fun _ => 1 - hv G * (r * aval S) / N) fun _ _ =>
    (((Ub.const (a := 1 - hv G / N * r) (abs_of_nonneg (by linarith)).le).add (b.smul _ (mul_nonneg y.1 x.1))).mono fun d => ?_).le (le_of_eq (by ring))).sub (by simp)).le ?_
  --> x✝ : x✝¹ < N;  d : Draw
  --> ⊢ |ex (Cost (1 - hv G / ↑N * r * ap (Both d (KS c + 1)) h 0))| ≤ |1 - hv G / ↑N * r + hv G / ↑N * r * (1 - ap (Both d (KS c + 1)) h 0)|
  · grw [abs_ex, ← le_abs_self, ex_Cost (by nlinarith [s d, mul_nonneg y.1 x.1])]; /-> ⊢ 1 - hv G / ↑N * r * ap (Both d (KS c + 1)) h 0 ≤ 1 - hv G / ↑N * r + hv G / ↑N * r * (1 - ap (Both d (KS c + 1)) h 0) -/ linarith
  --> ⊢ ∏ i ∈ range N, (1 - hv G * (r * aval S) / ↑N) ≤ gb (hv G) (r * aval S)
  rw [prod_const, card_range, gb]; split_ifs with o
  --> o : hv G ≤ 1  ⊢ (1 - hv G * (r * aval S) / ↑N) ^ N ≤ 1 - hv G * (r * aval S)
  · simp [y1 o]
  --> o : ¬hv G ≤ 1  ⊢ (1 - hv G * (r * aval S) / ↑N) ^ N ≤ Real.exp (-(hv G * (r * aval S)))
  exact Real.one_sub_div_pow_le_exp_neg ((div_le_one (by positivity)).1 (by rw [mul_div_right_comm]; /-> ⊢ hv G / ↑N * (r * aval S) ≤ 1 -/ nlinarith [mul_nonneg y.1 x.1]))

end
end CS

end

section -- S.Sym

open Finset Numerics Chance
namespace CS
noncomputable section
set_option maxHeartbeats 500000
variable {S : Finset ℕ} {T : Finset Site} {σ : Site ≃ Site} {γ : Oct} {h g : ℕ → ℕ} {p q i k n : ℕ}

def Ph (i : ℕ) (V : Site) (z : ℕ) : ℤ := (if i = 0 then 7 * V 0 + V 1 else if i = 1 then V 0 * V 1 else V 1 ^ 2 - V 0 ^ 2) * (V 0 ^ 2 + V 1 ^ 2 + z)
def hgt (T : Finset Site) (v : Site) : ℕ := 29 - T.sup fun u => ((u - v) 2).toNat
/-- The first nonzero moment of the lowest layers. -/
def sy (i : ℕ) (T : Finset Site) : ℕ → ℤ
  | 0 => 0
  | k + 1 => if sy i T k = 0 then ∑ v ∈ T with hgt T v ≤ k, Ph i (∑ u ∈ T with hgt T u ≤ k, (v - u)) (hgt T v) else sy i T k
def dg (m : ℤ) : ℕ := if m = 0 then 1 else if m < 0 then 0 else 2
lemma dg_le (m) : dg m ≤ 2 := by unfold dg; /-> ⊢ (if m = 0 then 1 else if m < 0 then 0 else 2) ≤ 2 -/ grind
def flg (m : ℕ → ℤ) := dg (m 0) + 3 * dg (m 1) + 9 * dg (m 2)
lemma flg_eq (m) : flg m % 3 = dg (m 0) ∧ flg m / 3 % 3 = dg (m 1) ∧ flg m / 9 = dg (m 2) := by
  have := dg_le (m 0); have := dg_le (m 1); unfold flg; /-> this✝ : dg (m 0) ≤ 2;  this : dg (m 1) ≤ 2  ⊢ (dg (m 0) + 3 * dg (m 1) + 9 * dg (m 2)) % 3 = dg (m 0) ∧ (dg (m 0) + 3 * dg (m 1) + 9 * dg (m 2)) / 3 % 3 = dg (m 1) ∧ (dg (m 0) + 3 * dg (m 1) + 9 * dg (m 2)) / 9 = dg (m 2) -/ omega

lemma Hist.sym (H : Hist h g S) (m) : ap (Numerics.Sym #S (flg m)) h 0 =
    flg fun i => if m i = 0 then ∑ v ∈ S, Ph i (∑ u ∈ S, (site v - site u)) (v / 2048) else m i := by
  unfold ap Numerics.Sym; extract_lets -underBinder ps sx sy tm mom sg
  --> ps : ℕ → ℕ;  sx sy : ℕ;  tm : ℕ → ℕ → ℕ;  mom : ℕ → ℕ;  sg : ℕ → ℕ → ℕ
  --> ⊢ sg (flg m % 3) 0 + 3 * sg (flg m / 3 % 3) 1 + 9 * sg (flg m / 9) 2 = …
  have P : ps = g := funext H.nth
  have a i (l : i < 3) : ∑ v ∈ S, Ph i (∑ u ∈ S, (site v - site u)) (v / 2048) = mom (2 * i) - mom (2 * i + 1) := by
    have a : ∑ u ∈ S, site u 0 = sx ∧ ∑ u ∈ S, site u 1 = sy := by simp [sx, sy, P, H.sum, site_Co]
    have b (x y : ℕ) : ((x * x + y * y - 2 * x * y : ℕ) : ℤ) = (x - y) ^ 2 := by
      rw [Nat.cast_sub (by linarith [two_mul_le_add_sq x y])]; push_cast; /-> ⊢ ↑x * ↑x + ↑y * ↑y - 2 * ↑x * ↑y = (↑x - ↑y) ^ 2 -/ ring
    simp only [mom, P, Nat.cast_sum, ← sum_sub_distrib]; rw [H.sum]; congr! 1
    --> a✝ : x✝ ∈ range #S
    --> ⊢ Ph i (∑ u ∈ S, (site (g x✝) - site u)) (g x✝ / 2048) = ↑(tm (2 * i) (g x✝)) - ↑(tm (2 * i + 1) (g x✝))
    simp only [Ph, Finset.sum_apply, Pi.sub_apply]; simp only [sum_sub_distrib, a]
    --> ⊢ (if i = 0 then 7 * (∑ x ∈ S, site (g x✝) 0 - ↑sx) + (∑ x ∈ S, site (g x✝) 1 - ↑sy) else if i = 1 then (∑ x ∈ S, site (g x✝) 0 - ↑sx) * (∑ x ∈ S, site (g x✝) 1 - ↑sy) else (∑ x ∈ S, site (g x✝) 1 - ↑sy) ^ 2 - (∑ x ∈ S, site (g x✝) 0 - ↑sx) ^ 2) * ((∑ x ∈ S, site (g x✝) 0 - ↑sx) ^ 2 + (∑ x ∈ S, site (g x✝) 1 - ↑sy) ^ 2 + ↑(g x✝ / 2048)) = …
    interval_cases i <;> simp [tm, b, site] <;> ring
  replace a i (l : i < 3) : sg (dg (m i)) i = dg (if m i = 0 then ∑ v ∈ S, Ph i (∑ u ∈ S, (site v - site u)) (v / 2048) else m i) := by
    simp only [a i l, sg, dg, Sg]; clear_value sg mom; clear * -; /-> ⊢ (if (if m i = 0 then 1 else if m i < 0 then 0 else 2) ≠ 1 then if m i = 0 then 1 else if m i < 0 then 0 else 2 else if mom (2 * i) = mom (2 * i + 1) then 1 else if mom (2 * i) < mom (2 * i + 1) then 0 else 2) = if (if m i = 0 then ↑(mom (2 * i)) - ↑(mom (2 * i + 1)) else m i) = 0 then 1 else if (if m i = 0 then ↑(mom (2 * i)) - ↑(mom (2 * i + 1)) else m i) < 0 then 0 else 2 -/ grind
  simp only [flg_eq]; /-> ⊢ sg (dg (m 0)) 0 + 3 * sg (dg (m 1)) 1 + 9 * sg (dg (m 2)) 2 = … -/ simp [a, flg]

def wt1 (T : Finset Site) := ind (¬Cov T ∧ ∀ i, wid T i ≤ 27) * (gas.w T * 1.000084 ^ #T)
def lng (a b c : ℕ) : ℝ := ind (a ≤ c ∧ b ≤ c) * (3 / (1 + a / c + b / c : ℕ))
def wt2 (T : Finset Site) := wt1 T * lng (wid T 0) (wid T 1) (wid T 2)
def wt3 (T : Finset Site) := wt2 T * dg (sy 2 T 32) * dg (sy 1 T 32) * dg (sy 0 T 32)
namespace Aff
variable (A : Aff σ γ)
include A
lemma sy_eq (i) (e : ℤ) (h : e ≠ 0 ∧ ∀ V z, rot γ V 2 = V 2 ∧ Ph i (rot γ V) z = e * Ph i V z := by simp [Ph, rot, Equiv.swap_apply_def] <;> grind) :
    sy i (mv σ T) k = e * sy i T k := by
  have a v : hgt (mv σ T) (σ v) = hgt T v := by simp only [hgt, mv, sup_map, Function.comp_def, Equiv.coe_toEmbedding, A _ _, h.2 _ 0]
  induction k with
  --> ⊢ sy i (mv σ T) 0 = e * sy i T 0
  | zero => simp [sy]
  --> ih : sy i (mv σ T) k = e * sy i T k  ⊢ sy i (mv σ T) (k + 1) = e * sy i T (k + 1)
  | succ k ih => simp only [sy, ih]; rw [mv, filter_map, ← mv, ← mv]; /-> ⊢ (if e * sy i T k = 0 then ∑ v ∈ mv σ (filter ((fun v => hgt (mv σ T) v ≤ k) ∘ ⇑σ.toEmbedding) T), Ph i (∑ u ∈ mv σ (filter ((fun v => hgt (mv σ T) v ≤ k) ∘ ⇑σ.toEmbedding) T), (v - u)) (hgt (mv σ T) v) else e * sy i T k) = e * if sy i T k = 0 then ∑ v ∈ T with hgt T v ≤ k, Ph i (∑ u ∈ T with hgt T u ≤ k, (v - u)) (hgt T v) else sy i T k -/ simp [sum_mv, Function.comp_def, a, A _ _, -map_sub, ← map_sum, -sum_sub_distrib, h, mul_sum]
lemma wt1_eq : wt1 (mv σ T) = wt1 T := by
  have e u : σ u = rot γ u + σ 0 := by simpa [sub_eq_iff_eq_add] using A u 0
  generalize σ 0 = t at e
  --> t : Site;  e : ∀ (u : Site), σ u = (rot γ) u + t
  have c x : rot γ x + t ∈ mv σ T ↔ x ∈ T := by simp [← e]
  have c : Cov (mv σ T) ↔ Cov T := ⟨Fit.cov ⟨γ, t, (c · |>.2)⟩, (Cong.fit ⟨γ, t, c⟩).cov⟩
  rw [wt1, w_mv fun x y => by rw [e, e]; /-> x y : Site  ⊢ Adj ((rot γ) x + t) ((rot γ) y + t) ↔ Adj x y -/ exact (iso_add t ..).trans (iso_rot γ ..)]
  --> ⊢ ind (¬Cov (mv σ T) ∧ ∀ (i : Fin 3), wid (mv σ T) i ≤ 27) * (gas.w T * 1.000084 ^ #(mv σ T)) = wt1 T
  simp only [c, A.wid_eq, card_mv, wt1, γ.1.forall_congr_right (q := (wid T · ≤ 27))]
lemma wt2_eq (h : γ.1 = 1 ∨ γ.1 = .swap 0 1 := by simp) : wt2 (mv σ T) = wt2 T := by
  rcases h with h | h <;> simp [wt2, A.wt1_eq, A.wid_eq, h, Equiv.swap_apply_def, lng, and_comm, add_right_comm]
end Aff
lemma wt3_sh {t} : wt3 (sh t T) = wt3 T := by have A := aff_add t; rw [wt3, A.wt2_eq, A.sy_eq 0 1, A.sy_eq 1 1, A.sy_eq 2 1]; /-> A : Aff (Equiv.addRight t) 1  ⊢ wt2 T * ↑(dg (1 * sy 2 T 32)) * ↑(dg (1 * sy 1 T 32)) * ↑(dg (1 * sy 0 T 32)) = wt3 T -/ simp [wt3]


theorem sum_wt3 : ∑ T ∈ (cube n).powerset, wt3 T = ∑ T ∈ (cube n).powerset, wt1 T := by
  have a γ {f : _ → ℝ} {m : _ → ℤ} (h : ∀ σ T, Aff σ γ → f (mv σ T) = f T ∧ m (mv σ T) = -1 * m T) :
      ∑ T ∈ (cube n).powerset, f T * dg (m T) = ∑ T ∈ (cube n).powerset, f T := by
    have := @cube_aff n γ (fun T => f T * dg (m T)) (fun T => 2 * f T - f T * dg (m T)) fun σ T A => by
      --> σ : Site ≃ Site;  T : Finset Site;  A : Aff σ γ
      --> ⊢ f (mv σ T) * ↑(dg (m (mv σ T))) = 2 * f T - f T * ↑(dg (m T))
      simp only [h σ T A, dg]; /-> ⊢ f T * ↑(if -1 * m T = 0 then 1 else if -1 * m T < 0 then 0 else 2) = 2 * f T - f T * ↑(if m T = 0 then 1 else if m T < 0 then 0 else 2) -/ split_ifs <;> first | omega | ring
    --> this : ∑ T ∈ (cube n).powerset, f T * ↑(dg (m T)) = ∑ T ∈ (cube n).powerset, (2 * f T - f T * ↑(dg (m T)))
    rw [sum_sub_distrib, ← mul_sum] at this; /-> this : … = 2 * ∑ i ∈ (cube n).powerset, f i - ∑ x ∈ (cube n).powerset, f x * ↑(dg (m x)) -/ linarith
  unfold wt3
  --> ⊢ ∑ T ∈ (cube n).powerset, wt2 T * ↑(dg (sy 2 T 32)) * ↑(dg (sy 1 T 32)) * ↑(dg (sy 0 T 32)) = ∑ T ∈ (cube n).powerset, wt1 T
  rw [a (1, ![-1, -1, 1]) fun σ T A => ⟨by rw [A.wt2_eq, A.sy_eq 1 1, A.sy_eq 2 1]; simp, A.sy_eq 0 _⟩,
    a (1, ![-1, 1, 1]) fun σ T A => ⟨by rw [A.wt2_eq, A.sy_eq 2 1]; simp, A.sy_eq 1 _⟩, a (.swap 0 1, 1) fun σ T A => ⟨A.wt2_eq, A.sy_eq 2 _⟩]
  --> ⊢ ∑ T ∈ (cube n).powerset, wt2 T = ∑ T ∈ (cube n).powerset, wt1 T
  have b (π : Equiv.Perm (Fin 3)) := @cube_aff n (π, 1) wt2 (fun T => wt1 T * lng (wid T (π 0)) (wid T (π 1)) (wid T (π 2))) fun σ T A => by
    --> π : Equiv.Perm (Fin 3);  σ : Site ≃ Site;  T : Finset Site;  A : Aff σ (π, 1)
    --> ⊢ wt2 (mv σ T) = wt1 T * lng (wid T (π 0)) (wid T (π 1)) (wid T (π 2))
    simp only [wt2, A.wt1_eq, A.wid_eq]
  --> b : ∀ (π : Equiv.Perm (Fin 3)), ∑ T ∈ (cube n).powerset, wt2 T = ∑ T ∈ (cube n).powerset, wt1 T * lng (wid T (π 0)) (wid T (π 1)) (wid T (π 2))
  have c (a b c : ℕ) (p : 0 < a ∧ 0 < b ∧ 0 < c) : lng c b a + lng a c b = 3 - lng a b c := by
    have d (a c : ℕ) (p : 0 < c) : c < a ∨ a < c ∧ a / c = 0 ∨ a = c ∧ a / c = 1 := by rcases lt_trichotomy c a with l | rfl | l <;> simp [*]
    have e a b c (p : 0 < c) : lng a b c = if a ≤ c ∧ b ≤ c then if a = c then if b = c then 1 else 1.5 else if b = c then 1.5 else 3 else 0 := by
      have := d a c p; have := d b c p; rw [lng, ind_eq]; split_ifs
      --> this✝ : c < a ∨ a < c ∧ a / c = 0 ∨ a = c ∧ a / c = 1
      --> this : c < b ∨ b < c ∧ b / c = 0 ∨ b = c ∧ b / c = 1;  h✝² : a ≤ c ∧ b ≤ c;  h✝¹ : a = c;  h✝ : b = c
      --> ⊢ 1 * (3 / ↑(1 + a / c + b / c)) = 1
      rw [show 1 + a / c + b / c = 3 by omega]; rotate_left; iterate 2 rw [show 1 + a / c + b / c = 2 by omega]; rotate_left
      --> this✝ : c < a ∨ a < c ∧ a / c = 0 ∨ a = c ∧ a / c = 1
      --> this : c < b ∨ b < c ∧ b / c = 0 ∨ b = c ∧ b / c = 1;  h✝² : a ≤ c ∧ b ≤ c;  h✝¹ : ¬a = c
      --> h✝ : ¬b = c  ⊢ 1 * (3 / ↑(1 + a / c + b / c)) = 3
      rw [show 1 + a / c + b / c = 1 by omega]; /-> ⊢ 1 * (3 / ↑1) = 3 -/ all_goals norm_num
    simp only [e, p]; clear * -; /-> ⊢ ((if c ≤ a ∧ b ≤ a then if c = a then if b = a then 1 else 1.5 else if b = a then 1.5 else 3 else 0) + if a ≤ b ∧ c ≤ b then if a = b then if c = b then 1 else 1.5 else if c = b then 1.5 else 3 else 0) = 3 - if a ≤ c ∧ b ≤ c then if a = c then if b = c then 1 else 1.5 else if b = c then 1.5 else 3 else 0 -/ split_ifs <;> first | omega | norm_num
  have := congrArg₂ (· + ·) (b (.swap 0 2)) (b (.swap 1 2))
  --> this : ∑ T ∈ (cube n).powerset, wt2 T + ∑ T ∈ (cube n).powerset, wt2 T = ∑ T ∈ (cube n).powerset, wt1 T * lng (wid T ((Equiv.swap 0 2) 0)) (wid T ((Equiv.swap 0 2) 1)) (wid T ((Equiv.swap 0 2) 2)) + ∑ T ∈ (cube n).powerset, wt1 T * lng (wid T ((Equiv.swap 1 2) 0)) (wid T ((Equiv.swap 1 2) 1)) (wid T ((Equiv.swap 1 2) 2))
  conv_rhs at this => simp [← sum_add_distrib, ← mul_add, Equiv.swap_apply_def, c, show ∀ T i, 0 < wid T i by simp [wid], mul_sub, ← wt2.eq_1, ← sum_mul]
  --> this : … = (∑ i ∈ (cube n).powerset, wt1 i) * 3 - ∑ x ∈ (cube n).powerset, wt2 x
  linarith

end
end CS

end

section -- S.Go



open Finset Numerics Chance
namespace CS
noncomputable section
set_option maxHeartbeats 500000
variable {S : Finset ℕ} {U : Finset (Finset ℕ)} {p q i j k n m o t t' e s z v v' y G : ℕ} {σ : St} {L : Lay} {V : Finset ℕ → ℝ}

def flag (S : Finset ℕ) (k : ℕ) := flg (sy · (im S) k)
def shard (S : Finset ℕ) (c : ℕ) := (∑ i ∈ range 18, (i + 1) ^ 2 * (hs S (2048 + 2048 * (30 - c)) i % 65536)) % 1009 % NJ c
structure Tg (j : ℕ) (S : Finset ℕ) : Prop extends Pol (j / 32) S where
  top : ∃ q ∈ S, q / 2048 = 29
  hash : shard S (j / 32) = j % 32
  fm : FM (flag S 32) ≠ 0
lemma FM_flg (m) : FM (flg m) = dg (m 0) * dg (m 1) * dg (m 2) := by simp only [FM, flg_eq]
namespace Tg
variable (T : Tg j S)
include T
lemma hgt (m : q ∈ S) : hgt (im S) (site q) = q / 2048 := by
  obtain ⟨p, a, b⟩ := T.top
  --> p : ℕ;  a : p ∈ S;  b : p / 2048 = 29
  have := (T.fr q m).2.2.2.2
  --> this : q < 61440
  rw [CS.hgt, im, sup_map, le_antisymm (b := 29 - q / 2048) (Finset.sup_le fun r m => ?_) (le_sup_of_le a ?_)] <;> (try simp [site]) <;> try omega
  --> r : ℕ;  m : r ∈ S  ⊢ ↑r / 2048 ≤ ↑(29 - q / 2048) + ↑q / 2048
  have := (T.fr r m).2.2.2.2; /-> this : r < 61440 -/ omega
lemma alive (l : k ≤ 32) : FM (flag S k) ≠ 0 := by
  induction l using Nat.decreasingInduction; swap; /-> ⊢ FM (flag S 32) ≠ 0 -/ exact T.fm
  --> h✝ : k✝ < 32;  a✝ : FM (flag S (k✝ + 1)) ≠ 0  ⊢ FM (flag S k✝) ≠ 0
  rename_i a; simp only [flag, FM_flg, mul_ne_zero_iff, sy, dg] at a ⊢; /-> ⊢ ((if sy 0 (im S) k✝ = 0 then 1 else if sy 0 (im S) k✝ < 0 then 0 else 2) ≠ 0 ∧ (if sy 1 (im S) k✝ = 0 then 1 else if sy 1 (im S) k✝ < 0 then 0 else 2) ≠ 0) ∧ (if sy 2 (im S) k✝ = 0 then 1 else if sy 2 (im S) k✝ < 0 then 0 else 2) ≠ 0 -/ grind
lemma filt (F : Facts) : ap (Filt (flag S z) z j) (hs S (2048 + 2048 * z)) 0 = flag S (z + 1) := by
  rw [ap, Filt, if_neg]
  · have H := hist T.fr (2048 + 2048 * z)
    --> H : Hist (hs S (2048 + 2048 * z)) (fun x => hs S (2048 + 2048 * z) x % 65536) ({q ∈ S | q < 2048 + 2048 * z})
    --> ⊢ (long)
    split_ifs with e
    --> e : flag S z = 26  ⊢ 26 = flag S (z + 1)
    · have a : dg (sy 0 (im S) z) = 2 ∧ dg (sy 1 (im S) z) = 2 ∧ dg (sy 2 (im S) z) = 2 := by have := flg_eq (sy · (im S) z); rw [← flag] at this; /-> this : flag S z % 3 = dg (sy 0 (im S) z) ∧ flag S z / 3 % 3 = dg (sy 1 (im S) z) ∧ flag S z / 9 = dg (sy 2 (im S) z) -/ omega
      simp [flag, flg, sy, a, show ∀ m, dg m = 2 → m ≠ 0 by grind [dg]]
    --> e : ¬flag S z = 26  ⊢ (long)
    rw [← ap.eq_1 Len, H.len, ← ap.eq_1 (Numerics.Sym _ _), flag, H.sym, filter_congr (q := fun q => CS.hgt (im S) (site q) ≤ z) fun q m => by rw [T.hgt m]; /-> q : ℕ;  m : q ∈ S  ⊢ q < 2048 + 2048 * z ↔ q / 2048 ≤ z -/ omega]
    --> ⊢ (flg fun i => if sy i (im S) z = 0 then ∑ v ∈ S with CS.hgt (im S) (site v) ≤ z, Ph i (∑ u ∈ S with CS.hgt (im S) (site u) ≤ z, (site v - site u)) (v / 2048) else sy i (im S) z) = flag S (z + 1)
    refine congrArg flg (funext fun i => if_congr .rfl ?_ rfl)
    --> i : ℕ
    --> ⊢ … = ∑ v ∈ im S with CS.hgt (im S) v ≤ z, Ph i (∑ u ∈ im S with CS.hgt (im S) u ≤ z, (v - u)) (CS.hgt (im S) v)
    rw [im, filter_map, ← im]; simp +contextual [T.hgt, Function.comp_def]
    --> ⊢ ∑ x ∈ S with x / 2048 ≤ z, Ph i (↑(#({x ∈ S | x / 2048 ≤ z})) * site x - ∑ x ∈ S with x / 2048 ≤ z, site x) (x / 2048) = ∑ x ∈ S with x / 2048 ≤ z, Ph i (↑(#({x ∈ S | x / 2048 ≤ z})) * site x - ∑ x ∈ S with x / 2048 ≤ z, site x) (CS.hgt (im S) (site x))
    exact sum_congr rfl fun q m => by rw [T.hgt (mem_filter.1 m).1]
  rintro (⟨a, b⟩ | ⟨rfl, a⟩)
  --> a : z + j / 32 = 30  ⊢ False
  · exact b (by simpa [shard, sum_range_succ, show 30 - j / 32 = z by omega] using T.hash)
  --> ⊢ False
  have H := @hist_all S (2048 + 2048 * 29) T.fr le_rfl
  --> H : Hist (hs S (2048 + 2048 * 29)) (fun x => hs S (2048 + 2048 * 29) x % 65536) S
  obtain ⟨p, m, -⟩ := T.top
  --> p : ℕ;  m : p ∈ S
  obtain ⟨b, c⟩ := H.hull m (by have := T.wid; rw [all3]; /-> this : wid (im S) 0 ≤ j / 32 ∧ wid (im S) 1 ≤ j / 32 ∧ wid (im S) 2 = j / 32 ∧ j / 32 < 28  ⊢ wid (im S) 0 ≤ 31 ∧ wid (im S) 1 ≤ 31 ∧ wid (im S) 2 ≤ 31 -/ omega)
  --> b : ∀ u < 2, Ext S u (hul (#S) (fun x => 199) (fun x => 199) (hs S (2048 + 2048 * 29)) 0 / 64 ^ u % 64) (Dm (hul (#S) (fun x => 199) (fun x => 199) (hs S (2048 + 2048 * 29)) 0 / 4096) u)
  --> c : Fit (im S) (Reg (hul (#S) (fun x => 199) (fun x => 199) (hs S (2048 + 2048 * 29)) 0 / 4096))
  rw [← ap.eq_1 Len, H.len] at a
  replace a := (one_ne_zero.ite_eq_left_iff.1 a).resolve_left fun a => T.cov (c.cov (Covered_cov F a))
  have k {u a w} (l : u < 2) : Ext S u a w → ∏ t ∈ range (w - 1), ap (Links u (a + 1 + t)) (hs S (2048 + 2048 * 29)) 0 ≠ 0 := fun ⟨_, ⟨p, a, b⟩, q, c, d⟩ =>
    prod_ne_zero_iff.2 fun t m => by rw [mem_range] at m; rw [H.links (by omega) (by omega)]; /-> m✝ : p✝ ∈ S;  u w : ℕ;  l : u < 2;  x✝ : Ext S u a✝ w;  left✝ : ∀ q ∈ S, a✝ ≤ Co u q ∧ Co u q < a✝ + w;  a : p ∈ S;  b : Co u p ≤ a✝;  q : ℕ;  c : q ∈ S;  d : a✝ + w ≤ Co u q + 1;  t : ℕ;  m : t < w - 1  ⊢ #(lk S u (a✝ + 1 + t)) ≠ 0 -/ exact (lk_pos T.fr T.w (by omega) a c (by omega)).ne'
  exact a.elim (k two_pos (b 0 two_pos)) (k one_lt_two (b 1 one_lt_two))
end Tg

abbrev St.In (σ : St) (o : ℕ) := σ.xa ≤ o % 64 ∧ o % 64 < σ.xb ∧ σ.ya ≤ o / 64 % 32 ∧ o / 64 % 32 < σ.yb
lemma rem_eq (e : p / 2048 = σ.z) : (σ.xb - σ.xa) * (σ.yb - max σ.ya (p / 64 % 32 + 1)) + (σ.xc (p / 64 % 32) - max (p % 64) σ.xa) = σ.rem p := by
  simp only [St.rem, St.xc, show p / 64 - 32 * σ.z = p / 64 % 32 by omega]; /-> ⊢ … + ((if σ.ya ≤ p / 64 % 32 ∧ p / 64 % 32 < σ.yb then σ.xb else 0) - max (p % 64) σ.xa) = (σ.xb - σ.xa) * (σ.yb - max σ.ya (p / 64 % 32 + 1)) + if σ.ya ≤ p / 64 % 32 ∧ p / 64 % 32 < σ.yb then σ.xb - max (p % 64) σ.xa else 0 -/ split <;> simp
lemma rem_row (e : p % 64 = 0) : σ.rem p = (σ.xb - σ.xa) * (σ.yb - max σ.ya (p / 64 - 32 * σ.z)) := by
  simp only [St.rem, e, Nat.zero_max]; /-> ⊢ ((σ.xb - σ.xa) * (σ.yb - max σ.ya (p / 64 - 32 * σ.z + 1)) + if σ.ya ≤ p / 64 - 32 * σ.z ∧ p / 64 - 32 * σ.z < σ.yb then σ.xb - σ.xa else 0) = … -/ split <;> simp only [add_zero, ← Nat.mul_add_one] <;> congr 1 <;> omega
lemma rem_succ (b : σ.xb < 64) (e : p / 2048 = σ.z) : σ.rem p = σ.rem (p + 1) + if σ.In p then 1 else 0 := by
  rw [← rem_eq e]; by_cases c : p % 64 = 63
  --> c : p % 64 = 63
  --> ⊢ (σ.xb - σ.xa) * (σ.yb - max σ.ya (p / 64 % 32 + 1)) + (σ.xc (p / 64 % 32) - max (p % 64) σ.xa) = …
  · rw [rem_row (by omega), show (p + 1) / 64 - 32 * σ.z = p / 64 % 32 + 1 by omega, St.xc]; /-> ⊢ … + ((if σ.ya ≤ p / 64 % 32 ∧ p / 64 % 32 < σ.yb then σ.xb else 0) - max (p % 64) σ.xa) = (σ.xb - σ.xa) * (σ.yb - max σ.ya (p / 64 % 32 + 1)) + if σ.In p then 1 else 0 -/ split_ifs <;> omega
  --> c : ¬p % 64 = 63
  --> ⊢ (σ.xb - σ.xa) * (σ.yb - max σ.ya (p / 64 % 32 + 1)) + (σ.xc (p / 64 % 32) - max (p % 64) σ.xa) = …
  rw [← @rem_eq (p + 1) _ (by omega), show (p + 1) / 64 = p / 64 by omega, St.xc]; /-> ⊢ … + ((if σ.ya ≤ p / 64 % 32 ∧ p / 64 % 32 < σ.yb then σ.xb else 0) - max (p % 64) σ.xa) = (σ.xb - σ.xa) * (σ.yb - max σ.ya (p / 64 % 32 + 1)) + ((if σ.ya ≤ p / 64 % 32 ∧ p / 64 % 32 < σ.yb then σ.xb else 0) - max ((p + 1) % 64) σ.xa) + if σ.In p then 1 else 0 -/ split_ifs <;> omega
lemma pos_rem (e : p / 2048 = σ.z) (i : σ.In p) : σ.pos (σ.rem p) = p := by
  rw [← rem_eq e, St.xc, if_pos i.2.2, St.pos, Numerics.Pos, add_zero, Nat.add_sub_assoc, Nat.mul_add_mod, Nat.mul_add_div,
    Nat.mod_eq_of_lt, Nat.div_eq_of_lt (a := _ - 1)] <;> omega
lemma rem_anti (b : σ.xb < 64) (a : 2048 * σ.z ≤ p) (l : p ≤ q) (e : q ≤ 2048 + 2048 * σ.z) :
    σ.rem q ≤ σ.rem p ∧ ∀ k ≤ σ.rem p, σ.rem q < k → ∃ o < q, p ≤ o ∧ σ.In o ∧ σ.rem o = k := by
  induction q, l using Nat.le_induction with
  --> e : p ≤ 2048 + 2048 * σ.z
  --> ⊢ σ.rem p ≤ σ.rem p ∧ ∀ k ≤ σ.rem p, σ.rem p < k → ∃ o < p, p ≤ o ∧ σ.In o ∧ σ.rem o = k
  | base => grind
  | succ q l ih =>
    --> ih : q ≤ 2048 + 2048 * σ.z → σ.rem q ≤ σ.rem p ∧ ∀ k ≤ σ.rem p, σ.rem q < k → ∃ o < q, p ≤ o ∧ σ.In o ∧ σ.rem o = k
    --> e : q + 1 ≤ 2048 + 2048 * σ.z
    --> ⊢ σ.rem (q + 1) ≤ σ.rem p ∧ ∀ k ≤ σ.rem p, σ.rem (q + 1) < k → ∃ o < q + 1, p ≤ o ∧ σ.In o ∧ σ.rem o = k
    have := @rem_succ q σ b (by omega); specialize ih (by omega)
    --> ih : σ.rem q ≤ σ.rem p ∧ ∀ k ≤ σ.rem p, σ.rem q < k → ∃ o < q, p ≤ o ∧ σ.In o ∧ σ.rem o = k
    --> this : σ.rem q = σ.rem (q + 1) + if σ.In q then 1 else 0
    refine ⟨by omega, fun k a b => if c : σ.rem q < k then (ih.2 k a c).imp (by omega) else ⟨q, by split at this <;> omega⟩⟩

structure Inv (L : Lay) (n : ℕ) (σ : St) (p t v : ℕ) (S : Finset ℕ) : Prop extends Tg σ.j S where
  num : σ.z < 32 ∧ 30 ≤ σ.z + L.c ∧ L.c < 28 ∧ 2048 * σ.z ≤ p ∧ p ≤ 2048 + 2048 * σ.z ∧ σ.xb < 64 ∧ 70000 ≤ n + p + σ.z ∧ 0 < σ.xa ∧ 0 < σ.ya
  h : σ.h = hs S p
  f : σ.f = flag S σ.z
  box : ∀ q ∈ S, σ.In q
  low : ∃ q ∈ S, q / 2048 ≤ σ.z
  vol : σ.vol L.Q (σ.rem p) ≤ v
  fat : 3 < σ.j / 32 ∧ σ.j / 32 < 13 → ((∃ q ∈ S, σ.xa + σ.j / 32 ≤ q % 64 + 1) ∧ ∃ q ∈ S, q % 64 + σ.j / 32 ≤ σ.xb) ∧
    (∃ q ∈ S, σ.ya + σ.j / 32 ≤ q / 64 % 32 + 1) ∧ ∃ q ∈ S, q / 64 % 32 + σ.j / 32 ≤ σ.yb
  t0 : t = 0 → L.NoP S σ.z p
  t3 : t < 3 → 0 < #(lk S 2 σ.z) ∧ (∀ q ∈ lk S 2 σ.z, q ≤ σ.pl) ∧ #{q ∈ lk S 2 σ.z | q < p} ≤ t - 1
abbrev St.J (σ : St) := (σ.j, Wide (σ.j / 32) (σ.xb - σ.xa) (σ.yb - σ.ya))
lemma Wide_pos : 1 ≤ Wide i j k := by unfold Wide; /-> ⊢ 1 ≤ if i < 4 ∨ 12 < i then 1 else (1 + if j ≤ i then 1 else 0) + if k ≤ i then 1 else 0 -/ split <;> omega
lemma Inv.wide (I : Inv L n σ p t v S) (F : Facts) : σ.J.2 * 3001 ≤ RM (σ.j / 32) * nl (im S) := by
  dsimp only [Wide]; split; /-> h✝ : σ.j / 32 < 4 ∨ 12 < σ.j / 32  ⊢ 1 * 3001 ≤ RM (σ.j / 32) * nl (im S) -/ · exact I.rm F
  --> h✝ : ¬(σ.j / 32 < 4 ∨ 12 < σ.j / 32)
  --> ⊢ ((1 + if σ.xb - σ.xa ≤ σ.j / 32 then 1 else 0) + if σ.yb - σ.ya ≤ σ.j / 32 then 1 else 0) * 3001 ≤ RM (σ.j / 32) * nl (im S)
  have w := I.wid; obtain ⟨⟨⟨_, a, _⟩, _, b, _⟩, ⟨_, c, _⟩, _, d, _⟩ := I.fat (by omega)
  --> w : wid (im S) 0 ≤ σ.j / 32 ∧ wid (im S) 1 ≤ σ.j / 32 ∧ wid (im S) 2 = σ.j / 32 ∧ σ.j / 32 < 28
  --> a : w✝³ ∈ S;  right✝³ : σ.xa + σ.j / 32 ≤ w✝³ % 64 + 1;  b : w✝² ∈ S
  --> right✝² : w✝² % 64 + σ.j / 32 ≤ σ.xb;  c : w✝¹ ∈ S;  right✝¹ : σ.ya + σ.j / 32 ≤ w✝¹ / 64 % 32 + 1
  --> d : w✝ ∈ S;  right✝ : w✝ / 64 % 32 + σ.j / 32 ≤ σ.yb
  have k {u} : CS.wid (im S) u ≤ CS.wid (im S) u - 1 + 1 := by omega
  replace a := wid_im.1 (@k 0) _ a _ b; replace c := wid_im.1 (@k 1) _ c _ d; simp [Co] at a c
  --> a : w✝³ % 64 ≤ w✝² % 64 + (wid (im S) 0 - 1);  c : w✝¹ / 64 % 32 ≤ w✝ / 64 % 32 + (wid (im S) 1 - 1)
  rw [mul_comm, nl, w.2.2.1]; gcongr; /-> ⊢ 3001 ≤ RM (σ.j / 32) -/ exact ((F.wide _ (by omega)).resolve_left (by omega)).1
  --> ⊢ (if σ.xb - σ.xa ≤ σ.j / 32 then 1 else 0) ≤ wid (im S) 0 / (σ.j / 32)
  all_goals split; exacts [Nat.div_pos (by omega) (by omega), by simp]
lemma mem_lk : q ∈ lk S 2 z ↔ q ∈ S ∧ q / 2048 = z ∧ q - 2048 ∈ S := mem_filter
lemma Inv.later (I : Inv L n σ p t v S) (l : p ≤ q) (e : q ≤ 2048 + 2048 * σ.z) : σ.vol L.Q (σ.rem q) ≤ v := by
  grw [← I.vol, St.vol, St.vol, (rem_anti I.num.2.2.2.2.2.1 I.num.2.2.2.1 l e).1]
lemma Inv.skip (I : Inv L n σ p t v S) (l : p ≤ q ∧ q ≤ 2048 + 2048 * σ.z ∧ n + p ≤ m + q) (e : ∀ o ∈ S, o < q → o < p)
    (w : σ.vol L.Q (σ.rem q) ≤ v') : Inv L m σ q t v' S :=
  ⟨I.1, by have := I.num; omega, I.h.trans (hs_eq l.1 e).symm, I.f, I.box, I.low, w, I.fat, fun a o b c => I.t0 a o b (e o b c),
    fun a => (I.t3 a).imp_right (.imp_right (le_trans (card_le_card (by simp +contextual [subset_iff, mem_lk, e]))))⟩
lemma Inv.put (I : Inv L n σ p t v S) (m : p ∈ S) (l : p / 2048 = σ.z ∧ t ≤ t') (e : (t' = 0 → ∀ d ∈ L.D, p - d ∉ S) ∧ (p - 2048 ∈ S → max t 1 < t')) :
    Inv L (n - 1) (σ.put p) (p + 1) t' v S := by
  refine ⟨I.1, by have := I.num; dsimp only [St.z] at *; omega, by rw [hs, if_pos m, ← I.h], I.f, fun q i => ?_, I.low,
    le_trans ?_ (I.later p.le_succ (by omega)), fun a => by
      --> a : 3 < (σ.put p).j / 32 ∧ (σ.put p).j / 32 < 13
      --> ⊢ ((∃ q ∈ S, (σ.put p).xa + (σ.put p).j / 32 ≤ q % 64 + 1) ∧ ∃ q ∈ S, q % 64 + (σ.put p).j / 32 ≤ (σ.put p).xb) ∧ (∃ q ∈ S, (σ.put p).ya + (σ.put p).j / 32 ≤ q / 64 % 32 + 1) ∧ ∃ q ∈ S, q / 64 % 32 + (σ.put p).j / 32 ≤ (σ.put p).yb
      refine (I.fat a).imp (.imp ?_ ?_) (.imp ?_ ?_) <;> exact fun a => by dsimp only [St.put]; simp only [Nat.max_def, Nat.min_def]; obtain ⟨q, a, b⟩ := a; have := I.num.2.2.2.2.2.2.2; split <;> first | exact ⟨q, a, b⟩ | exact ⟨p, m, by omega⟩, fun a o b c => ?_, fun a => (I.t3 (by omega)).imp_right (.imp_right fun k => ?_)⟩
  --> q : ℕ;  i : q ∈ S  ⊢ (σ.put p).In q
  · have w := I.wid; have := I.box q i; have : 0 < CS.wid (im S) 0 := Nat.succ_pos _
    --> w : wid (im S) 0 ≤ σ.j / 32 ∧ wid (im S) 1 ≤ σ.j / 32 ∧ wid (im S) 2 = σ.j / 32 ∧ σ.j / 32 < 28
    have a := (@wid_im S (σ.j / 32 - 1) 0).1 (by omega); have b := (@wid_im S (σ.j / 32 - 1) 1).1 (by omega)
    --> a : ∀ p ∈ S, ∀ q ∈ S, Co (↑0) p ≤ Co (↑0) q + (σ.j / 32 - 1)
    --> b : ∀ p ∈ S, ∀ q ∈ S, Co (↑1) p ≤ Co (↑1) q + (σ.j / 32 - 1)
    have := And.intro (And.intro (a p m q i) (a q i p m)) (And.intro (b p m q i) (b q i p m))
    --> this : (Co (↑0) p ≤ Co (↑0) q + (σ.j / 32 - 1) ∧ Co (↑0) q ≤ Co (↑0) p + (σ.j / 32 - 1)) ∧ Co (↑1) p ≤ Co (↑1) q + (σ.j / 32 - 1) ∧ Co (↑1) q ≤ Co (↑1) p + (σ.j / 32 - 1)
    simp [Co] at this; simp only [St.In, max_le_iff, lt_min_iff]; /-> this : (p % 64 ≤ q % 64 + (σ.j / 32 - 1) ∧ q % 64 ≤ p % 64 + (σ.j / 32 - 1)) ∧ p / 64 % 32 ≤ q / 64 % 32 + (σ.j / 32 - 1) ∧ q / 64 % 32 ≤ p / 64 % 32 + (σ.j / 32 - 1)  ⊢ (σ.xa ≤ q % 64 ∧ p % 64 + 1 - σ.j / 32 ≤ q % 64) ∧ (q % 64 < σ.xb ∧ q % 64 < p % 64 + σ.j / 32) ∧ (σ.ya ≤ q / 64 % 32 ∧ p / 64 % 32 + 1 - σ.j / 32 ≤ q / 64 % 32) ∧ q / 64 % 32 < σ.yb ∧ q / 64 % 32 < p / 64 % 32 + σ.j / 32 -/ omega
  --> ⊢ (σ.put p).vol L.Q ((σ.put p).rem (p + 1)) ≤ σ.vol L.Q (σ.rem p.succ)
  · simp only [St.vol, St.rem, St.z]; gcongr <;> (try split_ifs) <;> omega
  --> a : t' = 0;  o : ℕ;  b : o ∈ S;  c : o < p + 1  ⊢ o / 2048 = (σ.put p).z → ∀ d ∈ L.D, o - d ∉ S
  · obtain c | rfl := Nat.lt_succ_iff_lt_or_eq.1 c; /-> c : o < p -/ exacts [I.t0 (by omega) o b c, fun _ => e.1 a]
  --> a : t' < 3;  k : #({q ∈ lk S 2 σ.z | q < p}) ≤ t - 1
  --> ⊢ #({q ∈ lk S 2 (σ.put p).z | q < p + 1}) ≤ t' - 1
  by_cases c : p - 2048 ∈ S
  --> c : p - 2048 ∈ S
  · have := e.2 c; /-> this : max t 1 < t' -/ exact (card_le_card (by simp +contextual [subset_iff]; omega)).trans ((card_insert_le p _).trans ((Nat.succ_le_succ k).trans (by omega)))
  --> c : p - 2048 ∉ S
  exact (card_le_card (by simp +contextual [subset_iff, mem_lk]; clear * - c; grind)).trans (k.trans (by omega))

lemma of_ind {p : Prop} {x : ℝ} (h : 0 < ind p * x) : p := by_contra fun n => by simp [n] at h
def Bf (S : Finset ℕ) (z t : ℕ) : ℝ := if t < 3 ∧ #(lk S 2 z) = 1 then 546639 / 1048576 else 1
def rest (L : Lay) (j : ℕ × ℕ) (z : ℕ) (S : Finset ℕ) := lv (j.1 / 32) (FM (flag S 32) * j.2) S * ∏ i ∈ Ico (z + 1) 30, Bf S i 0 * L.Z i 0
def vl (L : Lay) (j : ℕ × ℕ) (z p t v : ℕ) (S : Finset ℕ) := rest L j z S * (Bf S z t * L.Z z t) * (∏ s ∈ Ico p 65536, L.qq S s) / ev v
def IW (L : Lay) (j : ℕ × ℕ) (n : ℕ) (σ : St) (p t v : ℕ) (S : Finset ℕ) := ind (Inv L n σ p t v S) * vl L j σ.z p t v S
lemma Inv.iw {j} (I : Inv L n σ p t v S) : vl L j σ.z p t v S ≤ max (IW L j n σ p t v S) 0 := by simp [IW, I]
lemma vl_pos (L j z S) : 0 ≤ rest L j z S := mul_nonneg lv_nonneg (by unfold Bf Lay.Z; /-> ⊢ 0 ≤ ∏ i ∈ Ico (z + 1) 30, (if 0 < 3 ∧ #(lk S 2 i) = 1 then 546639 / 1048576 else 1) * if 0 = 0 then 1 + ↑(ZF (L.Q + i)) / 8 else 1 -/ positivity)
macro "posv" : tactic => `(tactic| ((try simp only [Bf, Lay.Z, Lay.qq, ev]); positivity))
lemma vl_step {j} {x w w' : ℝ} (a : w ≤ vl L j z p t v S) (b : vl L j z q t' v' S ≤ w') (l : p ≤ q ∧ q ≤ 65536 ∧ t ≤ t' ∧ v' ≤ v) (n : 0 ≤ x)
    (h : (∏ s ∈ Ico p q, L.qq S s) * 1048576 * L.Z z t / ev (v - v') ≤ x * L.Z z t') : w * 1048576 ≤ x * w' := by
  have := vl_pos L j z S
  --> this : 0 ≤ rest L j z S
  have c : Bf S z t ≤ Bf S z t' := by unfold Bf; /-> ⊢ (if t < 3 ∧ #(lk S 2 z) = 1 then 546639 / 1048576 else 1) ≤ if t' < 3 ∧ #(lk S 2 z) = 1 then 546639 / 1048576 else 1 -/ split_ifs <;> first | omega | norm_num
  replace c := mul_le_mul_of_nonneg_left (mul_le_mul c h (by posv) (by posv)) (by posv : 0 ≤ rest L j z S * (∏ s ∈ Ico q 65536, L.qq S s) / ev v')
  --> c : (rest L j z S * ∏ s ∈ Ico q 65536, L.qq S s) / ev v' * (Bf S z t * ((∏ s ∈ Ico p q, L.qq S s) * 1048576 * L.Z z t / ev (v - v'))) ≤ (rest L j z S * ∏ s ∈ Ico q 65536, L.qq S s) / ev v' * (Bf S z t' * (x * L.Z z t'))
  grw [a, ← b, vl, vl, ← prod_Ico_consecutive _ l.1 l.2.1, ← Nat.sub_add_cancel l.2.2.2, ev_add]; /-> ⊢ rest L j z S * (Bf S z t * L.Z z t) * ((∏ i ∈ Ico p q, L.qq S i) * ∏ i ∈ Ico q 65536, L.qq S i) / (ev (v - v') * ev v') * 1048576 ≤ x * ((rest L j z S * (Bf S z t' * L.Z z t') * ∏ s ∈ Ico q 65536, L.qq S s) / ev v') -/ linear_combination c

def IH (L : Lay) (U : Finset (Finset ℕ)) (n : ℕ) := ∀ σ p t v G, Gd U (6 * n) (L.go (n - 1) σ p t v G) G (IW L σ.J (n - 1) σ p t v)
lemma IH.put (ih : IH L U n) (σ : St) (o p t v G) :
    Gd U (6 * n) (L.go (n - 1) (σ.put o) p t v (Put G (σ.j / 32 - 0) (o - 0) σ.xa σ.xb σ.ya σ.yb)) G (IW L σ.J (n - 1) (σ.put o) p t v) := by
  have l : σ.J.2 ≤ (σ.put o).J.2 := by dsimp only [Wide]; /-> ⊢ (if σ.j / 32 < 4 ∨ 12 < σ.j / 32 then 1 else (1 + if σ.xb - σ.xa ≤ σ.j / 32 then 1 else 0) + if σ.yb - σ.ya ≤ σ.j / 32 then 1 else 0) ≤ if σ.j / 32 < 4 ∨ 12 < σ.j / 32 then 1 else (1 + if min σ.xb (o % 64 + σ.j / 32) - max σ.xa (o % 64 + 1 - σ.j / 32) ≤ σ.j / 32 then 1 else 0) + if min σ.yb (o / 64 % 32 + σ.j / 32) - max σ.ya (o / 64 % 32 + 1 - σ.j / 32) ≤ σ.j / 32 then 1 else 0 -/ split_ifs <;> omega
  have z : 1 ≤ σ.J.2 := Wide_pos
  specialize ih (σ.put o) p t v
  --> ih : ∀ (G : ℕ), Gd U (6 * n) (L.go (n - 1) (σ.put o) p t v G) G (IW L (σ.put o).J (n - 1) (σ.put o) p t v)
  change Gd _ _ (L.go _ _ _ _ _ (Wst G σ.J.2 (σ.put o).J.2)) _ _; dsimp only [St.J] at ih l z ⊢
  --> ih : ∀ (G : ℕ), Gd U (6 * n) (L.go (n - 1) (σ.put o) p t v G) G (IW L (σ.j, Wide (σ.j / 32) (min σ.xb (o % 64 + σ.j / 32) - max σ.xa (o % 64 + 1 - σ.j / 32)) (min σ.yb (o / 64 % 32 + σ.j / 32) - max σ.ya (o / 64 % 32 + 1 - σ.j / 32))) (n - 1) (σ.put o) p t v)
  --> l : Wide (σ.j / 32) (σ.xb - σ.xa) (σ.yb - σ.ya) ≤ Wide (σ.j / 32) (min σ.xb (o % 64 + σ.j / 32) - max σ.xa (o % 64 + 1 - σ.j / 32)) (min σ.yb (o / 64 % 32 + σ.j / 32) - max σ.ya (o / 64 % 32 + 1 - σ.j / 32))
  --> z : 1 ≤ Wide (σ.j / 32) (σ.xb - σ.xa) (σ.yb - σ.ya)
  --> ⊢ Gd U (6 * n) (L.go (n - 1) (σ.put o) p t v (Wst G (Wide (σ.j / 32) (σ.xb - σ.xa) (σ.yb - σ.ya)) (Wide (σ.j / 32) (min σ.xb (o % 64 + σ.j / 32) - max σ.xa (o % 64 + 1 - σ.j / 32)) (min σ.yb (o / 64 % 32 + σ.j / 32) - max σ.ya (o / 64 % 32 + 1 - σ.j / 32))))) G (IW L (σ.j, Wide (σ.j / 32) (σ.xb - σ.xa) (σ.yb - σ.ya)) (n - 1) (σ.put o) p t v)
  generalize Wide _ (σ.xb - _) _ = a at l z ⊢; generalize Wide .. = b at ih l ⊢
  --> a : ℕ;  z : 1 ≤ a;  b : ℕ
  --> ih : ∀ (G : ℕ), Gd U (6 * n) (L.go (n - 1) (σ.put o) p t v G) G (IW L (σ.j, b) (n - 1) (σ.put o) p t v)
  --> l : a ≤ b
  --> ⊢ Gd U (6 * n) (L.go (n - 1) (σ.put o) p t v (Wst G a b)) G (IW L (σ.j, a) (n - 1) (σ.put o) p t v)
  unfold Wst; split; /-> h✝ : b ≤ a  ⊢ Gd U (6 * n) (L.go (n - 1) (σ.put o) p t v G) G (IW L (σ.j, a) (n - 1) (σ.put o) p t v) -/ · exact l.antisymm ‹_› ▸ ih _
  --> h✝ : ¬b ≤ a
  --> ⊢ Gd U (6 * n) (L.go (n - 1) (σ.put o) p t v (Numerics.Mul G (1048576 - 1048576 * (b - a) / b))) G …
  refine .waste (Nat.sub_le ..) (fun S => ?_) (ih _)
  --> S : Finset ℕ
  --> ⊢ IW L (σ.j, a) (n - 1) (σ.put o) p t v S ≤ ↑(1048576 - 1048576 * (b - a) / b) / 1048576 * IW L (σ.j, b) (n - 1) (σ.put o) p t v S
  have : (a : ℝ) ≤ (1048576 - 1048576 * (b - a) / b : ℕ) / 1048576 * b := by
    have := z.trans l
    --> this : 1 ≤ b
    grw [Nat.cast_sub (Nat.div_le_of_le_mul (by omega)), Nat.cast_div_le]; push_cast [l]; /-> ⊢ ↑a ≤ (1048576 - 1048576 * (↑b - ↑a) / ↑b) / 1048576 * ↑b -/ exact le_of_eq (by field)
  have e (a : ℕ) τ : IW L (σ.j, a) (n - 1) τ p t v S = a * IW L (σ.j, 1) (n - 1) τ p t v S := by simp only [IW, vl, rest, lv]; push_cast; ring
  rw [e a, e b, ← mul_assoc]; /-> ⊢ ↑a * IW L (σ.j, 1) (n - 1) (σ.put o) p t v S ≤ … * ↑b * IW L (σ.j, 1) (n - 1) (σ.put o) p t v S -/ exact mul_le_mul_of_nonneg_right this (mul_nonneg (ind_nonneg _) (by grw [vl, ← vl_pos]; simp; /-> ⊢ 0 ≤ Bf S (σ.put o).z t * L.Z (σ.put o).z t -/ all_goals posv))
def Rdy (L : Lay) (n : ℕ) (σ : St) (y t v s i : ℕ) (V : Finset ℕ → ℝ) :=
  ∀ S, 0 < V S → Inv L n σ s t v S ∧ V S ≤ vl L σ.J σ.z s t v S ∧ s / 2048 = σ.z ∧ y = s / 64 % 32 ∧ win L.W S s = i
lemma Inv.zz (I : Inv L n σ p t v S) : σ.z < 32 ∧ 30 ≤ σ.z + L.c := ⟨I.num.1, I.num.2.1⟩

lemma node1 (ih : IH L U n) (A : Rdy L n σ y t v s i V) (w : i ≠ 0) (he : L.ent σ.z i = e) (c : e % 2097152 ≠ 0) :
    Gd U (6 * n + 6) (Node L.Q L.next (L.go (n - 1)) n σ y t v s e G) G V ∧
    ∀ F, (Gd U (6 * n + 6) F (Heavy G (e % 2097152)) fun S => ind (0 < V S ∧ s ∉ S) * vl L σ.J σ.z (s + 1) t v S) →
    Gd U (6 * n + 6) (fun d u K => let N := Thr e G K t σ.xa (s % 64) (σ.xc y); if u < N then F d u N else Node L.Q L.next (L.go (n - 1)) n σ y t v s e G d u K) G V := by
  have T K x y : Thr e G K t σ.xa x y = lo0 (e % 2097152) (if σ.xa ≤ x ∧ x < y then pick t e else 0) G K ∨ 1048576 < e % 2097152 + pick t e := by
    rw [Thr, lo0, ← pick, or_iff_not_imp_right]; generalize pick t e = a, e % _ = b
    --> a b : ℕ
    --> ⊢ ¬1048576 < b + a → (K / 4294967296 * if G = 4096 then 4096 * b else min (min G 4294967296 * b) (4294967296 - if σ.xa ≤ x ∧ x < y then min G 4294967296 * a else 0)) = K / 4294967296 * min (min (min G 4294967296 * b) 4294967296) (4294967296 - min G 4294967296 * if σ.xa ≤ x ∧ x < y then a else 0)
    refine fun l => congrArg _ ?_
    --> l : ¬1048576 < b + a  ⊢ (if G = 4096 then 4096 * b else …) = …
    clear * - l; split_ifs <;> subst_vars <;> simp <;> omega
  by_cases! k : ∀ S, V S ≤ 0; /-> k : ∀ (S : Finset ℕ), V S ≤ 0 -/ · exact ⟨gd_of fun S h => (h.not_ge (k S)).elim, fun _ _ => gd_of fun S h => (h.not_ge (k S)).elim⟩
  --> k : ∃ S, 0 < V S
  have E S h := L.ent1 (A S h).1.fr (A S h).1.zz (A S h).2.2.1 ((A S h).2.2.2.2 ▸ w) ((A S h).2.2.2.2 ▸ he) (A S h).1.t0
  --> E : ∀ (S : Finset ℕ), 0 < V S → e % 2097152 ≠ 0 ∧ s % 64 < 63 ∧ e % 2097152 + pick t e ≤ 1048576 ∧ (s ∉ S → L.qq S s * 1048576 ≤ ↑(e % 2097152)) ∧ (s ∈ S → L.qq S s * 1048576 * L.Z σ.z t ≤ ↑(pick t e) * L.Z σ.z (newt t e)) ∧ (newt t e = 0 → ∀ d ∈ L.D, s - d ∉ S) ∧ (s - 2048 ∈ S → max t 1 < newt t e)
  replace T K x y := (T K x y).resolve_right (k.elim (E · · |>.2.2.1.not_gt))
  --> T : ∀ (K x y : ℕ), Thr e G K t σ.xa x y = lo0 (e % 2097152) (if σ.xa ≤ x ∧ x < y then pick t e else 0) G K
  simp only [T, Node, if_pos c, if_neg c, if_true, Nat.zero_min, ite_self]
  refine (fun a b c => ⟨(Gd.step0 a b c :), fun F h => (Gd.step a b h c :)⟩) ((ih ..).mono le_rfl fun S h => ?_) ((ih.put ..).mono (by simp) fun _ _ => le_rfl) fun S h => ?_
  --> S : Finset ℕ;  h : 0 < ind (0 < V S ∧ s ∉ S) * vl L σ.J σ.z (s + 1) t v S
  --> ⊢ ind (0 < V S ∧ s ∉ S) * vl L σ.J σ.z (s + 1) t v S ≤ IW L σ.J (n - 1) σ (s + 1) t v S
  · replace h := of_ind h; obtain ⟨I, -, a, -⟩ := A S h.1
    --> h : 0 < V S ∧ s ∉ S;  I : Inv L n σ s t v S;  a : s / 2048 = σ.z
    rw [IW, ind_pos h, ind_pos (I.skip (by omega) (by clear * - h; grind) (I.later (by simp) (by omega)))]
  --> S : Finset ℕ;  h : 0 < V S
  --> ⊢ (e % 2097152 + if σ.xa ≤ s % 64 ∧ s % 64 < σ.xc y then pick t e else 0) ≤ 1048576 ∧ V S * 1048576 ≤ ↑(e % 2097152) * max (ind (0 < V S ∧ s ∉ S) * vl L σ.J σ.z (s + 1) t v S) 0 + ↑(if σ.xa ≤ s % 64 ∧ s % 64 < σ.xc y then pick t e else 0) * max (IW L σ.J (n - 1) (σ.put s) (s + 1) (newt t e) v S) 0
  obtain ⟨I, a, b, rfl, -⟩ := A S h; obtain ⟨-, -, x, p, q, r⟩ := E S h
  --> I : Inv L n σ s t v S;  a : V S ≤ vl L σ.J σ.z s t v S;  b : s / 2048 = σ.z
  --> A : Rdy L n σ (s / 64 % 32) t v s i V;  x : e % 2097152 + pick t e ≤ 1048576
  --> p : s ∉ S → L.qq S s * 1048576 ≤ ↑(e % 2097152)
  --> q : s ∈ S → L.qq S s * 1048576 * L.Z σ.z t ≤ ↑(pick t e) * L.Z σ.z (newt t e)
  --> r : (newt t e = 0 → ∀ d ∈ L.D, s - d ∉ S) ∧ (s - 2048 ∈ S → max t 1 < newt t e)
  --> ⊢ (e % 2097152 + if σ.xa ≤ s % 64 ∧ s % 64 < σ.xc (s / 64 % 32) then pick t e else 0) ≤ 1048576 ∧ V S * 1048576 ≤ … + ↑(if σ.xa ≤ s % 64 ∧ s % 64 < σ.xc (s / 64 % 32) then pick t e else 0) * …
  have := I.zz; refine ⟨by split <;> omega, ?_⟩
  --> this : σ.z < 32 ∧ 30 ≤ σ.z + L.c
  --> ⊢ V S * 1048576 ≤ ↑(e % 2097152) * max (ind (0 < V S ∧ s ∉ S) * vl L σ.J σ.z (s + 1) t v S) 0 + ↑(if σ.xa ≤ s % 64 ∧ s % 64 < σ.xc (s / 64 % 32) then pick t e else 0) * max (IW L σ.J (n - 1) (σ.put s) (s + 1) (newt t e) v S) 0
  by_cases m : s ∈ S
  --> m : s ∈ S
  · have t : t ≤ newt t e := by unfold newt; /-> ⊢ t ≤ max t (e / 9223372036854775808) + e / 4611686018427387904 % 2 -/ omega
    --> ⊢ V S * 1048576 ≤ ↑(e % 2097152) * max (ind (0 < V S ∧ s ∉ S) * vl L σ.J σ.z (s + 1) t✝ v S) 0 + ↑(if … then pick t✝ e else 0) * max (IW L σ.J (n - 1) (σ.put s) (s + 1) (newt t✝ e) v S) 0
    refine le_add_of_nonneg_of_le (by positivity) (vl_step a (I.put m ⟨b, t⟩ r).iw (by omega) (by positivity) ?_)
    --> ⊢ (∏ s ∈ Ico s (s + 1), L.qq S s) * 1048576 * L.Z σ.z t✝ / ev (v - v) ≤ … * L.Z σ.z (newt t✝ e)
    simpa [ev, St.xc, I.box s m] using q m
  --> m : s ∉ S
  refine le_add_of_le_of_nonneg (vl_step (q := s + 1) (t' := t) (v' := v) a (by simp [h, m]) (by omega) (by simp) ?_) (by positivity)
  --> ⊢ (∏ s ∈ Ico s (s + 1), L.qq S s) * 1048576 * L.Z σ.z t / ev (v - v) ≤ ↑(e % 2097152) * L.Z σ.z t
  grw [← p m]; simp [ev]; /-> ⊢ 0 ≤ L.Z σ.z t -/ posv

lemma seed_le {b} (h : SeedOK k b = 1) (l : m ≤ 1024 ∧ (m ≤ 1 ∨ m * b ≤ 131072) ∧ k * m ≤ v) : m * b ≤ 1048576 ∧
    1048576 / ev v ≤ (min (1048576 - m * b) (if v < 4096 then 1048577 + v * v / 8192 - 16 * v else Ex (v + 0)) : ℕ) := by
  have a : 1048576 / ev v + (m * b : ℕ) ≤ (1048576 : ℕ) := by
    have := @ev_pos (k * m); grw [← l.2.2]
    --> this : 0 < ev (k * m)  ⊢ 1048576 / ev (k * m) + ↑(m * b) ≤ ↑1048576
    obtain rfl | a | a := (one_ne_zero.ite_eq_left_iff.1 h).2 m (by omega); simp [ev]; /-> a : 1 < m ∧ 131072 < m * b -/ omega
    --> a : Ex (k * m) + m * b ≤ 1048576
    grw [Ex_ge, ← a]; /-> ⊢ ↑(Ex (k * m)) + ↑(m * b) ≤ ↑(Ex (k * m) + m * b) -/ simp
  have b : m * b ≤ 1048576 := Nat.cast_le.1 (le_of_add_le_of_nonneg_right a (by posv))
  --> ⊢ m * b✝ ≤ 1048576 ∧ 1048576 / ev v ≤ ↑(min (1048576 - m * b✝) …)
  rw [Nat.cast_min, Nat.cast_sub b]; refine ⟨b, le_min (by linarith) ?_⟩
  --> ⊢ 1048576 / ev v ≤ ↑(if v < 4096 then 1048577 + v * v / 8192 - 16 * v else Ex (v + 0))
  split; swap; /-> h✝ : ¬v < 4096  ⊢ 1048576 / ev v ≤ ↑(Ex (v + 0)) -/ exact Ex_ge
  --> h✝ : v < 4096  ⊢ 1048576 / ev v ≤ ↑(1048577 + v * v / 8192 - 16 * v)
  generalize e : _ - 16 * v = x
  --> x : ℕ;  e : 1048577 + v * v / 8192 - 16 * v = x  ⊢ 1048576 / ev v ≤ ↑x
  replace e : 8589934592 + v * v ≤ 8192 * (x + 16 * v) := by omega
  clear * - e; rify at e
  --> e : 8589934592 + ↑v * ↑v ≤ 8192 * (↑x + 16 * ↑v)
  grw [div_le_iff₀ ev_pos, ev, ← Real.quadratic_le_exp_of_nonneg (by positivity), ← (by linarith : 1048576 + v * v / 8192 - 16 * v ≤ (x : ℝ))]
  --> ⊢ 1048576 ≤ (1048576 + ↑v * ↑v / 8192 - 16 * ↑v) * (1 + ↑v / 65536 + (↑v / 65536) ^ 2 / 2)
  linarith [sq_nonneg (v * v : ℝ)]

lemma node (ih : IH L U n) (A : Rdy L n σ y t v s i V) : Gd U (6 * n + 6) (Node L.Q L.next (L.go (n - 1)) n σ y t v s (L.ent σ.z i) G) G V := by
  refine gd_of fun S h => ?_
  --> S : Finset ℕ;  h : 0 < V S
  obtain ⟨I, -, z, rfl, w⟩ := A S h
  --> I : Inv L n σ s t v S;  z : s / 2048 = σ.z;  w : win L.W S s = i
  --> A : Rdy L n σ (s / 64 % 32) t v s i V
  --> ⊢ Gd U (6 * n + 6) (Node L.Q L.next (L.go (n - 1)) n σ (s / 64 % 32) t v s (L.ent σ.z i) G) G V
  by_cases c : i = 0; swap; /-> c : ¬i = 0 -/ · exact (node1 ih A c rfl (L.ent1 I.fr I.zz z (w ▸ c) (w ▸ rfl) I.t0).1).1
  --> c : i = 0
  subst c; rw [(L.ent0 I.fr I.zz z w).1]
  --> w : win L.W S s = 0;  A : Rdy L n σ (s / 64 % 32) t v s 0 V
  --> ⊢ Gd U (6 * n + 6) (Node L.Q L.next (L.go (n - 1)) n σ (s / 64 % 32) t v s (2097152 * L.seed σ.z) G) G V
  have ok := (L.seed_ok I.zz).2; have N := I.num; have vol := I.vol
  --> ok : SeedOK (C0 (L.Q + σ.z)) (L.seed σ.z) = 1
  --> N : σ.z < 32 ∧ 30 ≤ σ.z + L.c ∧ L.c < 28 ∧ 2048 * σ.z ≤ s ∧ s ≤ 2048 + 2048 * σ.z ∧ σ.xb < 64 ∧ 70000 ≤ n + s + σ.z ∧ 0 < σ.xa ∧ 0 < σ.ya
  --> vol : σ.vol L.Q (σ.rem s) ≤ v
  obtain ⟨c, e, nt⟩ : 2097152 * L.seed σ.z % 2097152 = 0 ∧ 2097152 * L.seed σ.z / 2097152 % 1048576 = L.seed σ.z ∧ newt t (2097152 * L.seed σ.z) = t := by
    have := (one_ne_zero.ite_eq_left_iff.1 ok).1; clear * - this; unfold newt; /-> this : L.seed σ.z < 1048576  ⊢ 2097152 * L.seed σ.z % 2097152 = 0 ∧ … ∧ max t (2097152 * L.seed σ.z / 9223372036854775808) + 2097152 * L.seed σ.z / 4611686018427387904 % 2 = t -/ omega
  unfold Node; simp -zeta -zetaHave only [if_pos c, if_neg (not_not.2 c), e, nt, rem_eq z]
  clear c e nt w I h S; extract_lets -underBinder r q1 m1 bg m v1 dv p1 p0
  --> r q1 m1 bg m v1 dv p1 p0 : ℕ
  --> ⊢ Gd U (6 * n + 6) (Step n (L.go (n - 1) σ (if m = m1 then q1 else σ.pos (r - m)) t v1 (Heavy G p0)) (fun d => have o := σ.pos (r - randint d (3 * n) m); L.go (n - 1) (σ.put o) (o + 1) t v (Put (Heavy G p1) (σ.j / 32 - 0) (o - 0) σ.xa σ.xb σ.ya σ.yb) d) p0 p1 G) G V
  have M : m ≤ m1 ∧ m ≤ 1024 ∧ (m = m1 ∨ 0 < m) ∧ (m ≤ 1 ∨ m * bg ≤ 4294967296) := by
    have := Nat.mul_le_of_le_div bg m 4294967296; revert this; unfold m; clear_value m1 bg; clear * -; split <;> omega
  have B : m ≤ 1 ∨ p1 ≤ 131072 ∧ min G 4294967296 * p1 ≤ 4294967296 := M.2.2.2.imp_right fun h => by
    --> h : m * bg ≤ 4294967296  ⊢ p1 ≤ 131072 ∧ min G 4294967296 * p1 ≤ 4294967296
    rw [← mul_assoc, mul_comm, max_mul] at h; change max (_ * p1) (_ * p1) ≤ _ at h; /-> h : max (min G 4294967296 * p1) (32768 * p1) ≤ 4294967296 -/ omega
  have R := @rem_anti s q1 σ (by omega) (by omega) (by omega) (by omega)
  --> R : σ.rem q1 ≤ σ.rem s ∧ ∀ k ≤ σ.rem s, σ.rem q1 < k → ∃ o < q1, s ≤ o ∧ σ.In o ∧ σ.rem o = k
  generalize hq : (if m = m1 then q1 else _) = q
  --> q : ℕ;  hq : (if m = m1 then q1 else σ.pos (r - m)) = q
  --> ⊢ Gd U (6 * n + 6) (Step n (L.go (n - 1) σ q t v1 (Heavy G p0)) … p0 p1 G) G V
  have Q : s < q ∧ q ≤ q1 ∧ σ.rem q = r - m := by
    split_ifs at hq with c; /-> c : m = m1;  hq : q1 = q -/ · subst q; /-> ⊢ s < q1 ∧ q1 ≤ q1 ∧ σ.rem q1 = r - m -/ omega
    --> c : ¬m = m1;  hq : σ.pos (r - m) = q
    obtain ⟨o, a, b, i, e⟩ := R.2 (r - m) (by omega) (by omega)
    --> o : ℕ;  a : o < q1;  b : s ≤ o;  i : σ.In o;  e : σ.rem o = r - m
    rw [← e, pos_rem (by omega) i] at hq; subst q
    --> ⊢ s < o ∧ o ≤ q1 ∧ σ.rem o = r - m
    exact ⟨b.lt_of_ne (by rintro rfl; omega), a.le, e⟩
  replace vol : v1 + C0 (L.Q + σ.z) * m ≤ v := by grw [← vol, St.vol, ← Nat.sub_add_cancel (by omega : m ≤ σ.rem s)]; unfold v1 St.vol; /-> ⊢ C0 (L.Q + σ.z) * (r - m) + CR (L.Q + σ.z) * ((σ.xb - σ.xa) * (σ.yb - σ.ya)) + C0 (L.Q + σ.z) * m ≤ C0 (L.Q + σ.z) * (σ.rem s - m + m) + CR (L.Q + σ.z) * ((σ.xb - σ.xa) * (σ.yb - σ.ya)) -/ linarith
  obtain ⟨P1, P0⟩ : p1 ≤ _ ∧ _ ≤ (p0 : ℝ) := seed_le ok (by omega)
  --> P1 : p1 ≤ 1048576;  P0 : 1048576 / ev dv ≤ ↑p0
  clear hq R
  refine (ih ..).step0 (W1 := fun S => ind (0 < p1) * ((∑ k ∈ range m, max (IW L σ.J (n - 1) (σ.put (σ.pos (r - k))) (σ.pos (r - k) + 1) t v S) 0) / m))
    (gd_of fun S h => ?_) fun S h => ⟨by omega, ?_⟩
  --> h : 0 < ind (0 < p1) * ((∑ k ∈ range m, max (IW L σ.J (n - 1) (σ.put (σ.pos (r - k))) (σ.pos (r - k) + 1) t v S) 0) / ↑m)
  --> ⊢ Gd U (6 * n + 1) … (Heavy G p1) fun S => ind (0 < p1) * ((∑ k ∈ range m, max (IW L σ.J (n - 1) (σ.put (σ.pos (r - k))) (σ.pos (r - k) + 1) t v S) 0) / ↑m)
  · replace h := of_ind h
    --> h : 0 < p1
    have p := Nat.pos_of_mul_pos_right h
    --> p : 0 < m
    refine (Gd.mix (fun k => ih.put σ (σ.pos (r - k)) (σ.pos (r - k) + 1) ..) p ?_).mono le_rfl (by simp [h])
    --> ⊢ m = 1 ∨ Heavy G p1 ≤ 4096
    have a : m ≤ p1 := Nat.le_of_dvd h (dvd_mul_right ..)
    have := @Nat.mul_le_mul_left 2 p1 (min G 4294967296)
    --> this : 2 ≤ p1 → min G 4294967296 * 2 ≤ min G 4294967296 * p1
    refine or_iff_not_imp_left.2 fun _ => ?_
    --> x✝ : ¬m = 1  ⊢ Heavy G p1 ≤ 4096
    have l : G ≤ 4294967296 := by omega
    rw [min_eq_left l] at B; unfold Heavy; /-> B : m ≤ 1 ∨ p1 ≤ 131072 ∧ G * p1 ≤ 4294967296  ⊢ (if G = 4096 then 4096 else max (if G ≤ 1099511627776 then (1048575 + G * p1) / 1048576 else Numerics.Mul (G + 0) (p1 + 0)) 4096) ≤ 4096 -/ split_ifs <;> omega
  --> ⊢ V S * 1048576 ≤ ↑p0 * max (IW L σ.J (n - 1) σ q t v1 S) 0 + ↑p1 * max (ind (0 < p1) * ((∑ k ∈ range m, max (IW L σ.J (n - 1) (σ.put (σ.pos (r - k))) (σ.pos (r - k) + 1) t v S) 0) / ↑m)) 0
  obtain ⟨I, a, -, -, w⟩ := A S h
  --> a : V S ≤ vl L σ.J σ.z s t v S
  have Z o (l : s ≤ o ∧ o < q) (e : ∀ i ∈ S, i < o → i < s) : win L.W S o = 0 :=
    l.1.eq_or_lt.elim (· ▸ w) fun l => L.nxt I.fr (by omega) ⟨l, by rw [← I.h]; have : q1 ≤ s + 1 + ap (L.next s) σ.h 0 := min_le_left ..; omega⟩ e
  have Y o (l : o ≤ q) (e : ∀ i ∈ S, i < o → i < s) : ∏ i ∈ Ico s o, L.qq S i ≤ 1 := prod_le_one (fun _ _ => by posv) fun i m => by
    --> M : m✝ ≤ m1 ∧ m✝ ≤ 1024 ∧ (m✝ = m1 ∨ 0 < m✝) ∧ (m✝ ≤ 1 ∨ m✝ * bg ≤ 4294967296)
    --> B : m✝ ≤ 1 ∨ p1 ≤ 131072 ∧ min G 4294967296 * p1 ≤ 4294967296;  Q : s < q ∧ q ≤ q1 ∧ σ.rem q = r - m✝
    --> vol : v1 + C0 (L.Q + σ.z) * m✝ ≤ v;  o : ℕ;  l : o ≤ q;  e : ∀ i ∈ S, i < o → i < s;  m : i ∈ Ico s o
    --> ⊢ L.qq S i ≤ 1
    rw [mem_Ico] at m
    --> m : s ≤ i ∧ i < o
    exact (L.ent0 I.fr I.zz (by omega) (Z i (by omega) fun j a b => e j a (by omega))).2.trans_eq (if_neg fun a => (e i a m.2).not_ge m.1)
  have : 0 < L.Z σ.z t := by posv
  by_cases! c : ∀ i ∈ S, i < q → i < s
  --> c : ∀ i ∈ S, i < q → i < s
  · refine le_add_of_le_of_nonneg (vl_step a (I.skip (by omega) c (Q.2.2 ▸ le_rfl)).iw (by omega) (by positivity) ?_) (by positivity)
    --> ⊢ (∏ s ∈ Ico s q, L.qq S s) * 1048576 * L.Z σ.z t / ev (v - v1) ≤ ↑p0 * L.Z σ.z t
    have := @ev_pos (v - v1); /-> this : 0 < ev (v - v1) -/ grw [Y q le_rfl c, one_mul, ← P0, mul_div_right_comm]
  --> c : ∃ i ∈ S, i < q ∧ s ≤ i
  obtain ⟨o, ⟨i, l⟩, e⟩ : ∃ o, (o ∈ S ∧ o < q ∧ s ≤ o) ∧ ∀ i ∈ S, i < o → i < s := ⟨Nat.find c, Nat.find_spec c,
    fun i a b => not_le.1 fun l => Nat.find_min c b ⟨a, b.trans (Nat.find_spec c).2.1, l⟩⟩
  specialize Z o l.symm e
  --> Z : win L.W S o = 0
  have z : o / 2048 = σ.z := by omega
  have R : r - σ.rem o < m ∧ r - (r - σ.rem o) = σ.rem o := by
    have := (@rem_anti s o σ (by omega) (by omega) l.2 (by omega)).1; have := (@rem_anti (o + 1) q σ (by omega) (by omega) l.1 (by omega)).1
    --> this✝ : σ.rem o ≤ σ.rem s;  this : σ.rem q ≤ σ.rem (o + 1)
    have := rem_succ (by omega) z; rw [if_pos (I.box o i)] at this; /-> this : σ.rem o = σ.rem (o + 1) + 1 -/ omega
  have J := (I.skip (m := n) (by omega) e (I.later l.2 (by omega))).put i ⟨z, le_rfl⟩ (by
    --> ⊢ (t = 0 → ∀ d ∈ L.D, o - d ∉ S) ∧ (o - 2048 ∈ S → max t 1 < t)
    have k d (m : d ∈ L.D) := of_decide_eq_false (hor_zero.1 Z d (L.hc.2.2.2.2.2.1 d m)); /-> k : ∀ d ∈ L.D, o - d ∉ S -/ exact ⟨fun _ => k, (k _ L.hc.2.2.2.2.1).elim⟩)
  --> J : Inv L (n - 1) (σ.put o) (o + 1) t v S
  refine le_add_of_nonneg_of_le (by positivity) ((vl_step (x := L.seed σ.z) a J.iw (by omega) (by simp) ?_).trans ?_)
  --> ⊢ (∏ s ∈ Ico s (o + 1), L.qq S s) * 1048576 * L.Z σ.z t / ev (v - v) ≤ ↑(L.seed σ.z) * L.Z σ.z t
  · have : 0 < L.qq S o := by posv
    have := @ev_pos (v - v)
    --> this : 0 < ev (v - v)
    grw [prod_Ico_succ_top l.2, Y o l.1.le e, (L.ent0 I.fr I.zz z Z).2]; /-> ⊢ (1 * if o ∈ S then ↑(L.seed σ.z) / 1048576 else 1) * 1048576 * L.Z σ.z t / ev (v - v) ≤ ↑(L.seed σ.z) * L.Z σ.z t -/ simp [i, ev]
  --> ⊢ ↑(L.seed σ.z) * max (IW L σ.J (n - 1) (σ.put o) (o + 1) t v S) 0 ≤ …
  grw [← single_le_sum (by simp) (mem_range.2 R.1), R.2, pos_rem z (I.box o i)]
  --> ⊢ … ≤ ↑p1 * max (ind (0 < p1) * (max (IW L σ.J (n - 1) (σ.put o) (o + 1) t v S) 0 / ↑m)) 0
  have p := pos_of_gt R.1
  --> p : 0 < m
  rcases (L.seed σ.z).eq_zero_or_pos with b | b <;> simp [p1, b, p]; grw [← le_max_left (_ / _)]; field_simp; /-> b : L.seed σ.z > 0  ⊢ max (IW L σ.J (n - 1) (σ.put o) (o + 1) t v S) 0 ≤ max (IW L σ.J (n - 1) (σ.put o) (o + 1) t v S) 0 -/ rfl

def Good (L : Lay) (U : Finset (Finset ℕ)) (n : ℕ) (σ : St) (p t v j : ℕ) (k : Kont) :=
  (∀ s < j, ∀ G i e, k s G i e = Node L.Q L.next (L.go (n - 1)) n σ (p / 64 % 32) t v (p + s) e G) ∧ ∀ G i V, Rdy L n σ (p / 64 % 32) t v (p + j) i V →
  (∀ S, 0 < V S → ap (L.load p) σ.h 0 = win L.R S p ∧ p % 64 + j < 64 ∧ ∀ o ∈ S, o < p + j → o < p) → Gd U (6 * n + 6) (k j G i (L.ent σ.z i)) G V
lemma Good.fast {k f} (h : Good L U n σ p t v (j + 1) k) (ih : IH L U n) (sh : Shf L.W L.R j f) :
    Good L U n σ p t v j (Fast σ p t (L.ent σ.z) j (f (ap (L.load p) σ.h 0)) k) := by
  refine ⟨fun s l G i e => by ext; simp [Fast, l.ne, h.1 s (by omega)], fun G i V A B => gd_of fun S a => ?_⟩
  --> G i : ℕ;  V : Finset ℕ → ℝ;  A : Rdy L n σ (p / 64 % 32) t v (p + j) i V
  --> B : ∀ (S : Finset ℕ), 0 < V S → ap (L.load p) σ.h 0 = win L.R S p ∧ p % 64 + j < 64 ∧ ∀ o ∈ S, o < p + j → o < p
  --> S : Finset ℕ;  a : 0 < V S
  --> ⊢ Gd U (6 * n + 6) (Fast σ p t (L.ent σ.z) j (f (ap (L.load p) σ.h 0)) k j G i (L.ent σ.z i)) G V
  obtain ⟨I, -, z, -, w⟩ := A S a; have x := (B S a).2.1
  --> I : Inv L n σ (p + j) t v S;  z : (p + j) / 2048 = σ.z;  w : win L.W S (p + j) = i
  --> x : p % 64 + j < 64
  by_cases c : i = 0
  --> c : i = 0
  · convert node ih A using 1; ext; /-> x✝² : Draw  ⊢ Fast σ p t (L.ent σ.z) j (f (ap (L.load p) σ.h 0)) k j G i (L.ent σ.z i) x✝² x✝¹ x✝ = Node L.Q L.next (L.go (n - 1)) n σ (p / 64 % 32) t v (p + j) (L.ent σ.z i) G x✝² x✝¹ x✝ -/ simp [Fast, Thr, c, (L.ent0 I.fr I.zz z (c ▸ w)).1, h.1]
  --> c : ¬i = 0
  obtain ⟨e, l, -⟩ := L.ent1 (e := L.ent σ.z i) I.fr I.zz z (w ▸ c) (w ▸ rfl) I.t0
  --> e : L.ent σ.z i % 2097152 ≠ 0;  l : (p + j) % 64 < 63
  have C {S} (a : 0 < V S ∧ p + j ∉ S) : ∀ o ∈ S, o < p + (j + 1) → o < p := by have := (B S a.1).2.2; clear * - a this; /-> this : ∀ o ∈ S, o < p + j → o < p -/ grind
  convert (node1 ih A c rfl e).2 _ (h.2 _ (f (ap (L.load p) σ.h 0) i) _ (fun S a => ?_) fun S a => ⟨(B S (of_ind a).1).1, by omega, C (of_ind a)⟩) using 1
  --> ⊢ Fast σ p t (L.ent σ.z) j (f (ap (L.load p) σ.h 0)) k j G i (L.ent σ.z i) = fun d u K => have N := Thr (L.ent σ.z i) G K t σ.xa ((p + j) % 64) (σ.xc (p / 64 % 32)); if u < N then k (j + 1) (Heavy G (L.ent σ.z i % 2097152)) (f (ap (L.load p) σ.h 0) i) (L.ent σ.z (f (ap (L.load p) σ.h 0) i)) d u N else Node L.Q L.next (L.go (n - 1)) n σ (p / 64 % 32) t v (p + j) (L.ent σ.z i) G d u K
  · ext; simp only [Fast, show (p + j) % 64 = p % 64 + j by omega, ne_eq, not_true, if_false]; /-> x✝² : Draw  ⊢ (long) -/ split_ifs <;> simp [h.1]
  --> a✝ : 0 < V S✝;  I : Inv L n σ (p + j) t v S✝;  w : win L.W S✝ (p + j) = i
  --> a : 0 < ind (0 < V S ∧ p + j ∉ S) * vl L σ.J σ.z (p + j + 1) t v S
  --> ⊢ Inv L n σ (p + (j + 1)) t v S ∧ ind (0 < V S ∧ p + j ∉ S) * vl L σ.J σ.z (p + j + 1) t v S ≤ vl L σ.J σ.z (p + (j + 1)) t v S ∧ (p + (j + 1)) / 2048 = σ.z ∧ p / 64 % 32 = (p + (j + 1)) / 64 % 32 ∧ win L.W S (p + (j + 1)) = f (ap (L.load p) σ.h 0) i
  replace a := of_ind a; obtain ⟨I, -, -, -, w⟩ := A S a.1; specialize C a
  --> C : ∀ o ∈ S, o < p + (j + 1) → o < p;  a : 0 < V S ∧ p + j ∉ S;  I : Inv L n σ (p + j) t v S
  --> w : win L.W S (p + j) = i
  refine ⟨I.skip (by omega) (fun o a b => (C o a b).trans_le (by simp)) (I.later (by simp) (by omega)), by simp [a, add_assoc], by omega, by omega, ?_⟩
  --> ⊢ win L.W S (p + (j + 1)) = f (ap (L.load p) σ.h 0) i
  have k i (l : i ≤ j + 1) : win L.W S (p + i) = hor (fun o => p - (o - i) ∈ S) L.W := hor_congr fun o m => by
    --> A : Rdy L n σ (p / 64 % 32) t v (p + j) i✝ V;  w✝ : win L.W S✝ (p + j) = i✝;  c : ¬i✝ = 0
    --> e : L.ent σ.z i✝ % 2097152 ≠ 0;  w : win L.W S (p + j) = i✝;  l : i ≤ j + 1;  o : ℕ;  m : o ∈ L.W
    --> ⊢ decide (p + i - o ∈ S) = decide (p - (o - i) ∈ S)
    have := (L.hR o (L.hc.2.2.2.2.2.2 o m).1).1; clear * - this C l; /-> this : 0 < o -/ grind
  rw [← w, (B S a.1).1, k _ le_rfl, k j (by simp), win, sh (p - · ∈ S) (by clear * - C; /-> ⊢ decide (p - 0 ∈ S) = false -/ grind)]

lemma gd_ite {c} [Decidable c] {X Y : Prog} (a : c → Gd U m X G V) (b : Gd U m Y G V) : Gd U m (fun d u K => if c then X d u K else Y d u K) G V := by
  split_ifs with h; /-> h : c  ⊢ Gd U m (fun d u K => X d u K) G V -/ exacts [a h, b]
theorem go_gd (F : Facts) (L U n σ p t v G) : Gd U (6 * n + 6) (L.go n σ p t v G) G (IW L σ.J n σ p t v) := by
  induction n using Nat.strong_induction_on generalizing σ p t v G with | _ n ih => ?_
  --> ih : ∀ m < n, ∀ (σ : St) (p t v G : ℕ), Gd U (6 * m + 6) (L.go m σ p t v G) G (IW L σ.J m σ p t v)
  refine gd_of fun S I => ?_
  --> S : Finset ℕ;  I : 0 < IW L σ.J n σ p t v S
  replace I := of_ind I; have N := I.num
  --> I : Inv L n σ p t v S
  --> N : σ.z < 32 ∧ 30 ≤ σ.z + L.c ∧ L.c < 28 ∧ 2048 * σ.z ≤ p ∧ p ≤ 2048 + 2048 * σ.z ∧ σ.xb < 64 ∧ 70000 ≤ n + p + σ.z ∧ 0 < σ.xa ∧ 0 < σ.ya
  replace ih : IH L U n := fun σ p t v G => (ih _ (by omega) ..).mono (by omega) fun _ _ => le_rfl
  have K {S} (I : Inv L n σ p t v S) (a : σ.pl < p) (b : t < 3) : t = 2 ∧ #(lk S 2 σ.z) = 1 := by
    obtain ⟨x, y, z⟩ := I.t3 b; rw [filter_true_of_mem fun q m => (y q m).trans_lt a] at z; /-> x : 0 < #(lk S 2 σ.z);  y : ∀ q ∈ lk S 2 σ.z, q ≤ σ.pl;  z : #(lk S 2 σ.z) ≤ t - 1 -/ omega
  have K1 := K I
  --> K1 : σ.pl < p → t < 3 → t = 2 ∧ #(lk S 2 σ.z) = 1
  rw [funext₃ (L.hgo n σ p t v G · · · (by omega))]; unfold Body; extract_lets T G0 P ent f g
  --> T G0 P : ℕ;  ent : ℕ → ℕ;  f : ℕ → (ℕ → ℕ) → Kont → Kont;  g : ℕ  ⊢ (long)
  refine (fun X => ?_ : ∀ X, Gd U (6 * n + 6) X G0 (IW L σ.J n σ p T v) → Gd U (6 * n + 6) X G (IW L σ.J n σ p t v)) _ ?_
  --> X : Prog  ⊢ Gd U (6 * n + 6) X G0 (IW L σ.J n σ p T v) → Gd U (6 * n + 6) X G (IW L σ.J n σ p t v)
  · by_cases c : σ.pl < p; swap; /-> c : ¬σ.pl < p -/ · simp [T, G0, c]
    --> c : σ.pl < p
    have k S (h : 0 < IW L σ.J n σ p t v S) : IW L σ.J n σ p t v S ≤ (if t = 2 then 546639 / 1048576 else 1) * IW L σ.J n σ p 3 v S := by
      have I := of_ind h; have := K I c
      --> I : Inv L n σ p t v S;  this : t < 3 → t = 2 ∧ #(lk S 2 σ.z) = 1
      rw [IW, IW, ind_pos I, ind_pos ({I with t0 := by simp, t3 := by simp} : Inv L n σ p 3 v S)]
      --> ⊢ 1 * vl L σ.J σ.z p t v S ≤ (if t = 2 then 546639 / 1048576 else 1) * (1 * vl L σ.J σ.z p 3 v S)
      split_ifs with e <;> simp [vl, Bf, Lay.Z, show t ≠ 0 ∧ (t < 3 ∧ #(lk S 2 σ.z) = 1 ↔ t = 2) by omega] <;> simp [e]; /-> e : t = 2  ⊢ (rest L σ.J σ.z S * (546639 / 1048576) * ∏ s ∈ Ico p 65536, L.qq S s) / ev v ≤ 546639 / 1048576 * ((rest L σ.J σ.z S * ∏ s ∈ Ico p 65536, L.qq S s) / ev v) -/ exact le_of_eq (by ring)
    simp only [T, G0, c, if_true, true_and]; split_ifs at k ⊢
    --> h✝ : t = 2
    --> k : ∀ (S : Finset ℕ), 0 < IW L σ.J n σ p t v S → IW L σ.J n σ p t v S ≤ 546639 / 1048576 * IW L σ.J n σ p 3 v S
    --> ⊢ Gd U (6 * n + 6) X (Numerics.Mul G 546639) (IW L σ.J n σ p 3 v) → Gd U (6 * n + 6) X G (IW L σ.J n σ p t v)
    · exact .waste (by simp) fun S => (lt_or_ge 0 _).elim (k S) (·.trans (by have := vl_pos L σ.J σ.z S; unfold IW vl; /-> I : Inv L n σ p t v S✝;  K1 : σ.pl < p → t < 3 → t = 2 ∧ #(lk S✝ 2 σ.z) = 1;  x✝ : IW L σ.J n σ p t v S ≤ 0;  this : 0 ≤ rest L σ.J σ.z S  ⊢ 0 ≤ ↑546639 / 1048576 * (ind (Inv L n σ p 3 v S) * ((rest L σ.J σ.z S * (Bf S σ.z 3 * L.Z σ.z 3) * ∏ s ∈ Ico p 65536, L.qq S s) / ev v)) -/ posv))
    --> h✝ : ¬t = 2
    --> k : ∀ (S : Finset ℕ), 0 < IW L σ.J n σ p t v S → IW L σ.J n σ p t v S ≤ 1 * IW L σ.J n σ p 3 v S
    --> ⊢ Gd U (6 * n + 6) X G (IW L σ.J n σ p 3 v) → Gd U (6 * n + 6) X G (IW L σ.J n σ p t v)
    exact (·.mono le_rfl (by simpa using k))
  clear_value G0; simp only [if_neg (by omega : ¬(σ.pl < p ∧ t < 2))]
  by_cases c : p < 2048 + 2048 * σ.z <;> simp only [c, if_true, if_false]
  --> c : p < 2048 + 2048 * σ.z
  --> ⊢ Gd U (6 * n + 6) (fun d u K => f 0 (L.f0 P) (f 1 (L.f1 P) (f 2 (L.f2 P) (f 3 (L.f3 P) fun s G x e => Node L.Q L.next (L.go (n - 1)) n σ (p / 64 % 32) T v (p + s) e G))) 0 G0 (P % L.N) (ent (P % L.N)) d u K) G0 (IW L σ.J n σ p T v)
  · have h : Good L U n σ p T v 4 fun s G _ e => _ := ⟨fun _ _ _ _ _ => rfl, fun _ _ _ A _ => node ih A⟩
    --> h : Good L U n σ p T v 4 fun s G x e => Node L.Q L.next (L.go (n - 1)) n σ (p / 64 % 32) T v (p + s) e G
    obtain ⟨a, b0, b1, b2, b3⟩ := L.hsh
    --> a : ∀ (b : ℕ → Bool), hor b L.R % L.N = hor b L.W;  b0 : Shf L.W L.R 0 L.f0;  b1 : Shf L.W L.R 1 L.f1
    --> b2 : Shf L.W L.R 2 L.f2;  b3 : Shf L.W L.R 3 L.f3
    have k {S} (I : Inv L n σ p T v S) : ap (L.load p) σ.h 0 = win L.R S p := I.h ▸ L.ld I.fr (by omega)
    rw [show P = _ from if_pos c]
    --> ⊢ Gd U (6 * n + 6) (fun d u K => f 0 (L.f0 (ap (L.load p) σ.h 0)) (f 1 (L.f1 (ap (L.load p) σ.h 0)) (f 2 (L.f2 (ap (L.load p) σ.h 0)) (f 3 (L.f3 (ap (L.load p) σ.h 0)) …))) 0 G0 (ap (L.load p) σ.h 0 % L.N) (ent (ap (L.load p) σ.h 0 % L.N)) d u K) G0 (IW L σ.J n σ p T v)
    exact ((((h.fast ih b3).fast ih b2).fast ih b1).fast ih b0).2 _ _ _ (fun S h => ⟨of_ind h, by simp [IW, of_ind h], by omega, rfl, by rw [k (of_ind h)]; /-> I : Inv L n σ p t v S✝;  K1 : σ.pl < p → t < 3 → t = 2 ∧ #(lk S✝ 2 σ.z) = 1;  h : 0 < IW L σ.J n σ p T v S  ⊢ win L.W S (p + 0) = win L.R S p % L.N -/ exact (a _).symm⟩)
      fun S h => ⟨k (of_ind h), by omega, by simp⟩
  --> c : ¬p < 2048 + 2048 * σ.z  ⊢ (long)
  obtain rfl : p = 2048 + 2048 * σ.z := by omega
  have l : σ.pl < 2048 + 2048 * σ.z := by unfold St.z; /-> ⊢ σ.pl < 2048 + 2048 * (σ.pl / 2048) -/ omega
  have E {S t} (I : Inv L n σ (2048 + 2048 * σ.z) t v S) : g = flag S (σ.z + 1) := by rw [← I.filt F, ← I.h, ← I.f]; /-> ⊢ g = ap (Filt σ.f σ.z σ.j) σ.h 0 -/ exact if_neg (by omega)
  rw [show T = 3 from if_pos l]; simp only [if_neg (E I ▸ I.alive N.1 : FM g ≠ 0)]
  have Z := L.hok.2.1; have Q := L.hc.2.1; clear_value g; clear f ent P T K K1 c
  --> Z : ZF (L.Q + 30) + ZF (L.Q + 31) + C0 (L.Q + 30) + C0 (L.Q + 31) = 0;  Q : L.Q % 32 = 0  ⊢ (long)
  refine gd_ite (fun c => (ih ..).twice.mono le_rfl fun S I => ?_) ?_
  --> I✝ : Inv L n σ (2048 + 2048 * σ.z) t v S✝
  --> c : 23 < σ.z ∧ σ.z < 29 ∧ G0 < 268435456 ∧ 70000 < n ∧ t / 1024 < Splits (σ.j / 32) (σ.z + 0) (σ.xb - σ.xa) (σ.yb - σ.ya) (ap Len σ.h 0)
  --> I : 0 < IW L σ.J n σ (2048 + 2048 * σ.z) 3 v S
  --> ⊢ IW L σ.J n σ (2048 + 2048 * σ.z) 3 v S ≤ IW L σ.J (n - 1) σ (2048 + 2048 * σ.z) (1024 + t) v S
  · replace I := of_ind I
    --> I : Inv L n σ (2048 + 2048 * σ.z) 3 v S
    rw [IW, IW, ind_pos I, ind_pos ({I with num := by omega, t0 := by simp, t3 := by omega} : Inv L (n - 1) σ _ (1024 + t) v S)]
    --> ⊢ 1 * vl L σ.J σ.z (2048 + 2048 * σ.z) 3 v S ≤ 1 * vl L σ.J σ.z (2048 + 2048 * σ.z) (1024 + t) v S
    simp [vl, Bf, Lay.Z, show ¬1024 + t < 3 by omega]
  --> ⊢ Gd U (6 * n + 6) (fun d u K => if σ.z < 31 then L.go (n - 1) { pl := σ.h 0 % 2048 + (2048 + 2048 * σ.z), xa := σ.xa, xb := σ.xb, ya := σ.ya, yb := σ.yb, f := g, j := σ.j, h := σ.h } (2048 + 2048 * σ.z) (if σ.z < 29 then 0 else 3) v G0 d u K else ap (Leaf (part d 0) (G0 + 0) (FM g * Wide (σ.j / 32) (σ.xb - σ.xa) (σ.yb - σ.ya)) (σ.j / 32)) σ.h 0) G0 (IW L σ.J n σ (2048 + 2048 * σ.z) 3 v)
  by_cases c : σ.z < 31 <;> simp only [c, if_true, if_false]; swap
  --> c : ¬σ.z < 31  ⊢ Gd U (6 * n + 6) (fun d u K => …) G0 …
  · have e : σ.z = 31 := by omega
    have H {S t} (I : Inv L n σ (2048 + 2048 * σ.z) t v S) : Hist σ.h (σ.h · % 65536) S := I.h ▸ hist_all I.fr (by omega)
    obtain ⟨a, b⟩ := leaf_ub F I.toPol (H I) (f := FM g * σ.J.2) (by grw [mul_assoc, I.wide F, E I, flag, FM_flg, dg_le, dg_le, dg_le]) G0
    --> a : lv (σ.j / 32) (FM g * σ.J.2) S ≤ 1
    --> b : Ub Set.univ (fun d => ex (ap (Leaf d G0 (FM g * σ.J.2) (σ.j / 32)) σ.h 0)) (gb (hv G0) (lv (σ.j / 32) (FM g * σ.J.2) S))
    refine ⟨_, lv_nonneg, a, ?_, ((b.part 0).sub (by simp)).avg⟩
    --> ⊢ ∑ i ∈ U, max (IW L σ.J n σ (2048 + 2048 * σ.z) 3 v i) 0 ≤ lv (σ.j / 32) (FM g * σ.J.2) S
    grw [sum_le_sum (g := fun T => ind (S = T) * lv (σ.j / 32) (FM g * σ.J.2) S) fun T _ => ?_, sum_ind_eq, ind_le_one, one_mul]; /-> ⊢ 0 ≤ lv (σ.j / 32) (FM g * σ.J.2) S -/ exact lv_nonneg
    --> T : Finset ℕ;  x✝ : T ∈ U
    --> ⊢ max (IW L σ.J n σ (2048 + 2048 * σ.z) 3 v T) 0 ≤ ind (S = T) * lv (σ.j / 32) (FM g * σ.J.2) S
    have := @lv_nonneg S (σ.j / 32) (FM g * σ.J.2)
    --> this : 0 ≤ lv (σ.j / 32) (FM g * σ.J.2) S
    refine max_le ((lt_or_ge 0 _).elim (fun J => ?_) (·.trans (by positivity))) (by positivity)
    --> J : 0 < IW L σ.J n σ (2048 + 2048 * σ.z) 3 v T
    --> ⊢ IW L σ.J n σ (2048 + 2048 * σ.z) 3 v T ≤ ind (S = T) * lv (σ.j / 32) (FM g * σ.J.2) S
    replace J := of_ind J
    --> J : Inv L n σ (2048 + 2048 * σ.z) 3 v T
    obtain rfl : S = T := by ext; /-> ⊢ a✝ ∈ S ↔ a✝ ∈ T -/ simp only [(H I).mem, (H J).mem, ← not_le, ← (H I).zero, ← (H J).zero]
    --> ⊢ IW L σ.J n σ (2048 + 2048 * σ.z) 3 v S ≤ ind (S = S) * lv (σ.j / 32) (FM g * σ.J.2) S
    rw [IW, ind_pos J]; /-> ⊢ 1 * vl L σ.J σ.z (2048 + 2048 * σ.z) 3 v S ≤ ind (S = S) * lv (σ.j / 32) (FM g * σ.J.2) S -/ simpa [vl, e, rest, Bf, Lay.Z, E I] using div_le_self this (le_trans (by simp [ev]) (ev_mono v.zero_le))
  --> c : σ.z < 31  ⊢ Gd U (6 * n + 6) (fun d u K => …) G0 …
  generalize hs : ({σ with pl := _, f := g} : St) = τ
  --> τ : St
  --> hs : { pl := σ.h 0 % 2048 + (2048 + 2048 * σ.z), xa := σ.xa, xb := σ.xb, ya := σ.ya, yb := σ.yb, f := g, j := σ.j, h := σ.h } = τ
  --> ⊢ Gd U (6 * n + 6) (fun d u K => L.go (n - 1) τ (2048 + 2048 * σ.z) (if σ.z < 29 then 0 else 3) v G0 d u K) G0 …
  have z : τ.z = σ.z + 1 := by simp only [← hs, St.z]; /-> ⊢ (σ.h 0 % 2048 + (2048 + 2048 * (σ.pl / 2048))) / 2048 = σ.pl / 2048 + 1 -/ omega
  refine (ih ..).mono (by simp) fun S I => ?_
  --> I✝ : Inv L n σ (2048 + 2048 * σ.z) t v S✝;  I : 0 < IW L σ.J n σ (2048 + 2048 * σ.z) 3 v S
  --> ⊢ IW L σ.J n σ (2048 + 2048 * σ.z) 3 v S ≤ IW L τ.J (n - 1) τ (2048 + 2048 * σ.z) (if σ.z < 29 then 0 else 3) v S
  replace I := of_ind I
  --> I : Inv L n σ (2048 + 2048 * σ.z) 3 v S
  rw [IW, IW, ind_pos I, ind_pos, z, ← hs]
  --> ⊢ 1 * vl L σ.J σ.z (2048 + 2048 * σ.z) 3 v S ≤ 1 * vl L { pl := σ.h 0 % 2048 + (2048 + 2048 * σ.z), xa := σ.xa, xb := σ.xb, ya := σ.ya, yb := σ.yb, f := g, j := σ.j, h := σ.h }.J (σ.z + 1) (2048 + 2048 * σ.z) (if σ.z < 29 then 0 else 3) v S
  · unfold vl rest; split_ifs with c; /-> c : σ.z < 29  ⊢ (long) -/ · rw [prod_eq_prod_Ico_succ_bot (by omega), show Bf S _ 3 * L.Z _ 3 = 1 from one_mul _]; exact le_of_eq (by ring)
    --> c : ¬σ.z < 29  ⊢ (long)
    simp [Bf, Lay.Z, show 30 ≤ σ.z + 1 ∧ 30 ≤ σ.z + 1 + 1 by omega]
  --> ⊢ Inv L (n - 1) τ (2048 + 2048 * σ.z) (if σ.z < 29 then 0 else 3) v S
  subst τ
  --> z : { pl := σ.h 0 % 2048 + (2048 + 2048 * σ.z), xa := σ.xa, xb := σ.xb, ya := σ.ya, yb := σ.yb, f := g, j := σ.j, h := σ.h }.z = σ.z + 1
  --> ⊢ Inv L (n - 1) { pl := σ.h 0 % 2048 + (2048 + 2048 * σ.z), xa := σ.xa, xb := σ.xb, ya := σ.ya, yb := σ.yb, f := g, j := σ.j, h := σ.h } (2048 + 2048 * σ.z) (if σ.z < 29 then 0 else 3) v S
  refine ⟨I.1, by simp only [z]; omega, I.h, z ▸ E I, I.box, I.low.imp fun _ => .imp_right (by omega), le_trans ?_ I.vol, I.fat, fun _ q _ => by omega, fun a => ?_⟩
  --> ⊢ ….vol L.Q ({ pl := σ.h 0 % 2048 + (2048 + 2048 * σ.z), xa := σ.xa, xb := σ.xb, ya := σ.ya, yb := σ.yb, f := g, j := σ.j, h := σ.h }.rem (2048 + 2048 * σ.z)) ≤ σ.vol L.Q (σ.rem (2048 + 2048 * σ.z))
  · have : C0 (L.Q + (σ.z + 1)) + CR (L.Q + (σ.z + 1)) ≤ CR (L.Q + σ.z) := by
      unfold CR; rw [show 29 - (L.Q + (σ.z + 1)) % 32 = 28 - σ.z by omega]
      --> ⊢ C0 (L.Q + (σ.z + 1)) + ∑ i ∈ range (28 - σ.z), C0 (L.Q + (σ.z + 1) + 1 + i) ≤ ∑ i ∈ range (29 - (L.Q + σ.z) % 32), C0 (L.Q + σ.z + 1 + i)
      obtain a | a | a : σ.z = 29 ∨ σ.z = 30 ∨ 29 - (L.Q + σ.z) % 32 = 28 - σ.z + 1 := by omega
      iterate 2 simp at Z ⊢; simp [a, Z]
      rw [a, sum_range_succ']; ring_nf; /-> ⊢ C0 (1 + L.Q + σ.z) + ∑ x ∈ range (28 - σ.z), C0 (2 + L.Q + σ.z + x) ≤ C0 (1 + L.Q + σ.z) + ∑ x ∈ range (28 - σ.z), C0 (2 + L.Q + σ.z + x) -/ rfl
    rw [St.vol, St.vol, rem_row (by omega), z]; grw [← this, ← le_max_left, ← add_mul]; simp
  --> a : (if σ.z < 29 then 0 else 3) < 3  ⊢ (long)
  replace a : σ.z < 29 := by split at a <;> omega
  obtain ⟨q, i, e⟩ := I.top; obtain ⟨r, j, l⟩ := I.low
  --> q : ℕ;  i : q ∈ S;  e : q / 2048 = 29;  r : ℕ;  j : r ∈ S;  l : r / 2048 ≤ σ.z  ⊢ (long)
  rw [z]; refine ⟨lk_pos I.fr I.w (by simp) j i (by simp [Co]; omega), fun q m => ?_, by rw [filter_false_of_mem]; simp; simp [mem_lk]; /-> ⊢ ∀ x ∈ S, x / 2048 = σ.z + 1 → x - 2048 ∈ S → 2048 + 2048 * σ.z ≤ x -/ omega⟩
  --> i : q✝ ∈ S;  e : q✝ / 2048 = 29;  m : q ∈ lk S 2 (σ.z + 1)
  --> ⊢ q ≤ { pl := σ.h 0 % 2048 + (2048 + 2048 * σ.z), xa := σ.xa, xb := σ.xb, ya := σ.ya, yb := σ.yb, f := g, j := σ.j, h := σ.h }.pl
  rw [mem_lk] at m; have H := hist I.fr (2048 + 2048 * σ.z); rw [← I.h] at H
  --> m : q ∈ S ∧ q / 2048 = σ.z + 1 ∧ q - 2048 ∈ S
  --> H : Hist σ.h (fun x => σ.h x % 65536) ({q ∈ S | q < 2048 + 2048 * σ.z})
  obtain ⟨i, a, b⟩ := (H.mem _).1 (mem_filter.2 ⟨m.2.2, by omega⟩)
  --> i : ℕ;  a : i < #({q ∈ S | q < 2048 + 2048 * σ.z});  b : σ.h i % 65536 = q - 2048
  have := H.anti i.zero_le; have := (mem_filter.1 (H.has (pos_of_gt a))).2; dsimp only at *; /-> this✝ : σ.h i % 65536 ≤ σ.h 0 % 65536;  this : σ.h 0 % 65536 < 2048 + 2048 * σ.z  ⊢ q ≤ σ.h 0 % 2048 + (2048 + 2048 * σ.z) -/ omega

end
end CS

end

section -- S.Sum

open Finset Numerics Chance
namespace CS
noncomputable section
set_option maxHeartbeats 500000
variable {S : Finset ℕ} {U : Finset (Finset ℕ)} {T : Finset Site} {j x y n : ℕ} {f g : Draw → ℕ} {r : ℝ}

def Pays (f : Draw → ℕ) (r : ℝ) := Ub .univ (fun d => ex (f d)) (Real.exp (-(MI * r)))
lemma Pays.of_eq (h : Pays f r) (e : f = g) : Pays g r := e ▸ h
lemma Pays.sum (f : ℕ → Draw → ℕ) {r : ℕ → ℝ} (h : ∀ i < n, Pays (f i) (r i)) : Pays (fun d => ∑ i ∈ range n, f i (part d i)) (∑ i ∈ range n, r i) := by
  simpa only [Pays, ex_sum, mul_sum, ← sum_neg_distrib, Real.exp_sum] using (Ub.prod h).sub (Set.subset_univ _)
lemma hv_Flt (h : r < 1237940039285380274899124224) : r / 4096 ≤ hv (Flt r) := by
  rw [hv, Flt]; gcongr; split_ifs with c
  --> c : r < 1099511627776
  --> ⊢ r ≤ ↑(max (Ceil r 1099511627776 549755813888) ((Ceil r 1099511627776 549755813888 - 1099511627776) * 1073741824))
  · grw [← le_max_left]; /-> ⊢ r ≤ ↑(Ceil r 1099511627776 549755813888) -/ exact Ceil_ge (by simpa using c.le)
  --> c : ¬r < 1099511627776
  --> ⊢ r ≤ ↑(max (1099511627776 + Ceil (r / 1073741824) 1152921504606846976 576460752303423488) ((1099511627776 + Ceil (r / 1073741824) 1152921504606846976 576460752303423488 - 1099511627776) * 1073741824))
  grw [← le_max_right, Nat.add_sub_cancel_left, Nat.cast_mul, ← Ceil_ge] <;> push_cast <;> linarith

abbrev rootP (j x y : ℕ) := x + 64 * y + 2048 * (30 - j / 32)
def rootS (j x y : ℕ) : St := ⟨rootP j x y, Lo (j / 32) 0 x, Numerics.Top (j / 32) 0 x, Lo (j / 32) 1 y, Numerics.Top (j / 32) 1 y, 13, j, fun i => if i = 0 then rootP j x y else 0⟩
def Rt (j x y : ℕ) (S : Finset ℕ) := (Tg j S ∧ (3 < j / 32 ∧ j / 32 < 13 → x = j / 32 + 3 ∧ y = j / 32 + 1)) ∧ rootP j x y ∈ S ∧ ∀ q ∈ S, rootP j x y ≤ q ∧ (rootS j x y).In q
def rwt (U : Finset (Finset ℕ)) (j x y : ℕ) := ∑ S ∈ U, ind (Rt j x y S) * wt3 (im S)
lemma wt3_nonneg (T) : 0 ≤ wt3 T := by have := gas.w_nonneg T; unfold wt3 wt2 wt1 lng; /-> this : 0 ≤ gas.w T  ⊢ 0 ≤ ind (¬Cov T ∧ ∀ (i : Fin 3), wid T i ≤ 27) * (gas.w T * 1.000084 ^ #T) * (ind (wid T 0 ≤ wid T 2 ∧ wid T 1 ≤ wid T 2) * (3 / ↑(1 + wid T 0 / wid T 2 + wid T 1 / wid T 2))) * ↑(dg (sy 2 T 32)) * ↑(dg (sy 1 T 32)) * ↑(dg (sy 0 T 32)) -/ positivity

lemma gv_le (f : ∀ q ∈ S, Fr q ∧ n ≤ q) (Z : Finset ℕ) :
    (∏ q ∈ S, gv S q) * 1.000084 ^ #S ≤ (∏ s ∈ Ico n 65536, ev (lw S s) / ev 4194304) * ∏ z ∈ Z, Bf S z 0 := by
  have a e (l : e < 2) : #{z ∈ Z | #(lk S 2 z) = 1} ≤ ∑ q ∈ S, typ S q e / 8 := by
    grw [← sum_le_sum (f := fun q => if 8 ≤ typ S q e then 1 else 0) (by intros; split <;> omega), ← card_filter]
    --> ⊢ #({z ∈ Z | #(lk S 2 z) = 1}) ≤ #({i ∈ S | 8 ≤ typ S i e})
    refine card_le_card_of_surjOn (Co 2 · + 1 - e) fun z m => ?_
    --> z : ℕ;  m : z ∈ ↑({z ∈ Z | #(lk S 2 z) = 1})
    --> ⊢ z ∈ (fun x => Co 2 x + 1 - e) '' ↑({i ∈ S | 8 ≤ typ S i e})
    replace m := (mem_filter.1 m).2
    --> m : #(lk S 2 z) = 1
    obtain ⟨q, i⟩ := card_pos.1 m.ge; obtain ⟨a, rfl, b⟩ := mem_lk.1 i
    --> q : ℕ;  a : q ∈ S;  b : q - 2048 ∈ S;  m : #(lk S 2 (q / 2048)) = 1;  i : q ∈ lk S 2 (q / 2048)
    --> ⊢ q / 2048 ∈ (fun x => Co 2 x + 1 - e) '' ↑({i ∈ S | 8 ≤ typ S i e})
    have := (f q a).1.1
    --> this : 6144 ≤ q ∧ 4 ≤ q % 64
    obtain ⟨q, rfl⟩ := Nat.exists_eq_add_of_le' (by omega : 2048 ≤ q)
    --> a : q + 2048 ∈ S;  b : q + 2048 - 2048 ∈ S;  m : #(lk S 2 ((q + 2048) / 2048)) = 1
    --> i : q + 2048 ∈ lk S 2 ((q + 2048) / 2048);  this : 6144 ≤ q + 2048 ∧ 4 ≤ (q + 2048) % 64
    --> ⊢ (q + 2048) / 2048 ∈ (fun x => Co 2 x + 1 - e) '' ↑({i ∈ S | 8 ≤ typ S i e})
    simp at m
    --> m : #(lk S 2 (q / 2048 + 1)) = 1
    interval_cases e; /-> l : 0 < 2  ⊢ (q + 2048) / 2048 ∈ (fun x => Co 2 x + 1 - 0) '' ↑({i ∈ S | 8 ≤ typ S i 0}) -/ exacts [⟨q, by simpa [typ, Mv, Co, a, m] using b⟩, ⟨q + 2048, by simp at b; /-> l : 1 < 2;  b : q ∈ S  ⊢ q + 2048 ∈ ↑({i ∈ S | 8 ≤ typ S i 1}) ∧ (fun x => Co 2 x + 1 - 1) (q + 2048) = (q + 2048) / 2048 -/ simp [typ, Mv, Co, a, m, b]⟩]
  have b q e : Pc (typ S q e) = (decide (Mv q (3 * e) ∈ S)).toNat + (decide (Mv q (3 * e + 1) ∈ S)).toNat + (decide (Mv q (3 * e + 2) ∈ S)).toNat := by
    clear * -; unfold typ; /-> ⊢ Pc (((if Mv q (3 * e) ∈ S then 1 else 0) + 2 * if Mv q (3 * e + 1) ∈ S then 1 else 0) + (if Mv q (3 * e + 2) ∈ S then 1 else 0) * if #(lk S 2 (Co 2 q + 1 - e)) = 1 then 8 else 4) = … -/ split_ifs <;> simp [*, Pc]
  rw [← prod_of_injOn (s := S) (t := Ico n _) (f := fun q => gv S q * 1.000084 * 1.385 ^ (typ S q 1 / 8 + typ S q 0 / 8)) (· + 2048) (by simp [Set.InjOn])
    (fun q m => by have := f q m; unfold Fr at this; simp; omega) (fun s _ m => ?_) fun q m => ?_]
  --> ⊢ (∏ q ∈ S, gv S q) * 1.000084 ^ #S ≤ (∏ i ∈ S, gv S i * 1.000084 * 1.385 ^ (typ S i 1 / 8 + typ S i 0 / 8)) * ∏ z ∈ Z, Bf S z 0
  · have := @gv_pos S
    --> this : 0 < ∏ q ∈ S, gv S q
    grw [prod_mul_distrib, prod_mul_distrib, prod_const, prod_pow_eq_pow_sum, sum_add_distrib, mul_assoc _ _ (∏ _ ∈ Z, _)]
    --> ⊢ (∏ q ∈ S, gv S q) * 1.000084 ^ #S ≤ (∏ x ∈ S, gv S x) * 1.000084 ^ #S * (1.385 ^ (∑ x ∈ S, typ S x 1 / 8 + ∑ x ∈ S, typ S x 0 / 8) * ∏ x ∈ Z, Bf S x 0)
    refine le_mul_of_one_le_right (by positivity) ?_
    --> ⊢ 1 ≤ 1.385 ^ (∑ x ∈ S, typ S x 1 / 8 + ∑ x ∈ S, typ S x 0 / 8) * ∏ x ∈ Z, Bf S x 0
    simp only [Bf, three_pos, true_and, ← prod_filter, prod_const]
    --> ⊢ 1 ≤ … * (546639 / 1048576) ^ #({a ∈ Z | #(lk S 2 a) = 1})
    grw [← a 0 two_pos, ← a 1 one_lt_two, pow_add, ← mul_pow, ← mul_pow, ← one_le_pow₀] <;> norm_num
  --> s : ℕ;  x✝ : s ∈ Ico n 65536;  m : s ∉ (fun x => x + 2048) '' ↑S  ⊢ ev (lw S s) / ev 4194304 = 1
  · have : s - 2048 ∉ S := fun i => m ⟨_, i, by have := (f _ i).1.1; dsimp; /-> i : s - 2048 ∈ S;  this : 6144 ≤ s - 2048 ∧ 4 ≤ (s - 2048) % 64  ⊢ s - 2048 + 2048 = s -/ omega⟩
    simp [lw, Wt, this, ev]
  --> q : ℕ;  m : q ∈ S
  --> ⊢ gv S q * 1.000084 * 1.385 ^ (typ S q 1 / 8 + typ S q 0 / 8) = ev (lw S (q + 2048)) / ev 4194304
  simp only [gv, GV, b, lw, Wt, ↓junk]; simp [m, wqb, Mv, ev, sub_div, Real.exp_sub, add_assoc]; field_simp

def RootOK (U : Finset (Finset ℕ)) := ∀ j x y, 4 ≤ j / 32 ∧ j < 896 ∧ x < 64 ∧ y < 32 → Pays (RootC · j x y) (rwt U j x y)
abbrev Lay.rx (L : Lay) (c x y : ℕ) := RootX (L.Q + (30 - c)) c x y (L.seed (30 - c))
def HasLay (go : ℕ → Run) (Q C : ℕ) (seed : ℕ → ℕ) := ∀ U j x y, j / 32 ≤ C → 4 ≤ j / 32 ∧ j < 896 ∧ x < 64 ∧ y < 32 →
  (∀ c < C + 1, ∀ x < 64, ∀ y < 32, c < 4 ∨ RootX (Q + (30 - c)) c x y (seed (30 - c)) < 1237940039285380274899124224) →
  Pays (fun d => go 1048576 (rootS j x y) (rootP j x y + 1) 3 (RootV (Q + (30 - j / 32)) (j / 32) x y) (Flt (RootX (Q + (30 - j / 32)) (j / 32) x y (seed (30 - j / 32))))
    (part d 0) (randint d 0 9223372036854775808) 9223372036854775808) (rwt U j x y)
lemma Lay.has (F : Facts) (L : Lay) : HasLay L.go L.Q L.c L.seed := fun U j x y c l fit => by
  --> ⊢ Pays (fun d => L.go 1048576 (rootS j x y) (rootP j x y + 1) 3 (RootV (L.Q + (30 - j / 32)) (j / 32) x y) (Flt (RootX (L.Q + (30 - j / 32)) (j / 32) x y (L.seed (30 - j / 32)))) (part d 0) (randint d 0 9223372036854775808) 9223372036854775808) (rwt U j x y)
  simp only [← Lay.rx.eq_1] at fit ⊢
  --> fit : ∀ c < L.c + 1, ∀ x < 64, ∀ y < 32, c < 4 ∨ L.rx c x y < 1237940039285380274899124224
  --> ⊢ Pays (fun d => L.go 1048576 (rootS j x y) (rootP j x y + 1) 3 … (Flt (L.rx (j / 32) x y)) (part d 0) (randint d 0 9223372036854775808) 9223372036854775808) (rwt U j x y)
  have C := L.hc.1
  --> C : L.c < 28
  have xy : rootP j x y % 64 = x ∧ rootP j x y / 64 % 32 = y := by
    unfold rootP; generalize 30 - _ = z; rw [show (x + 64 * y + 2048 * z) / 64 = y + 32 * z by omega]; /-> z : ℕ  ⊢ (x + 64 * y + 2048 * z) % 64 = x ∧ (y + 32 * z) % 32 = y -/ omega
  have z : (rootS j x y).z = 30 - j / 32 := by simp only [St.z, rootS, rootP]; /-> ⊢ (x + 64 * y + 2048 * (30 - j / 32)) / 2048 = 30 - j / 32 -/ omega
  generalize hv : RootV .. = v
  --> v : ℕ;  hv : RootV (L.Q + (30 - j / 32)) (j / 32) x y = v
  --> ⊢ Pays (fun d => L.go 1048576 (rootS j x y) (rootP j x y + 1) 3 v (Flt (L.rx (j / 32) x y)) (part d 0) (randint d 0 9223372036854775808) 9223372036854775808) (rwt U j x y)
  obtain ⟨w, a, -, b, k⟩ := go_gd F L U 1048576 (rootS j x y) (rootP j x y + 1) 3 v (Flt (L.rx (j / 32) x y))
  --> w : ℝ;  a : 0 ≤ w
  --> b : ∑ i ∈ U, max (IW L (rootS j x y).J 1048576 (rootS j x y) (rootP j x y + 1) 3 v i) 0 ≤ w
  --> k : ∀ (c : ℕ), Avg (Set.Iio (6 * 1048576 + 6)) c (fun u d => ex (L.go 1048576 (rootS j x y) (rootP j x y + 1) 3 v (Flt (L.rx (j / 32) x y)) d u c)) (↑c * gb (CS.hv (Flt (L.rx (j / 32) x y))) w)
  refine (((((k _).imp (s' := {1}) 1 (by simp) fun u _ r h => (h.part 0).le (by simp)).mono (one_mul _).le subset_rfl fun _ _ _ => rfl).draw 0
    (by simp) (by simp)).sub (by simp)).le (gb_le.trans (Real.exp_le_exp.2 (neg_le_neg ?_)))
  --> ⊢ MI * rwt U j x y ≤ CS.hv (Flt (L.rx (j / 32) x y)) * w
  have M := F.jobs.2.1
  --> M : 0 < MI
  have p : 0 ≤ L.rx (j / 32) x y := by unfold Lay.rx RootX; /-> ⊢ 0 ≤ ↑(RM (j / 32)) * MI * ↑(L.seed (30 - j / 32)) / 32000 * Real.exp (↑(RootV (L.Q + (30 - j / 32)) (j / 32) x y) / 65536 - ∑ i ∈ range (j / 32 + 1), Real.log (1 + ↑(ZF (L.Q + (30 - j / 32) + 1 + i)) / 8)) -/ positivity
  grw [← hv_Flt ((fit _ (by omega) x l.2.2.1 y l.2.2.2).resolve_left l.1.not_gt), ← b, rwt, mul_sum, mul_sum]
  --> ⊢ ∑ i ∈ U, MI * (ind (Rt j x y i) * wt3 (im i)) ≤ ∑ i ∈ U, L.rx (j / 32) x y / 4096 * max (IW L (rootS j x y).J 1048576 (rootS j x y) (rootP j x y + 1) 3 v i) 0
  clear k b fit; refine sum_le_sum fun S _ => ?_
  --> S : Finset ℕ;  x✝ : S ∈ U
  --> ⊢ MI * (ind (Rt j x y S) * wt3 (im S)) ≤ L.rx (j / 32) x y / 4096 * max (IW L (rootS j x y).J 1048576 (rootS j x y) (rootP j x y + 1) 3 v S) 0
  by_cases R : Rt j x y S; swap; /-> R : ¬Rt j x y S -/ · rw [ind_neg R, zero_mul, mul_zero]; /-> ⊢ 0 ≤ L.rx (j / 32) x y / 4096 * max (IW L (rootS j x y).J 1048576 (rootS j x y) (rootP j x y + 1) 3 v S) 0 -/ positivity
  --> R : Rt j x y S
  rw [ind_pos R]; obtain ⟨⟨T, X⟩, m, B⟩ := R
  --> T : Tg j S;  X : 3 < j / 32 ∧ j / 32 < 13 → x = j / 32 + 3 ∧ y = j / 32 + 1;  m : rootP j x y ∈ S
  --> B : ∀ q ∈ S, rootP j x y ≤ q ∧ (rootS j x y).In q  ⊢ MI * (1 * wt3 (im S)) ≤ …
  have e : rootP j x y / 2048 = 30 - j / 32 := z
  have J := (F.jobs.2.2 (j / 32) (by omega)).resolve_left l.1.not_gt |>.2.2.1
  --> J : j / 32 + RG (j / 32) 0 ≤ 56
  have I : Inv L 1048576 (rootS j x y) (rootP j x y + 1) 3 v S := by
    refine ⟨T, by simp only [z]; simp only [rootS, Numerics.Top, Lo]; omega, by rw [hs, if_pos m, hs_eq (Nat.zero_le _) fun o a b => (b.not_ge (B o a).1).elim]; /-> ⊢ (rootS j x y).h = push (rootP j x y) (hs S 0) -/ ext (_ | i) <;> simp [rootS, push, hs],
      ?_, (B · · |>.2), ⟨_, m, le_rfl⟩, ?_, fun (a : 3 < j / 32 ∧ j / 32 < 13) => by
        --> a : 3 < j / 32 ∧ j / 32 < 13
        --> ⊢ ((∃ q ∈ S, (rootS j x y).xa + (rootS j x y).j / 32 ≤ q % 64 + 1) ∧ ∃ q ∈ S, q % 64 + (rootS j x y).j / 32 ≤ (rootS j x y).xb) ∧ (∃ q ∈ S, (rootS j x y).ya + (rootS j x y).j / 32 ≤ q / 64 % 32 + 1) ∧ ∃ q ∈ S, q / 64 % 32 + (rootS j x y).j / 32 ≤ (rootS j x y).yb
        have := F.wide _ a.2; specialize X a; dsimp only [rootS, Numerics.Top, Lo]; and_intros <;> exact ⟨_, m, by simp only [xy]; clear * - this a X; omega⟩, by simp, by simp⟩
    --> ⊢ (rootS j x y).f = flag S (rootS j x y).z
    · suffices ∀ i, ∀ k ≤ 30 - j / 32, sy i (im S) k = 0 by simp only [z, flag, this _ _ le_rfl]; /-> this : ∀ (i k : ℕ), k ≤ 30 - j / 32 → sy i (im S) k = 0  ⊢ (rootS j x y).f = flg fun x => 0 -/ rfl
      intro i k l; induction k with | zero => rfl | succ k ih => ?_
      --> i k : ℕ;  ih : k ≤ 30 - j / 32 → sy i (im S) k = 0;  l : k + 1 ≤ 30 - j / 32
      --> ⊢ sy i (im S) (k + 1) = 0
      rw [sy, if_pos (ih (by omega)), filter_false_of_mem, sum_empty]
      --> ⊢ ∀ x ∈ im S, ¬hgt (im S) x ≤ k
      exact forall_mem_map.2 fun q m => by have := (B q m).1; simp [T.hgt m]; /-> q : ℕ;  m : q ∈ S;  this : rootP j x y ≤ q  ⊢ k < q / 2048 -/ omega
    --> ⊢ (rootS j x y).vol L.Q ((rootS j x y).rem (rootP j x y + 1)) ≤ v
    have : (rootS j x y).xb < 64 := by simp only [rootS, Numerics.Top]; /-> ⊢ min (j / 32 + RG (j / 32) 0 + 3 - 2 * 0) (x + j / 32) < 64 -/ omega
    grw [← hv, St.vol, (rem_anti this le_rfl (by omega) (by omega)).1, rem_row (by omega), ← le_max_left, ← add_mul, z]; /-> ⊢ (C0 (L.Q + (30 - j / 32)) + CR (L.Q + (30 - j / 32))) * (((rootS j x y).xb - (rootS j x y).xa) * ((rootS j x y).yb - (rootS j x y).ya)) ≤ RootV (L.Q + (30 - j / 32)) (j / 32) x y -/ rfl
  have w := (L.ent0 T.fr (by omega) e (hor_zero.2 fun o i => decide_eq_false fun m => by
    --> o : ℕ;  i : o ∈ L.W;  m : rootP j x y - o ∈ S  ⊢ False
    have := (B _ m).1; have := (L.hR o (L.hc.2.2.2.2.2.2 o i).1).1; omega)).2
  --> a : 0 ≤ w✝
  --> w : L.qq S (rootP j x y) ≤ if rootP j x y ∈ S then ↑(L.seed (30 - j / 32)) / 1048576 else 1
  have f q m := And.intro (T.fr q m) (B q m).1
  --> f : ∀ q ∈ S, Fr q ∧ rootP j x y ≤ q
  have g := gv_le f (Ico (30 - j / 32 + 1) 30)
  --> g : (∏ q ∈ S, gv S q) * 1.000084 ^ #S ≤ (∏ s ∈ Ico (rootP j x y) 65536, ev (lw S s) / ev 4194304) * ∏ z ∈ Ico (30 - j / 32 + 1) 30, Bf S z 0
  have t := L.tel.2 S _ 65536 f (by omega)
  --> t : ∑ s ∈ Ico (rootP j x y) 65536, L.ps (s / 2048) (win L.W S s) (decide (s ∈ S)).toNat = ∑ s ∈ Ico (rootP j x y) 65536, L.mn (s / 2048) (win L.W S s)
  have P (s : Finset ℕ) (f : ℕ → ℕ) : ∏ i ∈ s, ev (f i) = ev (∑ i ∈ s, f i) := by simp [ev, sum_div, Real.exp_sum]
  rw [show ∏ s ∈ Ico (rootP j x y) 65536, _ / _ = ∏ s ∈ Ico (rootP j x y) 65536, L.qq S s by
    simp only [Lay.qq, prod_div_distrib, P, sum_add_distrib, t]; rw [ev_add, ev_add, mul_div_mul_right _ _ ev_pos.ne'], prod_eq_prod_Ico_succ_bot (by omega)] at g
  --> g : (∏ q ∈ S, gv S q) * 1.000084 ^ #S ≤ (L.qq S (rootP j x y) * ∏ k ∈ Ico (rootP j x y + 1) 65536, L.qq S k) * …
  grw [w, if_pos m] at g; rotate_left; posv; /-> ⊢ 0 ≤ ∏ z ∈ Ico (30 - j / 32 + 1) 30, Bf S z 0 -/ posv
  --> g : (∏ q ∈ S, gv S q) * 1.000084 ^ #S ≤ (↑(L.seed (30 - j / 32)) / 1048576 * …) * …
  have Z : Real.exp (∑ i ∈ range (j / 32 + 1), Real.log (1 + ZF (L.Q + (30 - j / 32) + 1 + i) / 8)) = ∏ i ∈ Ico (30 - j / 32 + 1) 30, L.Z i 0 := by
    trans ∏ i ∈ Ico (30 - j / 32 + 1) 32, L.Z i 0
    --> ⊢ … = ∏ i ∈ Ico (30 - j / 32 + 1) 32, L.Z i 0
    · rw [Real.exp_sum, prod_Ico_eq_prod_range]; /-> ⊢ ∏ x ∈ range (j / 32 + 1), Real.exp (Real.log (1 + ↑(ZF (L.Q + (30 - j / 32) + 1 + x)) / 8)) = ∏ k ∈ range (32 - (30 - j / 32 + 1)), L.Z (30 - j / 32 + 1 + k) 0 -/ exact prod_congr (by congr 1; omega) fun _ _ => by rw [Real.exp_log (by positivity)]; /-> x✝ : x✝¹ ∈ range (32 - (30 - j / 32 + 1))  ⊢ 1 + ↑(ZF (L.Q + (30 - j / 32) + 1 + x✝¹)) / 8 = L.Z (30 - j / 32 + 1 + x✝¹) 0 -/ simp [Lay.Z, add_assoc]
    --> ⊢ ∏ i ∈ Ico (30 - j / 32 + 1) 32, L.Z i 0 = ∏ i ∈ Ico (30 - j / 32 + 1) 30, L.Z i 0
    have := L.hok.2.1; simp at this
    --> this : ((ZF (L.Q + 30) = 0 ∧ ZF (L.Q + 31) = 0) ∧ C0 (L.Q + 30) = 0) ∧ C0 (L.Q + 31) = 0
    rw [prod_Ico_succ_top (by omega), prod_Ico_succ_top (by omega)]; /-> ⊢ (∏ k ∈ Ico (30 - j / 32 + 1) 30, L.Z k 0) * L.Z 30 0 * L.Z 31 0 = ∏ i ∈ Ico (30 - j / 32 + 1) 30, L.Z i 0 -/ simp [Lay.Z, this]
  have Z0 : 0 < ∏ i ∈ Ico (30 - j / 32 + 1) 30, L.Z i 0 := by posv
  obtain ⟨r0, r1⟩ := mul_ne_zero_iff.1 (Nat.ne_zero_of_lt (T.rm F))
  --> r0 : RM (j / 32) ≠ 0;  r1 : nl (im S) ≠ 0
  have o z p : vl L (j, 1) z p 3 v S ≤ vl L (rootS j x y).J z p 3 v S := by
    have := @gv_pos S; have := gas.w_nonneg (im S); dsimp only [vl, rest, lv, aval, Bf, Lay.Z, Lay.qq, ev, rootS]; gcongr; /-> this✝ : 0 < ∏ q ∈ S, gv S q;  this : 0 ≤ gas.w (im S)  ⊢ 1 ≤ Wide (j / 32) (Numerics.Top (j / 32) 0 x - Lo (j / 32) 0 x) (Numerics.Top (j / 32) 1 y - Lo (j / 32) 1 y) -/ exact Wide_pos
  have := @gv_pos S; have := gas.w_nonneg (im S)
  --> this✝ : 0 < ∏ q ∈ S, gv S q;  this : 0 ≤ gas.w (im S)
  grw [← I.iw, z, ← o, wt3, wt2, wt1, lng, ← nl, ind_le_one, ind_le_one, show #(im S) = #S from card_map _, (le_div_iff₀' gv_pos).2 g]
  --> ⊢ MI * (1 * (1 * (gas.w (im S) * (((↑(L.seed (30 - j / 32)) / 1048576 * ∏ k ∈ Ico (rootP j x y + 1) 65536, L.qq S k) * ∏ z ∈ Ico (30 - j / 32 + 1) 30, Bf S z 0) / ∏ q ∈ S, gv S q)) * (1 * (3 / ↑(nl (im S)))) * ↑(dg (sy 2 (im S) 32)) * ↑(dg (sy 1 (im S) 32)) * ↑(dg (sy 0 (im S) 32)))) ≤ L.rx (j / 32) x y / 4096 * vl L (j, 1) (30 - j / 32) (rootP j x y + 1) 3 v S
  simp only [Lay.rx, RootX, Real.exp_sub, Z, hv, vl, rest, lv, aval, flag, FM_flg, rootS, prod_mul_distrib, ev, show ∀ z, Bf S z 3 * L.Z z 3 = 1 from fun _ => one_mul _]
  clear * - Z0 r0 r1; push_cast; exact le_of_eq (by field)

def Idxs (U : Finset (Finset ℕ)) := {j ∈ range 896 | 4 ≤ j / 32 ∧ j % 32 < NJ (j / 32)}.sigma fun j => range (NRt (j / 32) 0) ×ˢ range (NRt (j / 32) 1) ×ˢ U
abbrev gx (j x : ℕ) := RG (j / 32) 0 * (x + 1) + 3
abbrev gy (j y : ℕ) := RG (j / 32) 1 * (y + 1) + 1
lemma place (F : Facts) (hU : ∀ S, (∀ q ∈ S, Fr q) → S ∈ U) (h : wt3 T ≠ 0) : ∃ v ∈ T, ∃ i ∈ Idxs U,
    Rt i.1 (gx i.1 i.2.1) (gy i.1 i.2.2.1) i.2.2.2 ∧ im i.2.2.2 = sh (site (rootP i.1 (gx i.1 i.2.1) (gy i.1 i.2.2.1)) - v) T := by
  have k {T} (h : wt3 T ≠ 0) : (¬Cov T ∧ ∀ i, wid T i ≤ 27) ∧ (wid T 0 ≤ wid T 2 ∧ wid T 1 ≤ wid T 2) ∧ gas.w T ≠ 0 ∧ FM (flg (sy · T 32)) ≠ 0 := by
    simp only [wt3, wt2, wt1, lng, mul_ne_zero_iff, Nat.cast_ne_zero, show ∀ p, ind p ≠ 0 ↔ p by simp [ind]] at h; /-> h : (((((¬Cov T ∧ ∀ (i : Fin 3), wid T i ≤ 27) ∧ gas.w T ≠ 0 ∧ 1.000084 ^ #T ≠ 0) ∧ (wid T 0 ≤ wid T 2 ∧ wid T 1 ≤ wid T 2) ∧ 3 / ↑(1 + wid T 0 / wid T 2 + wid T 1 / wid T 2) ≠ 0) ∧ dg (sy 2 T 32) ≠ 0) ∧ dg (sy 1 T 32) ≠ 0) ∧ dg (sy 0 T 32) ≠ 0 -/ simp [FM_flg, h]
  obtain ⟨⟨-, C⟩, w, n, -⟩ := k h; specialize C 2
  --> C : wid T 2 ≤ 27;  w : wid T 0 ≤ wid T 2 ∧ wid T 1 ≤ wid T 2;  n : gas.w T ≠ 0
  replace n : T.Nonempty := nonempty_iff_ne_empty.2 fun e => n (by simp [e, gas_w])
  obtain ⟨m, b, ⟨lo, l1, l2⟩, hi, h1, h2⟩ : ∃ m : ℕ → ℤ, (∀ u ∈ T, ∀ i : Fin 3, m i ≤ u i ∧ u i < m i + wid T 2) ∧ (∃ u ∈ T, u 2 ≤ m 2) ∧ ∃ u ∈ T, m 2 + wid T 2 ≤ u 2 + 1 := by
    obtain ⟨H, e⟩ := hull n
    --> H : Hull T;  e : H.a = fun u => wid T (ax u)
    have := H.ha; have : H.a 0 = wid T 0 ∧ H.a 1 = wid T 1 ∧ H.a 2 = wid T 2 := e ▸ ⟨rfl, rfl, rfl⟩
    have a u : ∀ z ∈ T, H.m u ≤ co u z := by rw [H.hm]
    have b u : ∃ z ∈ T, co u z ≤ H.m u := by simpa using H.hm u (H.m u + 1)
    exact ⟨H.m, fun u m => by have := all6.1 fun i _ => a i u m; simp [all3] at this ⊢; omega, by simpa using b 2, (b 5).imp fun _ => .imp_right (by simp; /-> x✝ : Site  ⊢ -x✝ 2 ≤ H.m 5 → H.m 2 + ↑(wid T 2) ≤ x✝ 2 + 1 -/ omega)⟩
  obtain ⟨v, i, o⟩ := exists_min_image T (fun u => u 0 + 64 * u 1 + 2048 * u 2) n
  --> v : Site;  i : v ∈ T;  o : ∀ x' ∈ T, v 0 + 64 * v 1 + 2048 * v 2 ≤ x' 0 + 64 * x' 1 + 2048 * x' 2
  have c4 : ¬wid T 2 < 4 := fun _ => (k h).1.1 (Box_cov F n F.jobs.1 (by omega))
  generalize hc : wid T 2 = c at *
  --> c : ℕ;  hc : wid T 2 = c;  C : c ≤ 27;  w : wid T 0 ≤ c ∧ wid T 1 ≤ c
  --> b : ∀ u ∈ T, ∀ (i : Fin 3), m ↑i ≤ u i ∧ u i < m ↑i + ↑c;  h2 : m 2 + ↑c ≤ hi 2 + 1;  c4 : ¬c < 4
  obtain ⟨g0, g1, g2, g3, g4, g5, -⟩ := (F.jobs.2.2 c (by omega)).resolve_left c4
  --> g0 : 0 < RG c 0;  g1 : 0 < RG c 1;  g2 : c + RG c 0 ≤ 56;  g3 : c + RG c 1 ≤ 29;  g4 : 0 < NJ c
  --> g5 : NJ c ≤ 32
  simp [all3] at b; have bv := b v i
  --> b : ∀ u ∈ T, (m 0 ≤ u 0 ∧ u 0 < m 0 + ↑c) ∧ (m 1 ≤ u 1 ∧ u 1 < m 1 + ↑c) ∧ m 2 ≤ u 2 ∧ u 2 < m 2 + ↑c
  --> bv : (m 0 ≤ v 0 ∧ v 0 < m 0 + ↑c) ∧ (m 1 ≤ v 1 ∧ v 1 < m 1 + ↑c) ∧ m 2 ≤ v 2 ∧ v 2 < m 2 + ↑c
  have v2 : v 2 = m 2 := by have := o lo l1; have := b lo l1; /-> this✝ : v 0 + 64 * v 1 + 2048 * v 2 ≤ lo 0 + 64 * lo 1 + 2048 * lo 2;  this : (m 0 ≤ lo 0 ∧ lo 0 < m 0 + ↑c) ∧ (m 1 ≤ lo 1 ∧ lo 1 < m 1 + ↑c) ∧ m 2 ≤ lo 2 ∧ lo 2 < m 2 + ↑c -/ omega
  have r u (g : 0 < RG c u) (a : ℤ) (l : 0 ≤ a ∧ a < c) : ∃ x < NRt c u, ∃ X, RG c u * (x + 1) = X ∧ a < X ∧ X ≤ a + RG c u :=
    ⟨a.toNat / RG c u, by rw [NRt, Nat.lt_succ_iff]; gcongr; omega, _, rfl, by have := a.toNat.div_add_mod (RG c u); have := a.toNat.mod_lt g; rw [mul_add]; /-> u : ℕ;  g : 0 < RG c u;  a : ℤ;  l : 0 ≤ a ∧ a < ↑c;  this✝ : RG c u * (a.toNat / RG c u) + a.toNat % RG c u = a.toNat;  this : a.toNat % RG c u < RG c u  ⊢ a < ↑(RG c u * (a.toNat / RG c u) + RG c u * 1) ∧ ↑(RG c u * (a.toNat / RG c u) + RG c u * 1) ≤ a + ↑(RG c u) -/ omega⟩
  obtain ⟨x, x0, X, x1, x2⟩ := r 0 g0 (v 0 - m 0) (by omega); obtain ⟨y, y0, Y, y1, y2⟩ := r 1 g1 (v 1 - m 1) (by omega)
  --> x : ℕ;  x0 : x < NRt c 0;  X : ℕ;  x1 : RG c 0 * (x + 1) = X
  --> x2 : v 0 - m 0 < ↑X ∧ ↑X ≤ v 0 - m 0 + ↑(RG c 0);  y : ℕ;  y0 : y < NRt c 1;  Y : ℕ
  --> y1 : RG c 1 * (y + 1) = Y;  y2 : v 1 - m 1 < ↑Y ∧ ↑Y ≤ v 1 - m 1 + ↑(RG c 1)
  have e : site (X + 3 + 64 * (Y + 1) + 2048 * (30 - c)) = pt (X + 3) (Y + 1) (30 - c) := by unfold site; /-> ⊢ pt (… % 64) ((X + 3 + 64 * (Y + 1) + 2048 * (30 - c)) / 64 % 32) ((X + 3 + 64 * (Y + 1) + 2048 * (30 - c)) / 2048) = pt (X + 3) (Y + 1) (30 - c) -/ congr 1 <;> omega
  let t := pt (X + 3) (Y + 1) (30 - c) - v
  obtain ⟨S, -, s⟩ : ∃ S, _ ∧ sh t T = im S := subset_map_iff.1 (sh_sub.2 fun u i => mem_map.2
    ⟨_, mem_image_of_mem (fun u => ((u + t) 0 + 64 * (u + t) 1 + 2048 * (u + t) 2).toNat) i, by have := b u i; simp only [site_ext, site, t, Pi.add_apply, Pi.sub_apply, pt_val, Function.Embedding.coeFn_mk]; omega⟩)
  --> S : Finset ℕ;  s : sh t T = im S
  have mem q : q ∈ S ↔ ∃ u ∈ T, u + t = site q := by rw [← mem_map' ⟨_, site_i⟩, ← im, ← s]; /-> ⊢ { toFun := site, inj' := site_i } q ∈ sh t T ↔ ∃ u ∈ T, u + t = site q -/ exact mem_map
  simp only [site_ext, site, t, Pi.add_apply, Pi.sub_apply, pt_val] at mem
  --> mem : ∀ (q : ℕ), q ∈ S ↔ ∃ u ∈ T, u 0 + (↑(X + 3) - v 0) = ↑(q % 64) ∧ u 1 + (↑(Y + 1) - v 1) = ↑(q / 64 % 32) ∧ u 2 + (↑(30 - c) - v 2) = ↑(q / 2048)
  have : shard S c < NJ c := Nat.mod_lt _ g4
  obtain ⟨j, rfl, j1⟩ : ∃ j, j / 32 = c ∧ shard S c = j % 32 := ⟨32 * c + shard S c, by omega⟩
  replace k := @k (im S) (by rwa [← s, wt3_sh])
  --> k : (¬Cov (im S) ∧ ∀ (i : Fin 3), wid (im S) i ≤ 27) ∧ (wid (im S) 0 ≤ wid (im S) 2 ∧ wid (im S) 1 ≤ wid (im S) 2) ∧ gas.w (im S) ≠ 0 ∧ FM (flg fun x => sy x (im S) 32) ≠ 0
  have P q (m : q ∈ S) : Fr q ∧ rootP j (X + 3) (Y + 1) ≤ q ∧ (rootS j (X + 3) (Y + 1)).In q := by
    obtain ⟨u, i, e⟩ := (mem q).1 m; specialize b u i; specialize o u i
    --> u : Site;  o : v 0 + 64 * v 1 + 2048 * v 2 ≤ u 0 + 64 * u 1 + 2048 * u 2
    --> b : (m✝ 0 ≤ u 0 ∧ u 0 < m✝ 0 + ↑(j / 32)) ∧ (m✝ 1 ≤ u 1 ∧ u 1 < m✝ 1 + ↑(j / 32)) ∧ m✝ 2 ≤ u 2 ∧ u 2 < m✝ 2 + ↑(j / 32)
    --> i : u ∈ T
    --> e : u 0 + (↑(X + 3) - v 0) = ↑(q % 64) ∧ u 1 + (↑(Y + 1) - v 1) = ↑(q / 64 % 32) ∧ u 2 + (↑(30 - j / 32) - v 2) = ↑(q / 2048)
    have : q = q % 64 + 64 * (q / 64 % 32) + 2048 * (q / 2048) := by clear * -; omega
    simp only [Fr, St.In, rootS, rootP, Lo, Numerics.Top, max_le_iff, lt_min_iff]
    --> ⊢ ((6144 ≤ q ∧ 4 ≤ q % 64) ∧ q % 64 < 59 ∧ 2 ≤ q / 64 % 32 ∧ q / 64 % 32 < 30 ∧ q < 61440) ∧ X + 3 + 64 * (Y + 1) + 2048 * (30 - j / 32) ≤ q ∧ (4 - 2 * 0 ≤ q % 64 ∧ X + 3 + 1 - j / 32 ≤ q % 64) ∧ (q % 64 < j / 32 + RG (j / 32) 0 + 3 - 2 * 0 ∧ q % 64 < X + 3 + j / 32) ∧ (4 - 2 * 1 ≤ q / 64 % 32 ∧ Y + 1 + 1 - j / 32 ≤ q / 64 % 32) ∧ q / 64 % 32 < j / 32 + RG (j / 32) 1 + 3 - 2 * 1 ∧ q / 64 % 32 < Y + 1 + j / 32
    clear * - this b o e bv v2 x2 y2 g2 g3 C; generalize q % 64 = a, q / 64 % 32 = b, q / 2048 = z, j / 32 = c at *; and_intros <;> omega
  refine ⟨v, i, ⟨j, x, y, S⟩, by simp [Idxs, x0, y0, hU S (P · · |>.1)]; omega, ?_⟩
  --> ⊢ Rt ⟨j, (x, y, S)⟩.fst (gx ⟨j, (x, y, S)⟩.fst ⟨j, (x, y, S)⟩.snd.1) (gy ⟨j, (x, y, S)⟩.fst ⟨j, (x, y, S)⟩.snd.2.1) ⟨j, (x, y, S)⟩.snd.2.2 ∧ im ⟨j, (x, y, S)⟩.snd.2.2 = sh (site (rootP ⟨j, (x, y, S)⟩.fst (gx ⟨j, (x, y, S)⟩.fst ⟨j, (x, y, S)⟩.snd.1) (gy ⟨j, (x, y, S)⟩.fst ⟨j, (x, y, S)⟩.snd.2.1)) - v) T
  simp only [gx, gy, x1, y1]
  --> ⊢ Rt j (X + 3) (Y + 1) S ∧ im S = sh (site (rootP j (X + 3) (Y + 1)) - v) T
  refine ⟨⟨⟨⟨⟨(P · · |>.1), k.2.2.1, k.1.1, by simp [← s, (aff_add t).wid_eq]; omega⟩, ?_, j1, k.2.2.2⟩, fun a => by
    --> a : 3 < j / 32 ∧ j / 32 < 13  ⊢ X + 3 = j / 32 + 3 ∧ Y + 1 = j / 32 + 1
    simp [NRt, ((F.wide _ a.2).resolve_left (by omega)).2, Nat.div_eq_of_lt (by omega : j / 32 - 1 < j / 32)] at x0 y0 x1 y1; subst x y; clear * - x1 y1; /-> x1 : j / 32 * (0 + 1) = X;  y1 : j / 32 * (0 + 1) = Y -/ omega⟩,
    (mem_map' ⟨_, site_i⟩).1 (by simpa [← im.eq_1, ← s, e, t]), (P · · |>.2)⟩, by rw [e, ← s]⟩
  --> ⊢ ∃ q ∈ S, q / 2048 = 29
  obtain ⟨q, m, e⟩ := mem_map.1 (s.le (mem_map_of_mem _ h1))
  --> l2 : lo 2 ≤ m✝ 2;  v2 : v 2 = m✝ 2;  h2 : m✝ 2 + ↑(j / 32) ≤ hi 2 + 1
  --> b : ∀ u ∈ T, (m✝ 0 ≤ u 0 ∧ u 0 < m✝ 0 + ↑(j / 32)) ∧ (m✝ 1 ≤ u 1 ∧ u 1 < m✝ 1 + ↑(j / 32)) ∧ m✝ 2 ≤ u 2 ∧ u 2 < m✝ 2 + ↑(j / 32)
  --> bv : (m✝ 0 ≤ v 0 ∧ v 0 < m✝ 0 + ↑(j / 32)) ∧ (m✝ 1 ≤ v 1 ∧ v 1 < m✝ 1 + ↑(j / 32)) ∧ m✝ 2 ≤ v 2 ∧ v 2 < m✝ 2 + ↑(j / 32)
  --> x2 : v 0 - m✝ 0 < ↑X ∧ ↑X ≤ v 0 - m✝ 0 + ↑(RG (j / 32) 0)
  --> y2 : v 1 - m✝ 1 < ↑Y ∧ ↑Y ≤ v 1 - m✝ 1 + ↑(RG (j / 32) 1);  q : ℕ;  m : q ∈ S
  --> e : { toFun := site, inj' := site_i } q = (Equiv.toEmbedding (Equiv.addRight t)) hi
  replace e := congrFun e 2; simp [site, t] at e
  --> e : ↑q / 2048 = hi 2 + (↑(30 - j / 32) - v 2)
  exact ⟨q, m, by have := (b hi h1).2.2; clear * - this e h2 v2 C; /-> m : ℕ → ℤ;  v2 : v 2 = m 2;  h2 : m 2 + ↑(j / 32) ≤ hi 2 + 1;  this : m 2 ≤ hi 2 ∧ hi 2 < m 2 + ↑(j / 32) -/ omega⟩

theorem tester_le (F : Facts) (ok : ∀ U, RootOK U) (h : Likely fun d => Tester d / 281474976710656 + 20.724 ≤ MI * r) (n) :
    ∑ T ∈ (cube n).powerset, wt1 T ≤ n ^ 3 * r := by
  obtain ⟨U, hU⟩ : ∃ U : Finset (Finset ℕ), ∀ S, (∀ q ∈ S, Fr q) → S ∈ U := ⟨_, fun S h => mem_powerset.2 fun q m => mem_range.2 (h q m).2.2.2.2⟩
  let f (i : (_ : ℕ) × ℕ × ℕ × Finset ℕ) := ind (Rt i.1 (gx i.1 i.2.1) (gy i.1 i.2.2.1) i.2.2.2) * wt3 (im i.2.2.2)
  have p i : 0 ≤ f i := mul_nonneg (ind_nonneg _) (wt3_nonneg _)
  have a : Pays Tester (∑ i ∈ Idxs U, f i) := by
    simp only [Idxs, sum_sigma, sum_product, sum_filter]
    --> ⊢ Pays Tester (∑ a ∈ range 896, if 4 ≤ a / 32 ∧ a % 32 < NJ (a / 32) then ∑ x ∈ range (NRt (a / 32) 0), ∑ x_1 ∈ range (NRt (a / 32) 1), ∑ y ∈ U, f ⟨a, (x, x_1, y)⟩ else 0)
    refine .sum (fun j d => Numerics.Task d j) fun j l => ?_
    --> j : ℕ;  l : j < 896
    --> ⊢ Pays (fun d => Numerics.Task d j) (if 4 ≤ j / 32 ∧ j % 32 < NJ (j / 32) then ∑ x ∈ range (NRt (j / 32) 0), ∑ x_1 ∈ range (NRt (j / 32) 1), ∑ y ∈ U, f ⟨j, (x, x_1, y)⟩ else 0)
    simp only [Numerics.Task]; split_ifs with c; swap; /-> c : ¬(4 ≤ j / 32 ∧ j % 32 < NJ (j / 32))  ⊢ Pays (fun d => 0) 0 -/ exact Ub.const (by simp)
    --> c : 4 ≤ j / 32 ∧ j % 32 < NJ (j / 32)
    --> ⊢ Pays (fun d => ∑ x ∈ range (NRt (j / 32) 0), ∑ y ∈ range (NRt (j / 32) 1), RootC (part (part d x) y) j (RG (j / 32) 0 * (x + 1) + 3) (RG (j / 32) 1 * (y + 1) + 1)) (∑ x ∈ range (NRt (j / 32) 0), …)
    obtain ⟨-, -, g0, g1, -⟩ := (F.jobs.2.2 _ (by omega)).resolve_left c.1.not_gt
    --> g0 : j / 32 + RG (j / 32) 0 ≤ 56;  g1 : j / 32 + RG (j / 32) 1 ≤ 29
    have k {u x} (l : x < NRt (j / 32) u) := (Nat.mul_le_mul_left _ (Nat.le_of_lt_succ l)).trans (Nat.mul_div_le ..)
    --> k : ∀ {u x : ℕ}, x < NRt (j / 32) u → RG (j / 32) u * x ≤ j / 32 - 1
    exact .sum (fun x d => ∑ y ∈ range _, RootC (part d y) j (gx j x) (gy j y)) fun x a => .sum (fun y d => RootC d j _ (gy j y)) fun y b =>
      ok U _ _ _ (by have := k a; have := k b; simp only [gx, gy, mul_add]; /-> x : ℕ;  a : x < NRt (j / 32) 0;  y : ℕ;  b : y < NRt (j / 32) 1;  this✝ : RG (j / 32) 0 * x ≤ j / 32 - 1;  this : RG (j / 32) 1 * y ≤ j / 32 - 1  ⊢ 4 ≤ j / 32 ∧ j < 896 ∧ RG (j / 32) 0 * x + RG (j / 32) 0 * 1 + 3 < 64 ∧ RG (j / 32) 1 * y + RG (j / 32) 1 * 1 + 1 < 32 -/ omega)
  have b : ∑ i ∈ Idxs U, f i ≤ r := not_lt.1 fun l => a.markov (Real.exp_pos _) (h.mono fun d k => by
    --> l : r < ∑ i ∈ Idxs U, f i;  d : Draw;  k : ↑(Tester d) / 281474976710656 + 20.724 ≤ MI * r
    --> ⊢ 1000000000 * Real.exp (-(MI * ∑ i ∈ Idxs U, f i)) ≤ ex (Tester d)
    have e : 1000000000 ≤ Real.exp 20.724 := le_trans (by norm_num [sum_range_succ, Nat.factorial]) (Real.sum_le_exp_of_nonneg (by norm_num) 42)
    grw [e, ← Real.exp_add]; /-> ⊢ Real.exp (20.724 + -(MI * ∑ i ∈ Idxs U, f i)) ≤ ex (Tester d) -/ exact Real.exp_le_exp.2 (by nlinarith [F.jobs.2.1]))
  rw [← sum_wt3]
  --> ⊢ ∑ T ∈ (cube n).powerset, wt3 T ≤ ↑n ^ 3 * r
  trans ∑ T ∈ (cube n).powerset, ∑ e ∈ cube n ×ˢ Idxs U, ind (sh (e.1 - site (rootP e.2.1 (gx e.2.1 e.2.2.1) (gy e.2.1 e.2.2.2.1))) (im e.2.2.2.2) = T) * f e.2
  --> ⊢ ∑ T ∈ (cube n).powerset, wt3 T ≤ ∑ T ∈ (cube n).powerset, ∑ e ∈ cube n ×ˢ Idxs U, ind (sh (e.1 - site (rootP e.2.fst (gx e.2.fst e.2.snd.1) (gy e.2.fst e.2.snd.2.1))) (im e.2.snd.2.2) = T) * f e.2
  · refine sum_le_sum fun T s => ?_
    --> T : Finset Site;  s : T ∈ (cube n).powerset
    --> ⊢ wt3 T ≤ ∑ e ∈ cube n ×ˢ Idxs U, ind (sh (e.1 - site (rootP e.2.fst (gx e.2.fst e.2.snd.1) (gy e.2.fst e.2.snd.2.1))) (im e.2.snd.2.2) = T) * f e.2
    by_cases z : wt3 T = 0; /-> z : wt3 T = 0 -/ · exact z.trans_le (sum_nonneg fun _ _ => mul_nonneg (ind_nonneg _) (p _))
    --> z : ¬wt3 T = 0
    obtain ⟨v, a, i, b, c, e⟩ := place F hU z
    --> v : Site;  a : v ∈ T;  i : (_ : ℕ) × ℕ × ℕ × Finset ℕ;  b : i ∈ Idxs U
    --> c : Rt i.fst (gx i.fst i.snd.1) (gy i.fst i.snd.2.1) i.snd.2.2
    --> e : im i.snd.2.2 = sh (site (rootP i.fst (gx i.fst i.snd.1) (gy i.fst i.snd.2.1)) - v) T
    refine le_trans ?_ (single_le_sum (fun _ _ => mul_nonneg (ind_nonneg _) (p _)) (mk_mem_product (mem_powerset.1 s a) b))
    --> ⊢ wt3 T ≤ ind (sh ((v, i).1 - site (rootP (v, i).2.fst (gx (v, i).2.fst (v, i).2.snd.1) (gy (v, i).2.fst (v, i).2.snd.2.1))) (im (v, i).2.snd.2.2) = T) * f (v, i).2
    simp [f, e, c, wt3_sh]
  --> ⊢ ∑ T ∈ (cube n).powerset, ∑ e ∈ cube n ×ˢ Idxs U, ind (sh (e.1 - site (rootP e.2.fst (gx e.2.fst e.2.snd.1) (gy e.2.fst e.2.snd.2.1))) (im e.2.snd.2.2) = T) * f e.2 ≤ ↑n ^ 3 * r
  rw [sum_comm]; simp only [sum_ind_eq]
  --> ⊢ ∑ x ∈ cube n ×ˢ Idxs U, ind (sh (x.1 - site (rootP x.2.fst (gx x.2.fst x.2.snd.1) (gy x.2.fst x.2.snd.2.1))) (im x.2.snd.2.2) ∈ (cube n).powerset) * f x.2 ≤ ↑n ^ 3 * r
  grw [ind_le_one, ← b]; simp [sum_product]; /-> x : Site × (_ : ℕ) × ℕ × ℕ × Finset ℕ;  a✝ : x ∈ cube n ×ˢ Idxs U  ⊢ 0 ≤ f x.2 -/ exact p _

end
end CS

end

section -- S.Inst

open Finset Numerics Chance
namespace CS
noncomputable section
set_option maxHeartbeats 2000000
attribute [local irreducible] PD IX0x0 IX0x1 IX0x2
set_option maxRecDepth 9999
def go0 (n : ℕ) : Run := fun σ p t v H d u K => ap (Go0 n d u K H p t σ.pl σ.xa σ.xb σ.ya σ.yb v σ.f σ.j) σ.h 0
lemma go0_eq (n σ p t v H d u K) (z : n ≠ 0) : go0 n σ p t v H d u K = Body 0 33554432 Tab0 Load0 Next0 (fun P i => 512*(i / 1 % 128)+65536*(i / 512 % 16)+1048576*(i / 65536 % 8)+8388608*(i / 1048576 % 4)+(1*(P / 33554432 % 64)+128*(P / 2147483648 % 4))) (fun P i => 512*(i / 1 % 128)+65536*(i / 512 % 16)+1048576*(i / 65536 % 8)+8388608*(i / 1048576 % 4)+(1*(P / 8589934592 % 64)+128*(P / 549755813888 % 4))) (fun P i => 512*(i / 1 % 128)+65536*(i / 512 % 16)+1048576*(i / 65536 % 8)+8388608*(i / 1048576 % 4)+(1*(P / 2199023255552 % 64)+128*(P / 140737488355328 % 4))) (fun P i => 512*(i / 1 % 128)+65536*(i / 512 % 16)+1048576*(i / 65536 % 8)+8388608*(i / 1048576 % 4)+(1*(P / 562949953421312 % 64)+128*(P / 36028797018963968 % 4))) (go0 (n - 1)) n σ p t v H d u K := by
  rw [go0, ap, Go0.eq_def]; simp -zeta -zetaHave only [↓junk2, ↓ite_ne0 z]; kernel_rfl
lemma ix0 (F : Facts) (b) : let w := hor b [1982, 61, 2046, 1919, 2111, 127, 1, 4096, 4032, 1983, 62, 2047, 1920, 2112, 128, 2, 1984, 63, 2048, 1921, 1985, 64, 2049, 1986, 65]; IX0x0 w / 1 % 131072 = w / 512 % 65536*1+w / 64 % 2*65536 ∧ IX0x1 w / 1 % 131072 = w / 1 % 128*1+w / 512 % 16*128+w / 65536 % 8*2048+w / 1048576 % 4*16384 ∧ IX0x2 w / 1 % 16384 = w / 1 % 2*1+w / 4 % 2*2+w / 16 % 4*4+w / 512 % 2*16+w / 2048 % 2*32+w / 8192 % 4*64+w / 65536 % 2*256+w / 262144 % 2*512+w / 2097152 % 4*1024+w … (the rest is mostly numbers)
lemma lay0 (F : Facts) : HasLay go0 0 27 Seed0 := Lay.has F {
  Q := 0, c := 27, N := 33554432, B := 61440, W := [1982, 61, 2046, 1919, 2111, 127, 1, 4096, 4032, 1983, 62, 2047, 1920, 2112, 128, 2, 1984, 63, 2048, 1921, 1985, 64, 2049, 1986, 65], R := [1982, 61, 2046, 1919, 2111, 127, 1, 4096, 4032, 1983, 62, 2047, 1920, 2112, 128, 2, 1984, 63, 2048, 1921, 1985, 64, 2049, 1986, 65, 1981, 60, 2045, 1918, 2110, 126, 4095, 4031, 1980, 59, 2044, 1917, 2109, 125, 4094, 4030, 1979, 58, 2043, 1916, 2108, 124, 4093, 4029, 1978, 57, 2042, 1915, 2107, 123, 4092, 4028], D := [2112, 2049, 2048, 2047, 1984], V := [(127, 1984), (1, 2048), (1, 2047), (1, 1984), (62, 2049), (62, 1984), (128, 1984), (2, 2047), (2, 1984), (63, 2049), (63, 2048), (63, 1984), (64, 2048), (64, 2047), (64, 1984), (65, 2047), (65, 1984)]
  tab := Tab0, lt := LT0, nx := NX0, seed := Seed0, wq := Wq0, vet := Vet0, tb := Tb0, any := Any0, load := Load0, next := Next0, go := go0, lnk w := w / 262144 % 2, hgo := go0_eq, f0 := _, f1 := _, f2 := _, f3 := _
  tel := Tel.add (Tel.add (Tel.add (Tel.add (Tel.add (Tel.add ((tel Mn0x2 Pl0x2 1 0 2 168706 65536 [1983, 62, 2047, 1920, 2112, 128, 2, 1984, 63, 2048, 1921, 1985, 64, 2049, 1986, 65, 1] (fun z b => by unfold Mn0x2 Pl0x2; simp only [ix0 F b]; bits; refine ⟨congrArg PD ?_, ?_⟩ <;> simp only [hor, Nat.reduceSub] <;> ring) fun k l => show _ = 8388608 by simp only [F.fit0.2 k l])) (tel Mn0x131074 Pl0x131074 63 0 131074 168706 8192 [1982, 2046, 2111, 127, 1983, 2047, 2112, 128, 1984, 2048, 64, 2049, 65, 63] (fun z b => by unfold Mn0x131074 Pl0x131074; simp only [ix0 F b]; bits; refine ⟨congrArg PD ?_, ?_⟩ <;> simp only [hor, Nat.reduceSub] <;> ring) fun k l => show _ = 8388608 by simp only [F.fit0.2 k l])) (tel Mn0x147458 Pl0x147458 64 0 147458 168706 8192 [2046, 2111, 127, 4096, 1983, 2047, 2112, 128, 1984, 2048, 1985, 2049, 65, 64] (fun z b => by unfold Mn0x147458 Pl0x147458; simp only [ix0 F b]; bits; refine ⟨congrArg PD ?_, ?_⟩ <;> simp only [hor, Nat.reduceSub] <;> ring) fun k l => show _ = 8388608 by simp only [F.fit0.2 k l])) (tel Mn0x163842 Pl0x163842 65 0 163842 168706 1024 [2111, 127, 2047, 2112, 128, 1984, 2048, 1985, 2049, 1986, 65] (fun z b => by unfold Mn0x163842 Pl0x163842; simp only [ix0 F b]; bits; refine ⟨congrArg PD ?_, ?_⟩ <;> simp only [hor, Nat.reduceSub] <;> ring) fun k l => show _ = 8388608 by simp only [F.fit0.2 k l])) (tel Mn0x165890 Pl0x165890 1984 1 165890 168706 1024 [2046, 2111, 4096, 4032, 2047, 2112, 2048, 1985, 2049, 1986, 1984] (fun z b => by unfold Mn0x165890 Pl0x165890; simp only [ix0 F b]; bits; refine ⟨congrArg PD ?_, ?_⟩ <;> simp only [hor, Nat.reduceSub] <;> ring) fun k l => show _ = 8388608 by simp only [F.fit0.2 k l])) (tel Mn0x167938 Pl0x167938 1921 1 167938 168706 256 [1982, 4032, 1983, 1984, 2048, 1985, 2049, 1986, 1921] (fun z b => by unfold Mn0x167938 Pl0x167938; simp only [ix0 F b]; bits; refine ⟨congrArg PD ?_, ?_⟩ <;> simp only [hor, Nat.reduceSub] <;> ring) fun k l => show _ = 8388608 by simp only [F.fit0.2 k l])) (tel Mn0x168450 Pl0x168450 1983 1 168450 168706 128 [2046, 2111, 4032, 2047, 1984, 2048, 1985, 1983] (fun z b => by unfold Mn0x168450 Pl0x168450; simp only [ix0 F b]; bits; refine ⟨congrArg PD ?_, ?_⟩ <;> simp only [hor, Nat.reduceSub] <;> ring) fun k l => show _ = 8388608 by simp only [F.fit0.2 k l])
  hok := by simpa only [Ok0, Ps0, ↓junk, one_ne_zero.ite_eq_left_iff] using F.tab0
  hld p h k := by rw [ap, Load0.eq_def]; simp only [↓junk, List.foldr, add_assoc, add_zero, ap]
  hnx p h k := by rw [ap, Next0.eq_def]; simp only [↓junk, List.foldr, add_zero, ap]
  hlt i := by simp only [LT0, hor_mul, hor.eq_1, Nat.reduceMul, decide_eq_true_eq, add_assoc, add_zero]
  hn i := by rw [NX0]; simp
  htb z w := ⟨rfl, by simp only [Seed0, Ps0, ↓junk], by simp only [Tb0, Ent0, Ps0, Trg0, Ms0, Mn0x2, Pl0x2,Mn0x131074, Pl0x131074,Mn0x147458, Pl0x147458,Mn0x163842, Pl0x163842,Mn0x165890, Pl0x165890,Mn0x167938, Pl0x167938,Mn0x168450, Pl0x168450, ↓junk]⟩
  hb b := by
    intro w; have e : w / 1 % 2 = (b 1982).toNat ∧ w / 2 % 2 = (b 61).toNat ∧ w / 4 % 2 = (b 2046).toNat ∧ w / 8 % 2 = (b 1919).toNat ∧ w / 16 % 2 = (b 2111).toNat ∧ w / 32 % 2 = (b 127).toNat ∧ w / 64 % 2 = (b 1).toNat ∧ w / 128 % 2 = (b 4096).toNat ∧ w / 256 % 2 = (b 4032).toNat ∧ w / 512 % 2 = (b 1983).toNat ∧ w / 1024 % 2 = (b 62).toNat ∧ w / 2048 % 2 = (b 2047).toNat ∧ w / 4096 % 2 = (b 1920).toNat ∧ w / 8192 % 2 = (b 2112).toNat ∧ w / 16384 % 2 = (b 128).toNat ∧ w / 32768 % 2 = (b 2).toNat ∧ w / 65536 % 2 = (b 1984).toNat ∧ w / 131072 % 2 = (b 63).toNat ∧ w / 262144 % 2 = (b 2048).toNat ∧ w / 524288 % 2 = (b 1921).toNat ∧ w / 1048576 % 2 = (b 1985).toNat ∧ w / 2097152 % 2 = (b 64).toNat ∧ w / 4194304 % 2 = (b 2049).toNat ∧ w / 8388608 % 2 = (b 1986).toNat ∧ w / 16777216 % 2 = (b 65).toNat := by unfold w; bits; /-> w : ℕ  ⊢ True ∧ True ∧ True ∧ True ∧ True ∧ True ∧ True ∧ True ∧ True ∧ True ∧ True ∧ True ∧ True ∧ True ∧ True ∧ True ∧ True ∧ True ∧ True ∧ True ∧ True ∧ True ∧ True ∧ True ∧ True -/ simp
    --> w : ℕ  ⊢ (long)
    clear_value w; simp only [Wq0, Any0, Vet0, e, Nat.forall_lt_succ_right, List.exists_mem_cons_iff, show ∀ b : Bool, b.toNat ≠ 0 ↔ b by simp]
    refine ⟨trivial, rfl, ?_, ?_, ?_⟩
    · simp only [← ite_or, ite_eq_right_iff]; simp +contextual
    all_goals simp only [← ite_or, Nat.reduceEqDiff, if_true, if_false]; exact if_congr (by simp) rfl rfl
  hsh := by unfold Shf; bits; and_intros <;> intros <;> simp only [hor, Nat.reduceSub, Nat.reduceAdd, Bool.toNat_false, *] <;> ring }
lemma root0 (F : Facts) (U j x y) (c : j / 32 ≤ 27) (l : 4 ≤ j / 32 ∧ j < 896 ∧ x < 64 ∧ y < 32) : Pays (Root0 · j x y) (rwt U j x y) := by
  refine (lay0 F U j x y c l F.fit0.1).of_eq (funext fun d => ?_)
  --> d : Draw
  --> ⊢ go0 1048576 (rootS j x y) (rootP j x y + 1) 3 (RootV (0 + (30 - j / 32)) (j / 32) x y) (Flt (RootX (0 + (30 - j / 32)) (j / 32) x y (Seed0 (30 - j / 32)))) (part d 0) (randint d 0 9223372036854775808) 9223372036854775808 = Root0 d j x y
  rw [Root0]; generalize 1048576 = n, 9223372036854775808 = k
  --> n k : ℕ  ⊢ (long)
  simp only [go0, ap, rootS, Nat.reduceAdd, Nat.reduceEqDiff, if_true, if_false]
lemma root_ok (F : Facts) (U) : RootOK U := fun j x y l => by
  --> ⊢ Pays (fun x_1 => RootC x_1 j x y) (rwt U j x y)
  by_cases c0 : j / 32 ≤ 27; /-> c0 : j / 32 ≤ 27 -/ · simp only [RootC, c0, if_true, if_false]; /-> ⊢ Pays (fun x_1 => Root0 x_1 j x y) (rwt U j x y) -/ exact root0 F U j x y c0 l
  --> c0 : ¬j / 32 ≤ 27
  omega
end
end CS

end

section -- C.Perc


open Finset
namespace CS
noncomputable section
set_option maxHeartbeats 500000
abbrev Cfg := Finset (Site × Site)
abbrev Z2 := ℤ × ℤ
variable {k : ℤ} {A : Finset Site} {δ : ℝ} {blk : Site → Z2} {rep : Z2 → Cfg → Site} {u : Z2}

def Shut (k : ℤ) (C : Finset Site) (ω : Cfg) : Prop := ∀ e ∈ ω, Up e.1 e.2 → k ≤ e.1 2 → e.2 2 ≤ k + 1 → (e.1 ∈ C ↔ e.2 ∈ C)
/-- The cluster of `x` in the layers `k`, `k + 1` stays in `A`. -/
def Trap (A : Finset Site) (k : ℤ) (x : Site) (ω : Cfg) : Prop := ∃ C ⊆ A, x ∈ C ∧ Shut k C ω

abbrev U2 (u : Z2) := u = (1, 0) ∨ u = (0, 1)
def Level (k : ℤ) (δ : ℝ) (blk : Site → Z2) (rep : Z2 → Cfg → Site) : Prop := (∀ b ω, blk (rep b ω) = b) ∧
  ∀ b u, U2 u → ∃ bad : Cfg → Prop, Dep {e | blk e.1 = b ∨ blk e.1 = b + u} bad ∧ Mean (fun ω => ind (bad ω)) δ ∧
    ∀ ω C, ¬bad ω → Shut k C ω → (rep b ω ∈ C ↔ rep (b + u) ω ∈ C)

def lad (u : Z2) : List (Z2 × Z2) := let v := u.swap
  [(0, u), (u, u), (u + u, u), (v, u), (u + v, u), (u + u + v, u), (0, v), (u, v), (u + u, v), (u + u + u, v)]
abbrev Apart (e f : Z2 × Z2) := e.1 ≠ f.1 ∧ e.1 ≠ f.1 + f.2 ∧ e.1 + e.2 ≠ f.1 ∧ e.1 + e.2 ≠ f.1 + f.2
open Classical in def sel (p : Prop) : Z2 := if p then (0, 1) else (0, 0)
lemma ladder (hu : U2 u) (B : Z2 × Z2 → Prop) (I : Z2 → Prop) (h : ∀ e ∈ lad u, ∀ f ∈ lad u, Apart e f → B e → ¬B f)
    (k : ∀ e ∈ lad u, ¬B e → (I e.1 ↔ I (e.1 + e.2))) : I (sel (B (0, 1, 0))) ↔ I (u + u + sel (B (u + u, 1, 0))) := by
  unfold sel
  --> ⊢ I (if B (0, 1, 0) then (0, 1) else (0, 0)) ↔ I (u + u + if B (u + u, 1, 0) then (0, 1) else (0, 0))
  rcases hu with rfl | rfl <;> simp only [lad, List.forall_mem_cons] at h k <;> split_ifs <;>
    simp [Apart, show (0 : Z2) = (0, 0) from rfl, -Prod.mk_zero_zero] at * <;> grind +splitImp (splits := 90)
def half (b : Z2) : Z2 := (b.1 / 2, b.2 / 2)
lemma half_add {b} : half (b + b + u) = b + half u := by simp [half, Prod.ext_iff]; /-> ⊢ (b.1 + b.1 + u.1) / 2 = b.1 + u.1 / 2 ∧ (b.2 + b.2 + u.2) / 2 = b.2 + u.2 / 2 -/ omega
lemma lad_ok (hu : U2 u) : ∀ e ∈ lad u, U2 e.2 ∧ (half e.1 = 0 ∨ half e.1 = u) ∧ (half (e.1 + e.2) = 0 ∨ half (e.1 + e.2) = u) := by
  rcases hu with rfl | rfl <;> simp [lad, half, U2]

lemma Level.trap (h : Level k δ blk rep) (p : 0 ≤ δ) (q : δ ≤ 0.001) (N : ℕ) (l : ∀ y ∈ A, (blk y).1 ≤ N) :
    Mean (fun ω => ind (Trap A k (rep 0 ω) ω)) (1.4 * δ) := by
  induction N generalizing δ blk rep
  --> l : ∀ y ∈ A, (blk y).1 ≤ ↑0
  all_goals obtain ⟨r, h⟩ := h; choose! bad d m c using h
  --> r : ∀ (b : Z2) (ω : Cfg), blk (rep b ω) = b;  bad : Z2 → Z2 → Cfg → Prop
  --> d : ∀ (b u : Z2), U2 u → Dep {e | blk e.1 = b ∨ blk e.1 = b + u} (bad b u)
  --> m : ∀ (b u : Z2), U2 u → Mean (fun ω => ind (bad b u ω)) δ
  --> c : ∀ (b u : Z2), U2 u → ∀ (ω : Cfg) (C : Finset Site), ¬bad b u ω → Shut k C ω → (rep b ω ∈ C ↔ rep (b + u) ω ∈ C)
  · refine (m 0 _ (.inl rfl)).mono (fun ω => ind_mono fun ⟨C, s, x, t⟩ => by_contra fun n => ?_) (by linarith)
    --> ω : Finset (Site × Site);  x✝ : Trap A k (rep 0 ω) ω;  C : Finset Site;  s : C ⊆ A;  x : rep 0 ω ∈ C
    --> t : Shut k C ω;  n : ¬bad 0 (1, 0) ω  ⊢ False
    simpa [r] using l _ (s ((c _ _ (.inl rfl) ω C n t).1 x))
  --> a✝ : ∀ {δ : ℝ} {blk : Site → Z2} {rep : Z2 → Cfg → Site}, Level k δ blk rep → 0 ≤ δ → δ ≤ 1e-3 → (∀ y ∈ A, (blk y).1 ≤ ↑n✝) → Mean (fun ω => ind (Trap A k (rep 0 ω) ω)) (1.4 * δ)
  --> l : ∀ y ∈ A, (blk y).1 ≤ ↑(n✝ + 1);  r : ∀ (b : Z2) (ω : Cfg), blk (rep b ω) = b
  --> bad : Z2 → Z2 → Cfg → Prop
  --> d : ∀ (b u : Z2), U2 u → Dep {e | blk e.1 = b ∨ blk e.1 = b + u} (bad b u)
  --> m : ∀ (b u : Z2), U2 u → Mean (fun ω => ind (bad b u ω)) δ
  --> c : ∀ (b u : Z2), U2 u → ∀ (ω : Cfg) (C : Finset Site), ¬bad b u ω → Shut k C ω → (rep b ω ∈ C ↔ rep (b + u) ω ∈ C)
  rename_i N ih
  --> ih : ∀ {δ : ℝ} {blk : Site → Z2} {rep : Z2 → Cfg → Site}, Level k δ blk rep → 0 ≤ δ → δ ≤ 1e-3 → (∀ y ∈ A, (blk y).1 ≤ ↑N) → Mean (fun ω => ind (Trap A k (rep 0 ω) ω)) (1.4 * δ)
  --> l : ∀ y ∈ A, (blk y).1 ≤ ↑(N + 1)
  have pp := mul_le_mul_of_nonneg_left q p
  --> pp : δ * δ ≤ δ * 1e-3
  refine ((m 0 _ (.inl rfl)).add (@ih (100 * (δ * δ)) (half ∘ blk) (fun b ω => rep (b + b + sel (bad (b + b) (1, 0) ω)) ω) ⟨?_, fun b u hu => ?_⟩
    (by positivity) (by linarith) fun y m => by have := l y m; simp [half]; omega)).mono (fun ω => ?_) (by linarith)
  --> ⊢ ∀ (b : Z2) (ω : Cfg), (half ∘ blk) ((fun b ω => rep (b + b + sel (bad (b + b) (1, 0) ω)) ω) b ω) = b
  · simp [r, half_add]; simp [sel, apply_ite half]; /-> ⊢ ∀ (a b : ℤ) (ω : Cfg), (if bad (a + a, b + b) (1, 0) ω then half (0, 1) else half (0, 0)) = 0 -/ simp [half]
  swap; /-> ω : Finset (Site × Site)  ⊢ ind (Trap A k (rep 0 ω) ω) ≤ ind (bad 0 (1, 0) ω) + ind (Trap A k (rep (0 + 0 + sel (bad (0 + 0) (1, 0) ω)) ω) ω) -/ · by_cases n : bad 0 (1, 0) ω <;> simp [n, sel, Prod.mk_zero_zero]; grw [ind_le_one, ← ind_nonneg]; /-> n : bad 0 (1, 0) ω  ⊢ 1 ≤ 1 + 0 -/ simp
  --> b u : Z2;  hu : U2 u
  --> ⊢ ∃ bad_1, Dep {e | (half ∘ blk) e.1 = b ∨ (half ∘ blk) e.1 = b + u} bad_1 ∧ Mean (fun ω => ind (bad_1 ω)) (100 * (δ * δ)) ∧ ∀ (ω : Cfg) (C : Finset Site), ¬bad_1 ω → Shut k C ω → ((fun b ω => rep (b + b + sel (bad (b + b) (1, 0) ω)) ω) b ω ∈ C ↔ (fun b ω => rep (b + b + sel (bad (b + b) (1, 0) ω)) ω) (b + u) ω ∈ C)
  obtain ⟨P, hP, cP⟩ : ∃ P : Finset (_ × _), (∀ e, e ∈ P ↔ (e.1 ∈ lad u ∧ e.2 ∈ lad u) ∧ Apart e.1 e.2) ∧ #P ≤ (lad u).length * (lad u).length :=
    ⟨{e ∈ (lad u).toFinset ×ˢ (lad u).toFinset | Apart e.1 e.2}, by simp, by grw [card_filter_le, card_product, List.toFinset_card_le]⟩
  --> P : Finset ((Z2 × Z2) × Z2 × Z2)
  --> hP : ∀ (e : (Z2 × Z2) × Z2 × Z2), e ∈ P ↔ (e.1 ∈ lad u ∧ e.2 ∈ lad u) ∧ Apart e.1 e.2
  --> cP : #P ≤ (lad u).length * (lad u).length
  let B ω (e : Z2 × Z2) := bad (b + b + e.1) e.2 ω
  have o := lad_ok hu
  --> o : ∀ e ∈ lad u, U2 e.2 ∧ (half e.1 = 0 ∨ half e.1 = u) ∧ (half (e.1 + e.2) = 0 ∨ half (e.1 + e.2) = u)
  clear ih
  refine ⟨fun ω => ∃ e ∈ P, B ω e.1 ∧ B ω e.2, fun ω η z => ?_, (Mean.sum (a := δ * δ) (f := fun e ω => ind (B ω e.1) * ind (B ω e.2)) P fun e i => ?_).mono
    (fun ω => ?_) ?_, fun ω C n s => ?_⟩
  --> ω η : Finset (Site × Site)
  --> z : ∀ e ∈ {e | (half ∘ blk) e.1 = b ∨ (half ∘ blk) e.1 = b + u}, e ∈ ω ↔ e ∈ η
  --> ⊢ (fun ω => ∃ e ∈ P, B ω e.1 ∧ B ω e.2) ω = (fun ω => ∃ e ∈ P, B ω e.1 ∧ B ω e.2) η
  · have a e (i : e ∈ lad u) : B ω e = B η e := d _ _ (o e i).1 _ _ fun f j => z f (by rcases j with j | j <;> simp [j, half_add, add_assoc (b + b), o e i])
    exact propext (exists_congr fun e => and_congr_right fun i => by rw [hP] at i; /-> e : (Z2 × Z2) × Z2 × Z2;  i : (e.1 ∈ lad u ∧ e.2 ∈ lad u) ∧ Apart e.1 e.2  ⊢ B ω e.1 ∧ B ω e.2 ↔ B η e.1 ∧ B η e.2 -/ rw [a _ i.1.1, a _ i.1.2])
  --> e : (Z2 × Z2) × Z2 × Z2;  i : e ∈ P  ⊢ Mean (fun ω => ind (B ω e.1) * ind (B ω e.2)) (δ * δ)
  · rw [hP] at i
    --> i : (e.1 ∈ lad u ∧ e.2 ∈ lad u) ∧ Apart e.1 e.2
    refine (m _ _ (o _ i.1.2).1).mul (m _ _ (o _ i.1.1).1) (fun ω η z => congrArg ind (d _ _ (o _ i.1.2).1 ω η z))
      (fun ω η z => congrArg ind (d _ _ (o _ i.1.1).1 ω η fun f j => z f ?_)) (fun _ => ind_nonneg _) p
    --> ω η : Finset (Site × Site)
    --> z : ∀ e_1 ∈ {e_2 | blk e_2.1 = b + b + e.2.1 ∨ blk e_2.1 = b + b + e.2.1 + e.2.2}ᶜ, e_1 ∈ ω ↔ e_1 ∈ η
    --> f : Site × Site;  j : f ∈ {e_1 | blk e_1.1 = b + b + e.1.1 ∨ blk e_1.1 = b + b + e.1.1 + e.1.2}
    --> ⊢ f ∈ {e_1 | blk e_1.1 = b + b + e.2.1 ∨ blk e_1.1 = b + b + e.2.1 + e.2.2}ᶜ
    obtain ⟨-, _, _, _, _⟩ := i
    --> left✝² : e.1.1 ≠ e.2.1;  left✝¹ : e.1.1 ≠ e.2.1 + e.2.2;  left✝ : e.1.1 + e.1.2 ≠ e.2.1
    --> right✝ : e.1.1 + e.1.2 ≠ e.2.1 + e.2.2
    rcases j with j | j <;> simp [j, add_assoc] <;> constructor <;> assumption
  --> ω : Finset (Site × Site)
  --> ⊢ ind ((fun ω => ∃ e ∈ P, B ω e.1 ∧ B ω e.2) ω) ≤ ∑ i ∈ P, ind (B ω i.1) * ind (B ω i.2)
  · by_cases z : ∃ e ∈ P, B ω e.1 ∧ B ω e.2; swap; /-> z : ¬∃ e ∈ P, B ω e.1 ∧ B ω e.2 -/ · rw [ind_neg z]; /-> ⊢ 0 ≤ ∑ i ∈ P, ind (B ω i.1) * ind (B ω i.2) -/ positivity
    --> z : ∃ e ∈ P, B ω e.1 ∧ B ω e.2
    obtain ⟨e, i, z⟩ := z
    --> e : (Z2 × Z2) × Z2 × Z2;  i : e ∈ P;  z : B ω e.1 ∧ B ω e.2
    grw [← single_le_sum (fun _ _ => by positivity) i]; /-> ⊢ ind ((fun ω => ∃ e ∈ P, B ω e.1 ∧ B ω e.2) ω) ≤ ind (B ω e.1) * ind (B ω e.2) -/ simp [z, ind_le_one]
  --> ⊢ ↑(#P) * (δ * δ) ≤ 100 * (δ * δ)
  · gcongr; /-> ⊢ ↑(#P) ≤ 100 -/ exact Nat.cast_le.2 cP
  --> ω : Cfg;  C : Finset Site;  n : ¬(fun ω => ∃ e ∈ P, B ω e.1 ∧ B ω e.2) ω;  s : Shut k C ω
  --> ⊢ (fun b ω => rep (b + b + sel (bad (b + b) (1, 0) ω)) ω) b ω ∈ C ↔ (fun b ω => rep (b + b + sel (bad (b + b) (1, 0) ω)) ω) (b + u) ω ∈ C
  simpa [B, add_assoc, add_left_comm u b] using ladder hu (B ω) (fun c => rep (b + b + c) ω ∈ C) (fun e i f j a x y => n ⟨(e, f), by simpa [hP, i, j], x, y⟩)
    fun e i n => add_assoc (b + b) .. ▸ c _ _ (o e i).1 ω C n s

def SlabOK (q : ℝ) : Prop := ∀ A x, ∃ small : Cfg → Prop, Dep {e | Up e.1 e.2 ∧ e.1 2 = x 2 ∧ e.2 2 = x 2} small ∧
  Mean (fun ω => ind (small ω) * q + ind (¬small ω) * ind (Trap A (x 2) x ω)) (q ^ 2)

variable {H F c c' : Cfg → ℝ} {E E' : Cfg}
def Dom (H : Cfg → ℝ) (E : Cfg) (F c : Cfg → ℝ) : Prop := ∀ ω, Cv E F ω ≤ c ω * Cv E H ω
lemma Dom.lift (h : Dom H E' F c) (m : Monotone H) (a : Antitone c) (s : E' ⊆ E) : Dom H E F (Cv E c) := fun ω => by
  --> ⊢ Cv E F ω ≤ Cv E c ω * Cv E H ω
  grw [← Cv_tower s, Cv_le fun η _ => h η, harris (Cv_mono m) a, Cv_tower s]

lemma Up.z {x y} (h : Up x y) : x 2 ≤ y 2 ∧ y 2 ≤ x 2 + 1 := by rw [up_iff, adj_iff] at h; /-> h : (x 0 - y 0).natAbs + (x 1 - y 1).natAbs + (x 2 - y 2).natAbs = 1 ∧ x 0 + x 1 + x 2 < y 0 + y 1 + y 2 -/ omega
def Held (A : Finset Site) (u v : Site) (ω : Cfg) : Prop := Reach (both (ω ∩ Edges A)) u v ∧
  ∃ C ⊆ A, u ∈ C ∧ ∀ e ∈ ω, Up e.1 e.2 → (e.1 ∈ C ↔ e.2 ∈ C)

lemma SlabOK.decay {q : ℝ} (h : SlabOK q) (q0 : 0 < q) (q1 : q ≤ 1) (m : Monotone H) (H0 : ∀ ω, 0 ≤ H ω) {u v : Site} (l : u 2 ≤ v 2) :
    ∀ᶠ E in Filter.atTop, Dom H E (fun ω => ind (Held A u v ω) * H ω) fun _ => q ^ (v 2 + 1 - u 2) := by
  choose sm d p using h A
  --> sm : Site → Cfg → Prop;  d : ∀ (x : Site), Dep {e | Up e.1 e.2 ∧ e.1 2 = x 2 ∧ e.2 2 = x 2} (sm x)
  --> p : ∀ (x : Site), Mean (fun ω => ind (sm x ω) * q + (ind ¬sm x ω) * ind (Trap A (x 2) x ω)) (q ^ 2)
  filter_upwards [A.eventually_all.2 fun x _ => p x, Filter.eventually_ge_atTop (Edges (A ∪ A.biUnion nb))] with E p sub
  --> E : Cfg
  --> p : ∀ i ∈ A, ∀ (ω : Finset (Site × Site)), Cv E (fun ω => ind (sm i ω) * q + (ind ¬sm i ω) * ind (Trap A (i 2) i ω)) ω ≤ q ^ 2
  --> sub : Edges (A ∪ A.biUnion nb) ⊆ E
  replace sub e (i : Up e.1 e.2) (j : e.1 ∈ A ∨ e.2 ∈ A) : e ∈ E := sub (by
    --> e : Site × Site;  i : Up e.1 e.2;  j : e.1 ∈ A ∨ e.2 ∈ A  ⊢ e ∈ Edges (A ∪ A.biUnion nb)
    have := adj_up.2 (.inl i); have := adj_up.2 (.inr i); clear * - j i this; simp; /-> this : Adj e.2 e.1  ⊢ (e.1 ∈ A ∨ ∃ a ∈ A, Adj a e.1) ∧ (e.2 ∈ A ∨ ∃ a ∈ A, Adj a e.2) ∧ Up e.1 e.2 -/ grind [adj_comm])
  let G k := {e ∈ E | k ≤ e.1 2 ∧ Up e.1 e.2}
  suffices ∀ n : ℕ, ∀ k, u 2 ≤ k → v 2 < k + n → ∀ P : Cfg → Prop, (∀ ω, P ω → Held A u v ω) →
      Dom H (G k) (fun ω => ind (P ω) * H ω) fun _ => q ^ (v 2 + 1 - k) by
    --> this : ∀ (n : ℕ) (k : ℤ), u 2 ≤ k → v 2 < k + ↑n → ∀ (P : Cfg → Prop), (∀ (ω : Cfg), P ω → Held A u v ω) → Dom H (G k) (fun ω => ind (P ω) * H ω) fun x => q ^ (v 2 + 1 - k)
    simpa [Dom] using (this (v 2 + 1 - u 2).toNat _ le_rfl (by omega) _ fun _ => id).lift m antitone_const (filter_subset ..)
  --> ⊢ ∀ (n : ℕ) (k : ℤ), u 2 ≤ k → v 2 < k + ↑n → ∀ (P : Cfg → Prop), (∀ (ω : Cfg), P ω → Held A u v ω) → Dom H (G k) (fun ω => ind (P ω) * H ω) fun x => q ^ (v 2 + 1 - k)
  have H1 E ω : 0 ≤ Cv E H ω := Cv_nonneg H0
  intro n
  --> n : ℕ
  --> ⊢ ∀ (k : ℤ), u 2 ≤ k → v 2 < k + ↑n → ∀ (P : Cfg → Prop), (∀ (ω : Cfg), P ω → Held A u v ω) → Dom H (G k) (fun ω => ind (P ω) * H ω) fun x => q ^ (v 2 + 1 - k)
  induction n using Nat.strong_induction_on with | h n ih =>
  --> ih : ∀ m < n, ∀ (k : ℤ), u 2 ≤ k → v 2 < k + ↑m → ∀ (P : Cfg → Prop), (∀ (ω : Cfg), P ω → Held A u v ω) → Dom H (G k) (fun ω => ind (P ω) * H ω) fun x => q ^ (v 2 + 1 - k)
  intro k a b P hP ω
  --> k : ℤ;  a : u 2 ≤ k;  b : v 2 < k + ↑n;  P : Cfg → Prop;  hP : ∀ (ω : Cfg), P ω → Held A u v ω
  --> ω : Finset (Site × Site)
  --> ⊢ Cv (G k) (fun ω => ind (P ω) * H ω) ω ≤ (fun x => q ^ (v 2 + 1 - k)) ω * Cv (G k) H ω
  by_cases z : v 2 < k
  --> z : v 2 < k
  · rw [← Cv_smul]
    --> ⊢ Cv (G k) (fun ω => ind (P ω) * H ω) ω ≤ Cv (G k) (fun ω_1 => (fun x => q ^ (v 2 + 1 - k)) ω * H ω_1) ω
    exact Cv_le fun η _ => mul_le_mul_of_nonneg_right ((ind_le_one _).trans (one_le_zpow_of_nonpos₀ q0 q1 (by omega))) (H0 _)
  --> z : ¬v 2 < k
  by_cases ex : ∃ η, (∀ e ∉ G k, e ∈ η ↔ e ∈ ω) ∧ P η; swap
  --> ex : ¬∃ η, (∀ e ∉ G k, e ∈ η ↔ e ∈ ω) ∧ P η
  · rw [Cv_congr (g := fun _ => 0) fun η i => by rw [ind_neg (ex ⟨η, i, ·⟩), zero_mul], Cv_const]
    --> ⊢ 0 ≤ (fun x => q ^ (v 2 + 1 - k)) ω * Cv (G k) H ω
    exact mul_nonneg (by positivity) (H1 ..)
  --> ex : ∃ η, (∀ e ∉ G k, e ∈ η ↔ e ∈ ω) ∧ P η
  obtain ⟨η, i, j⟩ := ex
  --> η : Cfg;  i : ∀ e ∉ G k, e ∈ η ↔ e ∈ ω;  j : P η
  obtain ⟨r, C, s, t, -⟩ := hP η j
  --> r : Reach (both (η ∩ Edges A)) u v;  C : Finset Site;  s : C ⊆ A;  t : u ∈ C
  let D := both {e ∈ ω ∩ Edges A | (e : Site × Site).1 2 < k}
  obtain ⟨x, hx, rfl, r⟩ : ∃ x ∈ A, x 2 = k ∧ Reach D u x := by
    by_contra n
    --> ih : ∀ m < n✝, …;  b : v 2 < k + ↑n✝;  n : ¬∃ x ∈ A, x 2 = k ∧ Reach D u x  ⊢ False
    refine z ((r.closed (fun x => x ∈ A ∧ x 2 < k ∧ Reach D u x) (fun x y e ⟨a, b, c⟩ => ?_) ⟨s t, a.lt_of_ne (n ⟨u, s t, ·, .rfl⟩), .rfl⟩).2.1)
    --> x y : Site;  e : (x, y) ∈ both (η ∩ Edges A);  x✝ : x ∈ A ∧ x 2 < k ∧ Reach D u x;  a : x ∈ A
    --> b : x 2 < k;  c : Reach D u x  ⊢ y ∈ A ∧ y 2 < k ∧ Reach D u y
    have : y ∈ A ∧ y 2 ≤ k ∧ (x, y) ∈ D := by
      have := i (x, y); have := i (y, x); have := @Up.z; simp [D, G] at e i ⊢; clear * - e i b this; /-> this : ∀ {x y : Site}, Up x y → x 2 ≤ y 2 ∧ y 2 ≤ x 2 + 1;  e : (x, y) ∈ η ∧ x ∈ A ∧ y ∈ A ∧ Up x y ∨ (y, x) ∈ η ∧ y ∈ A ∧ x ∈ A ∧ Up y x;  i : ∀ (a b : Site), ((a, b) ∈ E → k ≤ a 2 → ¬Up a b) → ((a, b) ∈ η ↔ (a, b) ∈ ω)  ⊢ y ∈ A ∧ y 2 ≤ k ∧ (((x, y) ∈ ω ∧ x ∈ A ∧ y ∈ A ∧ Up x y) ∧ x 2 < k ∨ ((y, x) ∈ ω ∧ y ∈ A ∧ x ∈ A ∧ Up y x) ∧ y 2 < k) -/ grind
    exact ⟨this.1, this.2.1.lt_of_ne (n ⟨y, this.1, ·, c.trans (.single this.2.2)⟩), c.trans (.single this.2.2)⟩
  --> ⊢ Cv (G (x 2)) (fun ω => ind (P ω) * H ω) ω ≤ (fun x_1 => q ^ (v 2 + 1 - x 2)) ω * Cv (G (x 2)) H ω
  rw [Cv_congr (g := fun ω => ind (Trap A (x 2) x ω) * (ind (P ω) * H ω)) fun η i => ?_]; swap
  --> j : P η✝;  r✝ : Reach (both (η✝ ∩ Edges A)) u v;  i✝ : ∀ e ∉ G (x 2), e ∈ η✝ ↔ e ∈ ω
  --> η : Finset (Site × Site)  ⊢ ind (P η) * H η = ind (Trap A (x 2) x η) * (ind (P η) * H η)
  · rw [← mul_assoc, ← ind_and, and_iff_right_of_imp fun j => ?_]
    --> j : P η  ⊢ Trap A (x 2) x η
    obtain ⟨-, C, s, t, c⟩ := hP η j
    --> s✝ : C✝ ⊆ A;  t✝ : u ∈ C✝;  c : ∀ e ∈ η, Up e.1 e.2 → (e.1 ∈ C ↔ e.2 ∈ C)
    refine ⟨C, s, r.closed _ (fun a b e => ?_) t, fun e a b _ _ => c e a b⟩
    --> a b : Site;  e : (a, b) ∈ D  ⊢ a ∈ C → b ∈ C
    simp [D, G] at e i c; clear * - e i c; /-> e : ((a, b) ∈ ω ∧ a ∈ A ∧ b ∈ A ∧ Up a b) ∧ a 2 < x 2 ∨ ((b, a) ∈ ω ∧ b ∈ A ∧ a ∈ A ∧ Up b a) ∧ b 2 < x 2;  i : ∀ (a b : Site), ((a, b) ∈ E → x 2 ≤ a 2 → ¬Up a b) → ((a, b) ∈ η ↔ (a, b) ∈ ω);  c : ∀ (a b : Site), (a, b) ∈ η → Up a b → (a ∈ C ↔ b ∈ C) -/ grind
  --> ⊢ Cv (G (x 2)) (fun ω => ind (Trap A (x 2) x ω) * (ind (P ω) * H ω)) ω ≤ …
  let G1 := {e ∈ G (x 2) | e.2 2 ≠ x 2}
  let T ω := ind (Trap A (x 2) x ω)
  set Q := q ^ (v 2 + 1 - (x 2 + 2))
  have Q0 : 0 ≤ Q := by positivity
  have an : Antitone fun ω => Q * T ω := .const_mul (fun _ _ l => ind_mono fun ⟨C, s, t, c⟩ => ⟨C, s, t, fun e i => c e (l i)⟩) Q0
  have d1 := (ih (n - 1) (by omega) (x 2 + 1) (by omega) (by omega) (fun ω => Trap A (x 2) x ω ∧ P ω) fun ω i => hP ω i.2).lift (E := G1) m antitone_const
    fun e => by have := @Up.z e.1 e.2; simp [G1, G]; clear * - this; /-> e : Site × Site;  this : Up e.1 e.2 → e.1 2 ≤ e.2 2 ∧ e.2 2 ≤ e.1 2 + 1  ⊢ e ∈ E → x 2 < e.1 2 → Up e.1 e.2 → (e ∈ E ∧ x 2 ≤ e.1 2 ∧ Up e.1 e.2) ∧ ¬e.2 2 = x 2 -/ grind
  --> d1 : Dom H G1 (fun ω => ind (Trap A (x 2) x ω ∧ P ω) * H ω) (Cv G1 fun x_1 => q ^ (v 2 + 1 - (x 2 + 1)))
  have d2 := Dom.lift (E' := G (x 2 + 2)) (E := G1) (F := fun ω => T ω * (ind (P ω) * H ω)) (fun ω => ?_) m an
    fun e => by have := @Up.z e.1 e.2; simp [G1, G]; clear * - this; /-> e : Site × Site;  this : Up e.1 e.2 → e.1 2 ≤ e.2 2 ∧ e.2 2 ≤ e.1 2 + 1  ⊢ e ∈ E → x 2 + 2 ≤ e.1 2 → Up e.1 e.2 → (e ∈ E ∧ x 2 ≤ e.1 2 ∧ Up e.1 e.2) ∧ ¬e.2 2 = x 2 -/ grind
  swap
  --> i : ∀ e ∉ G (x 2), e ∈ η ↔ e ∈ ω✝
  --> ⊢ Cv (G (x 2 + 2)) (fun ω => T ω * (ind (P ω) * H ω)) ω ≤ Q * T ω * Cv (G (x 2 + 2)) H ω
  · have : 0 ≤ T ω := ind_nonneg _
    grw [Cv_congr (g := fun η => T ω * (ind (P η) * H η)) fun η i => congrArg (· * _) ?_, Cv_smul, ih (n - 1) (by omega) _ (by omega) (by omega) P hP ω, mul_left_comm, mul_assoc]
    --> j : P η✝;  r✝ : Reach (both (η✝ ∩ Edges A)) u v;  i✝ : ∀ e ∉ G (x 2), e ∈ η✝ ↔ e ∈ ω✝
    --> η : Finset (Site × Site);  i : ∀ e ∉ G (x 2 + 2), e ∈ η ↔ e ∈ ω  ⊢ T η = T ω
    simp [G] at i; unfold T Trap Shut; congr! 5; have := @Up.z; clear * - i this; /-> i : ∀ (a b : Site), ((a, b) ∈ E → x 2 + 2 ≤ a 2 → ¬Up a b) → ((a, b) ∈ η ↔ (a, b) ∈ ω);  this : ∀ {x y : Site}, Up x y → x 2 ≤ y 2 ∧ y 2 ≤ x 2 + 1  ⊢ (∀ e ∈ η, Up e.1 e.2 → x 2 ≤ e.1 2 → e.2 2 ≤ x 2 + 1 → (e.1 ∈ x✝ ↔ e.2 ∈ x✝)) ↔ ∀ e ∈ ω, Up e.1 e.2 → x 2 ≤ e.1 2 → e.2 2 ≤ x 2 + 1 → (e.1 ∈ x✝ ↔ e.2 ∈ x✝) -/ grind
  --> d2 : Dom H G1 (fun ω => T ω * (ind (P ω) * H ω)) (Cv G1 fun ω => Q * T ω)
  refine (Dom.lift (E' := G1) (c := fun ω => min (Q * q) (Cv G1 (fun ω => Q * T ω) ω)) (fun ω => ?_) m
    (antitone_const.min (Cv_anti an)) (filter_subset ..) ω).trans (mul_le_mul_of_nonneg_right ?_ (H1 ..))
  --> i : ∀ e ∉ G (x 2), e ∈ η ↔ e ∈ ω✝
  --> ⊢ Cv G1 … ω ≤ (fun ω => min (Q * q) (Cv G1 (fun ω => Q * T ω) ω)) ω * Cv G1 H ω
  · rw [min_mul_of_nonneg _ _ (H1 ..), ← zpow_add_one₀ q0.ne']
    --> ⊢ … ≤ min (q ^ (v 2 + 1 - (x 2 + 2) + 1) * Cv G1 H ω) (Cv G1 (fun ω => Q * T ω) ω * Cv G1 H ω)
    refine le_min ?_ (d2 ω)
    --> ⊢ Cv G1 (fun ω => ind (Trap A (x 2) x ω) * (ind (P ω) * H ω)) ω ≤ q ^ (v 2 + 1 - (x 2 + 2) + 1) * Cv G1 H ω
    rw [show v 2 + 1 - (x 2 + 2) + 1 = v 2 + 1 - (x 2 + 1) by ring]
    --> ⊢ Cv G1 (fun ω => ind (Trap A (x 2) x ω) * (ind (P ω) * H ω)) ω ≤ q ^ (v 2 + 1 - (x 2 + 1)) * Cv G1 H ω
    simpa [ind_and, mul_assoc] using d1 ω
  --> ⊢ Cv (G (x 2)) (fun ω => min (Q * q) (Cv G1 (fun ω => Q * T ω) ω)) ω ≤ (fun x_1 => q ^ (v 2 + 1 - x 2)) ω
  beta_reduce
  --> ⊢ Cv (G (x 2)) (fun ω => min (Q * q) (Cv G1 (fun ω => Q * T ω) ω)) ω ≤ q ^ (v 2 + 1 - x 2)
  rw [show v 2 + 1 - x 2 = v 2 + 1 - (x 2 + 2) + (2 : ℕ) by omega, zpow_add₀ q0.ne', zpow_natCast]
  --> ⊢ Cv (G (x 2)) (fun ω => min (Q * q) (Cv G1 (fun ω => Q * T ω) ω)) ω ≤ q ^ (v 2 + 1 - (x 2 + 2)) * q ^ 2
  grw [← p x hx ω, ← sdiff_union_of_subset (show G (x 2) ⊆ E from filter_subset ..), Cv_union sdiff_disjoint,
    Cv_congr (E := E \ _) (g := fun _ => Cv (G (x 2)) (fun ω => ind (sm x ω) * q + ind (¬sm x ω) * T ω) ω) fun η i => ?_,
    Cv_const, ← Cv_smul, ← Cv_tower (f := fun _ => _ * _) (show G1 ⊆ _ from filter_subset ..)]
  --> ⊢ … ≤ Cv (G (x 2)) (Cv G1 fun x_1 => q ^ (v 2 + 1 - (x 2 + 2)) * (ind (sm x x_1) * q + (ind ¬sm x x_1) * T x_1)) ω
  · refine Cv_le fun ω _ => ?_
    --> i : ∀ e ∉ G (x 2), e ∈ η ↔ e ∈ ω✝;  x✝ : ∀ e ∉ G (x 2), e ∈ ω ↔ e ∈ ω✝  ⊢ … ≤ Cv G1 (fun x_1 => …) ω
    conv_rhs => rw [Cv_congr fun η i => by rw [d x η ω fun e j => i e (by simp [G1, j.2.2])]]
    --> ⊢ … ≤ Cv G1 (fun η => q ^ (v 2 + 1 - (x 2 + 2)) * (ind (sm x ω) * q + (ind ¬sm x ω) * T η)) ω
    by_cases j : sm x ω <;> simp [j, Q]
  --> j : P η✝;  r✝ : Reach (both (η✝ ∩ Edges A)) u v;  i✝ : ∀ e ∉ G (x 2), e ∈ η✝ ↔ e ∈ ω
  --> η : Finset (Site × Site);  i : ∀ e ∉ E \ G (x 2), e ∈ η ↔ e ∈ ω
  --> ⊢ Cv (G (x 2)) (fun ω => ind (sm x ω) * q + (ind ¬sm x ω) * ind (Trap A (x 2) x ω)) η = Cv (G (x 2)) (fun ω => ind (sm x ω) * q + (ind ¬sm x ω) * T ω) ω
  unfold Cv; congr! 2 with ξ
  --> ξ : Finset (Site × Site);  a✝ : ξ ∈ (G (x 2)).powerset  ⊢ … (η \ G (x 2) ∪ ξ) = … (ω \ G (x 2) ∪ ξ)
  simp [G] at i; beta_reduce
  --> i : ∀ (a b : Site), ((a, b) ∈ E → (a, b) ∈ E ∧ x 2 ≤ a 2 ∧ Up a b) → ((a, b) ∈ η ↔ (a, b) ∈ ω)
  --> ⊢ ind (sm x (η \ G (x 2) ∪ ξ)) * q + (ind ¬sm x (η \ G (x 2) ∪ ξ)) * ind (Trap A (x 2) x (η \ G (x 2) ∪ ξ)) = ind (sm x (ω \ G (x 2) ∪ ξ)) * q + (ind ¬sm x (ω \ G (x 2) ∪ ξ)) * T (ω \ G (x 2) ∪ ξ)
  rw [d x (η \ G (x 2) ∪ ξ) (ω \ G (x 2) ∪ ξ) (by simp +contextual [G, i])]
  --> ⊢ ind (sm x (ω \ G (x 2) ∪ ξ)) * q + (ind ¬sm x (ω \ G (x 2) ∪ ξ)) * … = …
  unfold T Trap; congr 3; ext; refine exists_congr fun C => and_congr_right fun s => and_congr_right' (forall_congr' fun e => ?_)
  --> s✝ : C✝ ⊆ A;  t : u ∈ C✝;  e : Site × Site
  --> ⊢ e ∈ η \ G (x 2) ∪ ξ → Up e.1 e.2 → x 2 ≤ e.1 2 → e.2 2 ≤ x 2 + 1 → (e.1 ∈ C ↔ e.2 ∈ C) ↔ e ∈ ω \ G (x 2) ∪ ξ → Up e.1 e.2 → x 2 ≤ e.1 2 → e.2 2 ≤ x 2 + 1 → (e.1 ∈ C ↔ e.2 ∈ C)
  simp [G]; clear * - i; /-> ⊢ e ∈ η ∧ (e ∈ E → x 2 ≤ e.1 2 → ¬Up e.1 e.2) ∨ e ∈ ξ → … ↔ e ∈ ω ∧ (e ∈ E → x 2 ≤ e.1 2 → ¬Up e.1 e.2) ∨ e ∈ ξ → … -/ grind

end
end CS

end

section -- C.Slab


open Finset Numerics Chance
namespace CS
noncomputable section
set_option maxHeartbeats 500000
variable {d d' : Draw} {o o' e i k p s t : ℕ} {z : Site}

open Classical in def drw (p : ℕ → Prop) : Draw := fun k => if p k.2 then ⟨1 / 2, by norm_num⟩ else 0
@[simp] lemma drw_bit {p} : randint (drw p) i 2 = 1 ↔ p i := by by_cases h : p i <;> simp [randint, uniform, drw, h]

def Valid_iff := (one_ne_zero.ite_eq_left_iff : Valid e i = 1 ↔ _) |> Iff.trans (a := Valid e i = 1) .rfl
lemma Walk_congr (h : ∀ i, Valid e i = 1 → (randint d (i + 3 * o) 2 = 1 ↔ randint d' (i + 3 * o') 2 = 1)) : Walk d o e t k s = Walk d' o' e t k s := by
  induction k generalizing s <;> rw [Walk, Walk.eq_1 d']
  --> ⊢ (if Stop (s % 8192) t = 1 then s else if 0 = 0 then Move d o e t s else Walk d o e t (0 - 1) (Walk d o e t (0 - 1) s)) = if Stop (s % 8192) t = 1 then s else if 0 = 0 then Move d' o' e t s else Walk d' o' e t (0 - 1) (Walk d' o' e t (0 - 1) s)
  · simp only [if_true]; /-> ⊢ (if Stop (s % 8192) t = 1 then s else Move d o e t s) = if Stop (s % 8192) t = 1 then s else Move d' o' e t s -/ exact if_congr .rfl rfl (if_congr (and_congr_right fun v => and_congr_right' (h _ v)) rfl rfl)
  --> a✝ : ∀ {s : ℕ}, Walk d o e t n✝ s = Walk d' o' e t n✝ s
  --> ⊢ (if Stop (s % 8192) t = 1 then s else if n✝ + 1 = 0 then Move d o e t s else Walk d o e t (n✝ + 1 - 1) (Walk d o e t (n✝ + 1 - 1) s)) = if Stop (s % 8192) t = 1 then s else if n✝ + 1 = 0 then Move d' o' e t s else Walk d' o' e t (n✝ + 1 - 1) (Walk d' o' e t (n✝ + 1 - 1) s)
  · simp [*]
lemma Rep_congr (h : ∀ i, Valid 2 i = 1 → (randint d (i + 3 * o) 2 = 1 ↔ randint d' (i + 3 * o') 2 = 1)) : Numerics.Rep d o k = Numerics.Rep d' o' k := by
  induction k <;> rw [Numerics.Rep, Numerics.Rep.eq_1 d', Walk_congr h] <;> simp [*]
lemma Rep_mem (d o k) : let p := Numerics.Rep d o k; p % 64 < 32 ∧ p < 2048 := by
  fun_induction Numerics.Rep; unfold Start; grind; /-> h✝ : ¬(x✝ = 0 ∨ Stop (Walk d o 2 0 13 (Start x✝) % 8192) 0 = 1);  ih1✝ : let p := Numerics.Rep d o (x✝ - 1); p % 64 < 32 ∧ p < 2048  ⊢ let p := Numerics.Rep d o (x✝ - 1); p % 64 < 32 ∧ p < 2048 -/ assumption
lemma Twig_congr (h : ∀ i < 6144, i % 3 < 2 → (randint d i 2 = 1 ↔ randint d' i 2 = 1)) : Twig d p s k t = Twig d' p s k t := by
  replace h p j := h (Flat p j) (by unfold Flat; omega) (by unfold Flat; /-> j : ℕ  ⊢ (3 * ((if j < 2 then p else if j = 2 then p - 1 else p - 64) % 2048) + j % 2) % 3 < 2 -/ omega)
  --> h : ∀ (p j : ℕ), randint d (Flat p j) 2 = 1 ↔ randint d' (Flat p j) 2 = 1
  induction k generalizing p s <;> rw [Twig, Twig.eq_1 d'] <;> simp [*]
lemma Valid_lt (h : Valid e i = 1) : i < 24576 := by have := (Valid_iff.1 h).2.2; unfold Hi at this; /-> this : (i / 3 + if i % 3 = 0 then 1 else if i % 3 = 1 then 64 else 4096) < 8192 -/ omega
lemma Cutoff_congr (l : e < 2) (h : ∀ i, Valid e i = 1 → (randint d i 2 = 1 ↔ randint d' i 2 = 1)) : Cutoff d e = Cutoff d' e := by
  have a o (z : o = 0 ∨ o = Off e) : Numerics.Rep d o 16 = Numerics.Rep d' o 16 := Rep_congr fun i v => h _ (by
    --> o : ℕ;  z : o = 0 ∨ o = Off e;  i : ℕ;  v : Valid 2 i = 1  ⊢ Valid e (i + 3 * o) = 1
    rw [Valid_iff] at v ⊢; unfold Hi Off at *; clear h; grind)
  simp only [Cutoff, a, true_or, or_true, Walk_congr (o := 0) (o' := 0) h]

def ps (p : ℕ) : Site := pt (p % 64) (p / 64 % 64) (p / 4096)
def bond (z : Site) (i : ℕ) : Site × Site := (z + ps (i / 3), z + ps (i / 3) + dir (i % 3))
lemma bond_inj (z) : (bond z).Injective := fun i j h => by
  --> ⊢ i = j
  simp [bond] at h; obtain ⟨k, h⟩ := h; rw [k, add_right_inj] at h
  --> k : ps (i / 3) = ps (j / 3);  h : dir (i % 3) = dir (j % 3)
  have := dir_inj _ (by omega) _ (by omega) h
  --> this : i % 3 = j % 3
  simp [ps, site_ext] at k; /-> k : ↑i / 3 % 64 = ↑j / 3 % 64 ∧ ↑i / 3 / 64 % 64 = ↑j / 3 / 64 % 64 ∧ ↑i / 3 / 4096 = ↑j / 3 / 4096 -/ omega
lemma bond_up : Up (bond z i).1 (bond z i).2 := by
  have := Nat.mod_lt i three_pos
  --> this : i % 3 < 3
  unfold bond; /-> ⊢ Up (z + ps (i / 3), z + ps (i / 3) + dir (i % 3)).1 (z + ps (i / 3), z + ps (i / 3) + dir (i % 3)).2 -/ interval_cases i % 3 <;> simp [Up] <;> decide

lemma Walk_sound {C ω} (h : Shut (z 2) C ω) : z + ps (Walk (drw (bond z · ∈ ω)) 0 e t k s % 8192) ∈ C ↔ z + ps (s % 8192) ∈ C := by
  fun_induction Walk; rfl; swap; simp only [*]
  --> h✝ : ¬Stop (s✝ % 8192) t = 1
  --> ⊢ z + ps (Move (drw fun x => bond z x ∈ ω) 0 e t s✝ % 8192) ∈ C ↔ z + ps (s✝ % 8192) ∈ C
  simp only [Move]; generalize Bond _ t = i
  --> i : ℕ
  --> ⊢ z + ps ((if Valid e i = 1 ∧ (s✝ % 8192 = i / 3 ∨ s✝ % 8192 = Hi i) ∧ randint (drw fun x => bond z x ∈ ω) (i + 3 * 0) 2 = 1 then i / 3 + Hi i - s✝ % 8192 + 8192 * Aux s✝ t 1 else s✝ % 8192 + 8192 * Aux s✝ t 0) % 8192) ∈ C ↔ z + ps (s✝ % 8192) ∈ C
  split_ifs with c; swap; /-> c : ¬(Valid e i = 1 ∧ (s✝ % 8192 = i / 3 ∨ s✝ % 8192 = Hi i) ∧ randint (drw fun x => bond z x ∈ ω) (i + 3 * 0) 2 = 1)  ⊢ z + ps ((s✝ % 8192 + 8192 * Aux s✝ t 0) % 8192) ∈ C ↔ z + ps (s✝ % 8192) ∈ C -/ simp
  --> c : Valid e i = 1 ∧ (s✝ % 8192 = i / 3 ∨ s✝ % 8192 = Hi i) ∧ randint (drw fun x => bond z x ∈ ω) (i + 3 * 0) 2 = 1
  --> ⊢ z + ps ((i / 3 + Hi i - s✝ % 8192 + 8192 * Aux s✝ t 1) % 8192) ∈ C ↔ z + ps (s✝ % 8192) ∈ C
  obtain ⟨v, a, b⟩ := c
  --> v : Valid e i = 1;  a : s✝ % 8192 = i / 3 ∨ s✝ % 8192 = Hi i
  --> b : randint (drw fun x => bond z x ∈ ω) (i + 3 * 0) 2 = 1
  rw [Valid_iff] at v
  --> v : (i / 3 % 64 < if e = 0 then 63 else 31) ∧ (i / 3 / 64 % 64 < if e = 1 then 63 else 31) ∧ Hi i < 8192
  have m := Nat.mod_lt i three_pos
  --> m : i % 3 < 3
  have l : i / 3 < 8192 := by unfold Hi at v; /-> v : … ∧ … ∧ (i / 3 + if i % 3 = 0 then 1 else if i % 3 = 1 then 64 else 4096) < 8192 -/ omega
  have e : (bond z i).2 = z + ps (Hi i) := by
    simp only [bond, Hi, site_ext, Pi.add_apply, ps, pt_val]
    --> ⊢ z 0 + ↑(i / 3 % 64) + dir (i % 3) 0 = z 0 + ↑((i / 3 + if i % 3 = 0 then 1 else if i % 3 = 1 then 64 else 4096) % 64) ∧ z 1 + ↑(i / 3 / 64 % 64) + dir (i % 3) 1 = z 1 + ↑((i / 3 + if i % 3 = 0 then 1 else if i % 3 = 1 then 64 else 4096) / 64 % 64) ∧ z 2 + ↑(i / 3 / 4096) + dir (i % 3) 2 = z 2 + ↑((i / 3 + if i % 3 = 0 then 1 else if i % 3 = 1 then 64 else 4096) / 4096)
    interval_cases i % 3 <;> simp [dir] <;> split_ifs at v <;> omega
  have := h (bond z i) (drw_bit.1 b) bond_up (by simp [bond, ps]; omega) (by simp [e, ps]; /-> ⊢ ↑(Hi i) / 4096 ≤ 1 -/ omega)
  --> this : (bond z i).1 ∈ C ↔ (bond z i).2 ∈ C
  rw [e] at this
  --> this : (bond z i).1 ∈ C ↔ z + ps (Hi i) ∈ C
  rcases a with a | a <;> simpa [a, Nat.mod_eq_of_lt l, Nat.mod_eq_of_lt v.2.2, bond, Iff.comm] using this

theorem slab_ok (h : Facts) : SlabOK 0.146 := fun A x => by
  --> ⊢ ∃ small, Dep {e | Up e.1 e.2 ∧ e.1 2 = x 2 ∧ e.2 2 = x 2} small ∧ Mean (fun ω => ind (small ω) * 0.146 + (ind ¬small ω) * ind (Trap A (x 2) x ω)) (0.146 ^ 2)
  obtain ⟨z, rfl⟩ := add_right_surjective (ps 1040) x
  --> z : Site
  --> ⊢ ∃ small, Dep {e | Up e.1 e.2 ∧ e.1 2 = (fun x => x + ps 1040) z 2 ∧ e.2 2 = (fun x => x + ps 1040) z 2} small ∧ Mean (fun ω => ind (small ω) * 0.146 + (ind ¬small ω) * ind (Trap A ((fun x => x + ps 1040) z 2) ((fun x => x + ps 1040) z) ω)) (0.146 ^ 2)
  let ob (b : Z2) : Site := z + ![32 * b.1, 32 * b.2, 0]
  let blk (y : Site) : Z2 := ((y 0 - z 0) / 32, (y 1 - z 1) / 32)
  have o b : ob b 0 = z 0 + 32 * b.1 ∧ ob b 1 = z 1 + 32 * b.2 ∧ ob b 2 = z 2 + 0 := ⟨rfl, rfl, rfl⟩
  have L : Level (z 2) 0.001 blk fun b ω => ob b + ps (Numerics.Rep (drw (bond (ob b) · ∈ ω)) 0 16) := by
    refine ⟨fun b ω => by have := Rep_mem (drw (bond (ob b) · ∈ ω)) 0 16; simp [blk, o, ps, Prod.ext_iff]; omega, fun b u z => ?_⟩
    --> o : ∀ (b : Z2), ob b 0 = z✝ 0 + 32 * b.1 ∧ ob b 1 = z✝ 1 + 32 * b.2 ∧ ob b 2 = z✝ 2 + 0;  b u : Z2
    --> z : U2 u
    --> ⊢ ∃ bad, Dep {e | blk e.1 = b ∨ blk e.1 = b + u} bad ∧ Mean (fun ω => ind (bad ω)) 1e-3 ∧ ∀ (ω : Cfg) (C : Finset Site), ¬bad ω → Shut (z✝ 2) C ω → ((fun b ω => …) b ω ∈ C ↔ (fun b ω => ob b + ps (Numerics.Rep (drw fun x => bond (ob b) x ∈ ω) 0 16)) (b + u) ω ∈ C)
    obtain ⟨e, l, rfl⟩ : ∃ e : ℕ, e < 2 ∧ u = (1 - (e : ℤ), (e : ℤ)) := z.elim (⟨0, by simp, ·⟩) (⟨1, by simp, ·⟩)
    --> ⊢ ∃ bad, Dep {e_1 | blk e_1.1 = b ∨ blk e_1.1 = b + (1 - ↑e, ↑e)} bad ∧ Mean (fun ω => ind (bad ω)) 1e-3 ∧ ∀ (ω : Cfg) (C : Finset Site), ¬bad ω → Shut (z✝ 2) C ω → (… ↔ … (b + (1 - ↑e, ↑e)) ω ∈ C)
    refine ⟨fun ω => Cutoff (drw (bond (ob b) · ∈ ω)) e ≠ 0, fun ω η k => congrArg (· ≠ 0) (Cutoff_congr l fun i v => ?_),
      (mean_test (l := 0.9) _ (bond_inj (ob b)) 24576 34000 (fun p => Cutoff (drw p) e) (fun p q k => ?_) (fun p => ?_) (by norm_num)
        (Likely.mono h.luck fun d p => (p.cutoff e l).trans_eq (prod_congr rfl fun i _ => ?_))).mono (fun ω => ?_) le_rfl, fun ω C n s => ?_⟩
    --> ω η : Finset (Site × Site)
    --> k : ∀ e_1 ∈ {e_2 | blk e_2.1 = b ∨ blk e_2.1 = b + (1 - ↑e, ↑e)}, e_1 ∈ ω ↔ e_1 ∈ η;  i : ℕ
    --> v : Valid e i = 1
    --> ⊢ randint (drw fun x => bond (ob b) x ∈ ω) i 2 = 1 ↔ randint (drw fun x => bond (ob b) x ∈ η) i 2 = 1
    · rw [drw_bit, drw_bit, k]; rw [Valid_iff] at v
      --> v : (i / 3 % 64 < if e = 0 then 63 else 31) ∧ (i / 3 / 64 % 64 < if e = 1 then 63 else 31) ∧ Hi i < 8192
      --> ⊢ bond (ob b) i ∈ {e_1 | blk e_1.1 = b ∨ blk e_1.1 = b + (1 - ↑e, ↑e)}
      simp [bond, blk, o, ps, Prod.ext_iff]; /-> ⊢ (z✝ 0 + 32 * b.1 + ↑i / 3 % 64 - z✝ 0) / 32 = b.1 ∧ (z✝ 1 + 32 * b.2 + ↑i / 3 / 64 % 64 - z✝ 1) / 32 = b.2 ∨ (z✝ 0 + 32 * b.1 + ↑i / 3 % 64 - z✝ 0) / 32 = b.1 + (1 - ↑e) ∧ (z✝ 1 + 32 * b.2 + ↑i / 3 / 64 % 64 - z✝ 1) / 32 = b.2 + ↑e -/ split_ifs at v <;> omega
    --> p q : ℕ → Prop;  k : ∀ k < 24576, p k ↔ q k  ⊢ ↑(Cutoff (drw p) e) = ↑(Cutoff (drw q) e)
    · rw [Cutoff_congr (d' := drw q) l fun i v => by simpa using k i (Valid_lt v)]
    --> p : ℕ → Prop  ⊢ ↑(Cutoff (drw p) e) ≤ 1
    · exact Nat.cast_le_one.2 (ite_le_sup ..)
    --> d : Draw;  p : Passes d;  i : ℕ;  x✝ : i ∈ range 34000
    --> ⊢ 1 - 0.9 * ↑(Cutoff (part d i) e) = 1 - 0.9 * ↑(Cutoff (drw fun x => randint (part d i) x 2 = 1) e)
    · rw [Cutoff_congr (d := drw _) (d' := part d i) l (by simp)]
    --> ω : Finset (Site × Site)
    --> ⊢ ind ((fun ω => Cutoff (drw fun x => bond (ob b) x ∈ ω) e ≠ 0) ω) ≤ ↑(Cutoff (drw fun x => bond (ob b) x ∈ ω) e)
    · beta_reduce; /-> ⊢ ind (Cutoff (drw fun x => bond (ob b) x ∈ ω) e ≠ 0) ≤ ↑(Cutoff (drw fun x => bond (ob b) x ∈ ω) e) -/ cases Cutoff _ e <;> simp
    --> ω : Cfg;  C : Finset Site;  n : ¬(fun ω => Cutoff (drw fun x => bond (ob b) x ∈ ω) e ≠ 0) ω
    --> s : Shut (z✝ 2) C ω
    --> ⊢ (fun b ω => ob b + ps (Numerics.Rep (drw fun x => bond (ob b) x ∈ ω) 0 16)) b ω ∈ C ↔ (fun b ω => ob b + ps (Numerics.Rep (drw fun x => bond (ob b) x ∈ ω) 0 16)) (b + (1 - ↑e, ↑e)) ω ∈ C
    simp only [Cutoff, not_not, zero_ne_one.ite_eq_left_iff] at n ⊢
    --> n : Walk (drw fun x => bond (ob b) x ∈ ω) 0 e (Numerics.Rep (drw fun x => bond (ob b) x ∈ ω) (Off e) 16 + Off e) 22 (Numerics.Rep (drw fun x => bond (ob b) x ∈ ω) 0 16) % 8192 = Numerics.Rep (drw fun x => bond (ob b) x ∈ ω) (Off e) 16 + Off e
    --> ⊢ … ∈ C ↔ ob (b + (1 - ↑e, ↑e)) + ps (Numerics.Rep (drw fun x => bond (ob (b + (1 - ↑e, ↑e))) x ∈ ω) 0 16) ∈ C
    have f p (k : p % 64 < 32 ∧ p / 64 % 64 < 32) : ob b + ps (p + Off e) = ob (b + (1 - (e : ℤ), (e : ℤ))) + ps p := by
      interval_cases e <;> simp [site_ext, o, ps, Off] <;> omega
    rw [← Nat.mod_eq_of_lt ((Rep_mem ..).2.trans (by simp : 2048 < 8192)), ← Walk_sound (ω := ω) (by simpa [o]), n,
      f _ ((Rep_mem ..).imp_right (by omega)), Rep_congr fun i v => ?_]
    --> i : ℕ;  v : Valid 2 i = 1
    --> ⊢ randint (drw fun x => bond (ob b) x ∈ ω) (i + 3 * Off e) 2 = 1 ↔ randint … (i + 3 * 0) 2 = 1
    rw [Valid_iff] at v; simp at v
    --> v : i / 3 % 64 < 31 ∧ i / 3 / 64 % 64 < 31 ∧ Hi i < 8192
    simp [bond, Nat.add_mul_div_left, f (i / 3) (by omega)]
  have T {d d'} (k : ∀ i < 24576, randint d i 2 = 1 ↔ randint d' i 2 = 1) : Test d = Test d' := by
    rw [Test, Test, Twig_congr fun i _ _ => k i (by omega), Rep_congr (o := 0) (o' := 0) fun i v => k i (Valid_lt v)]
  refine ⟨fun ω => Twig (drw (bond z · ∈ ω)) 1040 4 3 4 ≤ 3, fun ω η k => congrArg (· ≤ 3) (Twig_congr fun i a b => ?_),
    ((mean_test (l := 0.1) _ (bond_inj z) 24576 1000000 (fun p => Test (drw p)) (fun p q k => T (by simpa)) (fun p => ?_) ?_
      (Likely.mono h.luck fun d p => p.test.trans_eq (prod_congr rfl fun i _ => by rw [@T (drw _) (part d i) (by simp)]))).add
      (L.trap (A := A) (by norm_num) le_rfl (A.sup fun y => (blk y).1.toNat) fun y m => Int.toNat_le.1 (le_sup_of_le m le_rfl))).mono (fun ω => ?_) (by norm_num [QQ])⟩
  --> ω η : Finset (Site × Site)
  --> k : ∀ e ∈ {e | Up e.1 e.2 ∧ e.1 2 = (fun x => x + ps 1040) z 2 ∧ e.2 2 = (fun x => x + ps 1040) z 2}, e ∈ ω ↔ e ∈ η
  --> i : ℕ;  a : i < 6144;  b : i % 3 < 2
  --> ⊢ randint (drw fun x => bond z x ∈ ω) i 2 = 1 ↔ randint (drw fun x => bond z x ∈ η) i 2 = 1
  · rw [drw_bit, drw_bit, k _ ⟨bond_up, _⟩]
    --> ⊢ (bond z i).1 2 = (fun x => x + ps 1040) z 2 ∧ (bond z i).2 2 = (fun x => x + ps 1040) z 2
    unfold bond; /-> ⊢ (z + ps (i / 3), z + ps (i / 3) + dir (i % 3)).1 2 = (fun x => x + ps 1040) z 2 ∧ (z + ps (i / 3), z + ps (i / 3) + dir (i % 3)).2 2 = (fun x => x + ps 1040) z 2 -/ interval_cases i % 3 <;> simp only [Pi.add_apply] <;> simp [ps, dir] <;> omega
  --> p : ℕ → Prop  ⊢ Test (drw p) ≤ 1
  · unfold Test QQ; /-> ⊢ (if Twig (drw p) 1040 4 3 4 ≤ 3 then 0.146 else ↑(if Numerics.Rep (drw p) 0 16 = 1040 then 0 else 1)) ≤ 1 -/ split_ifs <;> norm_num
  --> ⊢ 0 < 0.1 ∧ 0.1 ≤ 1 ∧ 0.1 * (QQ ^ 2 - 14e-4) < 1
  · norm_num [QQ]
  --> ω : Finset (Site × Site)
  --> ⊢ ind ((fun ω => Twig (drw fun x => bond z x ∈ ω) 1040 4 3 4 ≤ 3) ω) * 0.146 + (ind ¬(fun ω => Twig (drw fun x => bond z x ∈ ω) 1040 4 3 4 ≤ 3) ω) * … ≤ Test (drw fun x => bond z x ∈ ω) + ind (Trap A (z 2) (ob 0 + ps (Numerics.Rep (drw fun x => bond (ob 0) x ∈ ω) 0 16)) ω)
  simp only [show ob 0 = z by simp [site_ext, o], show (z + ps 1040) 2 = z 2 from add_zero _, Test]
  --> ⊢ ind (… ≤ 3) * 0.146 + (ind ¬…) * ind (Trap A (z 2) (z + ps 1040) ω) ≤ (if Twig (drw fun x => bond z x ∈ ω) 1040 4 3 4 ≤ 3 then QQ else ↑(if Numerics.Rep (drw fun x => bond z x ∈ ω) 0 16 = 1040 then 0 else 1)) + ind (Trap A (z 2) (z + ps (Numerics.Rep (drw fun x => bond z x ∈ ω) 0 16)) ω)
  split_ifs with a b <;> simp only [a, QQ]
  --> a : Twig (drw fun x => bond z x ∈ ω) 1040 4 3 4 ≤ 3
  --> ⊢ ind True * 0.146 + (ind ¬True) * ind (Trap A (z 2) (z + ps 1040) ω) ≤ 0.146 + …
  · simp [ind_nonneg]
  --> a : ¬Twig (drw fun x => bond z x ∈ ω) 1040 4 3 4 ≤ 3
  --> b : Numerics.Rep (drw fun x => bond z x ∈ ω) 0 16 = 1040
  --> ⊢ ind False * 0.146 + (ind ¬False) * ind (Trap A (z 2) (z + ps 1040) ω) ≤ ↑0 + …
  · simp [b]
  --> a : ¬Twig (drw fun x => bond z x ∈ ω) 1040 4 3 4 ≤ 3
  --> b : ¬Numerics.Rep (drw fun x => bond z x ∈ ω) 0 16 = 1040
  --> ⊢ ind False * 0.146 + (ind ¬False) * ind (Trap A (z 2) (z + ps 1040) ω) ≤ ↑1 + …
  · simp; grw [ind_le_one, ← ind_nonneg]; /-> ⊢ 1 ≤ 1 + 0 -/ simp

end
end CS

end

section -- N.Spin

open Finset Function
namespace CS
noncomputable section
variable {K : Type} [CommRing K] {A B U : Finset Site} {σ a : Site → K} {f g : (Site → K) → K} {v : Site}

def PZ (A : Finset Site) (a b : Site → K) : K := ∑ ω ∈ (Edges A).powerset, CP A (both ω) fun C => ∏ v ∈ C, a v - ∏ v ∈ C, b v

variable [Fintype K] [DecidableEq K]
def Ig (A : Finset Site) (f : (Site → K) → K) (σ : Site → K) : K := ∑ τ : A → K, f (updateFinset σ A τ)
@[simp] lemma Ig_empty : Ig ∅ f σ = f σ := by simp [Ig]
lemma Ig_single : Ig {v} f σ = ∑ c, f (update σ v c) :=
  Fintype.sum_equiv (Equiv.funUnique _ _) _ _ fun _ => by rw [updateFinset_singleton]; /-> ⊢ f (update σ v (x✝ ⟨v, ⋯⟩)) = f (update σ v ((Equiv.funUnique (↥{v}) K) x✝)) -/ rfl
lemma Ig_union (h : Disjoint A B) : Ig (A ∪ B) f σ = Ig A (Ig B f) σ := by
  simp only [Ig, updateFinset_updateFinset h, ← (Equiv.piFinsetUnion (fun _ => K) h).sum_comp, Fintype.sum_prod_type]
lemma Ig_mul (c : K) (h : ∀ τ, (∀ v ∉ A, τ v = σ v) → f τ = c * g τ) : Ig A f σ = c * Ig A g σ := by
  rw [Ig, Ig, mul_sum]; /-> ⊢ ∑ τ, f (updateFinset σ A τ) = ∑ i, c * g (updateFinset σ A i) -/ exact sum_congr rfl fun τ _ => h _ fun v k => dif_neg k

def wt (a c : K) : K := if c = 0 then a else 1
def kd (a c : K) : K := if a = c then 1 else 0

open Classical in
lemma fk_cluster (hK : (Fintype.card K : K) = 0) {D} (t : TC D) :
    Ig A (fun σ => if ∀ x ∈ A, ∀ y ∈ A, Reach D x y → σ x = σ y then ∏ v ∈ A, wt (a v) (σ v) else 0) σ = CP A D fun C => ∏ v ∈ C, a v - 1 := by
  induction A using t.induct generalizing σ with
  --> ⊢ Ig ∅ (fun σ => if ∀ x ∈ ∅, ∀ y ∈ ∅, Reach D x y → σ x = σ y then ∏ v ∈ ∅, wt (a v) (σ v) else 0) σ = CP ∅ D fun C => ∏ v ∈ C, a v - 1
  | empty => simp
  | step C B n c s ih =>
    --> C B : Finset Site;  n : C.Nonempty;  c : SC C D;  s : Sep D C B
    --> ih : ∀ {σ : Site → K}, Ig B (fun σ => if ∀ x ∈ B, ∀ y ∈ B, Reach D x y → σ x = σ y then ∏ v ∈ B, wt (a v) (σ v) else 0) σ = CP B D fun C => ∏ v ∈ C, a v - 1
    --> ⊢ Ig (C ∪ B) (fun σ => if ∀ x ∈ C ∪ B, ∀ y ∈ C ∪ B, Reach D x y → σ x = σ y then ∏ v ∈ C ∪ B, wt (a v) (σ v) else 0) σ = CP (C ∪ B) D fun C => ∏ v ∈ C, a v - 1
    rw [Ig_union s.disj, CP_union t s, CP_conn n c, mul_comm]
    --> ⊢ Ig C (Ig B fun σ => …) σ = (CP B D fun C => ∏ v ∈ C, a v - 1) * (∏ v ∈ C, a v - 1)
    refine (Ig_mul (g := fun σ => if ∀ x ∈ C, ∀ y ∈ C, σ x = σ y then ∏ v ∈ C, wt (a v) (σ v) else 0) _ fun τ _ => ?_).trans (congrArg _ ?_)
    --> τ : Site → K;  x✝ : ∀ v ∉ C, τ v = σ v
    --> ⊢ Ig B (fun σ => …) τ = (CP B D fun C => ∏ v ∈ C, a v - 1) * if ∀ x ∈ C, ∀ y ∈ C, τ x = τ y then ∏ v ∈ C, wt (a v) (τ v) else 0
    · rw [mul_comm, ← @ih τ]; clear ih
      --> ⊢ … = (if ∀ x ∈ C, ∀ y ∈ C, τ x = τ y then ∏ v ∈ C, wt (a v) (τ v) else 0) * Ig B (fun σ => if ∀ x ∈ B, ∀ y ∈ B, Reach D x y → σ x = σ y then ∏ v ∈ B, wt (a v) (σ v) else 0) τ
      refine Ig_mul _ fun ρ e => ?_
      --> ρ : Site → K;  e : ∀ v ∉ B, ρ v = τ v
      --> ⊢ (if ∀ x ∈ C ∪ B, ∀ y ∈ C ∪ B, Reach D x y → ρ x = ρ y then ∏ v ∈ C ∪ B, wt (a v) (ρ v) else 0) = … * if ∀ x ∈ B, ∀ y ∈ B, Reach D x y → ρ x = ρ y then ∏ v ∈ B, wt (a v) (ρ v) else 0
      replace e v h := (e v (disjoint_left.1 s.disj h)).symm
      --> e : ∀ v ∈ C, τ v = ρ v
      simp +contextual only [e, ite_zero_mul_ite_zero, prod_union s.disj]
      --> ⊢ (if … then (∏ v ∈ C, wt (a v) (ρ v)) * ∏ v ∈ B, wt (a v) (ρ v) else 0) = if (∀ x ∈ C, ∀ y ∈ C, ρ x = ρ y) ∧ … then (∏ x ∈ C, wt (a x) (ρ x)) * ∏ v ∈ B, wt (a v) (ρ v) else 0
      exact if_congr (by unfold Sep SC TC at *; grind) rfl rfl
    --> ⊢ Ig C (fun σ => if ∀ x ∈ C, ∀ y ∈ C, σ x = σ y then ∏ v ∈ C, wt (a v) (σ v) else 0) σ = ∏ v ∈ C, a v - 1
    obtain ⟨x, hx⟩ := n
    --> x : Site;  hx : x ∈ C
    rw [Ig, ← Fintype.sum_of_injective (fun (c : K) (_ : C) => c) (fun _ _ h => congrFun h ⟨x, hx⟩) fun c => 1 + if c = 0 then ∏ v ∈ C, a v - 1 else 0]
    --> ⊢ ∑ i, (1 + if i = 0 then ∏ v ∈ C, a v - 1 else 0) = ∏ v ∈ C, a v - 1
    · simp [sum_add_distrib, hK]
    --> ⊢ ∀ i ∉ Set.range fun c x => c, (if ∀ x ∈ C, ∀ y ∈ C, updateFinset σ C i x = updateFinset σ C i y then ∏ v ∈ C, wt (a v) (updateFinset σ C i v) else 0) = 0
    · exact fun τ h => if_neg fun k => h ⟨τ ⟨x, hx⟩, funext fun y => by simpa [updateFinset, hx] using k x hx y y.2⟩
    --> ⊢ ∀ (i : K), (1 + if i = 0 then ∏ v ∈ C, a v - 1 else 0) = if ∀ x ∈ C, ∀ y ∈ C, updateFinset σ C (fun x => i) x = updateFinset σ C (fun x => i) y then ∏ v ∈ C, wt (a v) (updateFinset σ C (fun x => i) v) else 0
    · intro c; /-> c : K  ⊢ (1 + if c = 0 then ∏ v ∈ C, a v - 1 else 0) = if ∀ x ∈ C, ∀ y ∈ C, updateFinset σ C (fun x => c) x = updateFinset σ C (fun x => c) y then ∏ v ∈ C, wt (a v) (updateFinset σ C (fun x => c) v) else 0 -/ by_cases h : c = 0 <;> simp +contextual [updateFinset, wt, h]

def Past (A U : Finset Site) (a : Site → K) : (Site → K) → K :=
  Ig U fun σ => (∏ e ∈ Edges A with e.1 ∈ U ∨ e.2 ∈ U, (1 + kd (σ e.1) (σ e.2))) * ∏ v ∈ U, wt (a v) (σ v)

lemma Past_all (hK : (Fintype.card K : K) = 0) : Past A A a σ = PZ A a 1 := by
  rw [Past, filter_true_of_mem (by grind)]
  --> ⊢ Ig A (fun σ => (∏ e ∈ Edges A, (1 + kd (σ e.1) (σ e.2))) * ∏ v ∈ A, wt (a v) (σ v)) σ = PZ A a 1
  simp only [PZ, Pi.one_apply, prod_const_one, ← fk_cluster (σ := σ) hK (tc_both _), Ig, prod_one_add, sum_mul, kd, prod_boole, boole_mul]
  --> ⊢ (∑ x, ∑ x_1 ∈ (Edges A).powerset, if ∀ i ∈ x_1, updateFinset σ A x i.1 = updateFinset σ A x i.2 then ∏ v ∈ A, wt (a v) (updateFinset σ A x v) else 0) = ∑ x ∈ (Edges A).powerset, ∑ x_1, if ∀ x_2 ∈ A, ∀ y ∈ A, Reach (both x) x_2 y → updateFinset σ A x_1 x_2 = updateFinset σ A x_1 y then ∏ v ∈ A, wt (a v) (updateFinset σ A x_1 v) else 0
  rw [sum_comm]; congr! 3 with ω h τ
  --> ω : Finset (Site × Site);  h : ω ∈ (Edges A).powerset;  τ : ↥A → K;  a✝ : τ ∈ univ
  --> ⊢ (∀ i ∈ ω, updateFinset σ A τ i.1 = updateFinset σ A τ i.2) ↔ ∀ x ∈ A, ∀ y ∈ A, Reach (both ω) x y → updateFinset σ A τ x = updateFinset σ A τ y
  rw [mem_powerset] at h
  --> h : ω ⊆ Edges A
  generalize updateFinset σ A τ = σ
  --> ⊢ (∀ i ∈ ω, σ i.1 = σ i.2) ↔ ∀ x ∈ A, ∀ y ∈ A, Reach (both ω) x y → σ x = σ y
  exact ⟨fun k x _ y _ r => r.closed (σ x = σ ·) (by grind) rfl, fun k e l => k _ (by grind) _ (by grind) (.single (by simp [l]))⟩

lemma Past_step (h : v ∈ A) (k : v ∉ U) : Past A (insert v U) a σ =
    ∑ c, (∏ y ∈ A \ U with Adj v y, (1 + kd (σ y) c)) * wt (a v) c * Past A U a (update σ v c) := by
  rw [Past, insert_eq, Ig_union (by simpa), Ig_single]
  --> ⊢ ∑ c, Ig U (fun σ => (∏ e ∈ Edges A with e.1 ∈ {v} ∪ U ∨ e.2 ∈ {v} ∪ U, (1 + kd (σ e.1) (σ e.2))) * ∏ v ∈ {v} ∪ U, wt (a v) (σ v)) (update σ v c) = …
  refine sum_congr rfl fun c _ => Ig_mul _ fun τ e => ?_
  --> c : K;  x✝ : c ∈ univ;  τ : Site → K;  e : ∀ v_1 ∉ U, τ v_1 = update σ v c v_1
  --> ⊢ (∏ e ∈ Edges A with e.1 ∈ {v} ∪ U ∨ e.2 ∈ {v} ∪ U, (1 + kd (τ e.1) (τ e.2))) * ∏ v ∈ {v} ∪ U, wt (a v) (τ v) = … * ((∏ e ∈ Edges A with e.1 ∈ U ∨ e.2 ∈ U, (1 + kd (τ e.1) (τ e.2))) * ∏ v ∈ U, wt (a v) (τ v))
  obtain rfl : τ v = c := by simp [e v k]
  --> ⊢ … = (∏ y ∈ A \ U with Adj v y, (1 + kd (σ y) (τ v))) * wt (a v) (τ v) * …
  rw [mul_mul_mul_comm, prod_union (by simpa), prod_singleton, ← prod_sdiff (s₁ := {e ∈ Edges A | e.1 ∈ U ∨ e.2 ∈ U}) (by grind)]
  --> ⊢ ((∏ x ∈ {e ∈ Edges A | e.1 ∈ {v} ∪ U ∨ e.2 ∈ {v} ∪ U} \ {e ∈ Edges A | e.1 ∈ U ∨ e.2 ∈ U}, (1 + kd (τ x.1) (τ x.2))) * ∏ x ∈ Edges A with x.1 ∈ U ∨ x.2 ∈ U, (1 + kd (τ x.1) (τ x.2))) * (wt (a v) (τ v) * ∏ x ∈ U, wt (a x) (τ x)) = (… * ∏ e ∈ Edges A with e.1 ∈ U ∨ e.2 ∈ U, (1 + kd (τ e.1) (τ e.2))) * (wt (a v) (τ v) * ∏ v ∈ U, wt (a v) (τ v))
  congr 2
  --> ⊢ ∏ x ∈ …, (1 + kd (τ x.1) (τ x.2)) = ∏ y ∈ A \ U with Adj v y, (1 + kd (σ y) (τ v))
  have := @Up.asymm
  --> this : ∀ {x y : Site}, Up x y → ¬Up y x
  refine prod_bij' (fun e _ => if e.1 = v then e.2 else e.1) (fun y _ => if Up v y then (v, y) else (y, v)) ?_ ?_ ?_ ?_ ?_ <;>
    simp [adj_up, kd] <;> grind

end
end CS

end

section -- N.Alg


open Finset
namespace CS
noncomputable section
section
open Polynomial
def fq : ℤ[X] := X ^ 5 - (1 + X + X ^ 2 + X ^ 3 + X ^ 4)
lemma fq_monic : fq.Monic := by unfold fq; /-> ⊢ (X ^ 5 - (1 + X + X ^ 2 + X ^ 3 + X ^ 4)).Monic -/ monicity!
lemma fq_deg : fq.natDegree = 5 := by unfold fq; /-> ⊢ (X ^ 5 - (1 + X + X ^ 2 + X ^ 3 + X ^ 4)).natDegree = 5 -/ compute_degree!
lemma fq_mat : ∀ n ∈ Ioc 0 2, ∀ M : Matrix (Fin n) (Fin n) (ZMod 5), M ^ 5 - (1 + M + M ^ 2 + M ^ 3 + M ^ 4) ≠ 0 := by decide +kernel
lemma fq_irr : Irreducible fq := by
  have : Fact (Nat.Prime 5) := ⟨by norm_num⟩
  have d := (fq_monic.natDegree_map (algebraMap ℤ (ZMod 5))).trans fq_deg
  --> d : (Polynomial.map (algebraMap ℤ (ZMod 5)) fq).natDegree = 5
  refine fq_monic.irreducible_of_irreducible_map (algebraMap ℤ (ZMod 5)) _ ?_
  --> ⊢ Irreducible (Polynomial.map (algebraMap ℤ (ZMod 5)) fq)
  rw [(fq_monic.map _).irreducible_iff_lt_natDegree_lt fun h => by rw [h] at d; simp at d, d]
  --> ⊢ ∀ (q : (ZMod 5)[X]), q.Monic → q.natDegree ∈ Ioc 0 (5 / 2) → ¬q ∣ Polynomial.map (algebraMap ℤ (ZMod 5)) fq
  intro q m l v
  --> q : (ZMod 5)[X];  m : q.Monic;  l : q.natDegree ∈ Ioc 0 (5 / 2)
  --> v : q ∣ Polynomial.map (algebraMap ℤ (ZMod 5)) fq  ⊢ False
  have : ∀ n ∈ Ioc 0 2, ∀ M : Matrix (Fin n) (Fin n) (ZMod 5), M ^ 5 - (1 + M + M ^ 2 + M ^ 3 + M ^ 4) ≠ 0 := fq_mat
  refine this (AdjoinRoot.powerBasis' m).dim l (Algebra.leftMulMatrix (AdjoinRoot.powerBasis' m).basis (.root q)) ?_
  --> ⊢ (Algebra.leftMulMatrix (AdjoinRoot.powerBasis' m).basis) (AdjoinRoot.root q) ^ 5 - (1 + (Algebra.leftMulMatrix (AdjoinRoot.powerBasis' m).basis) (AdjoinRoot.root q) + (Algebra.leftMulMatrix (AdjoinRoot.powerBasis' m).basis) (AdjoinRoot.root q) ^ 2 + (Algebra.leftMulMatrix (AdjoinRoot.powerBasis' m).basis) (AdjoinRoot.root q) ^ 3 + (Algebra.leftMulMatrix (AdjoinRoot.powerBasis' m).basis) (AdjoinRoot.root q) ^ 4) = 0
  simpa [fq] using congrArg (Algebra.leftMulMatrix (AdjoinRoot.powerBasis' m).basis) (AdjoinRoot.mk_eq_zero.2 v)

lemma few_primes (α : ℤ[X]) (hα : ∀ z : ℂ, ‖z‖ ≤ 2 → ‖aeval z α‖ ≤ 2 ^ 1500) (h : ¬fq ∣ α) : ∃ s : Finset ℕ, #s ≤ 210 ∧
    ∀ p, p.Prime → 2 ^ 36 < p → ∀ t : ZMod p, aeval t fq = 0 → aeval t α = 0 → p ∈ s := by
  have n : resultant fq α ≠ 0 := fun e => resultant_ne_zero _ (α.map (algebraMap ℤ ℚ))
    ((fq_monic.irreducible_iff_irreducible_map_fraction_map.1 fq_irr).coprime_iff_not_dvd.2
      (by rwa [map_dvd_map _ (RingHom.injective_int _) fq_monic])) (by simpa [natDegree_map_eq_of_injective (Int.castRingHom ℚ).injective_int])
  have b : ‖algebraMap ℤ ℂ (resultant fq α)‖ ≤ (2 ^ 1500) ^ 5 := by
    rw [← resultant_map_map, ← fq_deg, ← fq_monic.natDegree_map (algebraMap ℤ ℂ), resultant_eq_prod_eval _ _ _ natDegree_map_le (IsAlgClosed.splits _),
      (fq_monic.map _).leadingCoeff, one_pow, one_mul, ← normHom_apply, map_multiset_prod, Multiset.map_map, (IsAlgClosed.splits _).natDegree_eq_card_roots]
    --> ⊢ (Multiset.map (⇑normHom ∘ fun x => eval x (Polynomial.map (algebraMap ℤ ℂ) α)) (Polynomial.map (algebraMap ℤ ℂ) fq).roots).prod ≤ (2 ^ 1500) ^ (Polynomial.map (algebraMap ℤ ℂ) fq).roots.card
    refine (Multiset.prod_map_le_prod_map₀ _ (fun _ => 2 ^ 1500) (by simp) fun z m => ?_).trans (by simp)
    --> z : ℂ;  m : z ∈ (Polynomial.map (algebraMap ℤ ℂ) fq).roots
    --> ⊢ (⇑normHom ∘ fun x => eval x (Polynomial.map (algebraMap ℤ ℂ) α)) z ≤ 2 ^ 1500
    rw [Function.comp, eval_map_algebraMap]
    --> ⊢ normHom ((aeval z) α) ≤ 2 ^ 1500
    refine hα z (not_lt.1 fun l => ?_)
    --> l : 2 < ‖z‖  ⊢ False
    replace m := (mem_roots'.1 m).2
    --> m : (Polynomial.map (algebraMap ℤ ℂ) fq).IsRoot z
    simp [fq, sub_eq_zero] at m
    --> m : z ^ 5 = 1 + z + z ^ 2 + z ^ 3 + z ^ 4
    replace m := (congrArg norm m).le
    --> m : ‖z ^ 5‖ ≤ ‖1 + z + z ^ 2 + z ^ 3 + z ^ 4‖
    grw [norm_add_le, norm_add_le, norm_add_le, norm_add_le] at m
    --> m : ‖z ^ 5‖ ≤ ‖1‖ + ‖z‖ + ‖z ^ 2‖ + ‖z ^ 3‖ + ‖z ^ 4‖
    simp at m
    --> m : ‖z‖ ^ 5 ≤ 1 + ‖z‖ + ‖z‖ ^ 2 + ‖z‖ ^ 3 + ‖z‖ ^ 4
    have : 0 ≤ (‖z‖ - 2) * (1 + ‖z‖ + ‖z‖ ^ 2 + ‖z‖ ^ 3 + ‖z‖ ^ 4) := mul_nonneg (by linarith) (by positivity)
    linarith
  refine ⟨{p ∈ (resultant fq α).natAbs.primeFactors | 2 ^ 36 < p}, ?_, fun p a l t e f => ?_⟩
  --> ⊢ #({p ∈ (fq.resultant α).natAbs.primeFactors | 2 ^ 36 < p}) ≤ 210
  · rw [← Nat.pow_le_pow_iff_right (a := 2 ^ 36) (by simp)]
    --> ⊢ (2 ^ 36) ^ #({p ∈ (fq.resultant α).natAbs.primeFactors | 2 ^ 36 < p}) ≤ (2 ^ 36) ^ 210
    grw [pow_card_le_prod _ (fun p => p) _ fun _ m => (mem_filter.1 m).2.le,
      Nat.le_of_dvd (Int.natAbs_pos.2 n) ((prod_dvd_prod_of_subset _ _ _ (filter_subset ..)).trans (Nat.prod_primeFactors_dvd _))]
    --> ⊢ (fq.resultant α).natAbs ≤ (2 ^ 36) ^ 210
    refine le_trans (b := (2 ^ 1500) ^ 5) ((Nat.cast_le (α := ℝ)).1 (by simpa using b)) (by decide +kernel)
  --> p : ℕ;  a : Nat.Prime p;  l : 2 ^ 36 < p;  t : ZMod p;  e : (aeval t) fq = 0;  f : (aeval t) α = 0
  --> ⊢ p ∈ {p ∈ (fq.resultant α).natAbs.primeFactors | 2 ^ 36 < p}
  obtain ⟨u, v, -, -, r⟩ := exists_mul_add_mul_eq_C_resultant fq α le_rfl le_rfl (by simp [fq_deg])
  --> u v : ℤ[X];  r : fq * u + α * v = C (fq.resultant α)
  refine mem_filter.2 ⟨a.mem_primeFactors ?_ (by simpa), l⟩
  --> ⊢ p ∣ (fq.resultant α).natAbs
  simpa [e, f, ZMod.intCast_zmod_eq_zero_iff_dvd, Int.natCast_dvd] using congrArg (aeval t) r.symm
end

variable {K : Type} [CommRing K] {A I : Finset Site} {v : Site} {θ δ x y : ℝ}
def out (A : Finset Site) (v : Site) : ℕ := #(nb v \ A)
def PI (A I : Finset Site) (x : K) : K := PZ A (fun v => if v ∈ I then 0 else x ^ out A v) 1
def GX (A : Finset Site) (v : Site) (c : K) (P : Finset Site → K) : K :=
  c * (∑ y ∈ A with Adj v y, (28 * P {y} - P {v}) - 1617 * P {v}) - 27 * out A v * P ∅
lemma GX_mul {c s : K} {P} : GX A v c P * s = GX A v c (P · * s) := by simp only [GX, ← mul_assoc, ← sub_mul, ← sum_mul]
lemma GX_le {K : Type} [RCLike K] {c : K} {P} (h : ‖c‖ ≤ 65) (k : ∀ I, ‖P I‖ ≤ δ) : ‖GX A v c P‖ ≤ 2 ^ 17 * δ := by
  have := (norm_nonneg _).trans (k ∅); have d := @deg_add v A
  --> this : 0 ≤ δ;  d : deg A v + #(nb v \ A) = 6
  grw [GX, norm_sub_le, norm_mul, h, norm_sub_le, norm_sum_le_of_le _ (n := fun _ => 28 * δ + δ) fun y _ => by grw [norm_sub_le, norm_mul, k, k] <;> simp]
  --> ⊢ 65 * (∑ b ∈ A with Adj v b, (28 * δ + δ) + ‖1617 * P {v}‖) + ‖27 * ↑(out A v) * P ∅‖ ≤ 2 ^ 17 * δ
  simp [← deg.eq_1]; grw [k, k, out, le_of_add_le_right d.le, le_of_add_le_left d.le]; push_cast; /-> ⊢ 65 * (6 * (28 * δ) + 6 * δ + 1617 * δ) + 27 * 6 * δ ≤ 2 ^ 17 * δ -/ linarith
def TV (A : Finset Site) (h : ℕ) (x : K) : K := if h = 0 then PI A ∅ x else ∑ v ∈ A, GX A v (x ^ 6 - 1) (PI A · x) ^ h
lemma aeval_TV (x : K) (h) : Polynomial.aeval (R := ℤ) x (TV A h .X) = TV A h x := by
  simp [TV, GX, map_ofNat, PI, PZ, CP, apply_ite (Polynomial.aeval x)]

lemma PI_le {z : ℂ} (h : ‖z‖ ≤ 2) : ‖PI A I z‖ ≤ 2 ^ (#A + ∑ v ∈ A, out A v + #(Edges A)) := by
  refine (norm_sum_le_of_le _ (n := fun _ => 2 ^ #A * ∏ v ∈ A, 2 ^ out A v) fun ω m => ?_).trans (by simp [pow_add, prod_pow_eq_pow_sum, mul_comm])
  --> ω : Finset (Site × Site);  m : ω ∈ (Edges A).powerset
  --> ⊢ ‖CP A (both ω) fun C => ∏ v ∈ C, (fun v => if v ∈ I then 0 else z ^ out A v) v - ∏ v ∈ C, 1 v‖ ≤ 2 ^ #A * ∏ v ∈ A, 2 ^ out A v
  clear m; generalize out A = o
  --> o : Site → ℕ
  --> ⊢ ‖CP A (both ω) fun C => ∏ v ∈ C, (fun v => if v ∈ I then 0 else z ^ o v) v - ∏ v ∈ C, 1 v‖ ≤ 2 ^ #A * ∏ v ∈ A, 2 ^ o v
  induction A using (tc_both ω).induct with
  --> ⊢ ‖CP ∅ (both ω) …‖ ≤ 2 ^ #∅ * ∏ v ∈ ∅, 2 ^ o v
  | empty => simp
  | step C B n c s ih =>
    --> C B : Finset Site;  n : C.Nonempty;  c : SC C (both ω);  s : Sep (both ω) C B
    --> ih : ‖CP B (both ω) fun C => ∏ v ∈ C, (fun v => if v ∈ I then 0 else z ^ o v) v - ∏ v ∈ C, 1 v‖ ≤ 2 ^ #B * ∏ v ∈ B, 2 ^ o v
    --> ⊢ ‖CP (C ∪ B) (both ω) …‖ ≤ 2 ^ #(C ∪ B) * ∏ v ∈ C ∪ B, 2 ^ o v
    grw [CP_union (tc_both ω) s, CP_conn n c, norm_mul, ih, prod_union s.disj, card_union_of_disjoint s.disj, pow_add, mul_mul_mul_comm]
    --> ⊢ ‖…‖ * (2 ^ #B * ∏ v ∈ B, 2 ^ o v) ≤ (2 ^ #C * ∏ x ∈ C, 2 ^ o x) * (2 ^ #B * ∏ x ∈ B, 2 ^ o x)
    gcongr
    --> ⊢ ‖∏ v ∈ C, (fun v => if v ∈ I then 0 else z ^ o v) v - ∏ v ∈ C, 1 v‖ ≤ 2 ^ #C * ∏ x ∈ C, 2 ^ o x
    grw [← (show 1 ≤ #C from n.card_pos), norm_sub_le, pow_one, two_mul, norm_prod, norm_prod]
    --> ⊢ ∏ b ∈ C, ‖if b ∈ I then 0 else z ^ o b‖ + ∏ b ∈ C, ‖1 b‖ ≤ ∏ x ∈ C, 2 ^ o x + ∏ x ∈ C, 2 ^ o x
    gcongr; split_ifs <;> simp; gcongr; simp [one_le_pow₀]; /-> ⊢ 1 ≤ 2 -/ simp

lemma TV_le {z : ℂ} (l : ‖z‖ ≤ 2) (k : #A + ∑ v ∈ A, out A v + #(Edges A) ≤ 700) {h} (m : h ≤ 2) : ‖TV A h z‖ ≤ 700 * (2 ^ 17 * 2 ^ 700) ^ 2 := by
  have this I : ‖PI A I z‖ ≤ 2 ^ 700 := (PI_le l).trans (pow_le_pow_right₀ (by simp) k)
  have o : (1 : ℝ) ≤ 2 ^ 700 := one_le_pow₀ (by simp)
  generalize (2 : ℝ) ^ 700 = B at *
  --> B : ℝ;  this : ∀ (I : Finset Site), ‖PI A I z‖ ≤ B;  o : 1 ≤ B  ⊢ ‖TV A h z‖ ≤ 700 * (2 ^ 17 * B) ^ 2
  unfold TV; split_ifs
  --> h✝ : h = 0  ⊢ ‖PI A ∅ z‖ ≤ 700 * (2 ^ 17 * B) ^ 2
  · nlinarith [this ∅]
  --> h✝ : ¬h = 0  ⊢ ‖∑ v ∈ A, (GX A v (z ^ 6 - 1) fun x => PI A x z) ^ h‖ ≤ 700 * (2 ^ 17 * B) ^ 2
  grw [norm_sum_le_of_le _ (n := fun _ => (2 ^ 17 * B) ^ h) fun v _ => by grw [norm_pow, GX_le (by grw [norm_sub_le, norm_pow, l]; norm_num) this], sum_const, nsmul_eq_mul]
  --> ⊢ ↑(#A) * (2 ^ 17 * B) ^ h ≤ 700 * (2 ^ 17 * B) ^ 2
  gcongr; norm_cast; omega; /-> ⊢ 1 ≤ 2 ^ 17 * B -/ all_goals linarith

lemma PI_scale (h : θ ≠ 0) : θ ^ (∑ v ∈ A, out A v) * PI A I θ⁻¹ = PZ A (fun v => ind (v ∉ I)) (θ ^ out A ·) := by
  rw [PI, PZ, PZ, mul_sum]; congr; ext ω
  --> ω : Finset (Site × Site)
  --> ⊢ ((θ ^ ∑ v ∈ A, out A v) * CP A (both ω) fun C => (∏ v ∈ C, if v ∈ I then 0 else θ⁻¹ ^ out A v) - ∏ v ∈ C, 1 v) = CP A (both ω) fun C => ∏ v ∈ C, ind (v ∉ I) - ∏ v ∈ C, θ ^ out A v
  generalize out A = o
  --> o : Site → ℕ
  --> ⊢ ((θ ^ ∑ v ∈ A, o v) * CP A (both ω) fun C => (∏ v ∈ C, if v ∈ I then 0 else θ⁻¹ ^ o v) - ∏ v ∈ C, 1 v) = CP A (both ω) fun C => ∏ v ∈ C, ind (v ∉ I) - ∏ v ∈ C, θ ^ o v
  induction A using (tc_both ω).induct with
  --> ⊢ ((θ ^ ∑ v ∈ ∅, o v) * CP ∅ (both ω) …) = CP ∅ (both ω) …
  | empty => simp
  | step C B n c s ih =>
    --> C B : Finset Site;  n : C.Nonempty;  c : SC C (both ω);  s : Sep (both ω) C B
    --> ih : ((θ ^ ∑ v ∈ B, o v) * CP B (both ω) fun C => (∏ v ∈ C, if v ∈ I then 0 else θ⁻¹ ^ o v) - ∏ v ∈ C, 1 v) = CP B (both ω) fun C => ∏ v ∈ C, ind (v ∉ I) - ∏ v ∈ C, θ ^ o v
    --> ⊢ ((θ ^ ∑ v ∈ C ∪ B, o v) * CP (C ∪ B) (both ω) …) = CP (C ∪ B) (both ω) …
    simp only [CP_union (tc_both ω) s, CP_conn n c]
    --> ⊢ (θ ^ ∑ v ∈ C ∪ B, o v) * ((… - ∏ v ∈ C, 1 v) * CP B (both ω) fun C => (∏ v ∈ C, if v ∈ I then 0 else θ⁻¹ ^ o v) - ∏ v ∈ C, 1 v) = (∏ v ∈ C, ind (v ∉ I) - ∏ v ∈ C, θ ^ o v) * CP B (both ω) …
    rw [sum_union s.disj, pow_add, mul_mul_mul_comm, ih]; congr 1
    --> ⊢ (θ ^ ∑ x ∈ C, o x) * … = …
    simp [mul_sub, ← prod_pow_eq_pow_sum, ← prod_mul_distrib, h, ind_eq]

def Cl (δ x y : ℝ) : Prop := |x| ≤ 1 ∧ |y| ≤ 1 ∧ |x - y| ≤ δ
lemma Cl.mono {ε} (h : Cl δ x y) (k : δ ≤ ε) : Cl ε x y := ⟨h.1, h.2.1, h.2.2.trans k⟩
lemma Cl.mul {ε a b} (h : Cl δ x y) (k : Cl ε a b) : Cl (ε + δ) (x * a) (y * b) := by
  grw [Cl, show x * a - y * b = x * (a - b) + (x - y) * b by ring, abs_add_le]
  --> ⊢ |x * a| ≤ 1 ∧ |y * b| ≤ 1 ∧ |x * (a - b)| + |(x - y) * b| ≤ ε + δ
  simp only [abs_mul]; grw [h.1, h.2.1, h.2.2, k.1, k.2.1, k.2.2]; /-> ⊢ 1 * 1 ≤ 1 ∧ 1 * 1 ≤ 1 ∧ 1 * ε + δ * 1 ≤ ε + δ -/ simp
  --> a✝¹ a✝ : 1 * 1 ≤ 1  ⊢ 0 ≤ δ
  exact (abs_nonneg _).trans h.2.2
lemma Cl.prod {ι : Type} {s : Finset ι} {f g : ι → ℝ} (h : ∀ i ∈ s, Cl δ (f i) (g i)) : Cl (#s * δ) (∏ i ∈ s, f i) (∏ i ∈ s, g i) := by
  induction s using cons_induction with
  --> h : ∀ i ∈ ∅, Cl δ (f i) (g i)  ⊢ Cl (↑(#∅) * δ) (∏ i ∈ ∅, f i) (∏ i ∈ ∅, g i)
  | empty => simp [Cl]
  --> i : ι;  n : i ∉ s;  ih : (∀ i ∈ s, Cl δ (f i) (g i)) → Cl (↑(#s) * δ) (∏ i ∈ s, f i) (∏ i ∈ s, g i)
  --> h : ∀ i_1 ∈ cons i s n, Cl δ (f i_1) (g i_1)
  --> ⊢ Cl (↑(#(cons i s n)) * δ) (∏ i ∈ cons i s n, f i) (∏ i ∈ cons i s n, g i)
  | cons i s n ih => simp [add_mul] at h ⊢; /-> h : Cl δ (f i) (g i) ∧ ∀ a ∈ s, Cl δ (f a) (g a)  ⊢ Cl (↑(#s) * δ + δ) (f i * ∏ i ∈ s, f i) (g i * ∏ i ∈ s, g i) -/ exact h.1.mul (ih h.2)
lemma Cl.pow (h : Cl δ x y) (n : ℕ) : Cl (n * δ) (x ^ n) (y ^ n) := by simpa using prod (s := range n) fun _ _ => h

lemma exists_root : ∃ θ ∈ Set.Icc th (th + 1e-45), θ + θ ^ 2 + θ ^ 3 + θ ^ 4 + θ ^ 5 = 1 :=
  intermediate_value_Icc (by norm_num) (by fun_prop) (by norm_num [th_def])

lemma YY_near (h : θ ∈ Set.Icc th (th + 1e-45)) (k : #A ≤ 700) (I) :
    Cl 1e-37 (PI A I θ⁻¹ * (θ ^ (∑ v ∈ A, out A v) / 2 ^ #(Edges A))) (YY A I ∅ / 2 ^ #(Edges A)) := by
  have p := th_pos.trans_le h.1
  --> p : 0 < θ
  have a v : Cl 1e-43 (θ ^ out A v) (beta A v) := by
    rw [beta_eq, ← one_mul (θ ^ _)]
    --> ⊢ Cl 1e-43 (1 * θ ^ out A v) (gh * th ^ #(nb v \ A))
    refine (Cl.mul (δ := 2e-44) ?_ (.pow (δ := 1e-45) ?_ _)).mono (by grw [out, le_of_add_le_right deg_add.le]; /-> ⊢ ↑6 * 1e-45 + 2e-44 ≤ 1e-43 -/ norm_num)
    --> ⊢ Cl 2e-44 1 gh
    all_goals simp only [Cl, abs_le]; and_intros <;> linarith [h.1, h.2, th_mem.1, th_mem.2, gh_mem.1, gh_mem.2]
  have b (f g : _ → ℝ) (h : ∀ ω, Cl 1e-37 (f ω) (g ω)) :
      Cl 1e-37 ((∑ ω ∈ (Edges A).powerset, f ω) / 2 ^ #(Edges A)) ((∑ ω ∈ (Edges A).powerset, g ω) / 2 ^ #(Edges A)) := by
    rw [Cl, ← sub_div, ← sum_sub_distrib]
    --> ⊢ |(∑ ω ∈ (Edges A).powerset, f ω) / 2 ^ #(Edges A)| ≤ 1 ∧ |(∑ ω ∈ (Edges A).powerset, g ω) / 2 ^ #(Edges A)| ≤ 1 ∧ |(∑ x ∈ (Edges A).powerset, (f x - g x)) / 2 ^ #(Edges A)| ≤ 1e-37
    have {c} {f : _ → ℝ} (h : ∀ ω, |f ω| ≤ c) : |(∑ ω ∈ (Edges A).powerset, f ω) / 2 ^ #(Edges A)| ≤ c := by
      grw [abs_div, abs_sum_le_sum_abs, sum_le_sum fun ω _ => h ω]; /-> ⊢ (∑ i ∈ (Edges A).powerset, c) / |2 ^ #(Edges A)| ≤ c -/ simp
    exact ⟨this (h · |>.1), this (h · |>.2.1), this (h · |>.2.2)⟩
  rw [← mul_div_assoc, mul_comm, PI_scale p.ne']
  --> ⊢ Cl 1e-37 ((PZ A (fun v => ind (v ∉ I)) fun x => θ ^ out A x) / 2 ^ #(Edges A)) (YY A I ∅ / 2 ^ #(Edges A))
  refine b _ _ fun ω => ?_
  --> ω : Finset (Site × Site)
  --> ⊢ Cl 1e-37 (CP A (both ω) fun C => ∏ v ∈ C, (fun v => ind (v ∉ I)) v - ∏ v ∈ C, (fun x => θ ^ out A x) v) (ind (∀ e ∈ ∅, Reach (both ω) e.1 e.2) * CP A (both ω) fun C => ∏ v ∈ C, ind (v ∉ I) - ∏ v ∈ C, beta A v)
  rw [ind_pos (by simp), one_mul]
  --> ⊢ Cl 1e-37 … (CP A (both ω) …)
  refine (Cl.prod (δ := 1e-40) (forall_mem_image.2 fun x _ => ?_)).mono ?_
  swap; /-> ⊢ ↑(#(image (cl A (both ω)) A)) * 1e-40 ≤ 1e-37 -/ · grw [card_image_le, k]; /-> ⊢ ↑700 * 1e-40 ≤ 1e-37 -/ norm_num
  --> x : Site;  x✝ : x ∈ A
  --> ⊢ Cl 1e-40 (∏ v ∈ cl A (both ω) x, (fun v => ind (v ∉ I)) v - ∏ v ∈ cl A (both ω) x, (fun x => θ ^ out A x) v) (∏ v ∈ cl A (both ω) x, ind (v ∉ I) - ∏ v ∈ cl A (both ω) x, beta A v)
  have c := (Cl.prod (s := cl A (both ω) x) fun v _ => a v).mono (ε := 1e-40) (by grw [cl_sub, k]; /-> ⊢ ↑700 * 1e-43 ≤ 1e-40 -/ norm_num)
  --> c : Cl 1e-40 (∏ i ∈ cl A (both ω) x, θ ^ out A i) (∏ i ∈ cl A (both ω) x, beta A i)
  generalize cl A (both ω) x = C at c
  --> C : Finset Site;  c : Cl 1e-40 (∏ i ∈ C, θ ^ out A i) (∏ i ∈ C, beta A i)
  --> ⊢ Cl 1e-40 (∏ v ∈ C, (fun v => ind (v ∉ I)) v - ∏ v ∈ C, (fun x => θ ^ out A x) v) (∏ v ∈ C, ind (v ∉ I) - ∏ v ∈ C, beta A v)
  have := @pbeta_pos A C; have : 0 ≤ ∏ v ∈ C, θ ^ out A v := by positivity
  have : 0 ≤ ∏ v ∈ C, ind (v ∉ I) := by positivity
  have : ∏ v ∈ C, ind (v ∉ I) ≤ 1 := prod_le_one (by simp [ind_nonneg]) (by simp [ind_le_one])
  simp only [Cl, abs_le] at c ⊢; casesm* _ ∧ _; and_intros <;> linarith

lemma GX_near (h : θ ∈ Set.Icc th (th + 1e-45)) {P Q} (k : ∀ I, Cl 1e-37 (P I) (Q I)) :
    Cl 2e-37 (GX A v (θ⁻¹ ^ 6 - 1) P / 131072) (GX A v (eps⁻¹ - 1) Q / 131072) := by
  have := th_pos; have := this.trans_le h.1
  --> this✝ : 0 < th;  this : 0 < θ
  have a : |θ⁻¹ ^ 6 - eps⁻¹| ≤ 1e-38 := abs_le.2 ⟨by grw [h.2]; norm_num [eps, th_def], by grw [← h.1]; /-> ⊢ th⁻¹ ^ 6 - eps⁻¹ ≤ 1e-38 -/ norm_num [eps, th_def]⟩
  have b : |eps⁻¹ - 1| ≤ 60 := by norm_num [eps, th_def]
  generalize θ⁻¹ ^ 6 = c, eps⁻¹ = d at *
  --> c d : ℝ;  a : |c - d| ≤ 1e-38;  b : |d - 1| ≤ 60
  --> ⊢ Cl 2e-37 (GX A v (c - 1) P / 131072) (GX A v (d - 1) Q / 131072)
  have g {δ c P} := @GX_le A v δ ℝ _ c P
  --> g : ∀ {δ c : ℝ} {P : Finset Site → ℝ}, ‖c‖ ≤ 65 → (∀ (I : Finset Site), ‖P I‖ ≤ δ) → ‖GX A v c P‖ ≤ 2 ^ 17 * δ
  simp only [Real.norm_eq_abs] at g
  --> g : ∀ {δ c : ℝ} {P : Finset Site → ℝ}, |c| ≤ 65 → (∀ (I : Finset Site), |P I| ≤ δ) → |GX A v c P| ≤ 2 ^ 17 * δ
  have l : |c - 1| ≤ 65 := by linarith [abs_sub_le c d 1]
  rw [Cl, ← sub_div, show GX A v (c - 1) P - GX A v (d - 1) Q = GX A v (c - 1) (fun I => P I - Q I) + (c - d) * (GX A v 1 Q - GX A v 0 Q) by
    simp [GX, ← mul_sum]; ring]
  --> ⊢ |GX A v (c - 1) P / 131072| ≤ 1 ∧ |GX A v (d - 1) Q / 131072| ≤ 1 ∧ |((GX A v (c - 1) fun I => P I - Q I) + (c - d) * (GX A v 1 Q - GX A v 0 Q)) / 131072| ≤ 2e-37
  simp only [abs_div]
  --> ⊢ |GX A v (c - 1) P| / |131072| ≤ 1 ∧ |GX A v (d - 1) Q| / |131072| ≤ 1 ∧ |(GX A v (c - 1) fun I => P I - Q I) + (c - d) * (GX A v 1 Q - GX A v 0 Q)| / |131072| ≤ 2e-37
  have q {c} l := @g 1 c Q l (k · |>.2.1)
  --> q : ∀ {c : ℝ}, |c| ≤ 65 → |GX A v c Q| ≤ 2 ^ 17 * 1
  grw [abs_add_le, abs_mul, a, abs_sub, g l (k · |>.1), g l (k · |>.2.2), q (by linarith), q (by simp), q (by simp)]; /-> ⊢ 2 ^ 17 * 1 / |131072| ≤ 1 ∧ 2 ^ 17 * 1 / |131072| ≤ 1 ∧ (2 ^ 17 * 1e-37 + 1e-38 * (2 ^ 17 * 1 + 2 ^ 17 * 1)) / |131072| ≤ 2e-37 -/ norm_num

lemma GX_gm (h : v ∈ A) (s : ℝ) : GX A v (eps⁻¹ - 1) (YY A · ∅ / s) / 131072 = (gm v A + 1455 / 131072) * (YY A ∅ ∅ / s) := by
  have := @YY_pos A; have := eps_pos; have := eps1_pos
  --> this✝¹ : 0 < YY A ∅ ∅;  this✝ : 0 < eps;  this : 0 < 1 - eps
  have e y (m : y ∈ A) : YY A {y} ∅ = -YY A ∅ ∅ * (mg y A + eps / (1 - eps)) := by rw [mg, ind_pos m]; /-> ⊢ YY A {y} ∅ = -YY A ∅ ∅ * (1 * (-YY A {y} ∅ / YY A ∅ ∅ - eps / (1 - eps)) + eps / (1 - eps)) -/ field
  have d : (out A v : ℝ) = 6 - deg A v := eq_sub_of_add_eq' (mod_cast deg_add)
  rw [GX, sum_congr rfl fun y m => by rw [e y (mem_filter.1 m).1]]
  --> ⊢ ((eps⁻¹ - 1) * (∑ y ∈ A with Adj v y, (28 * (-YY A ∅ ∅ * (mg y A + eps / (1 - eps)) / s) - YY A {v} ∅ / s) - 1617 * (YY A {v} ∅ / s)) - 27 * ↑(out A v) * (YY A ∅ ∅ / s)) / 131072 = …
  simp only [gm, e, h, ind_true, one_mul, sum_ind, show {y ∈ nb v | y ∈ A} = {y ∈ A | Adj v y} by grind, d, deg,
    sum_sub_distrib, sum_const, nsmul_eq_mul, ← mul_sum, ← sum_div, sum_add_distrib]
  simp only [div_eq_mul_inv _ s]; generalize s⁻¹ = s; field

lemma div_near {a b M : ℝ} (h : 0.1 < x) (k : |x - y| ≤ 1e-33) (p : |a| ≤ M) (q : |a - b| ≤ δ) :
    |a / x| ≤ M / 0.1 ∧ |a / x - b / y| ≤ (δ + M / 0.1 * 1e-33) / 0.099 := by
  have l : 0.099 ≤ y := by linarith [le_of_abs_le k]
  have := (abs_nonneg _).trans p; have := (abs_nonneg _).trans q
  --> this✝ : 0 ≤ M;  this : 0 ≤ δ
  have r : |a / x| ≤ M / 0.1 := by grw [abs_div, p, ← h.le.trans (le_abs_self _)]
  refine ⟨r, ?_⟩
  --> ⊢ |a / x - b / y| ≤ (δ + M / 0.1 * 1e-33) / 99e-3
  grw [show a / x - b / y = (a - b - a / x * (x - y)) / y by field, abs_div, abs_sub, abs_mul, r, k, q, ← l.trans (le_abs_self _)]

end
end CS

end

section -- N.Mach


open Finset Numerics Function
namespace CS
noncomputable section
variable {K : Type} [CommRing K] [Fintype K] [DecidableEq K] {σ a : Site → K} {τ D E w : ℕ → K} {i j k s u x : ℕ}

def Pat (k : ℕ) (τ : ℕ → K) (x : ℕ) : Prop :=
  x < BN k ∧ ∃ g : ℕ → K, (∀ a < 16, ∀ b < 16, g a = g b ↔ a = b) ∧ g 0 = 0 ∧ ∀ a < k, τ a = g (Dg 16 (Cd k x) a)
lemma Pat.congr (h : Pat k τ x) (e : ∀ a < k, w a = τ a) : Pat k w x := by simpa +contextual only [Pat, e] using h

lemma RK_spec {w v r c} (h : RK w v k j r c = 1) :
    ∀ a < k, Dg 16 v a = Cy r c (if a + 1 = j then c else if j = 0 ∨ a < j then Dg 16 w a else Dg 16 w (a - 1)) := by
  induction k generalizing w v j with
  --> h : RK w v 0 j r c = 1
  --> ⊢ ∀ a < 0, Dg 16 v a = Cy r c (if a + 1 = j then c else if j = 0 ∨ a < j then Dg 16 w a else Dg 16 w (a - 1))
  | zero => simp
  | succ k ih =>
    --> ih : ∀ {j w v : ℕ}, RK w v k j r c = 1 → ∀ a < k, Dg 16 v a = Cy r c (if a + 1 = j then c else if j = 0 ∨ a < j then Dg 16 w a else Dg 16 w (a - 1))
    --> h : RK w v (k + 1) j r c = 1  ⊢ ∀ a < k + 1, …
    rw [RK, if_neg (by simp), ite_eq_iff] at h; simp at h
    --> h : v % 16 = Cy r c (if j = 1 then c else w % 16) ∧ RK (if j = 1 then w else w / 16) (v / 16) k (j - 1) r c = 1
    rintro (_ | a) l
    --> l : 0 < k + 1
    --> ⊢ Dg 16 v 0 = Cy r c (if 0 + 1 = j then c else if j = 0 ∨ 0 < j then Dg 16 w 0 else Dg 16 w (0 - 1))
    · simp [h.1]; /-> ⊢ Cy r c (if j = 1 then c else w % 16) = Cy r c (if 1 = j then c else w % 16) -/ grind
    --> a : ℕ;  l : a + 1 < k + 1
    --> ⊢ Dg 16 v (a + 1) = Cy r c (if a + 1 + 1 = j then c else if j = 0 ∨ a + 1 < j then Dg 16 w (a + 1) else Dg 16 w (a + 1 - 1))
    rw [Dg_succ, ih h.2 a (by omega)]; congr 1; clear ih h
    --> ⊢ (if a + 1 = j - 1 then c else if j - 1 = 0 ∨ a < j - 1 then Dg 16 (if j = 1 then w else w / 16) a else Dg 16 (if j = 1 then w else w / 16) (a - 1)) = if a + 1 + 1 = j then c else …
    rcases a with _ | a <;> simp [Dg_succ] <;> grind

lemma rot_spec (h : Facts) (hk : k ≤ MW) (hj : j < max k 1) (hx : x < BN k) : let t := RT (RO k + j * BN k + x); let m := t % 33554432
    m < BN k ∧ t / 33554432 % 8388608 = PA k m ∧ t / 281474976710656 = MQ (OF k + x) ∧ ∀ τ : ℕ → K, Pat k (τ ∘ Rp j) x → Pat k τ m := by
  obtain ⟨a, b, c, d⟩ := one_ne_zero.ite_eq_left_iff.1 (h.rots k (by omega) j hj x hx)
  --> a : RT (RO k + j * BN k + x) % 33554432 < BN k
  --> b : RT (RO k + j * BN k + x) / 33554432 % 8388608 = PA k (RT (RO k + j * BN k + x) % 33554432)
  --> c : RT (RO k + j * BN k + x) / 281474976710656 = MQ (OF k + x)
  --> d : RK (CD (OF k + x) / 16) (CD (OF k + RT (RO k + j * BN k + x) % 33554432)) k (j + 1) (min (max (Dg 16 (CD (OF k + RT (RO k + j * BN k + x) % 33554432)) j) 1) (CD (OF k + x) % 16)) (CD (OF k + x) % 16) = 1
  refine ⟨a, b, c, fun τ ⟨_, g, p, q, e⟩ => ⟨a, ?_⟩⟩
  --> τ : ℕ → K;  x✝ : Pat k (τ ∘ Rp j) x;  g : ℕ → K;  p : ∀ a < 16, ∀ b < 16, g a = g b ↔ a = b
  --> q : g 0 = 0;  e : ∀ a < k, (τ ∘ Rp j) a = g (Dg 16 (Cd k x) a)
  --> ⊢ ∃ g, (∀ a < 16, ∀ b < 16, g a = g b ↔ a = b) ∧ g 0 = 0 ∧ ∀ a < k, τ a = g (Dg 16 (Cd k (RT (RO k + j * BN k + x) % 33554432)) a)
  replace d := RK_spec d
  --> d : ∀ a < k, Dg 16 … a = Cy … (CD (OF k + x) % 16) (if a + 1 = j + 1 then CD (OF k + x) % 16 else if j + 1 = 0 ∨ a < j + 1 then Dg 16 (CD (OF k + x) / 16) a else Dg 16 (CD (OF k + x) / 16) (a - 1))
  unfold Cd at *
  --> e : ∀ a < k, (τ ∘ Rp j) a = g (Dg 16 (CD (OF k + x)) a)
  --> ⊢ ∃ g, … ∧ g 0 = 0 ∧ ∀ a < k, τ a = g (Dg 16 (CD (OF k + RT (RO k + j * BN k + x) % 33554432)) a)
  clear a b c
  generalize CD (OF k + x) = w at *
  --> w : ℕ;  e : ∀ a < k, (τ ∘ Rp j) a = g (Dg 16 w a)
  --> d : ∀ a < k, … = Cy (min … (w % 16)) (w % 16) (if a + 1 = j + 1 then w % 16 else if j + 1 = 0 ∨ a < j + 1 then Dg 16 (w / 16) a else Dg 16 (w / 16) (a - 1))
  generalize hr : min _ (w % 16) = r at d
  --> r : ℕ;  hr : min (max (Dg 16 (CD (OF k + RT (RO k + j * BN k + x) % 33554432)) j) 1) (w % 16) = r
  --> d : ∀ a < k, … = Cy r (w % 16) …
  refine ⟨fun y => g (if y = r then w % 16 else if r < y ∧ y ≤ w % 16 then y - 1 else y), fun a _ b _ => ?_, ?_, fun a l => ?_⟩
  --> a : ℕ;  x✝¹ : a < 16;  b : ℕ;  x✝ : b < 16
  --> ⊢ (fun y => g (if y = r then w % 16 else if r < y ∧ y ≤ w % 16 then y - 1 else y)) a = (fun y => g (if y = r then w % 16 else if r < y ∧ y ≤ w % 16 then y - 1 else y)) b ↔ a = b
  · rw [p] <;> clear d e p <;> grind
  --> ⊢ (fun y => g (if y = r then w % 16 else if r < y ∧ y ≤ w % 16 then y - 1 else y)) 0 = 0
  · rw [← q]; congr; clear d e p; /-> ⊢ (fun y => g (if y = r then w % 16 else if r < y ∧ y ≤ w % 16 then y - 1 else y)) 0 = g 0 -/ grind
  --> a : ℕ;  l : a < k
  --> ⊢ τ a = (fun y => g (if y = r then w % 16 else if r < y ∧ y ≤ w % 16 then y - 1 else y)) …
  have := e (if a = j then 0 else if a < j then a + 1 else a - 1 + 1) (by split_ifs <;> omega)
  --> this : (τ ∘ Rp j) (if a = j then 0 else if a < j then a + 1 else a - 1 + 1) = g (Dg 16 w (if a = j then 0 else if a < j then a + 1 else a - 1 + 1))
  simp only [apply_ite (Dg 16 w), Dg_succ, Dg_zero, comp] at this
  --> this : τ (Rp j …) = g (if a = j then w % 16 else if a < j then Dg 16 (w / 16) a else Dg 16 (w / 16) (a - 1))
  rw [d a l]; clear d e p
  --> ⊢ τ a = … (Cy r (w % 16) (if a + 1 = j + 1 then w % 16 else if j + 1 = 0 ∨ a < j + 1 then Dg 16 (w / 16) a else Dg 16 (w / 16) (a - 1)))
  convert this using 2 <;> clear this <;> grind [Rp, Cy]

lemma Pat.par (r : Pat (k + 1) τ x) (h : Facts) (hk : k < MW) : Pat k (fun a => τ (a + 1)) (PA (k + 1) x) := by
  obtain ⟨a, b, c⟩ := h.pars k hk x r.1
  --> a : PA (k + 1) x < BN k;  b : Cd (k + 1) x % 16 < Nb k (PA (k + 1) x) + 2
  --> c : Fc k (PA (k + 1) x) + Cd (k + 1) x % 16 = x
  have d := ((h.kids.2 k hk _ a).2.2 _ b).2.1
  --> d : Cd (k + 1) (Fc k (PA (k + 1) x) + Cd (k + 1) x % 16) = 16 * Cd k (PA (k + 1) x) + Cd (k + 1) x % 16
  obtain ⟨g, p, q, e⟩ := r.2
  --> g : ℕ → K;  p : ∀ a < 16, ∀ b < 16, g a = g b ↔ a = b;  q : g 0 = 0
  --> e : ∀ a < k + 1, τ a = g (Dg 16 (Cd (k + 1) x) a)
  exact ⟨a, g, p, q, fun a l => (e _ (by omega)).trans (by rw [Dg_succ]; rw [c] at d; congr; /-> d : Cd (k + 1) x = 16 * Cd k (PA (k + 1) x) + Cd (k + 1) x % 16;  a : ℕ;  l : a < k  ⊢ Cd (k + 1) x / 16 = Cd k (PA (k + 1) x) -/ omega)⟩

def Sm (k : ℕ) (D : ℕ → K) (x : ℕ) : K := ∑ c ∈ range (Nb k x + 1), D (Fc k x + c) - (Nb k x + 1) * D (Fc k x + (Nb k x + 1))

lemma Pat.sum (r : Pat k τ x) (h : Facts) (hK : (Fintype.card K : K) = 0) (hk : k < MW) {f : K → K}
    (hD : ∀ c m, Pat (k + 1) (fun a => if a = 0 then c else τ (a - 1)) m → D m = f c) : Sm k D x = ∑ c, f c := by
  obtain ⟨l, g, p, q, e⟩ := r
  --> l : x < BN k;  g : ℕ → K;  p : ∀ a < 16, ∀ b < 16, g a = g b ↔ a = b;  q : g 0 = 0
  --> e : ∀ a < k, τ a = g (Dg 16 (Cd k x) a)
  obtain ⟨l, d, m⟩ := h.kids.2 k hk x l
  --> l : Nb k x < 15;  d : ∀ a < k, Dg 16 (Cd k x) a ≤ Nb k x
  --> m : ∀ c < Nb k x + 2, Fc k x + c < BN (k + 1) ∧ Cd (k + 1) (Fc k x + c) = 16 * Cd k x + c ∧ PA (k + 1) (Fc k x + c) = x
  have key (π : K ≃ K) c (hc : c < Nb k x + 2) (z : ∀ a ≤ Nb k x, π (g a) = g a) : D (Fc k x + c) = f (π (g c)) := by
    refine hD _ _ ⟨(m c hc).1, π ∘ g, by simpa, (z 0 (by simp)).trans q, ?_⟩
    --> ⊢ ∀ a < k + 1, (fun a => if a = 0 then π (g c) else τ (a - 1)) a = (⇑π ∘ g) (Dg 16 (Cd (k + 1) (Fc k x + c)) a)
    have : c < 16 := by omega
    rintro (_ | a) <;> simp +contextual [(m c hc).2.1, Dg_succ, Nat.mul_add_div, Nat.mod_eq_of_lt this, Nat.div_eq_of_lt this, z, d, e]
  have inj : Set.InjOn g (range (Nb k x + 1)) := fun a _ b _ => (p a (by grind) b (by grind)).1
  rw [← sum_add_sum_compl ((range (Nb k x + 1)).image g), sum_image inj, Sm, sum_congr rfl fun c l => key (.refl _) c (by grind) (by simp),
    sum_congr (s₁ := _ᶜ) rfl (g := fun _ => D (Fc k x + (Nb k x + 1))) fun c n => ?_]
  --> ⊢ ∑ c ∈ range (Nb k x + 1), f ((Equiv.refl K) (g c)) - (↑(Nb k x) + 1) * D (Fc k x + (Nb k x + 1)) = ∑ x ∈ range (Nb k x + 1), f (g x) + ∑ x_1 ∈ (image g (range (Nb k x + 1)))ᶜ, D (Fc k x + (Nb k x + 1))
  · rw [sum_const, nsmul_eq_mul, card_compl, Nat.cast_sub (card_le_univ _), hK, card_image_of_injOn inj]; simp; /-> ⊢ ∑ c ∈ range (Nb k x + 1), f (g c) - … = ∑ c ∈ range (Nb k x + 1), f (g c) + (-1 + -↑(Nb k x)) * D (Fc k x + (Nb k x + 1)) -/ ring
  --> c : K;  n : c ∈ (image g (range (Nb k x + 1)))ᶜ  ⊢ f c = D (Fc k x + (Nb k x + 1))
  rw [key (.swap (g (Nb k x + 1)) c) _ (by simp) fun a l => Equiv.swap_apply_of_ne_of_ne ?_ ?_]; /-> ⊢ f c = f ((Equiv.swap (g (Nb k x + 1)) c) (g (Nb k x + 1))) -/ simp
  --> a : ℕ;  l : a ≤ Nb k x  ⊢ g a ≠ g (Nb k x + 1)
  · rw [Ne, p] <;> omega
  --> a : ℕ;  l : a ≤ Nb k x  ⊢ g a ≠ c
  · simp at n; /-> n : ∀ x_1 ≤ Nb k x, ¬g x_1 = c -/ exact n a l

lemma Eqs_spec (w c k) : Eqs w c k < 2 ^ k ∧ ∀ a < k, Dg 2 (Eqs w c k) a = if Dg 16 w a = c then 1 else 0 := by
  suffices Eqs w c k = _ from this ▸ Dg_sum (b := 2) (fun a => if Dg 16 w a = c then 1 else 0) k (by grind)
  --> ⊢ Eqs w c k = ∑ e ∈ range k, PT 2 e * if Dg 16 w e = c then 1 else 0
  induction k generalizing w <;> rw [Eqs] <;> simp [sum_range_succ', Dg_succ, PT, pow_succ', mul_sum, *]

def sit (s : ℕ) : Site := pt (SX s) (SY s) (SZ s)
lemma sit_adj : Dst s u = 1 ↔ Adj (sit s) (sit u) := by simp only [Dst, Dif, adj_iff, sit, pt_val]; /-> ⊢ SX s - SX u + (SX u - SX s) + (SY s - SY u + (SY u - SY s)) + (SZ s - SZ u + (SZ u - SZ s)) = 1 ↔ (↑(SX s) - ↑(SX u)).natAbs + (↑(SY s) - ↑(SY u)).natAbs + (↑(SZ s) - ↑(SZ u)).natAbs = 1 -/ omega
def Act' (i s : ℕ) : Prop := RS i ≤ s ∧ s < RS (i + 1)
def Act'.ok (l : Act' i s) (h : Facts) (hi : i < NZ) := one_ne_zero.ite_eq_left_iff.1 (show StepOK i s = 1 by
  simpa [l.1] using (h.prog i hi).2.2.2.2.2.1 (s - RS i) (by have := l.1; have := l.2; /-> this✝ : RS i ≤ s;  this : s < RS (i + 1)  ⊢ s - RS i < RS (i + 1) - RS i -/ omega))
lemma KK_succ : KK (s + 1) = KK s + SN s - SE s := by rw [KK]; /-> ⊢ (if s + 1 = 0 then 0 else KK (s + 1 - 1) + SN (s + 1 - 1) - SE (s + 1 - 1)) = KK s + SN s - SE s -/ simp

lemma sit_ne (h : Facts) (hi : i < NZ) (l : Act' i s) (e : SE s = 1) (m : s < u ∧ u < RS (i + 1) ∧ SE u = 1) :
    sit u ≠ sit s ∧ (Adj (sit s) (sit u) → ∃ a < KK (s + 1), PF s a = u) := by
  have := ((l.ok h hi).2.2.2.2.2.2.2.resolve_left (by omega)).2.2.2.2.2 (u - (s + 1)) (by omega)
  --> this : SE (s + 1 + (u - (s + 1))) = 0 ∨ 1 < Dst s (s + 1 + (u - (s + 1))) ∨ Dst s (s + 1 + (u - (s + 1))) = 1 ∧ (∏ a ∈ range (KK (s + 1)), if PF s a = s + 1 + (u - (s + 1)) then 0 else 1) = 0
  simp [show s + 1 + (u - (s + 1)) = u by omega, m, prod_eq_zero_iff] at this
  --> this : 1 < Dst s u ∨ Dst s u = 1 ∧ ∃ a < KK (s + 1), PF s a = u
  exact ⟨fun e => by simp [site_ext, sit] at e; simp [Dst, Dif, e] at this, fun a => by simpa [sit_adj.2 a] using this⟩
lemma sit_inj (h : Facts) (hi : i < NZ) : Set.InjOn sit ({s ∈ Ico (RS i) (RS (i + 1)) | SE s = 1} : Finset ℕ) := fun s a u b e => by
  --> ⊢ s = u
  have p s u l e m := (@sit_ne i s u h hi l e m).1
  --> p : ∀ (s u : ℕ), Act' i s → SE s = 1 → s < u ∧ u < RS (i + 1) ∧ SE u = 1 → sit u ≠ sit s
  have := p s u; have := p u s; simp [Act'] at *; clear p; /-> a : (RS i ≤ s ∧ s < RS (i + 1)) ∧ SE s = 1;  b : (RS i ≤ u ∧ u < RS (i + 1)) ∧ SE u = 1;  this✝ : RS i ≤ s → s < RS (i + 1) → SE s = 1 → s < u → u < RS (i + 1) → SE u = 1 → ¬sit u = sit s;  this : RS i ≤ u → u < RS (i + 1) → SE u = 1 → u < s → s < RS (i + 1) → SE s = 1 → ¬sit s = sit u -/ grind

def Done (i s : ℕ) : Finset Site := {s ∈ Ico (RS i) s | SE s = 1}.image sit
lemma sum_Done {M : Type} [AddCommMonoid M] (h : Facts) (hi : i < NZ) (f : Site → M) (g : ℕ → M)
    (e : ∀ s, Act' i (RS i + s) → (SE (RS i + s) = 0 → g s = 0) ∧ (SE (RS i + s) = 1 → g s = f (sit (RS i + s)))) :
    ∑ u ∈ range (RS (i + 1) - RS i), g u = ∑ v ∈ Done i (RS (i + 1)), f v := by
  rw [Done, sum_image (sit_inj h hi), sum_filter, sum_Ico_eq_sum_range]
  --> ⊢ … = ∑ k ∈ range (RS (i + 1) - RS i), if SE (RS i + k) = 1 then f (sit (RS i + k)) else 0
  congr! 1 with u l
  --> u : ℕ;  l : u ∈ range (RS (i + 1) - RS i)
  --> ⊢ g u = if SE (RS i + u) = 1 then f (sit (RS i + u)) else 0
  replace l : Act' i (RS i + u) := by grind [Act']
  have := (l.ok h hi).1; have := e u l; /-> this✝ : SE (RS i + u) ≤ 1;  this : (SE (RS i + u) = 0 → g u = 0) ∧ (SE (RS i + u) = 1 → g u = f (sit (RS i + u))) -/ grind
lemma Done_all (h : Facts) (hi : i < NZ) : Done i (RS (i + 1)) = Reg (RC i) := by
  refine eq_of_subset_of_card_le (image_subset_iff.2 fun s l => ?_) (card_Reg.trans_eq ?_)
  --> s : ℕ;  l : s ∈ {s ∈ Ico (RS i) (RS (i + 1)) | SE s = 1}  ⊢ sit s ∈ Reg (RC i)
  · simp at l; /-> l : (RS i ≤ s ∧ s < RS (i + 1)) ∧ SE s = 1 -/ exact Mem_iff.1 ((Act'.ok l.1 h hi).2.2.2.2.2.2.2.resolve_left (by omega)).2.2.1
  --> ⊢ ∑ x ∈ range (Dm (RC i) 0), ∑ y ∈ range (Dm (RC i) 1), ∑ z ∈ range (Dm (RC i) 2), Mem (RC i) x y z = #(Done i (RS (i + 1)))
  · rw [← (h.prog i hi).2.2.2.2.2.2, card_eq_sum_ones]; /-> ⊢ NV i = ∑ x ∈ Done i (RS (i + 1)), 1 -/ exact sum_Done h hi _ _ (by simp)
lemma OUT_eq (h : Facts) (hi : i < NZ) (l : Act' i s) (e : SE s = 1) : OUT s = #(nb (sit s) \ Reg (RC i)) := by
  rw [OUT, if_neg (by omega), ((l.ok h hi).2.2.2.2.2.2.2.resolve_left (by omega)).2.1, ← @deg_add (sit s) (Reg (RC i)), Deg,
    sum_Done h hi (fun v => if Adj (sit s) v then 1 else 0) _ (by simp +contextual [sit_adj]), Done_all h hi]
  --> ⊢ (deg (Reg (RC i)) (sit s) + #(nb (sit s) \ Reg (RC i)) - ∑ v ∈ Reg (RC i), if Adj (sit s) v then 1 else 0) = #(nb (sit s) \ Reg (RC i))
  simp [deg]

def Wt (w : K) (s x : ℕ) : K := W2 (2048 * MK s + MQ (OF (KK s) + x) / 2) * if MQ (OF (KK s) + x) % 2 = 0 then 1 else w
def lkm (s u : ℕ) (a c : K) : K := if Adj (sit s) (sit u) then 1 + kd a c else 1
lemma Pat.root (r : Pat (k + 1) τ x) : τ 0 = 0 ↔ Cd (k + 1) x % 16 = 0 := by
  obtain ⟨-, g, p, q, e⟩ := r
  --> g : ℕ → K;  p : ∀ a < 16, ∀ b < 16, g a = g b ↔ a = b;  q : g 0 = 0
  --> e : ∀ a < k + 1, τ a = g (Dg 16 (Cd (k + 1) x) a)
  rw [e 0 (by simp), ← q, Dg_zero, p] <;> omega

lemma Pat.wt (r : Pat (KK s) τ x) (hk : KK s ≤ 12) (w : K) : (SE s = 0 → Wt (1 : K) s x = 1) ∧ (SE s = 1 → KK s = k + 1 →
    Wt w s x = (∏ a ∈ range k, lkm s (FR s (a + 1)) (τ (a + 1)) (τ 0)) * wt w (τ 0)) := by
  obtain ⟨a, b⟩ := Eqs_spec (Cd (KK s) x / 16) (Cd (KK s) x % 16) 11
  --> a : Eqs (Cd (KK s) x / 16) (Cd (KK s) x % 16) 11 < 2 ^ 11
  --> b : ∀ a < 11, Dg 2 (Eqs (Cd (KK s) x / 16) (Cd (KK s) x % 16) 11) a = if Dg 16 (Cd (KK s) x / 16) a = Cd (KK s) x % 16 then 1 else 0
  have c : MQ (OF (KK s) + x) / 2 = Eqs (Cd (KK s) x / 16) (Cd (KK s) x % 16) 11 ∧ (MQ (OF (KK s) + x) % 2 = 0 ↔ Cd (KK s) x % 16 ≠ 0) := by
    unfold MQ Cd; /-> ⊢ (2 * Eqs (CD (OF (KK s) + x) / 16) (CD (OF (KK s) + x) % 16) 11 + if CD (OF (KK s) + x) % 16 = 0 then 1 else 0) / 2 = Eqs (CD (OF (KK s) + x) / 16) (CD (OF (KK s) + x) % 16) 11 ∧ ((2 * Eqs (CD (OF (KK s) + x) / 16) (CD (OF (KK s) + x) % 16) 11 + if CD (OF (KK s) + x) % 16 = 0 then 1 else 0) % 2 = 0 ↔ CD (OF (KK s) + x) % 16 ≠ 0) -/ split_ifs <;> omega
  simp at a
  --> a : Eqs (Cd (KK s) x / 16) (Cd (KK s) x % 16) 11 < 2048
  simp only [Wt, c, W2, Nat.mul_add_div (pos_of_gt a), Nat.mul_add_mod, Nat.div_eq_of_lt a, Nat.mod_eq_of_lt a, add_zero, MK]
  refine ⟨fun z => by simp [Dg, z], fun z e => ?_⟩
  --> z : SE s = 1;  e : KK s = k + 1
  --> ⊢ (↑(∏ x_1 ∈ range 11, (1 + Dg 2 (SE s * ∑ a ∈ range (KK s - 1), if Dst s (FR s (a + 1)) = 1 then PT 2 a else 0) x_1 * Dg 2 (Eqs (Cd (KK s) x / 16) (Cd (KK s) x % 16) 11) x_1)) * if Cd (KK s) x % 16 ≠ 0 then 1 else w) = …
  rw [e] at r b
  --> r : Pat (k + 1) τ x
  --> b : ∀ a < 11, Dg 2 (Eqs (Cd (k + 1) x / 16) (Cd (k + 1) x % 16) 11) a = if Dg 16 (Cd (k + 1) x / 16) a = Cd (k + 1) x % 16 then 1 else 0
  simp only [z, e, CS.wt, r.root, ite_not]; congr 1
  --> ⊢ ↑(∏ x_1 ∈ range 11, (1 + Dg 2 (1 * ∑ x ∈ range (k + 1 - 1), if Dst s (FR s (x + 1)) = 1 then PT 2 x else 0) x_1 * Dg 2 (Eqs (Cd (k + 1) x / 16) (Cd (k + 1) x % 16) 11) x_1)) = ∏ a ∈ range k, …
  have d := (Dg_sum (b := 2) (fun a => if a ∈ range k then if Dst s (FR s (a + 1)) = 1 then 1 else 0 else 0) 11 (by grind)).2
  --> d : ∀ e < 11, Dg 2 (∑ e ∈ range 11, PT 2 e * if e ∈ range k then if Dst s (FR s (e + 1)) = 1 then 1 else 0 else 0) e = if e ∈ range k then if Dst s (FR s (e + 1)) = 1 then 1 else 0 else 0
  have u := inter_eq_right.2 (range_mono (show k ≤ 11 by omega))
  --> u : range 11 ∩ range k = range k
  simp only [mul_ite, mul_one, mul_zero, sum_ite_mem, u] at d
  --> d : ∀ e < 11, Dg 2 (∑ x ∈ range k, if Dst s (FR s (x + 1)) = 1 then PT 2 x else 0) e = …
  conv_rhs => rw [← u, ← prod_ite_mem]
  --> ⊢ … = ∏ i ∈ range 11, if i ∈ range k then lkm s (FR s (i + 1)) (τ (i + 1)) (τ 0) else 1
  obtain ⟨-, g, p, q, e⟩ := r
  --> g : ℕ → K;  p : ∀ a < 16, ∀ b < 16, g a = g b ↔ a = b;  q : g 0 = 0
  --> e : ∀ a < k + 1, τ a = g (Dg 16 (Cd (k + 1) x) a)
  push_cast; congr! 1 with a l
  --> a : ℕ;  l : a ∈ range 11
  --> ⊢ 1 + ↑(Dg 2 (1 * ∑ x ∈ range k, …) a) * ↑(Dg 2 … a) = if a ∈ range k then lkm s (FR s (a + 1)) (τ (a + 1)) (τ 0) else 1
  rw [one_mul, d a (mem_range.1 l), b a (mem_range.1 l)]
  --> ⊢ 1 + ↑(if a ∈ range k then if Dst s (FR s (a + 1)) = 1 then 1 else 0 else 0) * ↑(if Dg 16 (Cd (k + 1) x / 16) a = Cd (k + 1) x % 16 then 1 else 0) = …
  by_cases m : a < k <;> simp [m, lkm, sit_adj, kd, e, p, Dg, PT, Nat.mod_lt, add_ite, Nat.div_div_eq_div_mul, ← pow_succ']
  --> m : a < k
  --> ⊢ (if Cd (k + 1) x / 16 ^ (a + 1) % 16 = Cd (k + 1) x % 16 then if Adj (sit s) (sit (FR s (a + 1))) then 1 + 1 else 1 else 1) = if Adj (sit s) (sit (FR s (a + 1))) then if Cd (k + 1) x / 16 ^ (a + 1) % 16 = Cd (k + 1) x % 16 then 1 + 1 else 1 else 1
  split_ifs <;> simp_all [Nat.div_div_eq_div_mul, ← pow_succ']

def Xs (s : ℕ) (D : ℕ → K) (m : ℕ) : K := if SE s = 0 then if SN s = 0 then D m else D (PA (KK (s + 1)) m)
  else if SN s = 0 then Sm (KK s - 1) D m else Sm (KK s - 1) D (PA (KK (s + 1)) m) + D m
def rt (s x : ℕ) : ℕ := RT (RB s + x) % 33554432
def ws (a : Site → K) (s : ℕ) : K := if SE s = 0 then 1 else a (sit s)
def Inv' (a : Site → K) (i s : ℕ) (D : ℕ → K) : Prop := ∀ σ x, Pat (KK s) (fun a => σ (sit (FR s a))) x →
  D x = Wt (ws a s) s x * Past (Reg (RC i)) (Done i s) a σ

lemma not_done (h : Facts) (hi : i < NZ) (m : s ≤ u ∧ u < RS (i + 1) ∧ SE u = 1) : sit u ∉ Done i s := by
  simp [Done]; /-> ⊢ ∀ (x : ℕ), RS i ≤ x → x < s → SE x = 1 → ¬sit x = sit u -/ exact fun v p q r => (sit_ne h hi ⟨p, by omega⟩ r (by omega)).1.symm

lemma Inv'.step (I : Inv' a i s D) (h : Facts) (hK : (Fintype.card K : K) = 0) (hi : i < NZ) (l : Act' i s) :
    Inv' a i (s + 1) fun x => Wt (ws a (s + 1)) (s + 1) x * Xs s D (rt (s + 1) x) := by
  obtain ⟨e, n, k0, k1, k2, j, f, c⟩ := l.ok h hi
  --> e : SE s ≤ 1;  n : SN s ≤ 1;  k0 : KK s ≤ MW;  k1 : KK (s + 1) ≤ MW;  k2 : SE s ≤ KK s
  --> j : SJ (s + 1) < max (KK (s + 1)) 1
  --> f : ∀ a < KK (s + 1), s < PF s a ∧ PF s a < RS (i + 1) ∧ SE (PF s a) = 1
  --> c : SE s = 0 ∨ FR s 0 = s ∧ SR s = i ∧ Mem (RC i) (SX s) (SY s) (SZ s) ≠ 0 ∧ (∀ a < KK (s + 1), ∀ b < a, PF s a ≠ PF s b) ∧ (SN s = 0 ∨ Dst s (s + SU s) = 1) ∧ ∀ u < RS (i + 1) - (s + 1), SE (s + 1 + u) = 0 ∨ 1 < Dst s (s + 1 + u) ∨ Dst s (s + 1 + u) = 1 ∧ (∏ a ∈ range (KK (s + 1)), if PF s a = s + 1 + u then 0 else 1) = 0
  refine fun σ x r => congrArg _ ?_
  --> σ : Site → K;  x : ℕ;  r : Pat (KK (s + 1)) (fun a => σ (sit (FR (s + 1) a))) x
  --> ⊢ Xs s D (rt (s + 1) x) = Past (Reg (RC i)) (Done i (s + 1)) a σ
  replace r : Pat _ _ (rt (s + 1) x) := (rot_spec h k1 j r.1).2.2.2 (fun a => σ (sit (PF s a))) (r.congr fun a l => by rw [FR]; /-> I : Inv' a✝ i s D;  a : ℕ;  l : a < KK (s + 1)  ⊢ ((fun a => σ (sit (PF s a))) ∘ Rp (SJ (s + 1))) a = σ (sit (if s + 1 = 0 ∨ KK (s + 1) ≤ a then 0 else if Rp (SJ (s + 1)) a < SN (s + 1 - 1) then s + 1 - 1 + SU (s + 1 - 1) else FR (s + 1 - 1) (Rp (SJ (s + 1)) a + SE (s + 1 - 1) - SN (s + 1 - 1)))) -/ simp [l.not_ge, PF])
  --> r : Pat (KK (s + 1)) (fun a => σ (sit (PF s a))) (rt (s + 1) x)
  generalize rt (s + 1) x = m at r
  --> m : ℕ;  r : Pat (KK (s + 1)) (fun a => σ (sit (PF s a))) m
  --> ⊢ Xs s D m = Past (Reg (RC i)) (Done i (s + 1)) a σ
  have kk := @KK_succ s; have k3 := k0.trans h.sizes.1
  --> kk : KK (s + 1) = KK s + SN s - SE s;  k3 : KK s ≤ 12
  rw [Nat.le_one_iff_eq_zero_or_eq_one] at e n
  --> e : SE s = 0 ∨ SE s = 1;  n : SN s = 0 ∨ SN s = 1
  rw [Done, ← insert_Ico_right_eq_Ico_add_one l.1, filter_insert, Xs]
  --> ⊢ (if SE s = 0 then if SN s = 0 then D m else D (PA (KK (s + 1)) m) else if SN s = 0 then Sm (KK s - 1) D m else Sm (KK s - 1) D (PA (KK (s + 1)) m) + D m) = Past (Reg (RC i)) (image sit (if SE s = 1 then insert s ({s ∈ Ico (RS i) s | SE s = 1}) else {s ∈ Ico (RS i) s | SE s = 1})) a σ
  rcases e with e | e
  --> e : SE s = 0
  · have this x r := (I σ x r).trans (by rw [ws, if_pos e, (r.wt (k := 0) k3 1).1 e, one_mul])
    --> this : ∀ (x : ℕ), Pat (KK s) (fun a => σ (sit (FR s a))) x → D x = Past (Reg (RC i)) (Done i s) a σ
    rcases n with n | n <;> simp [kk, e, n, PF] at r k1 ⊢
    --> n : SN s = 0;  r : Pat (KK s) (fun a => σ (sit (FR s a))) m;  k1 : KK s ≤ MW
    --> ⊢ D m = Past (Reg (RC i)) (image sit ({s ∈ Ico (RS i) s | SE s = 1})) a σ
    exacts [this _ r, this _ (by simpa using r.par h k1)]
  --> e : SE s = 1
  obtain ⟨f0, -, mem, nd, ad, -⟩ := c.resolve_left (by omega)
  --> f0 : FR s 0 = s;  mem : Mem (RC i) (SX s) (SY s) (SZ s) ≠ 0
  --> nd : ∀ a < KK (s + 1), ∀ b < a, PF s a ≠ PF s b;  ad : SN s = 0 ∨ Dst s (s + SU s) = 1
  clear c
  obtain ⟨k, hk⟩ := Nat.exists_eq_add_one.2 (show 0 < KK s by omega)
  --> k : ℕ;  hk : KK s = k + 1
  have P c : ∏ y ∈ Reg (RC i) \ Done i s with Adj (sit s) y, (1 + kd (σ y) c) = ∏ a ∈ range (KK (s + 1)), lkm s (PF s a) (σ (sit (PF s a))) c := by
    have g a (p : a ∈ range (KK (s + 1))) : PF s a ∈ {s ∈ Ico (RS i) (RS (i + 1)) | SE s = 1} := by
      have := f a (mem_range.1 p); have := l.1; simp; /-> this✝ : s < PF s a ∧ PF s a < RS (i + 1) ∧ SE (PF s a) = 1;  this : RS i ≤ s  ⊢ (RS i ≤ PF s a ∧ PF s a < RS (i + 1)) ∧ SE (PF s a) = 1 -/ omega
    rw [prod_filter, ← Done_all h hi]
    --> ⊢ (∏ a ∈ Done i (RS (i + 1)) \ Done i s, if Adj (sit s) a then 1 + kd (σ a) c else 1) = …
    refine (prod_of_injOn (fun a => sit (PF s a)) (fun a p b q z => ?_) (fun a p => ?_) (fun y p q => if_neg fun z => q ?_) fun _ _ => rfl).symm
    --> I : Inv' a✝ i s D;  a : ℕ;  p : a ∈ ↑(range (KK (s + 1)));  b : ℕ;  q : b ∈ ↑(range (KK (s + 1)))
    --> z : (fun a => sit (PF s a)) a = (fun a => sit (PF s a)) b  ⊢ a = b
    · have := sit_inj h hi (g a p) (g b q) z
      --> this : PF s a = PF s b
      have := nd a (mem_range.1 p) b; have := nd b (mem_range.1 q) a; /-> this✝ : b < a → PF s a ≠ PF s b;  this : a < b → PF s b ≠ PF s a -/ omega
    --> I : Inv' a✝ i s D;  a : ℕ;  p : a ∈ ↑(range (KK (s + 1)))
    --> ⊢ (fun a => sit (PF s a)) a ∈ ↑(Done i (RS (i + 1)) \ Done i s)
    · exact mem_sdiff.2 ⟨mem_image_of_mem _ (g a p), not_done h hi ((f a (mem_range.1 p)).imp_left le_of_lt)⟩
    --> y : Site;  p : y ∈ Done i (RS (i + 1)) \ Done i s
    --> q : y ∉ (fun a => sit (PF s a)) '' ↑(range (KK (s + 1)));  z : Adj (sit s) y
    --> ⊢ y ∈ (fun a => sit (PF s a)) '' ↑(range (KK (s + 1)))
    · simp [Done] at p ⊢
      --> p : (∃ a, ((RS i ≤ a ∧ a < RS (i + 1)) ∧ SE a = 1) ∧ sit a = y) ∧ ∀ (x : ℕ), RS i ≤ x → x < s → SE x = 1 → ¬sit x = y
      --> ⊢ ∃ x < KK (s + 1), sit (PF s x) = y
      obtain ⟨⟨u, p, rfl⟩, q⟩ := p
      --> u : ℕ;  p : (RS i ≤ u ∧ u < RS (i + 1)) ∧ SE u = 1
      --> q✝ : sit u ∉ (fun a => sit (PF s a)) '' ↑(range (KK (s + 1)));  z : Adj (sit s) (sit u)
      --> q : ∀ (x : ℕ), RS i ≤ x → x < s → SE x = 1 → ¬sit x = sit u  ⊢ ∃ x < KK (s + 1), sit (PF s x) = sit u
      obtain ⟨a, b, rfl⟩ := (sit_ne h hi l e (by have := q u; have : s ≠ u := (by rintro rfl; simp at z); grind)).2 z
      --> I : Inv' a✝ i s D;  a : ℕ;  b : a < KK (s + 1)
      --> p : (RS i ≤ PF s a ∧ PF s a < RS (i + 1)) ∧ SE (PF s a) = 1
      --> q✝ : sit (PF s a) ∉ (fun a => sit (PF s a)) '' ↑(range (KK (s + 1)));  z : Adj (sit s) (sit (PF s a))
      --> q : ∀ (x : ℕ), RS i ≤ x → x < s → SE x = 1 → ¬sit x = sit (PF s a)
      --> ⊢ ∃ x < KK (s + 1), sit (PF s x) = sit (PF s a)
      exact ⟨a, b, rfl⟩
  let F c := (∏ a ∈ range k, lkm s (FR s (a + 1)) (σ (sit (FR s (a + 1)))) c) * wt (a (sit s)) c * Past (Reg (RC i)) (Done i s) a (update σ (sit s) c)
  have Q c m (r : Pat (k + 1) (fun a => if a = 0 then c else σ (sit (FR s (a - 1 + 1)))) m) : D m = F c := by
    rw [← hk] at r
    --> r : Pat (KK s) (fun a => if a = 0 then c else σ (sit (FR s (a - 1 + 1)))) m
    rw [I (update σ (sit s) c) m (r.congr ?_), (r.wt k3 _).2 e hk]; /-> ⊢ (∏ a ∈ range k, lkm s (FR s (a + 1)) (if a + 1 = 0 then c else σ (sit (FR s (a + 1 - 1 + 1)))) (if 0 = 0 then c else σ (sit (FR s (0 - 1 + 1))))) * wt (ws a s) (if 0 = 0 then c else σ (sit (FR s (0 - 1 + 1)))) * Past (Reg (RC i)) (Done i s) a (update σ (sit s) c) = F c -/ simp [ws, e, F]
    --> ⊢ ∀ a < KK s, update σ (sit s) c (sit (FR s a)) = if a = 0 then c else σ (sit (FR s (a - 1 + 1)))
    rintro (_ | a) p <;> simp [f0]
    --> I : Inv' a✝ i s D;  a : ℕ;  p : a + 1 < KK s
    --> ⊢ update σ (sit s) c (sit (FR s (a + 1))) = σ (sit (FR s (a + 1)))
    exact update_of_ne (sit_ne h hi l e (by simpa [PF, e, add_right_comm a (SN s)] using f (a + SN s) (by omega))).1 ..
  have S m (r : Pat k (fun a => σ (sit (FR s (a + 1)))) m) := r.sum h hK (by omega) Q
  --> S : ∀ (m : ℕ), Pat k (fun a => σ (sit (FR s (a + 1)))) m → Sm k D m = ∑ c, F c
  rw [if_pos e, image_insert, ← Done, Past_step (v := sit s) (Mem_iff.1 mem) (not_done h hi ⟨le_rfl, l.2, e⟩)]
  --> ⊢ … = ∑ c, (∏ y ∈ Reg (RC i) \ Done i s with Adj (sit s) y, (1 + kd (σ y) c)) * wt (a (sit s)) c * Past (Reg (RC i)) (Done i s) a (update σ (sit s) c)
  simp only [P]
  --> ⊢ … = ∑ x, (∏ a ∈ range (KK (s + 1)), lkm s (PF s a) (σ (sit (PF s a))) x) * wt (a (sit s)) x * Past (Reg (RC i)) (Done i s) a (update σ (sit s) x)
  rcases n with n | n <;> simp [kk, hk, e, n, PF, prod_range_succ', sit_adj] at r k1 ad ⊢
  --> n : SN s = 0;  r : Pat k (fun a => σ (sit (FR s (a + 1)))) m;  k1 : k ≤ MW;  ad : True
  --> ⊢ Sm k D m = ∑ x, (∏ x_1 ∈ range k, lkm s (FR s (x_1 + 1)) (σ (sit (FR s (x_1 + 1)))) x) * wt (a (sit s)) x * …
  · exact S _ r
  --> n : SN s = 1;  r : Pat (k + 1) (fun a => σ (sit (if a = 0 then s + SU s else FR s a))) m;  k1 : k < MW
  --> ad : Adj (sit s) (sit (s + SU s))
  --> ⊢ Sm k D (PA (k + 1) m) + D m = ∑ x, (∏ x_1 ∈ range k, lkm s (FR s (x_1 + 1)) (σ (sit (FR s (x_1 + 1)))) x) * lkm s (s + SU s) (σ (sit (s + SU s))) x * wt (a (sit s)) x * …
  rw [S _ (by simpa using r.par h k1), Q (σ (sit (s + SU s))) _ (r.congr (by rintro (_ | a) <;> simp)), ← Fintype.sum_ite_eq _ F, ← sum_add_distrib]
  --> ⊢ ∑ x, (F x + if σ (sit (s + SU s)) = x then F x else 0) = …
  congr! 1; rw [lkm, if_pos ad, kd]; /-> x✝ : K;  a✝ : x✝ ∈ univ  ⊢ (F x✝ + if σ (sit (s + SU s)) = x✝ then F x✝ else 0) = (∏ x ∈ range k, lkm s (FR s (x + 1)) (σ (sit (FR s (x + 1)))) x✝) * (1 + if σ (sit (s + SU s)) = x✝ then 1 else 0) * wt (a (sit s)) x✝ * Past (Reg (RC i)) (Done i s) a (update σ (sit s) x✝) -/ split_ifs <;> ring

def Sc (k : ℕ) (D : ℕ → K) (x : ℕ) : K := ∑ c ∈ range (Nb k x + 2), D (Fc k x + c)
def gram (b : ℕ) : K := if b = 0 then 1 else -b
def Gs (s : ℕ) (E : ℕ → K) (x : ℕ) : K := if SN s = 0 then E x else Sc (KK (s + 1) - 1) E x
def Ys (s : ℕ) (E : ℕ → K) (x : ℕ) : K :=
  if SE s = 0 then Gs s E x else gram (New (KK s) x) * Gs s E (PA (KK s) x) + if SN s = 0 then 0 else E x

lemma sum_kids (h : Facts) (hk : k < MW) (f : ℕ → ℕ → ℕ → K) : ∑ m ∈ range (BN (k + 1)), f m (PA (k + 1) m) (Cd (k + 1) m % 16) =
    ∑ x ∈ range (BN k), ∑ c ∈ range (Nb k x + 2), f (Fc k x + c) x c := by
  have a := h.pars k hk
  --> a : ∀ i < BN (k + 1), PA (k + 1) i < BN k ∧ Cd (k + 1) i % 16 < Nb k (PA (k + 1) i) + 2 ∧ Fc k (PA (k + 1) i) + Cd (k + 1) i % 16 = i
  have b x l := (h.kids.2 k hk x l).imp_right And.right
  --> b : ∀ x < BN k, Nb k x < 15 ∧ ∀ c < Nb k x + 2, Fc k x + c < BN (k + 1) ∧ Cd (k + 1) (Fc k x + c) = 16 * Cd k x + c ∧ PA (k + 1) (Fc k x + c) = x
  rw [sum_sigma']
  --> ⊢ … = ∑ x ∈ (range (BN k)).sigma fun x => range (Nb k x + 2), f (Fc k x.fst + x.snd) x.fst x.snd
  refine sum_bij' (fun m _ => ⟨PA (k + 1) m, Cd (k + 1) m % 16⟩) (fun e _ => Fc k e.1 + e.2) ?_ ?_ ?_ ?_ ?_ <;> simp +contextual [a, b]
  --> ⊢ ∀ (a : (_ : ℕ) × ℕ), a.fst < BN k → a.snd < Nb k a.fst + 2 → ⟨a.fst, a.snd % 16⟩ = a
  all_goals intro e p; have := (b _ p).1; clear a b; grind

lemma adjoint (h : Facts) (hi : i < NZ) (l : Act' i s) : ∑ m ∈ range (B1 (s + 1)), E m * Xs s D m = ∑ x ∈ range (B1 s), Ys s E x * D x := by
  have p k hk (E D : ℕ → K) := sum_kids (k := k) h hk fun m x _ => E m * D x
  --> p : ∀ k < MW, ∀ (E D : ℕ → K), ∑ m ∈ range (BN (k + 1)), E m * D (PA (k + 1) m) = ∑ x ∈ range (BN k), ∑ c ∈ range (Nb k x + 2), E (Fc k x + c) * D x
  simp only [← sum_mul, ← Sc.eq_1] at p
  --> p : ∀ k < MW, ∀ (E D : ℕ → K), … = ∑ x ∈ range (BN k), Sc k E x * D x
  have q k (hk : k < MW) (E : ℕ → K) : ∑ m ∈ range (BN (k + 1)), gram (New (k + 1) m) * E (PA (k + 1) m) * D m = ∑ x ∈ range (BN k), E x * Sm k D x := by
    simp only [New, Nat.add_one_ne_zero, false_or]
    --> ⊢ ∑ x ∈ range (BN (k + 1)), gram (if Cd (k + 1) x % 16 ≤ Nb (k + 1 - 1) (PA (k + 1) x) then 0 else Cd (k + 1) x % 16) * E (PA (k + 1) x) * D x = ∑ x ∈ range (BN k), E x * Sm k D x
    refine (sum_kids h hk fun m x c => gram (if c ≤ Nb k x then 0 else c) * E x * D m).trans (sum_congr rfl fun x _ => ?_)
    --> x : ℕ;  x✝ : x ∈ range (BN k)
    --> ⊢ ∑ c ∈ range (Nb k x + 2), gram (if c ≤ Nb k x then 0 else c) * E x * D (Fc k x + c) = E x * Sm k D x
    rw [sum_range_succ, sum_congr rfl fun c l => by rw [if_pos (mem_range_succ_iff.1 l)]]
    --> ⊢ ∑ c ∈ range (Nb k x + 1), gram 0 * E x * D (Fc k x + c) + gram (if Nb k x + 1 ≤ Nb k x then 0 else Nb k x + 1) * E x * D (Fc k x + (Nb k x + 1)) = E x * Sm k D x
    simp [gram, Sm, ← mul_sum]; /-> ⊢ E x * ∑ i ∈ range (Nb k x + 1), D (Fc k x + i) + (-1 + -↑(Nb k x)) * E x * D (Fc k x + (Nb k x + 1)) = E x * (∑ i ∈ range (Nb k x + 1), D (Fc k x + i) - (↑(Nb k x) + 1) * D (Fc k x + (Nb k x + 1))) -/ ring
  obtain ⟨e, n, k0, k1, k2, -⟩ := l.ok h hi
  --> e : SE s ≤ 1;  n : SN s ≤ 1;  k0 : KK s ≤ MW;  k1 : KK (s + 1) ≤ MW;  k2 : SE s ≤ KK s
  obtain ⟨k, hk⟩ := Nat.exists_eq_add_of_le' k2
  --> k : ℕ;  hk : KK s = k + SE s
  simp only [Xs, Ys, Gs, B1, KK_succ, hk] at k0 k1 ⊢
  --> k0 : k + SE s ≤ MW;  k1 : k + SE s + SN s - SE s ≤ MW  ⊢ (long)
  interval_cases SE s <;> interval_cases SN s <;> simp at k0 k1 <;> simp [mul_add, add_mul, sum_add_distrib, p, q, k0, k1]

lemma Inv'.last (I : Inv' a i (RS (i + 1)) D) (h : Facts) (hK : (Fintype.card K : K) = 0) (r : Pat 0 (0 : ℕ → K) 0) (hi : i < NZ) :
    D 0 = PZ (Reg (RC i)) a 1 ∧ Wt (ws a (RS (i + 1))) (RS (i + 1)) 0 = 1 := by
  obtain ⟨-, -, k, e, -⟩ := h.prog i hi
  --> k : KK (RS (i + 1)) = 0;  e : SE (RS (i + 1)) = 0
  replace r : Pat (KK (RS (i + 1))) (0 : ℕ → K) 0 := by rwa [k]
  simp [I 0 0 r, ws, e, (r.wt (k := 0) (by omega) 1).1 e, Done_all h hi, Past_all hK]

lemma Inv'.meet {E : ℕ → ℕ → K} (I : Inv' a i s D) (h : Facts) (hK : (Fintype.card K : K) = 0) (r : Pat 0 (0 : ℕ → K) 0) (hi : i < NZ)
    (l : Act' i s) (mg : MG ≠ 0) (e0 : E (RS (i + 1)) 0 = 1)
    (hE : ∀ u, s < u → u < RS (i + 1) → ∀ x < B1 u, E u (rt u x) = Ys u (E (u + 1)) x * Wt (ws a u) u x) :
    ∑ x ∈ range (B1 s), Ys s (E (s + 1)) x * D x = PZ (Reg (RC i)) a 1 := by
  obtain ⟨n, e⟩ := Nat.exists_eq_add_of_le l.2.le
  --> n : ℕ;  e : RS (i + 1) = s + n
  induction n generalizing s D with
  --> e : RS (i + 1) = s + 0
  | zero => have := l.2; /-> this : s < RS (i + 1) -/ omega
  | succ n ih =>
  --> ih : ∀ {D : ℕ → K} {s : ℕ}, Inv' a i s D → Act' i s → (∀ (u : ℕ), s < u → u < RS (i + 1) → ∀ x < B1 u, E u (rt u x) = Ys u (E (u + 1)) x * Wt (ws a u) u x) → RS (i + 1) = s + n → ∑ x ∈ range (B1 s), Ys s (E (s + 1)) x * D x = PZ (Reg (RC i)) a 1
  --> e : RS (i + 1) = s + (n + 1)
  obtain ⟨-, -, -, k, -, j, -⟩ := l.ok h hi
  --> k : KK (s + 1) ≤ MW;  j : SJ (s + 1) < max (KK (s + 1)) 1
  have inj : Set.InjOn (rt (s + 1)) (range (B1 (s + 1))) := Set.LeftInvOn.injOn (f₁' := fun m => RI (RB (s + 1) + m) % 33554432) fun x p =>
    (one_ne_zero.ite_eq_left_iff.1 (h.invs.resolve_left mg (KK (s + 1)) (by omega) _ j x (mem_range.1 p))).1
  rw [← adjoint h hi l, ← eq_of_subset_of_card_le (t := range (B1 (s + 1))) (image_subset_iff.2 fun x p =>
    mem_range.2 (rot_spec (K := K) h k j (mem_range.1 p)).1) (card_image_of_injOn inj).ge]
  --> ⊢ ∑ m ∈ image (fun x => RT (RO (KK (s + 1)) + SJ (s + 1) * BN (KK (s + 1)) + x) % 33554432) (range (BN (KK (s + 1)))), E (s + 1) m * Xs s D m = PZ (Reg (RC i)) a 1
  refine (sum_image inj).trans ?_
  --> ⊢ ∑ x ∈ range (B1 (s + 1)), E (s + 1) (rt (s + 1) x) * Xs s D (rt (s + 1) x) = PZ (Reg (RC i)) a 1
  replace I := I.step h hK hi l
  --> I : Inv' a i (s + 1) fun x => Wt (ws a (s + 1)) (s + 1) x * Xs s D (rt (s + 1) x)
  by_cases z : s + 1 = RS (i + 1)
  --> z : s + 1 = RS (i + 1)
  · have p := (h.prog i hi).2.2.1; have q := h.kids.1
    --> p : KK (RS (i + 1)) = 0;  q : BN 0 = 1
    have : rt _ 0 < _ := (rot_spec (K := K) h k j (by simp [z, p, q])).1
    --> this : rt (s + 1) 0 < BN (KK (s + 1))
    rw [z] at I
    --> I : Inv' a i (RS (i + 1)) fun x => Wt (ws a (RS (i + 1))) (RS (i + 1)) x * Xs s D (rt (RS (i + 1)) x)
    simp [z, p, q] at this
    --> this : rt (RS (i + 1)) 0 = 0
    simp [← (I.last h hK r hi).1, (I.last h hK r hi).2, B1, z, p, q, this, e0]
  --> z : ¬s + 1 = RS (i + 1)
  have := l.1; have := l.2
  --> this✝ : RS i ≤ s;  this : s < RS (i + 1)
  rw [← ih I ⟨by omega, by omega⟩ (fun u l => hE u (by omega)) (by omega)]
  --> ⊢ … = ∑ x ∈ range (B1 (s + 1)), Ys (s + 1) (E (s + 1 + 1)) x * (Wt (ws a (s + 1)) (s + 1) x * Xs s D (rt (s + 1) x))
  exact sum_congr rfl fun x p => by rw [hE _ (by omega) (by omega) x (mem_range.1 p), mul_assoc]

lemma Inv'.pin (I : Inv' a i s D) (h : Facts) (hi : i < NZ) (l : Act' i s) (e : SE s = 1) : ∃ D', Inv' (update a (sit s) 0) i s D' ∧
    ∑ x ∈ range (B0 s), (Gs s E x + if SN s = 0 then 0 else E (Fc (KK s - 1) x)) * D (Fc (KK s - 1) x) =
      ∑ x ∈ range (B1 s), Ys s E x * D x - ∑ x ∈ range (B1 s), Ys s E x * D' x := by
  refine ⟨fun x => D x - if Cd (KK s) x % 16 = 0 then D x else 0, fun σ x r => ?_, ?_⟩
  --> σ : Site → K;  x : ℕ;  r : Pat (KK s) (fun a => σ (sit (FR s a))) x
  --> ⊢ (fun x => D x - if Cd (KK s) x % 16 = 0 then D x else 0) x = Wt (ws (update a (sit s) 0) s) s x * Past (Reg (RC i)) (Done i s) (update a (sit s) 0) σ
  · have this v (m : v ∈ Done i s) : v ≠ sit s := ne_of_mem_of_not_mem m (not_done h hi ⟨le_rfl, l.2, e⟩)
    by_cases z : CD (OF (KK s) + x) % 16 = 0 <;> simp +contextual [I σ x r, Past, this, Wt, ws, e, MQ, Cd, z]
  --> ⊢ … = ∑ x ∈ range (B1 s), Ys s E x * D x - ∑ x ∈ range (B1 s), Ys s E x * (fun x => D x - if Cd (KK s) x % 16 = 0 then D x else 0) x
  obtain ⟨-, -, k0, -, k2, -⟩ := l.ok h hi
  --> k0 : KK s ≤ MW;  k2 : SE s ≤ KK s
  obtain ⟨k, hk⟩ := Nat.exists_eq_add_of_le' k2
  --> k : ℕ;  hk : KK s = k + SE s
  simpa [mul_sub, B0, B1, Ys, New, hk, e, gram] using (sum_kids (k := k) h (by omega) fun m x c =>
    (gram (if c ≤ Nb k x then 0 else c) * Gs s E x + if SN s = 0 then 0 else E m) * if c = 0 then D m else 0).symm

end
end CS

end

section -- N.Val



open Finset Numerics Function Chance MeasureTheory
namespace CS
noncomputable section
variable {K : Type} [CommRing K] {i k p t s u x y : ℕ}

lemma digits14 (x : ℕ) : (x : K) = (((x / 4398046511104 * 16384 + x / 268435456 % 16384) * 16384 + x / 16384 % 16384) * 16384 + x % 16384 : ℕ) :=
  congrArg _ (by omega)
@[simp] lemma MM_eq : (MM x y p : ZMod p) = x * y := by rw [digits14 x]; simp [MM]; /-> ⊢ ((↑(x / 4398046511104) * ↑y * 16384 + ↑(x / 268435456 % 16384) * ↑y) * 16384 + ↑(x / 16384 % 16384) * ↑y) * 16384 + ↑(x % 16384) * ↑y = (((↑(x / 4398046511104) * 16384 + ↑(x / 268435456 % 16384)) * 16384 + ↑(x / 16384 % 16384)) * 16384 + ↑(x % 16384)) * ↑y -/ ring
@[simp] lemma Red_eq : (Red x p : ZMod p) = x := by simp [Red]
@[simp] lemma Pw_eq : (Pw t k p : ZMod p) = t ^ k := by
  fun_induction Pw; /-> ⊢ ↑1 = ↑t✝ ^ 0 -/ simp
  --> h✝ : ¬n✝ = 0;  ih1✝ : ↑(Pw (MM t✝ t✝ p) (n✝ / 2) p) = ↑(MM t✝ t✝ p) ^ (n✝ / 2)
  --> ⊢ ↑(MM (if n✝ % 2 = 1 then t✝ else 1) (Pw (MM t✝ t✝ p) (n✝ / 2) p) p) = ↑t✝ ^ n✝
  rename_i t k _ ih
  --> h✝ : ¬k = 0;  ih : ↑(Pw (MM t t p) (k / 2) p) = ↑(MM t t p) ^ (k / 2)
  --> ⊢ ↑(MM (if k % 2 = 1 then t else 1) (Pw (MM t t p) (k / 2) p) p) = ↑t ^ k
  conv_rhs => rw [← Nat.mod_add_div k 2]
  --> ⊢ ↑(MM (if k % 2 = 1 then t else 1) (Pw (MM t t p) (k / 2) p) p) = ↑t ^ (k % 2 + 2 * (k / 2))
  rcases Nat.mod_two_eq_zero_or_one k with h | h <;> simp [ih, h] <;> ring
def CV (i h : ℕ) (x : K) : K := ∑ a ∈ range 5, (∑ l ∈ range NL, (VD h l i a % 4294967296 : ℕ) * 4294967296 ^ l : K) * x ^ a
lemma OD_succ : OD (s + 1) = OD s + (B1 s + B0 s) / 64 + 1 := by rw [OD]; /-> ⊢ (if s + 1 = 0 then 0 else OD (s + 1 - 1) + (B1 (s + 1 - 1) + B0 (s + 1 - 1)) / 64 + 1) = OD s + (B1 s + B0 s) / 64 + 1 -/ simp
lemma OD_mono : Monotone OD := monotone_nat_of_le_succ fun s => by rw [OD_succ]; /-> ⊢ OD s ≤ OD s + (B1 s + B0 s) / 64 + 1 -/ omega
lemma kid_lt (h : Facts) (k : KK s ≤ MW) (l : x < B0 s) (m : y < Nb (KK s - 1) x + 2) : Fc (KK s - 1) x + y < B1 s := by
  unfold B0 B1 at *; rcases e : KK s with _ | j <;> simp [e] at k l m
  --> j : ℕ;  e : KK s = j + 1;  k : j < MW;  l : x < BN j;  m : y < Nb j x + 2
  --> ⊢ Fc (j + 1 - 1) x + y < BN (j + 1)
  exact ((h.kids.2 _ k x l).2.2 y m).1
lemma neg_mod [NeZero p] : ((p - x % p : ℕ) : ZMod p) = -x := by simp [(Nat.mod_lt x (NeZero.pos p)).le]

def twf (p t y k : ℕ) : ℕ := MM2 y (Pw t k p) (MM 268435456 (Pw t k p) p) p
lemma Wt_eq {m : ℕ} (e : m % 2 = MQ (OF (KK s) + x) % 2) : ((let y := Red (y * W2 (2048 * MK s + MQ (OF (KK s) + x) / 2)) p
    if m % 2 = 0 then y else twf p t y (OUT s) : ℕ) : ZMod p) = y * Wt (t ^ OUT s : ZMod p) s x := by
  have this y k : (twf p t y k : ZMod p) = y * t ^ k := by rw [digits14 y]; simp [twf, MM2]; /-> ⊢ (↑(y / 4398046511104) * (268435456 * ↑t ^ k) + ↑(y / 16384 % 16384) * ↑t ^ k) * 16384 + ↑(y / 268435456 % 16384) * (268435456 * ↑t ^ k) + ↑(y % 16384) * ↑t ^ k = (((↑(y / 4398046511104) * 16384 + ↑(y / 268435456 % 16384)) * 16384 + ↑(y / 16384 % 16384)) * 16384 + ↑(y % 16384)) * ↑t ^ k -/ ring
  simp [this, Wt, e, mul_assoc]

lemma PA_lt (h : Facts) (k : KK s ≤ MW) (l : x < B1 s) (z : 0 < KK s) : PA (KK s) x < B0 s := by
  unfold B0 B1 at *; rcases e : KK s with _ | j <;> simp [e] at k l z ⊢
  --> j : ℕ;  e : KK s = j + 1;  k : j < MW;  l : x < BN (j + 1);  z : True  ⊢ PA (j + 1) x < BN j
  exact (h.pars _ k x l).1
lemma shapes (h : Facts) (hi : i < NZ) (l : Act' i s) : SE s = 0 ∧ SN s = 0 ∧ B1 (s + 1) = B1 s ∨
    SE s = 0 ∧ SN s = 1 ∧ B0 (s + 1) = B1 s ∧ 0 < KK (s + 1) ∨ SE s = 1 ∧ SN s = 0 ∧ B1 (s + 1) = B0 s ∧ 0 < KK s ∨
    SE s = 1 ∧ SN s = 1 ∧ B1 (s + 1) = B1 s ∧ B0 (s + 1) = B0 s ∧ 0 < KK s ∧ 0 < KK (s + 1) := by
  obtain ⟨e, n, -, -, k2, -⟩ := l.ok h hi
  --> e : SE s ≤ 1;  n : SN s ≤ 1;  k2 : SE s ≤ KK s
  obtain ⟨k, hk⟩ := Nat.exists_eq_add_of_le' k2
  --> k : ℕ;  hk : KK s = k + SE s
  simp only [B0, B1, KK_succ, hk]
  interval_cases SE s <;> interval_cases SN s <;> simp

lemma CK_spec {q o d e z} (h : ¬CK s (q / 64) o d u e z = 0) : let v := CK s (q / 64) o d u e z
    v / 65536 + q % 64 = RB s + (q - 64 * o) ∧ v / 32 % 2048 = MK s ∧ v / 4 % 8 = OUT s ∧ v % 2 = u ∧ v / 2 % 2 = e ∧ q - 64 * o < B1 s ∧ ¬s = z ∧
    ∀ g, (4294967296 * g + d) / 4294967296 = g ∧ (4294967296 * g + d) % 4294967296 = d := by
  replace h := (ite_ne_right_iff.1 h).1
  --> h : o ≤ q / 64 ∧ 64 * (q / 64 - o) + 63 < B1 s ∧ s ≠ z ∧ d < 4294967296 ∧ MK s < 2048 ∧ OUT s < 8 ∧ e < 2 ∧ u < 2
  intro v; have : v = _ := if_pos h
  --> v : ℕ;  this : v = 65536 * (RB s + 64 * (q / 64 - o)) + 32 * MK s + 4 * OUT s + 2 * e + u
  --> ⊢ v / 65536 + q % 64 = RB s + (q - 64 * o) ∧ v / 32 % 2048 = MK s ∧ v / 4 % 8 = OUT s ∧ v % 2 = u ∧ v / 2 % 2 = e ∧ q - 64 * o < B1 s ∧ ¬s = z ∧ ∀ (g : ℕ), (4294967296 * g + d) / 4294967296 = g ∧ (4294967296 * g + d) % 4294967296 = d
  clear_value v; and_intros <;> omega

lemma DP_spec [Fact p.Prime] (h : Facts) (hp : 16 < p) (hi : i < NZ) (d : DP i p t = 1) : ∀ k < 1 + 2 * MG, k ≤ 2 →
    TV (Reg (RC i)) k (t : ZMod p) = Ev i k p t := by
  unfold DP at d
  extract_lets -underBinder s0 s1 o0 o1 PW PV tw TA TB EA EB at d; expose_names
  --> inst : Fact (Nat.Prime p);  s0 s1 o0 o1 : ℕ;  PW PV : ℕ → ℕ;  tw : ℕ → ℕ → ℕ;  TA TB EA EB : ℕ → ℕ
  --> z : ℕ;  M GV : ℕ → ℕ
  --> d : (if (∀ u < s1 + 1 - s0, ∀ q < OD (s0 + u + 1) - OD (s0 + u), DP.CH s0 o0 (OD (s0 + u) - o0 + q) = s0 + u) ∧ z % p = Ev i 0 p t ∧ (MG = 0 ∨ (∑ u ∈ range (s1 - s0), GV u) % p = Ev i 1 p t ∧ (∑ u ∈ range (s1 - s0), MM (GV u) (GV u) p) % p = Ev i 2 p t) then 1 else 0) = 1
  obtain ⟨ch, d0, d1⟩ := one_ne_zero.ite_eq_left_iff.1 d
  --> ch : ∀ u < s1 + 1 - s0, ∀ q < OD (s0 + u + 1) - OD (s0 + u), DP.CH s0 o0 (OD (s0 + u) - o0 + q) = s0 + u
  --> d0 : z % p = Ev i 0 p t
  --> d1 : MG = 0 ∨ (∑ u ∈ range (s1 - s0), GV u) % p = Ev i 1 p t ∧ (∑ u ∈ range (s1 - s0), MM (GV u) (GV u) p) % p = Ev i 2 p t
  obtain ⟨CH, e1⟩ := exists_eq' (a' := DP.CH s0 o0)
  --> CH : ℕ → ℕ;  e1 : DP.CH s0 o0 = CH
  obtain ⟨T, e2⟩ := exists_eq' (a' := DP.T p s0 o0 PW PV TA TB)
  --> T : ℕ → ℕ;  e2 : DP.T p s0 o0 PW PV TA TB = T
  obtain ⟨E, e3⟩ := exists_eq' (a' := DP.E p s0 s1 o0 o1 PW PV EA EB)
  --> E : ℕ → ℕ;  e3 : DP.E p s0 s1 o0 o1 PW PV EA EB = E
  have hT := DP.T.eq_1 p s0 o0 PW PV TA TB
  have hE := DP.E.eq_1 p s0 s1 o0 o1 PW PV EA EB
  have hG u : GV u = _ := rfl
  --> hG : ∀ (u : ℕ), GV u = GV u
  conv at hG => enter [u, 2]; unfold GV
  --> hG : ∀ (u : ℕ), GV u = if SE (s0 + u) = 0 then 0 else (MM ((∑ w ∈ range (s1 - s0), if SE (s0 + w) = 1 ∧ Dst (s0 + u) (s0 + w) = 1 then M u + 28 * (p - M w % p) else 0) + 1617 * M u % p) ((Pw t 6 p + (p - 1 % p)) % p) p + 27 * OUT (s0 + u) * (p - z % p)) % p
  have hM u : M u = _ := rfl
  --> hM : ∀ (u : ℕ), M u = M u
  conv at hM => enter [u, 2]; unfold M
  simp only [↓junk, e1, e2, e3] at hT hE hM ch
  --> ch : ∀ u < s1 + 1 - s0, ∀ q < OD (s0 + u + 1) - OD (s0 + u), CH (OD (s0 + u) - o0 + q) = s0 + u
  replace hT q := (hT q).trans (ite_eq_left_iff.2 fun k => ite_eq_left_iff.2 (fun _ => by simp only [TA, TB, EA, EB, e1] at k ⊢; /-> q : ℕ;  x✝ : ¬TA (q / 64) = 1;  k : ¬CK (CH (q / 64)) (q / 64) (OD (CH (q / 64)) - o0) (64 * (OD (CH (q / 64) - 1) - o0)) (SN (CH (q / 64) - 1)) (SE (CH (q / 64) - 1)) s0 = 0  ⊢ (long) -/ simp only [CK_spec k, if_true, if_false]))
  replace hE q := (hE q).trans (ite_eq_left_iff.2 fun k => ite_eq_left_iff.2 (fun _ => by simp only [TA, TB, EA, EB, e1] at k ⊢; /-> q : ℕ;  x✝ : ¬EA (q / 64) = 1;  k : ¬CK (CH (o1 - o0 - 1 - q / 64)) (q / 64) (o1 - OD (CH (o1 - o0 - 1 - q / 64) + 1)) (64 * (o1 - OD (CH (o1 - o0 - 1 - q / 64) + 2))) (SE (CH (o1 - o0 - 1 - q / 64))) (SN (CH (o1 - o0 - 1 - q / 64))) s1 = 0  ⊢ (long) -/ simp only [CK_spec k, if_true, if_false]))
  replace ch s (l : RS i ≤ s) (m : s ≤ RS (i + 1)) q (a : OD s ≤ o0 + q) (b : o0 + q < OD (s + 1)) : CH q = s := by
    have : o0 ≤ OD s := OD_mono l
    have := ch (s - s0) (by omega) (o0 + q - OD s)
    --> this : o0 + q - OD s < OD (s0 + (s - s0) + 1) - OD (s0 + (s - s0)) → CH (OD (s0 + (s - s0)) - o0 + (o0 + q - OD s)) = s0 + (s - s0)
    rw [Nat.add_sub_cancel' l] at this
    --> this : o0 + q - OD s < OD (s + 1) - OD s → CH (OD s - o0 + (o0 + q - OD s)) = s
    convert this (by omega); /-> ⊢ q = OD s - o0 + (o0 + q - OD s) -/ omega
  have hz : z = T (64 * (OD (RS (i + 1)) - o0) + 0) := by rw [← e2]; /-> ⊢ z = DP.T p s0 o0 PW PV TA TB (64 * (OD (RS (i + 1)) - o0) + 0) -/ rfl
  have od s (l : RS i ≤ s) (m : s ≤ RS (i + 1)) : o0 ≤ OD s ∧ OD (s + 1) ≤ o1 ∧ _ := ⟨OD_mono l, OD_mono (by omega), @OD_succ s⟩
  --> od : ∀ (s : ℕ), RS i ≤ s → s ≤ RS (i + 1) → o0 ≤ OD s ∧ OD (s + 1) ≤ o1 ∧ OD (s + 1) = OD s + (B1 s + B0 s) / 64 + 1
  clear d e1 e2 e3; clear_value GV M z o1 o0
  have c s (l : RS i ≤ s) (m : s ≤ RS (i + 1)) x (a : x < B1 s + B0 s) :
      CH ((64 * (OD s - o0) + x) / 64) = s ∧ CH (o1 - o0 - 1 - (64 * (o1 - OD (s + 1)) + x) / 64) = s := by
    have := od s l m
    --> this : o0 ≤ OD s ∧ OD (s + 1) ≤ o1 ∧ OD (s + 1) = OD s + (B1 s + B0 s) / 64 + 1
    constructor <;> apply ch s l m <;> omega
  let D s x : ZMod p := T (64 * (OD s - o0) + x)
  let F s x : ZMod p := E (64 * (o1 - OD (s + 1)) + x)
  have S s (l : RS i ≤ s) (m : s ≤ RS (i + 1)) (k : KK s ≤ MW) x (a : x < B0 s) :
      T (64 * (OD s - o0) + B1 s + x) = Sm (KK s - 1) (D s) x ∧ E (64 * (o1 - OD (s + 1)) + B1 s + x) = Sc (KK s - 1) (F s) x := by
    have b y m : Fc (KK s - 1) x + y < B1 s + x := (kid_lt h k a m).trans_le (by simp)
    have b' y (m : y < Nb (KK s - 1) x + 1) := b y (by omega)
    --> b' : ∀ y < Nb (KK s - 1) x + 1, Fc (KK s - 1) x + y < B1 s + x
    rw [add_assoc, add_assoc, hT, hE]
    simp only [c s l m (B1 s + x) (by omega), Nat.add_sub_cancel_left, O0, ← Fc.eq_1, ← Nb.eq_1]
    simp [a, add_assoc, b, neg_mod, Sm, Sc, D, F, sub_eq_add_neg]
    exact ⟨sum_congr rfl fun y m => if_pos (b' y (mem_range.1 m)), sum_congr rfl fun y m => if_pos (b y (mem_range.1 m))⟩
  have TD s (l : Act' i s) x (a : x < B1 (s + 1)) : D (s + 1) x = Xs s (D s) (rt (s + 1) x) * Wt (t ^ OUT (s + 1) : ZMod p) (s + 1) x := by
    obtain ⟨-, -, k0, k1, -, j, -⟩ := l.ok h hi
    --> k0 : KK s ≤ MW;  k1 : KK (s + 1) ≤ MW;  j : SJ (s + 1) < max (KK (s + 1)) 1
    obtain ⟨r0, r1, r2, -⟩ := rot_spec (K := ZMod p) h k1 j a
    --> r0 : RT (RO (KK (s + 1)) + SJ (s + 1) * BN (KK (s + 1)) + x) % 33554432 < BN (KK (s + 1))
    --> r1 : RT (RO (KK (s + 1)) + SJ (s + 1) * BN (KK (s + 1)) + x) / 33554432 % 8388608 = PA (KK (s + 1)) (RT (RO (KK (s + 1)) + SJ (s + 1) * BN (KK (s + 1)) + x) % 33554432)
    --> r2 : RT (RO (KK (s + 1)) + SJ (s + 1) * BN (KK (s + 1)) + x) / 281474976710656 = MQ (OF (KK (s + 1)) + x)
    rw [← B1, ← RB] at r0 r1 r2; rw [← rt] at r0 r1
    --> r0 : rt (s + 1) x < B1 (s + 1)
    --> r1 : RT (RB (s + 1) + x) / 33554432 % 8388608 = PA (KK (s + 1)) (rt (s + 1) x)
    --> r2 : RT (RB (s + 1) + x) / 281474976710656 = MQ (OF (KK (s + 1)) + x)
    have l1 := l.1; have := od s l.1 l.2.le; have := PA_lt h k1 r0
    --> l1 : RS i ≤ s;  this✝ : o0 ≤ OD s ∧ OD (s + 1) ≤ o1 ∧ OD (s + 1) = OD s + (B1 s + B0 s) / 64 + 1
    --> this : 0 < KK (s + 1) → PA (KK (s + 1)) (rt (s + 1) x) < B0 (s + 1)
    conv_lhs => unfold D; rw [hT]
    simp only [c (s + 1) (by omega) l.2 x (by omega), Nat.add_sub_cancel_left, Nat.add_sub_cancel, if_pos a, if_neg (show s + 1 ≠ s0 by omega),
      show ∀ w, w / 562949953421312 = w / 281474976710656 / 2 by omega, r1, r2, ← rt.eq_1]
    refine (Wt_eq rfl).trans (congrArg (· * _) ?_)
    rcases shapes h hi l with ⟨e, n, b⟩ | ⟨e, n, b⟩ | ⟨e, n, b⟩ | ⟨e, n, b⟩ <;>
      simp (disch := omega) only [Xs, e, n, zero_mul, one_mul, add_zero, if_true, if_pos, if_neg, Nat.cast_add, S s l.1 l.2.le k0, D]
  have ED (mg : MG ≠ 0) s (l : Act' i s) (j : SJ s < max (KK s) 1) x (a : x < B1 s) : F s (rt s x) = Ys s (F (s + 1)) x * Wt (t ^ OUT s : ZMod p) s x := by
    obtain ⟨-, -, k0, k1, -⟩ := l.ok h hi
    --> k0 : KK s ≤ MW;  k1 : KK (s + 1) ≤ MW
    have r : rt s x < B1 s := (rot_spec (K := ZMod p) h k0 j a).1
    have r1 := one_ne_zero.ite_eq_left_iff.1 (h.invs.resolve_left mg (KK s) (by omega) _ j x a)
    rw [← B1, ← RB, ← rt] at r1
    --> r1 : RI (RB s + rt s x) % 33554432 = x ∧ RI (RB s + rt s x) / 33554432 % 8388608 = PA (KK s) x ∧ RI (RB s + rt s x) / 281474976710656 % 4096 = MQ (OF (KK s) + x) ∧ RI (RB s + rt s x) / 1152921504606846976 = New (KK s) x
    have l1 := l.1; have := od (s + 1) (by omega) l.2; have := PA_lt h k0 a
    --> l1 : RS i ≤ s
    --> this✝ : o0 ≤ OD (s + 1) ∧ OD (s + 1 + 1) ≤ o1 ∧ OD (s + 1 + 1) = OD (s + 1) + (B1 (s + 1) + B0 (s + 1)) / 64 + 1
    --> this : 0 < KK s → PA (KK s) x < B0 s
    have g b x : (Gram b x p : ZMod p) = gram b * x := by simp [Gram, gram, neg_mod]
    conv_lhs => unfold F; rw [hE]
    simp only [c s l.1 l.2.le (rt s x) (by omega), Nat.add_sub_cancel_left, if_pos r, if_neg (show s ≠ s1 from l.2.ne),
      show ∀ w, w / 562949953421312 % 2048 = w / 281474976710656 % 4096 / 2 by omega, r1, ← Gram.eq_1, show s + 2 = s + 1 + 1 from rfl]
    refine (Wt_eq (by omega)).trans (congrArg (· * _) ?_)
    clear r1
    rcases shapes h hi l with ⟨e, n, b⟩ | ⟨e, n, b⟩ | ⟨e, n, b⟩ | ⟨e, n, b⟩ <;>
      simp (disch := omega) only [Ys, Gs, g, e, n, zero_mul, one_mul, add_zero, if_true, if_pos, if_neg, Nat.cast_add, S (s + 1) (by omega) l.2 k1, F]
  have hK : (Fintype.card (ZMod p) : ZMod p) = 0 := by simp
  have r (τ : ℕ → ZMod p) : Pat 0 τ 0 := ⟨by simp [h.kids.1], Nat.cast, fun a _ b _ => by
    --> τ : ℕ → ZMod p;  a : ℕ;  x✝¹ : a < 16;  b : ℕ;  x✝ : b < 16  ⊢ ↑a = ↑b ↔ a = b
    rw [ZMod.natCast_eq_natCast_iff', Nat.mod_eq_of_lt, Nat.mod_eq_of_lt] <;> omega, by simp⟩
  obtain ⟨lt, k0, k1, e1, -⟩ := h.prog i hi
  --> lt : RS i < RS (i + 1);  k0 : KK (RS i) = 0;  k1 : KK (RS (i + 1)) = 0;  e1 : SE (RS (i + 1)) = 0
  let a v : ZMod p := t ^ out (Reg (RC i)) v
  have w s (l : RS i ≤ s) (m : s ≤ RS (i + 1)) : ws a s = t ^ OUT s := by
    unfold ws; split_ifs with e; /-> e : SE s = 0  ⊢ 1 = ↑t ^ OUT s -/ · simp [OUT, e]
    --> e : ¬SE s = 0  ⊢ a (sit s) = ↑t ^ OUT s
    have l : Act' i s := ⟨l, m.lt_of_ne fun z => e (z ▸ e1)⟩
    rw [OUT_eq h hi l (by have := (l.ok h hi).1; omega)]; /-> ⊢ a (sit s) = ↑t ^ #(nb (sit s) \ Reg (RC i)) -/ rfl
  have I s (l : RS i ≤ s) (m : s ≤ RS (i + 1)) : Inv' a i s (D s) := by
    induction s, l using Nat.le_induction with
    --> ih : s ≤ RS (i + 1) → Inv' a i s (D s);  m : s + 1 ≤ RS (i + 1)  ⊢ Inv' a i (s + 1) (D (s + 1))
    | succ s l ih => intro σ x r; /-> σ : Site → ZMod p;  x : ℕ;  r : Pat (KK (s + 1)) (fun a => σ (sit (FR (s + 1) a))) x  ⊢ D (s + 1) x = Wt (ws a (s + 1)) (s + 1) x * Past (Reg (RC i)) (Done i (s + 1)) a σ -/ rw [← (ih (by omega)).step h hK hi ⟨l, m⟩ σ x r, TD s ⟨l, m⟩ x r.1, w _ (by omega) m, mul_comm]
    | base =>
      --> m : RS i ≤ RS (i + 1)  ⊢ Inv' a i (RS i) (D (RS i))
      intro σ x r
      --> σ : Site → ZMod p;  x : ℕ;  r : Pat (KK (RS i)) (fun a => σ (sit (FR (RS i) a))) x
      --> ⊢ D (RS i) x = Wt (ws a (RS i)) (RS i) x * Past (Reg (RC i)) (Done i (RS i)) a σ
      rw [ws, if_pos (by have := (Act'.ok ⟨le_rfl, lt⟩ h hi).2.2.2.2.1; omega), (r.wt (k := 0) (by omega) 1).1
        (by have := (Act'.ok ⟨le_rfl, lt⟩ h hi).2.2.2.2.1; /-> this : SE (RS i) ≤ KK (RS i)  ⊢ SE (RS i) = 0 -/ omega)]
      --> ⊢ D (RS i) x = 1 * Past (Reg (RC i)) (Done i (RS i)) a σ
      have r : x < B1 (RS i) := r.1
      unfold D; rw [hT]
      simp [c _ le_rfl m x (by omega), r, s0, Done, Past]
  replace hz : z = PZ (Reg (RC i)) a 1 := hz ▸ ((I _ lt.le le_rfl).last h hK (r _) hi).1
  intro k l m
  --> k : ℕ;  l : k < 1 + 2 * MG;  m : k ≤ 2
  unfold TV; split_ifs with k0; /-> k0 : k = 0  ⊢ PI (Reg (RC i)) ∅ ↑t = ↑(Ev i k p t) -/ · simp [k0, ← d0, hz, PI, a]
  --> k0 : ¬k = 0
  --> ⊢ ∑ v ∈ Reg (RC i), (GX (Reg (RC i)) v (↑t ^ 6 - 1) fun x => PI (Reg (RC i)) x ↑t) ^ k = ↑(Ev i k p t)
  have mg : MG ≠ 0 := by omega
  suffices v : ∀ u, Act' i (RS i + u) → SE (RS i + u) = 1 → M u = -PI (Reg (RC i)) {sit (RS i + u)} (t : ZMod p) by
    --> v : ∀ (u : ℕ), Act' i (RS i + u) → SE (RS i + u) = 1 → ↑(M u) = -PI (Reg (RC i)) {sit (RS i + u)} ↑t
    have sd := Done_all h hi ▸ sum_Done (M := ZMod p) h hi
    --> sd : ∀ (f : Site → ZMod p) (g : ℕ → ZMod p), (∀ (s : ℕ), Act' i (RS i + s) → (SE (RS i + s) = 0 → g s = 0) ∧ (SE (RS i + s) = 1 → g s = f (sit (RS i + s)))) → ∑ u ∈ range (RS (i + 1) - RS i), g u = ∑ v ∈ Reg (RC i), f v
    rw [← sd _ (fun u => GV u ^ k) fun u l => ⟨fun e => by simp [hG, s0, e, k0], fun e => ?_⟩]
    --> ⊢ ∑ u ∈ range (RS (i + 1) - RS i), ↑(GV u) ^ k = ↑(Ev i k p t)
    · obtain ⟨a, b⟩ := d1.resolve_left mg
      --> w : ∀ (s : ℕ), RS i ≤ s → s ≤ RS (i + 1) → ws a✝ s = ↑t ^ OUT s
      --> I : ∀ (s : ℕ), RS i ≤ s → s ≤ RS (i + 1) → Inv' a✝ i s (D s);  hz : ↑z = PZ (Reg (RC i)) a✝ 1
      --> a : (∑ u ∈ range (s1 - s0), GV u) % p = Ev i 1 p t
      --> b : (∑ u ∈ range (s1 - s0), MM (GV u) (GV u) p) % p = Ev i 2 p t
      interval_cases k <;> simp [← a, ← b, sq, s0, s1] at k0 ⊢
    --> u : ℕ;  l : Act' i (RS i + u);  e : SE (RS i + u) = 1
    --> ⊢ ↑(GV u) ^ k = (GX (Reg (RC i)) (sit (RS i + u)) (↑t ^ 6 - 1) fun x => PI (Reg (RC i)) x ↑t) ^ k
    congr 1
    --> ⊢ ↑(GV u) = GX (Reg (RC i)) (sit (RS i + u)) (↑t ^ 6 - 1) fun x => PI (Reg (RC i)) x ↑t
    rw [GX, sum_filter, ← sd _ (fun w => if SE (s0 + w) = 1 ∧ Dst (s0 + u) (s0 + w) = 1 then M u + 28 * -M w else 0) fun w m =>
      by simp +contextual [s0, sit_adj, v w m, v u l e, neg_add_eq_sub]]
    --> ⊢ ↑(GV u) = (↑t ^ 6 - 1) * ((∑ u_1 ∈ range (RS (i + 1) - RS i), if SE (s0 + u_1) = 1 ∧ Dst (s0 + u) (s0 + u_1) = 1 then ↑(M u) + 28 * -↑(M u_1) else 0) - 1617 * PI (Reg (RC i)) {sit (RS i + u)} ↑t) - 27 * ↑(out (Reg (RC i)) (sit (RS i + u))) * PI (Reg (RC i)) ∅ ↑t
    simp [hG, s0, s1, e, neg_mod, hz, v u l e, OUT_eq h hi l e, ← out.eq_1, PI.eq_1 _ ∅, a]; ring
  intro u l e
  --> u : ℕ;  l : Act' i (RS i + u);  e : SE (RS i + u) = 1
  rw [hM]; unfold s0
  generalize RS i + u = s at l e
  --> s : ℕ;  l : Act' i s;  e : SE s = 1  ⊢ (long)
  obtain ⟨D', I, q⟩ := (I s l.1 l.2.le).pin (E := F (s + 1)) h hi l e |>.imp fun _ => And.imp_left (And.intro (I s l.1 l.2.le))
  --> D' : ℕ → ZMod p;  I : Inv' a i s (D s) ∧ Inv' (update a (sit s) 0) i s D'
  --> q : ∑ x ∈ range (B0 s), (Gs s (F (s + 1)) x + if SN s = 0 then 0 else F (s + 1) (Fc (KK s - 1) x)) * D s (Fc (KK s - 1) x) = ∑ x ∈ range (B1 s), Ys s (F (s + 1)) x * D s x - ∑ x ∈ range (B1 s), Ys s (F (s + 1)) x * D' x
  --> ⊢ (long)
  have l1 := l.1
  --> l1 : RS i ≤ s  ⊢ (long)
  have f0 : F (RS (i + 1)) 0 = 1 := by
    have : 0 < B1 (RS (i + 1)) := by simp [B1, k1, h.kids.1]
    unfold F; rw [hE]; simp only [c _ lt.le le_rfl 0 (by omega)]; simp [this, s1]
  have f1 u (p : s < u) (q : u < RS (i + 1)) := ED mg u ⟨by omega, q⟩ (by
    --> inst : Fact (Nat.Prime p✝);  hp : 16 < p✝;  d0 : z % p✝ = Ev i 0 p✝ t
    --> d1 : MG = 0 ∨ (∑ u ∈ range (s1 - s0), GV u) % p✝ = Ev i 1 p✝ t ∧ (∑ u ∈ range (s1 - s0), MM (GV u) (GV u) p✝) % p✝ = Ev i 2 p✝ t
    --> hG : ∀ (u : ℕ), GV u = if SE (s0 + u) = 0 then 0 else (MM ((∑ w ∈ range (s1 - s0), if … then M u + 28 * (p✝ - M w % p✝) else 0) + 1617 * M u % p✝) ((Pw t 6 p✝ + (p✝ - 1 % p✝)) % p✝) p✝ + 27 * OUT (s0 + u) * (p✝ - z % p✝)) % p✝
    --> D F : ℕ → ℕ → ZMod p✝;  hK : ↑(Fintype.card (ZMod p✝)) = 0;  r : ∀ (τ : ℕ → ZMod p✝), Pat 0 τ 0
    --> a : Site → ZMod p✝;  D' : ℕ → ZMod p✝;  p : s < u;  q : u < RS (i + 1)  ⊢ SJ u < max (KK u) 1
    obtain _ | u := u; omega; /-> p : s < u + 1;  q : u + 1 < RS (i + 1)  ⊢ SJ (u + 1) < max (KK (u + 1)) 1 -/ exact (Act'.ok (s := u) ⟨by omega, by omega⟩ h hi).2.2.2.2.2.1)
  --> f1 : ∀ (u : ℕ), s < u → u < RS (i + 1) → ∀ x < B1 u, F u (rt u x) = Ys u (F (u + 1)) x * Wt (↑t ^ OUT u) u x
  --> ⊢ (long)
  rw [I.1.meet h hK (r _) hi l mg f0 fun u p q => w u (by omega) q.le ▸ f1 u p q, I.2.meet h hK (r _) hi l mg f0 fun u p q => ?_] at q
  swap
  --> inst : Fact (Nat.Prime p✝);  hp : 16 < p✝;  d0 : z % p✝ = Ev i 0 p✝ t
  --> d1 : MG = 0 ∨ (∑ u ∈ range (s1 - s0), GV u) % p✝ = Ev i 1 p✝ t ∧ (∑ u ∈ range (s1 - s0), MM (GV u) (GV u) p✝) % p✝ = Ev i 2 p✝ t
  --> hG : ∀ (u : ℕ), GV u = if SE (s0 + u) = 0 then 0 else (MM ((∑ w ∈ range (s1 - s0), if … then M u + 28 * (p✝ - M w % p✝) else 0) + 1617 * M u % p✝) ((Pw t 6 p✝ + (p✝ - 1 % p✝)) % p✝) p✝ + 27 * OUT (s0 + u) * (p✝ - z % p✝)) % p✝
  --> D F : ℕ → ℕ → ZMod p✝;  hK : ↑(Fintype.card (ZMod p✝)) = 0;  r : ∀ (τ : ℕ → ZMod p✝), Pat 0 τ 0
  --> a : Site → ZMod p✝;  D' : ℕ → ZMod p✝
  --> q✝ : ∑ x ∈ range (B0 s), (Gs s (F (s + 1)) x + if SN s = 0 then 0 else F (s + 1) (Fc (KK s - 1) x)) * D s (Fc (KK s - 1) x) = PZ (Reg (RC i)) a 1 - ∑ x ∈ range (B1 s), Ys s (F (s + 1)) x * D' x
  --> p : s < u;  q : u < RS (i + 1)
  --> ⊢ ∀ x < B1 u, F u (rt u x) = Ys u (F (u + 1)) x * Wt (ws (update a (sit s) 0) u) u x
  · convert f1 u p q using 5
    --> a✝ : a✝¹ < B1 u  ⊢ ws (update a (sit s) 0) u = ↑t ^ OUT u
    rw [← w u (by omega) q.le]
    --> ⊢ ws (update a (sit s) 0) u = ws a u
    exact ite_congr rfl (by simp) fun _ => update_of_ne (sit_ne h hi l e (by have := (Act'.ok ⟨by omega, q⟩ h hi).1; omega)).1 ..
  --> q : … = PZ (Reg (RC i)) a 1 - PZ (Reg (RC i)) (update a (sit s) 0) 1  ⊢ (long)
  have sp (f : ℕ → ZMod p) n : ∑ x ∈ range n, f x = ∑ h ∈ range (n / 16384 + 1), ∑ x ∈ range (min 16384 (n - 16384 * h)), f (16384 * h + x) := by
    rw [sum_sigma']
    --> ⊢ ∑ x ∈ range n, f x = ∑ x ∈ (range (n / 16384 + 1)).sigma fun h => range (min 16384 (n - 16384 * h)), f (16384 * x.fst + x.snd)
    refine sum_bij' (fun x _ => ⟨x / 16384, x % 16384⟩) (fun e _ => 16384 * e.1 + e.2) ?_ ?_ ?_ ?_ ?_ <;> simp [Nat.div_add_mod, Sigma.ext_iff] <;> omega
  rw [show -PI _ {sit s} (t : ZMod p) = z - PZ (Reg (RC i)) (update a (sit s) 0) 1 + -z by
    rw [funext (update_apply _ _ _)]; simp only [PI, mem_singleton, a]; ring, hz, ← q, ← hz, if_neg (by omega), sp]
  simp only [ZMod.natCast_mod, Nat.cast_add, neg_mod, Nat.cast_sum, ← MM.eq_1, MM_eq, Red_eq]
  congr! 4 with y _ x v
  --> y : ℕ;  a✝ : y ∈ range (B0 s / 16384 + 1);  x : ℕ;  v : x ∈ range (min 16384 (B0 s - 16384 * y))
  --> ⊢ ↑(E (64 * (o1 - OD (s + 2)) + SN s * B1 (s + 1) + (16384 * y + x))) + ↑(if SN s = 0 then 0 else E (64 * (o1 - OD (s + 2)) + FC (O0 s + (16384 * y + x)) / 16)) = Gs s (F (s + 1)) (16384 * y + x) + if SN s = 0 then 0 else F (s + 1) (Fc (KK s - 1) (16384 * y + x))
  rw [mem_range] at v
  --> v : x < min 16384 (B0 s - 16384 * y)
  have := od (s + 1) (by omega) l.2
  --> this : o0 ≤ OD (s + 1) ∧ OD (s + 1 + 1) ≤ o1 ∧ OD (s + 1 + 1) = OD (s + 1) + (B1 (s + 1) + B0 (s + 1)) / 64 + 1
  have := kid_lt (x := 16384 * y + x) (y := 0) h (l.ok h hi).2.2.1 (by omega) (by simp)
  --> this : Fc (KK s - 1) (16384 * y + x) + 0 < B1 s
  rcases shapes h hi l with ⟨e, n, b⟩ | ⟨e, n, b⟩ | ⟨e, n, b⟩ | ⟨e, n, b⟩; omega; /-> e : SE s = 0;  n : SN s = 1;  b : B0 (s + 1) = B1 s ∧ 0 < KK (s + 1) -/ omega
  --> n : SN s = 0;  b : B1 (s + 1) = B0 s ∧ 0 < KK s
  all_goals simp (disch := omega) only [Gs, n, zero_mul, one_mul, add_zero, if_true, if_pos, if_neg, Nat.cast_zero, O0, ← Fc.eq_1,
    S (s + 1) (by omega) l.2 (l.ok h hi).2.2.2.1, F, show s + 2 = s + 1 + 1 from rfl]

lemma reg_sizes (h : Facts) (hi : i < NZ) : NV i = #(Reg (RC i)) ∧ NO i = ∑ v ∈ Reg (RC i), out (Reg (RC i)) v ∧ NE i = #(Edges (Reg (RC i))) := by
  have a : NV i = _ := sum_Done h hi (fun _ => 1) _ (by simp)
  --> a : NV i = ∑ v ∈ Done i (RS (i + 1)), 1
  have b : NO i = _ := sum_Done h hi (out (Reg (RC i))) _ (by simp +contextual [OUT_eq h hi, out])
  --> b : NO i = ∑ v ∈ Done i (RS (i + 1)), out (Reg (RC i)) v
  have := @sum_out (Reg (RC i))
  --> this : ∑ v ∈ Reg (RC i), #(nb v \ Reg (RC i)) + 2 * #(Edges (Reg (RC i))) = 6 * #(Reg (RC i))
  simp [Done_all h hi, NE, out] at a b ⊢; /-> a : NV i = #(Reg (RC i));  b : NO i = ∑ v ∈ Reg (RC i), #(nb v \ Reg (RC i))  ⊢ NV i = #(Reg (RC i)) ∧ NO i = ∑ v ∈ Reg (RC i), #(nb v \ Reg (RC i)) ∧ (6 * NV i - NO i) / 2 = #(Edges (Reg (RC i))) -/ omega

open Polynomial in
lemma exact_val (h : Facts) (hi : i < NZ) (l : k < 1 + 2 * MG) (m : k ≤ 2) {x : ℝ} (r : aeval x fq = 0) : TV (Reg (RC i)) k x = CV i k x := by
  have e {K : Type} [CommRing K] (x : K) : aeval (R := ℤ) x (TV (Reg (RC i)) k X - CV i k X) = TV (Reg (RC i)) k x - CV i k x := by
    simp only [map_sub, aeval_TV, CV, map_sum, map_mul, map_pow, map_natCast, map_ofNat, aeval_X]
  rw [← sub_eq_zero, ← e]
  --> ⊢ (aeval x) (TV (Reg (RC i)) k X - CV i k X) = 0
  refine aeval_eq_zero_of_dvd_aeval_eq_zero (by_contra fun n => ?_) r
  --> n : ¬fq ∣ TV (Reg (RC i)) k X - CV i k X  ⊢ False
  refine (few_primes _ (fun z b => ?_) n).elim fun s ⟨a, b⟩ => ?_
  --> z : ℂ;  b : ‖z‖ ≤ 2  ⊢ ‖(aeval z) (TV (Reg (RC i)) k X - CV i k X)‖ ≤ 2 ^ 1500
  · have c : ‖CV i k z‖ ≤ ∑ a ∈ range 5, (∑ l ∈ range 30, 4294967296 * 4294967296 ^ l) * 2 ^ a := by
      refine norm_sum_le_of_le _ fun a _ => ?_
      --> a : ℕ;  x✝ : a ∈ range 5
      --> ⊢ ‖(∑ l ∈ range NL, ↑(VD k l i a % 4294967296) * 4294967296 ^ l) * z ^ a‖ ≤ …
      grw [norm_mul, norm_pow, b, norm_sum_le, h.sizes.2.1]
      --> ⊢ (∑ i_1 ∈ range 30, ‖↑(VD k i_1 i a % 4294967296) * 4294967296 ^ i_1‖) * 2 ^ a ≤ …
      gcongr; simp; /-> hi : i✝ < NZ;  e : ∀ {K : Type} [inst : CommRing K] (x : K), (aeval x) (TV (Reg (RC i✝)) k X - CV i✝ k X) = TV (Reg (RC i✝)) k x - CV i✝ k x;  n : ¬fq ∣ TV (Reg (RC i✝)) k X - CV i✝ k X;  a✝ : i ∈ range 30  ⊢ VD k i i✝ a % 4294967296 ≤ 4294967296 -/ omega
    grw [e, norm_sub_le, c, TV_le b (by simpa only [reg_sizes h hi] using (h.prog i hi).2.2.2.2.1) m]
    --> ⊢ 700 * (2 ^ 17 * 2 ^ 700) ^ 2 + ∑ a ∈ range 5, (∑ l ∈ range 30, 4294967296 * 4294967296 ^ l) * 2 ^ a ≤ 2 ^ 1500
    set_option exponentiation.threshold 2000 in norm_num [sum_range_succ]
  --> s : Finset ℕ
  --> x✝ : #s ≤ 210 ∧ ∀ (p : ℕ), Nat.Prime p → 2 ^ 36 < p → ∀ (t : ZMod p), (aeval t) fq = 0 → (aeval t) (TV (Reg (RC i)) k X - CV i k X) = 0 → p ∈ s
  --> a : #s ≤ 210
  --> b : ∀ (p : ℕ), Nat.Prime p → 2 ^ 36 < p → ∀ (t : ZMod p), (aeval t) fq = 0 → (aeval t) (TV (Reg (RC i)) k X - CV i k X) = 0 → p ∈ s
  refine (Likely.part (q := fun d => d ∈ ⋃ j ∈ range 1000 ×ˢ s, {d | randint d j.1 281474976710656 = j.2 % 281474976710656}) h.luck 1 fun d q => ?_).not_ge ?_
  --> d : Draw;  q : Passes d
  --> ⊢ part d 1 ∈ ⋃ j ∈ range 1000 ×ˢ s, {d | randint d j.1 281474976710656 = j.2 % 281474976710656}
  · obtain ⟨g, q⟩ := one_ne_zero.ite_eq_left_iff.1 q.nlce.2
    --> g : Numerics.Good (Cand (part d 1) (Pick (part d 1) 999)) (Root (Cand (part d 1) (Pick (part d 1) 999))) = 1
    --> q : ∀ i < NZ, DP i (Cand (part d 1) (Pick (part d 1) 999)) (Root (Cand (part d 1) (Pick (part d 1) 999))) = 1
    generalize hp : Cand _ _ = p at g q
    --> p : ℕ;  hp : Cand (part d 1) (Pick (part d 1) 999) = p;  g : Numerics.Good p (Root p) = 1
    --> q : ∀ i < NZ, DP i p (Root p) = 1
    have lt : p < 281474976710656 := hp.symm.trans_lt (randint_lt _ _ (by simp))
    obtain ⟨g0, g1, g2⟩ := one_ne_zero.ite_eq_left_iff.1 g
    --> g0 : 68719476736 < p;  g1 : Numerics.IsRoot p (Root p) = 1;  g2 : ∀ m < 16777216, p % (m + 2) ≠ 0
    have : Fact p.Prime := ⟨Nat.prime_def_le_sqrt.2 ⟨by omega, fun m a b => by
      --> m : ℕ;  a : 2 ≤ m;  b : m ≤ p.sqrt  ⊢ ¬m ∣ p
      simpa [a, Nat.dvd_iff_mod_eq_zero] using g2 (m - 2) (by have := (@Nat.sqrt_lt p 16777216).2 lt; /-> this : p.sqrt < 16777216  ⊢ m - 2 < 16777216 -/ omega)⟩⟩
    refine Set.mem_biUnion (x := (_, p)) (mem_product.2 ⟨mem_range.2 (Nat.mod_lt _ (by simp)), b p this.1 g0 (Root p) ?_ ?_⟩)
      (hp.trans (Nat.mod_eq_of_lt lt).symm)
    --> ⊢ (aeval ↑(Root p)) fq = 0
    · simpa [fq, sum_range_succ, sub_eq_zero] using congrArg (Nat.cast (R := ZMod p)) (one_ne_zero.ite_eq_left_iff.1 g1)
    --> ⊢ (aeval ↑(Root p)) (TV (Reg (RC i)) k X - CV i k X) = 0
    · rw [e, DP_spec h (by omega) hi (q i hi) k l m]; /-> ⊢ ↑(Ev i k p (Root p)) - CV i k ↑(Root p) = 0 -/ simp [Ev, CV]
  --> ⊢ law.real {d | (fun d => d ∈ ⋃ j ∈ range 1000 ×ˢ s, {d | randint d j.1 281474976710656 = j.2 % 281474976710656}) d} ≤ 1 / 10 ^ 9
  grw [Set.setOf_mem_eq, measureReal_biUnion_finset_le, sum_congr rfl fun j _ => law_randint _ (by omega), sum_const, card_product, nsmul_eq_mul, a]
  --> ⊢ ↑(#(range 1000) * 210) * (1 / ↑281474976710656) ≤ 1 / 10 ^ 9
  norm_num

lemma TH_eq : TH = th := by rw [th_def, TH]
lemma EPS_eq : EPS = eps := by rw [EPS, TH_eq, eps]

lemma Val_near (h : Facts) (hi : i < NZ) (l : k < 1 + 2 * MG) (m : k ≤ 2) {A} (hA : Reg (RC i) = A) : |Val i k| ≤ 10 ∧
    |Val i k - if k = 0 then YY A ∅ ∅ / 2 ^ #(Edges A) else ∑ v ∈ A, (GX A v (eps⁻¹ - 1) (YY A · ∅ / 2 ^ #(Edges A)) / 131072) ^ k| ≤ 1e-33 := by
  obtain ⟨θ, a, b⟩ := exists_root
  --> θ : ℝ;  a : θ ∈ Set.Icc th (th + 1e-45);  b : θ + θ ^ 2 + θ ^ 3 + θ ^ 4 + θ ^ 5 = 1
  have p := th_pos; have q := p.trans_le a.1
  --> p : 0 < th;  q : 0 < θ
  have e := exact_val h hi l m (x := θ⁻¹) (by simp [fq]; field_simp; /-> ⊢ 1 - θ * (θ * (θ * (θ * (θ + 1) + 1) + 1) + 1) = θ ^ 5 * 0 -/ linear_combination -b)
  --> e : TV (Reg (RC i)) k θ⁻¹ = CV i k θ⁻¹
  have n := (h.prog i hi).2.2.2.2.1
  --> n : NV i + NO i + NE i ≤ 700
  have s := reg_sizes h hi
  --> s : NV i = #(Reg (RC i)) ∧ NO i = ∑ v ∈ Reg (RC i), out (Reg (RC i)) v ∧ NE i = #(Edges (Reg (RC i)))
  rw [hA] at e s
  --> e : TV A k θ⁻¹ = CV i k θ⁻¹;  s : NV i = #A ∧ NO i = ∑ v ∈ A, out A v ∧ NE i = #(Edges A)
  let V (x : ℝ) := CV i k x⁻¹ * (x ^ NO i / 2 ^ NE i) ^ max k 1 / 131072 ^ k
  have v : Val i k = V th := by simp only [Val, TH_eq, V, CV, inv_pow]; /-> ⊢ (∑ x ∈ range 5, (∑ l ∈ range NL, ↑(VD k l i x % 4294967296) * 4294967296 ^ l) / th ^ x) * (th ^ NO i / 2 ^ NE i) ^ max k 1 / 131072 ^ k = (∑ x ∈ range 5, (∑ l ∈ range NL, ↑(VD k l i x % 4294967296) * 4294967296 ^ l) * (th ^ x)⁻¹) * (th ^ NO i / 2 ^ NE i) ^ max k 1 / 131072 ^ k -/ rfl
  have r {x y : ℝ} (p : 0 < x) (q : 0 < y) (a : x ≤ (1 + 2e-45) * y) (b : y ≤ (1 + 2e-45) * x) : V x ≤ (1 + 1e-40) * V y := by
    have c : (1 + 2e-45 : ℝ) ^ 5 * ((1 + 2e-45) ^ NO i) ^ max k 1 ≤ 1 + 1e-40 := by
      grw [show NO i ≤ 700 by omega, show max k 1 ≤ 2 by omega]
      --> ⊢ (1 + 2e-45) ^ 5 * ((1 + 2e-45) ^ 700) ^ 2 ≤ 1 + 1e-40
      set_option exponentiation.threshold 2000 in all_goals norm_num
    have o : 1 ≤ (1 + 2e-45 : ℝ) := by norm_num
    generalize (1 + 2e-45 : ℝ) = r at *
    --> r : ℝ;  a : x ≤ r * y;  b : y ≤ r * x;  c : r ^ 5 * (r ^ NO i) ^ max k 1 ≤ 1 + 1e-40;  o : 1 ≤ r
    unfold V CV
    --> ⊢ (∑ a ∈ range 5, (∑ l ∈ range NL, ↑(VD k l i a % 4294967296) * 4294967296 ^ l) * x⁻¹ ^ a) * (x ^ NO i / 2 ^ NE i) ^ max k 1 / 131072 ^ k ≤ (1 + 1e-40) * ((∑ a ∈ range 5, (∑ l ∈ range NL, ↑(VD k l i a % 4294967296) * 4294967296 ^ l) * y⁻¹ ^ a) * (y ^ NO i / 2 ^ NE i) ^ max k 1 / 131072 ^ k)
    rw [← mul_div_assoc (1 + _)]; gcongr ?_ / _
    --> ⊢ … ≤ (1 + 1e-40) * (… * (y ^ NO i / 2 ^ NE i) ^ max k 1)
    grw [← c, mul_mul_mul_comm, ← mul_pow, ← mul_div_assoc, ← mul_pow, ← a, mul_sum]
    --> ⊢ … ≤ (∑ i_1 ∈ range 5, r ^ 5 * ((∑ l ∈ range NL, ↑(VD k l i i_1 % 4294967296) * 4294967296 ^ l) * y⁻¹ ^ i_1)) * (x ^ NO i / 2 ^ NE i) ^ max k 1
    gcongr (∑ _ ∈ _, ?_) * _ with j l
    --> j : ℕ;  l : j ∈ range 5
    --> ⊢ (∑ l ∈ range NL, ↑(VD k l i j % 4294967296) * 4294967296 ^ l) * x⁻¹ ^ j ≤ r ^ 5 * ((∑ l ∈ range NL, ↑(VD k l i j % 4294967296) * 4294967296 ^ l) * y⁻¹ ^ j)
    rw [mul_left_comm]; gcongr
    --> ⊢ x⁻¹ ^ j ≤ r ^ 5 * y⁻¹ ^ j
    grw [← (mem_range.1 l).le, ← mul_pow, b]; gcongr; field_simp; /-> ⊢ 1 ≤ 1 -/ rfl
  have r1 := r p q (by linarith [a.1]) (by linarith [a.2, th_mem.1])
  --> r1 : V th ≤ (1 + 1e-40) * V θ
  have r2 := r q p (by linarith [a.2, th_mem.1]) (by linarith [a.1])
  --> r2 : V θ ≤ (1 + 1e-40) * V th
  have v0 : 0 ≤ V th := by unfold V CV; /-> ⊢ 0 ≤ (∑ a ∈ range 5, (∑ l ∈ range NL, ↑(VD k l i a % 4294967296) * 4294967296 ^ l) * th⁻¹ ^ a) * (th ^ NO i / 2 ^ NE i) ^ max k 1 / 131072 ^ k -/ positivity
  have v1 := (h.vals.1 i hi).2 k l
  --> v1 : Val i k ≤ 10
  rw [v] at v1 ⊢
  --> v1 : V th ≤ 10  ⊢ |V th| ≤ 10 ∧ |V th - …| ≤ 1e-33
  refine ⟨by rwa [abs_of_nonneg v0], ?_⟩
  --> ⊢ |V th - if k = 0 then YY A ∅ ∅ / 2 ^ #(Edges A) else ∑ v ∈ A, ((GX A v (eps⁻¹ - 1) fun x => YY A x ∅ / 2 ^ #(Edges A)) / 131072) ^ k| ≤ 1e-33
  grw [abs_sub_le _ (V θ), show |V th - V θ| ≤ 1e-38 from abs_le.2 ⟨by linarith, by linarith⟩, ← le_sub_iff_add_le']
  --> ⊢ |V θ - …| ≤ 1e-33 - 1e-38
  have y := YY_near (A := A) a (by omega)
  --> y : ∀ (I : Finset Site), Cl 1e-37 (PI A I θ⁻¹ * ((θ ^ ∑ v ∈ A, out A v) / 2 ^ #(Edges A))) (YY A I ∅ / 2 ^ #(Edges A))
  simp only [V, ← e, s, TV]
  --> ⊢ |(if k = 0 then PI A ∅ θ⁻¹ else ∑ v ∈ A, (GX A v (θ⁻¹ ^ 6 - 1) fun x => PI A x θ⁻¹) ^ k) * ((θ ^ ∑ v ∈ A, out A v) / 2 ^ #(Edges A)) ^ max k 1 / 131072 ^ k - …| ≤ 1e-33 - 1e-38
  split_ifs with z
  --> z : k = 0  ⊢ |PI A ∅ θ⁻¹ * … / 131072 ^ k - YY A ∅ ∅ / 2 ^ #(Edges A)| ≤ 1e-33 - 1e-38
  · simp only [z, zero_le, max_eq_right, pow_one, pow_zero, div_one]; /-> ⊢ |PI A ∅ θ⁻¹ * ((θ ^ ∑ v ∈ A, out A v) / 2 ^ #(Edges A)) - YY A ∅ ∅ / 2 ^ #(Edges A)| ≤ 1e-33 - 1e-38 -/ exact (y _).2.2.trans (by norm_num)
  --> z : ¬k = 0  ⊢ |(∑ v ∈ A, …) * … / 131072 ^ k - …| ≤ 1e-33 - 1e-38
  grw [max_eq_left (by omega), sum_mul, sum_div, ← sum_sub_distrib, abs_sum_le_sum_abs, sum_le_card_nsmul _ _ (k * 2e-37 : ℝ) fun v _ => ?_,
    nsmul_eq_mul, m, show #A ≤ 700 by omega]; /-> ⊢ ↑700 * (↑2 * 2e-37) ≤ 1e-33 - 1e-38 -/ norm_num
  --> v : Site;  x✝ : v ∈ A  ⊢ |… * … ^ k / 131072 ^ k - …| ≤ ↑k * 2e-37
  rw [← mul_pow, ← div_pow, GX_mul]; /-> ⊢ |((GX A v (θ⁻¹ ^ 6 - 1) fun x => PI A x θ⁻¹ * …) / 131072) ^ k - …| ≤ ↑k * 2e-37 -/ exact ((GX_near a y).pow k).2.2

lemma tot_near (h : Facts) {f : Finset Site → ℝ} {g : ℕ → ℝ} (k : ∀ σ A, Iso σ → f (mv σ A) = f A)
    (l : ∀ i < NZ, |g i - f (Reg (RC i))| ≤ 3e-29) : |∑ i ∈ range NZ, Coef i * g i - (nlce h).tot f| ≤ 3e-21 := by
  grw [tot_eq h k, ← sum_sub_distrib, abs_sum_le_sum_abs, sum_le_sum (g := fun i => |Coef i| * 3e-29) fun i m => by
    --> i : ℕ;  m : i ∈ range NZ  ⊢ |Coef i * g i - Coef i * f (Reg (RC i))| ≤ |Coef i| * 3e-29
    grw [← mul_sub, abs_mul, l i (mem_range.1 m)], ← sum_mul, h.vals.2]
  --> ⊢ 100000000 * 3e-29 ≤ 3e-21
  norm_num

lemma main_near (h : Facts) : |MainV - (base - (nlce h).tot gas.F)| ≤ 3e-21 := by
  rw [MainV, TH_eq, EPS_eq, base, sub_sub_sub_cancel_left, abs_sub_comm]
  --> ⊢ |TotF - (nlce h).tot gas.F| ≤ 3e-21
  refine tot_near h (fun _ _ => F_mv) fun i hi => ?_
  --> i : ℕ;  hi : i < NZ
  --> ⊢ |-Real.log (Val i 0 * ((2 * TH * (1 - EPS)) ^ NE i / (1 - EPS) ^ NV i)) - gas.F (Reg (RC i))| ≤ 3e-29
  have a := (Val_near (k := 0) h hi (by omega) (by omega) rfl).2
  --> a : |Val i 0 - if 0 = 0 then YY (Reg (RC i)) ∅ ∅ / 2 ^ #(Edges (Reg (RC i))) else ∑ v ∈ Reg (RC i), ((GX (Reg (RC i)) v (eps⁻¹ - 1) fun x => YY (Reg (RC i)) x ∅ / 2 ^ #(Edges (Reg (RC i)))) / 131072) ^ 0| ≤ 1e-33
  have b := (h.vals.1 i hi).1
  --> b : 0.1 < Val i 0
  simp only [reg_sizes h hi, TH_eq, EPS_eq, if_true] at a ⊢
  --> a : |Val i 0 - YY (Reg (RC i)) ∅ ∅ / 2 ^ #(Edges (Reg (RC i)))| ≤ 1e-33
  --> ⊢ |-Real.log (Val i 0 * ((2 * th * (1 - eps)) ^ #(Edges (Reg (RC i))) / (1 - eps) ^ #(Reg (RC i)))) - gas.F (Reg (RC i))| ≤ 3e-29
  generalize Reg (RC i) = A at *
  --> A : Finset Site;  a : |Val i 0 - YY A ∅ ∅ / 2 ^ #(Edges A)| ≤ 1e-33
  --> ⊢ |-Real.log (Val i 0 * ((2 * th * (1 - eps)) ^ #(Edges A) / (1 - eps) ^ #A)) - gas.F A| ≤ 3e-29
  have := th_pos; have := eps1_pos; have := @YY_pos A
  --> this✝¹ : 0 < th;  this✝ : 0 < 1 - eps;  this : 0 < YY A ∅ ∅
  rw [Gas.F, show gas.Z A = YY A ∅ ∅ / 2 ^ #(Edges A) * ((2 * th * (1 - eps)) ^ #(Edges A) / (1 - eps) ^ #A) by
    simp only [gas_Z, mul_pow]; field, Real.log_mul, Real.log_mul]
  any_goals positivity
  --> ⊢ |-(Real.log (Val i 0) + Real.log …) - -(Real.log (YY A ∅ ∅ / 2 ^ #(Edges A)) + Real.log ((2 * th * (1 - eps)) ^ #(Edges A) / (1 - eps) ^ #A))| ≤ 3e-29
  have k {x y : ℝ} (p : 0.09 < x) (q : 0.09 < y) (r : x ≤ y + 1e-33) : Real.log x - Real.log y ≤ 1e-31 := by
    grw [← Real.log_div, Real.log_le_sub_one_of_pos, sub_le_iff_le_add, div_le_iff₀]; linarith; /-> ⊢ 0 < y -/ all_goals positivity
  generalize YY A ∅ ∅ / _ = y at *
  --> y : ℝ;  a : |Val i 0 - y| ≤ 1e-33  ⊢ |… - -(Real.log y + …)| ≤ 3e-29
  obtain ⟨p, q⟩ := abs_le.1 a
  --> p : -1e-33 ≤ Val i 0 - y;  q : Val i 0 - y ≤ 1e-33
  have := @k y (Val i 0) (by linarith) (by linarith) (by linarith); have := @k (Val i 0) y (by linarith) (by linarith) (by linarith)
  --> this✝ : Real.log y - Real.log (Val i 0) ≤ 1e-31;  this : Real.log (Val i 0) - Real.log y ≤ 1e-31
  exact abs_le.2 ⟨by linarith, by linarith⟩

end
end CS

end

section -- N.Marg

open Finset Numerics
namespace CS
noncomputable section

lemma marg_near (h : Facts) (g : MG = 1) : |TotM - (nlce h).tot fun R => ∑ y ∈ R, gm y R| ≤ 3e-21 ∧
    |TotQ - (nlce h).tot fun R => ∑ y ∈ R, gm y R * gm y R| ≤ 3e-21 := by
  simp only [TotM, TotQ, g, min_self, mul_one]
  --> ⊢ |∑ x ∈ range NZ, Coef x * (Val x 1 / Val x 0 - ↑(NV x) * AA) - …| ≤ 3e-21 ∧ |∑ x ∈ range NZ, Coef x * (Val x 2 / Val x 0 / Val x 0 - 2 * AA * (Val x 1 / Val x 0) + ↑(NV x) * AA ^ 2) - …| ≤ 3e-21
  have c {p q : ℕ → Prop} (k : ∀ i < NZ, p i ∧ q i) := forall₂_and.1 k
  --> c : ∀ {p q : ℕ → Prop}, (∀ i < NZ, p i ∧ q i) → (∀ x < NZ, p x) ∧ ∀ x < NZ, q x
  refine .imp (tot_near h fun σ A k => ?_) (tot_near h fun σ A k => ?_) (c fun i hi => ?_)
  --> σ : Site ≃ Site;  A : Finset Site;  k : Iso σ  ⊢ ∑ y ∈ mv σ A, gm y (mv σ A) = ∑ y ∈ A, gm y A
  iterate 2 simp only [sum_mv, gm_mv k]
  --> i : ℕ;  hi : i < NZ
  --> ⊢ |Val i 1 / Val i 0 - ↑(NV i) * AA - ∑ y ∈ Reg (RC i), gm y (Reg (RC i))| ≤ 3e-29 ∧ |Val i 2 / Val i 0 / Val i 0 - 2 * AA * (Val i 1 / Val i 0) + ↑(NV i) * AA ^ 2 - ∑ y ∈ Reg (RC i), gm y (Reg (RC i)) * gm y (Reg (RC i))| ≤ 3e-29
  have a k (l : k ≤ 2) := Val_near h hi (by omega) l rfl
  --> a : ∀ k ≤ 2, |Val i k| ≤ 10 ∧ |Val i k - if k = 0 then YY (Reg (RC i)) ∅ ∅ / 2 ^ #(Edges (Reg (RC i))) else ∑ v ∈ Reg (RC i), ((GX (Reg (RC i)) v (eps⁻¹ - 1) fun x => YY (Reg (RC i)) x ∅ / 2 ^ #(Edges (Reg (RC i)))) / 131072) ^ k| ≤ 1e-33
  have b := (h.vals.1 i hi).1
  --> b : 0.1 < Val i 0
  have a0 := (a 0 (by simp)).2
  --> a0 : |Val i 0 - if 0 = 0 then YY (Reg (RC i)) ∅ ∅ / 2 ^ #(Edges (Reg (RC i))) else ∑ v ∈ Reg (RC i), ((GX (Reg (RC i)) v (eps⁻¹ - 1) fun x => YY (Reg (RC i)) x ∅ / 2 ^ #(Edges (Reg (RC i)))) / 131072) ^ 0| ≤ 1e-33
  have a1 := div_near b a0 (a 1 (by simp)).1 (a 1 (by simp)).2
  have a2 := div_near b a0 (a 2 le_rfl).1 (a 2 le_rfl).2
  replace a2 := abs_le.1 (div_near b a0 a2.1 a2.2).2
  replace a1 := abs_le.1 a1.2
  rw [(reg_sizes h hi).1]; clear a a0
  --> ⊢ |Val i 1 / Val i 0 - ↑(#(Reg (RC i))) * AA - ∑ y ∈ Reg (RC i), gm y (Reg (RC i))| ≤ 3e-29 ∧ |… + ↑(#(Reg (RC i))) * AA ^ 2 - …| ≤ 3e-29
  generalize Reg (RC i) = A at *
  --> A : Finset Site
  --> ⊢ |Val i 1 / Val i 0 - ↑(#A) * AA - ∑ y ∈ A, gm y A| ≤ 3e-29 ∧ |… + ↑(#A) * AA ^ 2 - ∑ y ∈ A, gm y A * gm y A| ≤ 3e-29
  have e y (m : y ∈ A) s : _ = (_ + AA) * _ := GX_gm m s
  --> e : ∀ y ∈ A, ∀ (s : ℝ), (GX A y (eps⁻¹ - 1) fun x => YY A x ∅ / s) / 131072 = (gm y A + AA) * (YY A ∅ ∅ / s)
  have p : YY A ∅ ∅ / 2 ^ #(Edges A) ≠ 0 := by simp [YY_pos.ne']
  simp +contextual [e, ← sum_mul, mul_pow, sq, ← mul_assoc, mul_div_cancel_right₀ _ p, mul_right_comm _ (_ / _ : ℝ) (_ + _)] at a1 a2
  --> a1 : ∑ i ∈ A, (gm i A + AA) ≤ Val i 1 / Val i 0 + (1e-33 + 10 / 0.1 * 1e-33) / 99e-3 ∧ Val i 1 / Val i 0 ≤ (1e-33 + 10 / 0.1 * 1e-33) / 99e-3 + ∑ i ∈ A, (gm i A + AA)
  --> a2 : ∑ i ∈ A, (gm i A + AA) * (gm i A + AA) ≤ Val i 2 / Val i 0 / Val i 0 + ((1e-33 + 10 / 0.1 * 1e-33) / 99e-3 + 10 / 0.1 / 0.1 * 1e-33) / 99e-3 ∧ Val i 2 / Val i 0 / Val i 0 ≤ ((1e-33 + 10 / 0.1 * 1e-33) / 99e-3 + 10 / 0.1 / 0.1 * 1e-33) / 99e-3 + ∑ i ∈ A, (gm i A + AA) * (gm i A + AA)
  simp [add_mul, mul_add, sum_add_distrib, ← sum_mul, ← mul_sum] at a1 a2
  --> a1 : ∑ x ∈ A, gm x A + ↑(#A) * AA ≤ … ∧ Val i 1 / Val i 0 ≤ (1e-33 + 10 / 0.1 * 1e-33) / 99e-3 + (∑ x ∈ A, gm x A + ↑(#A) * AA)
  --> a2 : ∑ x ∈ A, gm x A * gm x A + AA * ∑ i ∈ A, gm i A + ((∑ i ∈ A, gm i A) * AA + ↑(#A) * (AA * AA)) ≤ … ∧ Val i 2 / Val i 0 / Val i 0 ≤ … + (∑ x ∈ A, gm x A * gm x A + AA * ∑ i ∈ A, gm i A + ((∑ i ∈ A, gm i A) * AA + ↑(#A) * (AA * AA)))
  have : 0 < AA ∧ AA < 0.02 := by norm_num [AA, EPS, TH]
  norm_num at a1 a2
  --> a1 : ∑ x ∈ A, gm x A + ↑(#A) * AA ≤ Val i 1 / Val i 0 + 101 / 99000000000000000000000000000000 ∧ Val i 1 / Val i 0 ≤ 101 / 99000000000000000000000000000000 + (∑ x ∈ A, gm x A + ↑(#A) * AA)
  --> a2 : … ≤ Val i 2 / Val i 0 / Val i 0 + 1 / 49005000000000000000000000000 ∧ Val i 2 / Val i 0 / Val i 0 ≤ 1 / 49005000000000000000000000000 + …
  simp only [abs_le]; /-> ⊢ (-3e-29 ≤ … ∧ Val i 1 / Val i 0 - ↑(#A) * AA - ∑ y ∈ A, gm y A ≤ 3e-29) ∧ -3e-29 ≤ … ∧ Val i 2 / Val i 0 / Val i 0 - 2 * AA * (Val i 1 / Val i 0) + ↑(#A) * AA ^ 2 - ∑ y ∈ A, gm y A * gm y A ≤ 3e-29 -/ and_intros <;> nlinarith [a1.1, a1.2, a2.1, a2.2, this.1, this.2]

/-- The weight of an uncovered polymer in the error term. -/
def uw (A S : Finset Site) : ℝ := ind (¬Cov S) * gas.w S * (1 + 1.034 * 4e-5 * #S * min ((1 + 4e-5) ^ #S) (gas.rho S A))

theorem lower_of (h : Facts) {τ : ℝ} (hτ : ∀ n, ∑ S ∈ (cube n).powerset, uw (cube n) S ≤ n ^ 3 * τ)
    (ht : ∀ n x, ∑ S ∈ (cube n).powerset, ind (x ∈ S) * gas.w S * (ind (¬Cov S) * min ((1 + 4e-5) ^ #S) (gas.rho S (cube n))) ≤ 1e-6) :
    MainV - 1.467 * Delta - τ - 1e-20 ≤ value := by
  obtain ⟨g, m0, m1⟩ := h.marg
  --> g : MG = 1;  m0 : 23e-6 < TotM;  m1 : TotM < 233e-7
  obtain ⟨⟨a, b⟩, c, d⟩ := (marg_near h g).imp abs_le.1 abs_le.1
  --> a : -3e-21 ≤ TotM - (nlce h).tot fun R => ∑ y ∈ R, gm y R
  --> b : (TotM - (nlce h).tot fun R => ∑ y ∈ R, gm y R) ≤ 3e-21
  --> c : -3e-21 ≤ TotQ - (nlce h).tot fun R => ∑ y ∈ R, gm y R * gm y R
  --> d : (TotQ - (nlce h).tot fun R => ∑ y ∈ R, gm y R * gm y R) ≤ 3e-21
  refine le_trans ?_ ((nlce h).lower (N := 400) (by norm_num) (fun S ⟨j, l, γ, t, k⟩ => ?_) (by norm_num) rfl ?_ ht hτ)
  --> ⊢ MainV - 1.467 * Delta - τ - 1e-20 ≤ base - 5e-22 - ((nlce h).tot gas.F + (1.467 * ((((nlce h).tot fun R => ∑ y ∈ R, gm y R) * (nlce h).tot fun R => ∑ y ∈ R, gm y R) - (nlce h).tot fun R => ∑ y ∈ R, gm y R * gm y R) + τ))
  · rw [Delta]; /-> ⊢ MainV - 1.467 * (TotM * TotM - TotQ) - τ - 1e-20 ≤ … -/ nlinarith [le_of_abs_le (main_near h)]
  --> S : Finset Site;  x✝ : Cov S;  j : ℕ;  l : j < NGen;  γ : Oct;  t : Site
  --> k : ∀ x ∈ S, (rot γ) x + t ∈ Reg (Gen j)  ⊢ #S ≤ 400
  · grw [card_le_card_of_injOn _ k (by simp [Set.InjOn]), card_Reg, ← (h.gens j l).2.1]
    --> ⊢ ∑ x ∈ range (Dm (Gen j) 0), ∑ y ∈ range (Dm (Gen j) 1), ∑ z ∈ range (Dm (Gen j) 2), Mem (Gen j) x y z ≤ Dm (Gen j) 0 * Dm (Gen j) 1 * Dm (Gen j) 2
    refine (sum_le_sum fun _ _ => sum_le_sum fun _ _ => sum_le_sum fun _ _ => (ite_le_sup ..)).trans (by simp [mul_assoc])
  --> ⊢ (1.6 * (nlce h).tot fun R => ∑ y ∈ R, gm y R) * (1 + 4e-5) ^ 400 + 1e-6 ≤ 1 - (1 + 4e-5)⁻¹
  · have : (1 + 4e-5 : ℝ) ^ 400 ≤ 1.02 := by set_option exponentiation.threshold 500 in norm_num
    grw [this] <;> linarith

end
end CS

end

section -- C.Tail


open Finset
namespace CS
noncomputable section
set_option maxHeartbeats 500000
variable {A S : Finset Site} {u v x y : Site} {n : ℕ}

def dsup (u v : Site) : ℕ := univ.sup fun i => (v i - u i).natAbs
lemma dsup_le : dsup u v ≤ n ↔ ∀ i, (v i - u i).natAbs ≤ n := by simp [dsup]
lemma mem_ball : v ∈ Icc (u - n) (u + n) ↔ dsup u v ≤ n := by simp [dsup_le, Pi.le_def, all3]; /-> ⊢ (u 0 ≤ v 0 + ↑n ∧ u 1 ≤ v 1 + ↑n ∧ u 2 ≤ v 2 + ↑n) ∧ v 0 ≤ u 0 + ↑n ∧ v 1 ≤ u 1 + ↑n ∧ v 2 ≤ u 2 + ↑n ↔ (v 0 - u 0).natAbs ≤ n ∧ (v 1 - u 1).natAbs ≤ n ∧ (v 2 - u 2).natAbs ≤ n -/ omega

lemma CP_mono (b : Site → ℝ) (p : ∀ v, 0 ≤ b v ∧ b v ≤ 1) : Monotone fun ω => CP A (both (ω ∩ Edges A)) fun C => 1 - ∏ v ∈ C, b v := by
  refine monotone_iff_forall_le_insert.2 fun ω (u, v) _ => ?_
  --> ω : Finset (Site × Site);  x✝¹ : Site × Site;  u v : Site;  x✝ : (u, v) ∉ ω
  --> ⊢ (CP A (both (ω ∩ Edges A)) fun C => 1 - ∏ v ∈ C, b v) ≤ CP A (both (insert (u, v) ω ∩ Edges A)) fun C => 1 - ∏ v ∈ C, b v
  by_cases m : (u, v) ∈ Edges A; swap; /-> m : (u, v) ∉ Edges A -/ · rw [insert_inter_of_notMem m]
  --> m : (u, v) ∈ Edges A
  rw [insert_inter_of_mem m, both_insert]
  --> ⊢ … ≤ CP A (insert (u, v) (insert (v, u) (both (ω ∩ Edges A)))) fun C => 1 - ∏ v ∈ C, b v
  have t := tc_both (ω ∩ Edges A)
  --> t : TC (both (ω ∩ Edges A))
  generalize both (ω ∩ _) = D at t
  --> D : Finset (Site × Site);  t : TC D
  --> ⊢ (CP A D fun C => 1 - ∏ v ∈ C, b v) ≤ CP A (insert (u, v) (insert (v, u) D)) fun C => 1 - ∏ v ∈ C, b v
  obtain ⟨hu, hv, -⟩ := mem_Edges.1 m
  --> hu : (u, v).1 ∈ A;  hv : (u, v).2 ∈ A
  by_cases h : Reach D u v
  --> h : Reach D u v
  · refine (CP_congr fun x _ y _ => ⟨(·.mono (by grind)), (·.lift fun a b k => ?_)⟩).le
    --> p : ∀ (v : Site), 0 ≤ b✝ v ∧ b✝ v ≤ 1;  x : Site;  x✝² : x ∈ A;  y : Site;  x✝¹ : y ∈ A
    --> x✝ : Reach (insert (u, v) (insert (v, u) D)) x y;  a b : Site
    --> k : (a, b) ∈ insert (u, v) (insert (v, u) D)  ⊢ Reach D a b
    simp at k; have := t _ _ h; have := @Reach.single _ D a b; /-> k : a = u ∧ b = v ∨ a = v ∧ b = u ∨ (a, b) ∈ D;  this✝ : Reach D v u;  this : (a, b) ∈ D → Reach D a b -/ grind
  --> h : ¬Reach D u v
  have q C : 0 ≤ ∏ v ∈ C, b v ∧ ∏ v ∈ C, b v ≤ 1 := ⟨prod_nonneg (by simp [p]), prod_le_one (by simp [p]) (by simp [p])⟩
  rw [CP_peel (v := u) t hu, CP_peel t (v := v) (by simpa [h]), CP_peel (v := u) t.two hu, CP_congr (D := insert _ _) (D' := D),
    show cl A (insert _ _) u = cl A D u ∪ cl (A \ cl A D u) D v by ext; simp [reach_two]; /-> ⊢ a✝ ∈ A ∧ (Reach D u a✝ ∨ Reach D v a✝) ↔ a✝ ∈ A ∧ Reach D u a✝ ∨ (a✝ ∈ A ∧ (a✝ ∈ A → ¬Reach D u a✝)) ∧ Reach D v a✝ -/ tauto,
    prod_union (disjoint_sdiff.mono_right cl_sub), ← mul_assoc, sdiff_sdiff_left]
  --> ⊢ ((1 - ∏ v ∈ cl A D u, b v) * (1 - ∏ v ∈ cl (A \ cl A D u) D v, b v) * CP (A \ (cl A D u ⊔ cl (A \ cl A D u) D v)) D fun C => 1 - ∏ v ∈ C, b v) ≤ (1 - (∏ x ∈ cl A D u, b x) * ∏ x ∈ cl (A \ cl A D u) D v, b x) * CP (A \ (cl A D u ∪ cl (A \ cl A D u) D v)) D fun C => 1 - ∏ v ∈ C, b v
  · exact mul_le_mul_of_nonneg_right (by nlinarith [q (cl A D u), q (cl (A \ cl A D u) D v)]) (prod_nonneg (by simp [q]))
  --> ⊢ ∀ x ∈ A \ cl A (insert (u, v) (insert (v, u) D)) u, ∀ y ∈ A \ cl A (insert (u, v) (insert (v, u) D)) u, Reach (insert (u, v) (insert (v, u) D)) x y ↔ Reach D x y
  · unfold TC at t; simp [reach_two]; clear q; /-> t : ∀ (x y : Site), Reach D x y → Reach D y x  ⊢ ∀ x ∈ A, (x ∈ A → ¬Reach D u x ∧ ¬Reach D v x) → ∀ y ∈ A, (y ∈ A → ¬Reach D u y ∧ ¬Reach D v y) → Reach D x u ∨ Reach D x v → Reach D u y ∨ Reach D v y → Reach D x y -/ grind

lemma held_of {ω} (r : Reach (both (ω ∩ Edges A)) u v) (h : ∀ y, dsup u y ≤ n → y ∈ A) (l : #(cl A (both (ω ∩ Edges A)) u) ≤ n) : Held A u v ω := by
  obtain ⟨k, a, b⟩ := exists_mem_notMem_of_card_lt_card (t := range (n + 1)) (((card_image_le (f := dsup u)).trans l).trans_lt (by simp))
  --> k : ℕ;  a : k ∈ range (n + 1);  b : k ∉ image (dsup u) (cl A (both (ω ∩ Edges A)) u)
  simp at a b
  --> a : k ≤ n;  b : ∀ x ∈ A, Reach (both (ω ∩ Edges A)) u x → ¬dsup u x = k
  have z : dsup u u = 0 := by simp [dsup]
  refine ⟨r, {y ∈ cl A (both (ω ∩ Edges A)) u | dsup u y ≤ k}, by grind, by simp [z, h], fun (x, y) m p => ?_⟩
  --> x✝ : Site × Site;  x y : Site;  m : (x, y) ∈ ω;  p : Up (x, y).1 (x, y).2
  --> ⊢ (x, y).1 ∈ {y ∈ cl A (both (ω ∩ Edges A)) u | dsup u y ≤ k} ↔ (x, y).2 ∈ {y ∈ cl A (both (ω ∩ Edges A)) u | dsup u y ≤ k}
  have s {x y} (p : Adj x y) (e : x ∈ A → y ∈ A → (x, y) ∈ both (ω ∩ Edges A)) (i : (x ∈ A ∧ _) ∧ dsup u x ≤ k) : (y ∈ A ∧ _) ∧ dsup u y ≤ k :=
    have n := b x i.1.1 i.1.2
    have : dsup u y ≤ k := by have := dsup_le.1 (le_refl (dsup u x)); simp only [dsup_le (v := y), all3, adj_iff] at this p ⊢; /-> this : (x 0 - u 0).natAbs ≤ dsup u x ∧ (x 1 - u 1).natAbs ≤ dsup u x ∧ (x 2 - u 2).natAbs ≤ dsup u x;  p : (x 0 - y 0).natAbs + (x 1 - y 1).natAbs + (x 2 - y 2).natAbs = 1  ⊢ (y 0 - u 0).natAbs ≤ k ∧ (y 1 - u 1).natAbs ≤ k ∧ (y 2 - u 2).natAbs ≤ k -/ omega
    ⟨⟨h y (by omega), i.1.2.trans (.single (e i.1.1 (h y (by omega))))⟩, this⟩
  --> s : ∀ {x y : Site}, Adj x y → (x ∈ A → y ∈ A → (x, y) ∈ both (ω ∩ Edges A)) → (x ∈ A ∧ Reach (both (ω ∩ Edges A)) u x) ∧ dsup u x ≤ k → (y ∈ A ∧ Reach (both (ω ∩ Edges A)) u y) ∧ dsup u y ≤ k
  simp only [mem_filter, mem_cl] at p ⊢
  --> p : Up x y
  --> ⊢ (x ∈ A ∧ Reach (both (ω ∩ Edges A)) u x) ∧ dsup u x ≤ k ↔ (y ∈ A ∧ Reach (both (ω ∩ Edges A)) u y) ∧ dsup u y ≤ k
  constructor <;> apply s <;> simp +contextual [adj_up, p, m]

lemma YY_decay (h : Facts) (hA : ∀ y, dsup u y ≤ n → y ∈ A) (hv : v ∈ A) {D : ℕ} (e : v 2 = u 2 + D) (g : gh ^ n ≤ 0.001 * 0.146 ^ D) :
    -YY A {u, v} {(u, v)} ≤ 0.173 * 0.146 ^ D * YY A ∅ ∅ := by
  have hu := hA u (by simp [dsup])
  --> hu : u ∈ A
  let H ω : ℝ := CP (A \ cl A (both ω) u) (both ω) fun C => 1 - ∏ v ∈ C, beta A v
  let B ω := ∏ v ∈ cl A (both ω) u, beta A v
  have H0 ω : 0 ≤ H ω := prod_nonneg fun _ _ => sub_nonneg.2 pbeta_le_one
  have P ω {f : _ → ℝ} (k : ∀ C, (∀ x ∈ C, ¬Reach (both ω) u x) → f C = 1 - ∏ v ∈ C, beta A v) : CP A (both ω) f = f (cl A (both ω) u) * H ω :=
    (CP_peel (tc_both ω) hu).trans (congrArg _ (prod_congr rfl (forall_mem_image.2 fun x _ => k _ (by clear * -; /-> ω : Finset (Site × Site);  x : Site  ⊢ ∀ x_1 ∈ cl (A \ cl A (both ω) u) (both ω) x, ¬Reach (both ω) u x_1 -/ grind))))
  have m : Monotone fun ω => H (ω ∩ Edges A) := by
    refine (congrArg Monotone (funext fun ω => ?_)).mp (CP_mono (A := A) (Function.update (beta A) u 0) fun v => by by_cases v = u <;> simp [*, beta_pos.le, beta_le_one])
    --> ω : Finset (Site × Site)
    --> ⊢ (CP A (both (ω ∩ Edges A)) fun C => 1 - ∏ v ∈ C, Function.update (beta A) u 0 v) = H (ω ∩ Edges A)
    rw [P _ fun C k => by rw [prod_update_of_notMem (k u · .rfl)], prod_update_of_mem (by simpa)]; /-> ⊢ (1 - 0 * ∏ x ∈ cl A (both (ω ∩ Edges A)) u \ {u}, beta A x) * H (ω ∩ Edges A) = H (ω ∩ Edges A) -/ simp
  have K v (l : u 2 ≤ v 2) : ∑ ω ∈ (Edges A).powerset, ind (Reach (both ω) u v) * B ω * H ω ≤ (0.146 ^ (v 2 + 1 - u 2) + gh ^ n) * ∑ ω ∈ (Edges A).powerset, H ω := by
    obtain ⟨E, d, s⟩ := (((slab_ok h).decay (A := A) (by norm_num) (by norm_num) m (fun _ => H0 _) l).and (Filter.eventually_ge_atTop (Edges A))).exists
    --> E : Cfg
    --> d : Dom (fun ω => H (ω ∩ Edges A)) E (fun ω => ind (Held A u v ω) * H (ω ∩ Edges A)) fun x => 0.146 ^ (v 2 + 1 - u 2)
    --> s : Edges A ⊆ E
    have c (f : Cfg → ℝ) : ∑ ω ∈ (Edges A).powerset, f ω = 2 ^ #(Edges A) * Cv E (fun ω => f (ω ∩ Edges A)) ∅ := by
      rw [← Cv_tower s, Cv_congr (g := fun _ => (∑ ω ∈ (Edges A).powerset, f ω) / 2 ^ #(Edges A)) fun η _ => by
        --> η : Finset (Site × Site);  x✝ : ∀ e ∉ E, e ∈ η ↔ e ∈ ∅
        --> ⊢ Cv (Edges A) (fun ω => f (ω ∩ Edges A)) η = (∑ ω ∈ (Edges A).powerset, f ω) / 2 ^ #(Edges A)
        exact congrArg (· / _) (sum_congr rfl fun ω i => congrArg f (by clear * - i; grind)), Cv_const]; /-> ⊢ ∑ ω ∈ (Edges A).powerset, f ω = 2 ^ #(Edges A) * ((∑ ω ∈ (Edges A).powerset, f ω) / 2 ^ #(Edges A)) -/ field
    rw [c, c H, mul_left_comm]; gcongr
    --> ⊢ Cv E (fun ω => ind (Reach (both (ω ∩ Edges A)) u v) * B (ω ∩ Edges A) * H (ω ∩ Edges A)) ∅ ≤ (0.146 ^ (v 2 + 1 - u 2) + gh ^ n) * Cv E (fun ω => H (ω ∩ Edges A)) ∅
    grw [add_mul, ← d ∅, ← Cv_smul, ← Cv_add]
    --> ⊢ … ≤ Cv E (fun ω => ind (Held A u v ω) * H (ω ∩ Edges A) + gh ^ n * H (ω ∩ Edges A)) ∅
    refine Cv_le fun ω _ => le_of_le_of_eq (mul_le_mul_of_nonneg_right ?_ (H0 _)) (add_mul ..)
    --> ω : Finset (Site × Site);  x✝ : ∀ e ∉ E, e ∈ ω ↔ e ∈ ∅
    --> ⊢ ind (Reach (both (ω ∩ Edges A)) u v) * B (ω ∩ Edges A) ≤ ind (Held A u v ω) + gh ^ n
    have := gh_pos
    --> this : 0 < gh
    by_cases r : Reach (both (ω ∩ Edges A)) u v <;> simp only [r, ind_true, ind_false, one_mul, zero_mul]; swap; /-> r : ¬Reach (both (ω ∩ Edges A)) u v  ⊢ 0 ≤ ind (Held A u v ω) + gh ^ n -/ positivity
    --> r : Reach (both (ω ∩ Edges A)) u v  ⊢ B (ω ∩ Edges A) ≤ ind (Held A u v ω) + gh ^ n
    by_cases k : Held A u v ω <;> simp [k]
    --> k : Held A u v ω  ⊢ B (ω ∩ Edges A) ≤ 1 + gh ^ n
    · exact le_add_of_le_of_nonneg pbeta_le_one (by positivity)
    --> k : ¬Held A u v ω  ⊢ B (ω ∩ Edges A) ≤ gh ^ n
    exact (prod_le_prod (fun _ _ => beta_pos.le) fun _ _ => beta_le).trans
      ((prod_const _).trans_le (pow_le_pow_of_le_one this.le gh_lt.le (le_of_not_ge (mt (held_of r hA) k))))
  have a : YY A ∅ ∅ = ∑ ω ∈ (Edges A).powerset, (1 - B ω) * H ω := YY_eq.trans (sum_congr rfl fun ω _ => P ω fun _ _ => rfl)
  have b : -YY A {u, v} {(u, v)} = ∑ ω ∈ (Edges A).powerset, ind (Reach (both ω) u v) * B ω * H ω := by
    rw [YY, ← sum_neg_distrib]; congr! 1 with ω
    --> ω : Finset (Site × Site);  a✝ : ω ∈ (Edges A).powerset
    --> ⊢ -(ind (∀ e ∈ {(u, v)}, Reach (both ω) e.1 e.2) * CP A (both ω) fun C => ∏ v_1 ∈ C, ind (v_1 ∉ {u, v}) - ∏ v ∈ C, beta A v) = …
    by_cases r : Reach (both ω) u v; swap; /-> r : ¬Reach (both ω) u v -/ · simp [r]
    --> r : Reach (both ω) u v
    rw [P _ fun C k => by rw [prod_eq_one fun x i => ind_pos (by have := k x i; have := @Reach.rfl _ (both ω) u; clear * - r this k i; /-> C : Finset Site;  k : ∀ x ∈ C, ¬Reach (both ω) u x;  x : Site;  i : x ∈ C;  this : Reach (both ω) u u  ⊢ x ∉ {u, v} -/ grind)],
      prod_eq_zero (i := u) (by simpa) (by simp)]; /-> ⊢ -(… * ((0 - ∏ v ∈ cl A (both ω) u, beta A v) * H ω)) = … -/ simp [B, mul_assoc]
  have c := K u le_rfl; have d := K v (by omega)
  --> c : ∑ ω ∈ (Edges A).powerset, ind (Reach (both ω) u u) * B ω * H ω ≤ (0.146 ^ (u 2 + 1 - u 2) + gh ^ n) * ∑ ω ∈ (Edges A).powerset, H ω
  --> d : ∑ ω ∈ (Edges A).powerset, ind (Reach (both ω) u v) * B ω * H ω ≤ (0.146 ^ (v 2 + 1 - u 2) + gh ^ n) * ∑ ω ∈ (Edges A).powerset, H ω
  rw [show v 2 + 1 - u 2 = (D + 1 : ℕ) by omega, zpow_natCast, pow_succ] at d
  --> d : … ≤ (0.146 ^ D * 0.146 + gh ^ n) * ∑ ω ∈ (Edges A).powerset, H ω
  simp [sub_mul] at a c
  --> a : YY A ∅ ∅ = ∑ x ∈ (Edges A).powerset, H x - ∑ x ∈ (Edges A).powerset, B x * H x
  --> c : ∑ x ∈ (Edges A).powerset, B x * H x ≤ (0.146 + gh ^ n) * ∑ ω ∈ (Edges A).powerset, H ω
  have p := sum_nonneg (s := (Edges A).powerset) fun ω _ => H0 ω
  --> p : 0 ≤ ∑ i ∈ (Edges A).powerset, H i
  grw [g] at c d; grw [pow_le_one₀ (by norm_num) (by norm_num)] at c
  --> d : … ≤ (0.146 ^ D * 0.146 + 1e-3 * 0.146 ^ D) * ∑ ω ∈ (Edges A).powerset, H ω
  --> c : ∑ x ∈ (Edges A).powerset, B x * H x ≤ (0.146 + 1e-3 * 1) * ∑ ω ∈ (Edges A).powerset, H ω
  have q : (0 : ℝ) ≤ 0.146 ^ D := by positivity
  rw [a, b]; /-> ⊢ ∑ ω ∈ (Edges A).powerset, ind (Reach (both ω) u v) * B ω * H ω ≤ 0.173 * 0.146 ^ D * (∑ x ∈ (Edges A).powerset, H x - ∑ x ∈ (Edges A).powerset, B x * H x) -/ linarith [mul_le_mul_of_nonneg_left c q, mul_nonneg q p]

def tp (A : Finset Site) (u v : Site) : ℝ := ∑ S ∈ A.powerset, ind (u ∈ S ∧ v ∈ S) * gas.w S * gas.rho S A

theorem tp_le (h : Facts) (A u v) : tp A u v ≤ 0.18 * 0.146 ^ dsup u v := by
  obtain ⟨σ, i, e⟩ : ∃ σ, Iso σ ∧ σ v 2 = σ u 2 + dsup u v := by
    obtain ⟨i, -, e⟩ := exists_mem_eq_sup univ univ_nonempty fun i => (v i - u i).natAbs
    --> i : Fin 3;  e : (univ.sup fun i => (v i - u i).natAbs) = (v i - u i).natAbs
    refine ⟨_, iso_rot (.swap 2 i, fun _ => if u i ≤ v i then 1 else -1), ?_⟩
    --> ⊢ (rot (Equiv.swap 2 i, fun x => if u i ≤ v i then 1 else -1)).toEquiv v 2 = (rot (Equiv.swap 2 i, fun x => if u i ≤ v i then 1 else -1)).toEquiv u 2 + ↑(dsup u v)
    rw [dsup, e]; /-> ⊢ … = … + ↑(v i - u i).natAbs -/ split_ifs <;> simp [rot, -Nat.cast_natAbs] <;> grind
  have m S : mv σ A \ mv σ S = mv σ (A \ S) := by ext; /-> ⊢ a✝ ∈ mv σ A \ mv σ S ↔ a✝ ∈ mv σ (A \ S) -/ simp
  rw [show tp A u v = tp (mv σ A) (σ u) (σ v) by simp [tp, sum_powerset_mv, w_mv i, Gas.rho, m, Z_mv i]]
  --> ⊢ tp (mv σ A) (σ u) (σ v) ≤ 0.18 * 0.146 ^ dsup u v
  generalize dsup u v = D, σ u = u, σ v = v, mv σ A = A at e ⊢
  --> m : ∀ (S : Finset Site), mv σ A✝ \ mv σ S = mv σ (A✝ \ S);  D : ℕ;  e : v 2 = u 2 + ↑D
  --> ⊢ tp A u v ≤ 0.18 * 0.146 ^ D
  obtain ⟨n, g⟩ := exists_pow_lt_of_lt_one (x := 0.001 * 0.146 ^ D) (by positivity) gh_lt
  --> n : ℕ;  g : gh ^ n < 1e-3 * 0.146 ^ D
  let B := A ∪ insert v (Icc (u - n) (u + n))
  have b y (l : dsup u y ≤ n) : y ∈ B := mem_union_right _ (mem_insert_of_mem (mem_ball.2 l))
  trans tp B u v
  --> ⊢ tp A u v ≤ tp B u v
  · exact (sum_le_sum fun S _ => mul_le_mul_of_nonneg_left ((gas.rho_pos B S).mono subset_union_left) (gas.iw _ S)).trans
      (sum_le_sum_of_subset_of_nonneg (powerset_mono.2 subset_union_left) fun S _ _ => mul_nonneg (gas.iw _ S) (gas.rho_gt ..).le)
  --> ⊢ tp B u v ≤ 0.18 * 0.146 ^ D
  have := @YY_pos B
  --> this : 0 < YY B ∅ ∅
  grw [tp, two_point (b u (by simp [dsup])) (by simp [B]), YY_decay h b (by simp [B]) e g.le]
  --> ⊢ 1.019 ^ 2 * (0.173 * 0.146 ^ D * YY B ∅ ∅ / YY B ∅ ∅) ≤ 0.18 * 0.146 ^ D
  field_simp; /-> ⊢ 1.019 ^ 2 * 0.173 ≤ 0.18 -/ norm_num

lemma shell_sum (f g : ℕ → ℝ) (k : ℕ) (p : ∀ n, 0 ≤ f n) (q : ∀ n, 0 ≤ g n) (h : ∀ n : ℕ, (24 * (k + n + 1) ^ 2 + 2) * f (k + n + 1) + g (n + 1) ≤ g n) :
    ∑ v ∈ A with k < dsup u v, f (dsup u v) ≤ g 0 := by
  let B (n : ℕ) := Icc (u - n) (u + n)
  have m {v n} : v ∈ B n ↔ dsup u v ≤ n := mem_ball
  have c n : #(B n) = (2 * n + 1) ^ 3 := by simp only [B, Pi.card_Icc]; rw [← Fin.prod_const]; congr! 1; simp; /-> x✝ : Fin 3;  a✝ : x✝ ∈ univ  ⊢ (u x✝ + ↑n + 1 - (u x✝ - ↑n)).toNat = 2 * n + 1 -/ omega
  clear_value B
  suffices ∀ n, ∑ v ∈ B (k + n) \ B k, f (dsup u v) + g n ≤ g 0 by
    --> this : ∀ (n : ℕ), ∑ v ∈ B (k + n) \ B k, f (dsup u v) + g n ≤ g 0
    grw [← this (A.sup (dsup u)), ← q, add_zero]
    --> ⊢ ∑ v ∈ A with k < dsup u v, f (dsup u v) ≤ ∑ v ∈ B (k + A.sup (dsup u)) \ B k, f (dsup u v)
    exact sum_le_sum_of_subset_of_nonneg (fun v i => by simp [m] at i ⊢; have := le_sup (f := dsup u) i.1; omega) (by simp [p])
  intro n
  --> n : ℕ
  induction n with
  --> ⊢ ∑ v ∈ B (k + 0) \ B k, f (dsup u v) + g 0 ≤ g 0
  | zero => simp
  | succ n ih =>
    --> ih : ∑ v ∈ B (k + n) \ B k, f (dsup u v) + g n ≤ g 0
    --> ⊢ ∑ v ∈ B (k + (n + 1)) \ B k, f (dsup u v) + g (n + 1) ≤ g 0
    grw [← ih, ← h n, show B (k + (n + 1)) \ B k = B (k + n) \ B k ∪ B (k + n + 1) \ B (k + n) by ext; simp [m]; /-> ⊢ dsup u a✝ ≤ k + (n + 1) ∧ k < dsup u a✝ ↔ dsup u a✝ ≤ k + n ∧ k < dsup u a✝ ∨ dsup u a✝ ≤ k + n + 1 ∧ k + n < dsup u a✝ -/ omega,
      sum_union (disjoint_sdiff.mono_left sdiff_subset), sum_congr (s₁ := B (_ + 1) \ _) (g := fun _ => f (k + n + 1)) rfl fun v i => by simp [m] at i; congr; /-> v : Site;  i : dsup u v ≤ k + n + 1 ∧ k + n < dsup u v  ⊢ dsup u v = k + n + 1 -/ omega,
      sum_sdiff_eq_sub (s₂ := B (_ + 1)) fun v => by simp [m]; /-> v : Site  ⊢ dsup u v ≤ k + n → dsup u v ≤ k + n + 1 -/ omega]
    --> ⊢ ∑ x ∈ B (k + n) \ B k, f (dsup u x) + (∑ x ∈ B (k + n + 1), f (k + n + 1) - ∑ x ∈ B (k + n), f (k + n + 1)) + g (n + 1) ≤ ∑ v ∈ B (k + n) \ B k, f (dsup u v) + ((24 * (↑k + ↑n + 1) ^ 2 + 2) * f (k + n + 1) + g (n + 1))
    simp [c]; /-> ⊢ ∑ x ∈ B (k + n) \ B k, f (dsup u x) + ((2 * (↑k + ↑n + 1) + 1) ^ 3 * f (k + n + 1) - (2 * (↑k + ↑n) + 1) ^ 3 * f (k + n + 1)) + g (n + 1) ≤ ∑ x ∈ B (k + n) \ B k, f (dsup u x) + … -/ linarith

lemma far_sum (h : Facts) (P : Finset (Site × Site)) (f : ℕ → ℝ) (p : ∀ n, 0 ≤ f n) {g : Finset Site → ℝ}
    (k : ∀ S ⊆ A, g S ≤ ∑ e ∈ P, f (dsup e.1 e.2) * ind (e.1 ∈ S ∧ e.2 ∈ S)) :
    ∑ S ∈ A.powerset, g S * (gas.w S * gas.rho S A) ≤ ∑ e ∈ P, f (dsup e.1 e.2) * (0.18 * 0.146 ^ dsup e.1 e.2) := by
  refine (sum_le_sum fun S i => mul_le_mul_of_nonneg_right (k S (mem_powerset.1 i)) (mul_nonneg (gas.w_nonneg S) (gas.rho_gt ..).le)).trans ?_
  --> ⊢ ∑ i ∈ A.powerset, (∑ e ∈ P, f (dsup e.1 e.2) * ind (e.1 ∈ i ∧ e.2 ∈ i)) * (gas.w i * gas.rho i A) ≤ …
  simp only [sum_mul]; rw [sum_comm]; gcongr with e
  --> e : Site × Site;  a✝ : e ∈ P
  --> ⊢ ∑ x ∈ A.powerset, f (dsup e.1 e.2) * ind (e.1 ∈ x ∧ e.2 ∈ x) * (gas.w x * gas.rho x A) ≤ …
  grw [← tp_le h A, tp, mul_sum]; simp only [mul_assoc, le_rfl]; /-> ⊢ 0 ≤ f (dsup e.1 e.2) -/ exact p _

def Near (S : Finset Site) : Prop := ∀ u ∈ S, ∀ v ∈ S, dsup u v ≤ 26

lemma far_site (h : Facts) : ∑ S ∈ A.powerset, ind (x ∈ S ∧ ¬Near S) * (gas.w S * gas.rho S A) ≤ 1e-7 := by
  grw [far_sum h ({x} ×ˢ {v ∈ A | 13 < dsup x v}) 1 (by simp) fun S s => ?_, sum_product, sum_singleton]
  --> ⊢ ∑ y ∈ A with 13 < dsup x y, 1 (dsup (x, y).1 (x, y).2) * (0.18 * 0.146 ^ dsup (x, y).1 (x, y).2) ≤ 1e-7
  · refine (shell_sum (fun n => 1 * (0.18 * 0.146 ^ n)) (fun n => 1e-7 * (1 + n ^ 2) * 0.146 ^ n) 13 (by intro; positivity) (by intro; positivity) fun n => ?_).trans (by simp)
    --> n : ℕ
    --> ⊢ (24 * (↑13 + ↑n + 1) ^ 2 + 2) * (1 * (0.18 * 0.146 ^ (13 + n + 1))) + 1e-7 * (1 + ↑(n + 1) ^ 2) * 0.146 ^ (n + 1) ≤ 1e-7 * (1 + ↑n ^ 2) * 0.146 ^ n
    rw [← sub_nonneg]; simp only [pow_add]; push_cast
    --> ⊢ 0 ≤ 1e-7 * (1 + ↑n ^ 2) * 0.146 ^ n - ((24 * (13 + ↑n + 1) ^ 2 + 2) * (1 * (0.18 * (0.146 ^ 13 * 0.146 ^ n * 0.146 ^ 1))) + 1e-7 * (1 + (↑n + 1) ^ 2) * (0.146 ^ n * 0.146 ^ 1))
    have : (0 : ℝ) ≤ 0.146 ^ n := by positivity
    linarith [mul_nonneg this (sq_nonneg (n - 1 : ℝ)), mul_nonneg this (sq_nonneg (n : ℝ))]
  --> S : Finset Site;  s : S ⊆ A
  --> ⊢ ind (x ∈ S ∧ ¬Near S) ≤ ∑ e ∈ {x} ×ˢ {v ∈ A | 13 < dsup x v}, 1 (dsup e.1 e.2) * ind (e.1 ∈ S ∧ e.2 ∈ S)
  by_cases c : x ∈ S ∧ ¬Near S; swap; /-> c : ¬(x ∈ S ∧ ¬Near S) -/ · rw [ind_neg c]; simp only [Pi.one_apply]; /-> ⊢ 0 ≤ ∑ x ∈ {x} ×ˢ {v ∈ A | 13 < dsup x v}, 1 * ind (x.1 ∈ S ∧ x.2 ∈ S) -/ positivity
  --> c : x ∈ S ∧ ¬Near S
  obtain ⟨v, a, b⟩ : ∃ v ∈ S, 13 < dsup x v := by
    by_contra! k
    --> k : ∀ v ∈ S, dsup x v ≤ 13  ⊢ False
    exact c.2 fun u a v b => by have a := k u a; have b := k v b; simp only [dsup_le, all3] at a b ⊢; /-> u : Site;  a✝ : u ∈ S;  v : Site;  b✝ : v ∈ S;  a : (u 0 - x 0).natAbs ≤ 13 ∧ (u 1 - x 1).natAbs ≤ 13 ∧ (u 2 - x 2).natAbs ≤ 13;  b : (v 0 - x 0).natAbs ≤ 13 ∧ (v 1 - x 1).natAbs ≤ 13 ∧ (v 2 - x 2).natAbs ≤ 13  ⊢ (v 0 - u 0).natAbs ≤ 26 ∧ (v 1 - u 1).natAbs ≤ 26 ∧ (v 2 - u 2).natAbs ≤ 26 -/ omega
  simp only [Pi.one_apply]
  --> ⊢ ind (x ∈ S ∧ ¬Near S) ≤ ∑ x ∈ {x} ×ˢ {v ∈ A | 13 < dsup x v}, 1 * ind (x.1 ∈ S ∧ x.2 ∈ S)
  grw [← single_le_sum (a := (x, v)) (fun _ _ => by positivity) (by simp [s a, b])]; /-> ⊢ ind (x ∈ S ∧ ¬Near S) ≤ 1 * ind ((x, v).1 ∈ S ∧ (x, v).2 ∈ S) -/ simp [a, c]

lemma far_all (h : Facts) : ∑ S ∈ A.powerset, ind (¬Near S) * (1 + 1.034 * 4e-5 * #S) * (gas.w S * gas.rho S A) ≤ #A * 1e-19 := by
  let f (n : ℕ) : ℝ := (1 + 1.034 * 4e-5 * (n + 1) ^ 3) / 2
  have p n : 0 ≤ f n := by positivity
  grw [far_sum h {e ∈ A ×ˢ A | 26 < dsup e.1 e.2} f p fun S s => ?_, sum_filter, sum_product, ← nsmul_eq_mul]
  --> ⊢ (∑ x ∈ A, ∑ y ∈ A, if 26 < dsup (x, y).1 (x, y).2 then f (dsup (x, y).1 (x, y).2) * (0.18 * 0.146 ^ dsup (x, y).1 (x, y).2) else 0) ≤ #A • 1e-19
  · refine sum_le_card_nsmul _ _ _ fun u _ => ?_
    --> u : Site;  x✝ : u ∈ A
    --> ⊢ (∑ y ∈ A, if 26 < dsup (u, y).1 (u, y).2 then f (dsup (u, y).1 (u, y).2) * (0.18 * 0.146 ^ dsup (u, y).1 (u, y).2) else 0) ≤ 1e-19
    rw [← sum_filter]
    --> ⊢ ∑ a ∈ A with 26 < dsup (u, a).1 (u, a).2, f (dsup (u, a).1 (u, a).2) * (0.18 * 0.146 ^ dsup (u, a).1 (u, a).2) ≤ 1e-19
    refine (shell_sum (fun n => f n * (0.18 * 0.146 ^ n)) (fun n => 1e-19 * (1 + n / 27) ^ 5 * 0.146 ^ n) 26 (by intro; positivity) (by intro; positivity) fun n => ?_).trans (by simp)
    --> n : ℕ
    --> ⊢ (24 * (↑26 + ↑n + 1) ^ 2 + 2) * (f (26 + n + 1) * (0.18 * 0.146 ^ (26 + n + 1))) + 1e-19 * (1 + ↑(n + 1) / 27) ^ 5 * 0.146 ^ (n + 1) ≤ 1e-19 * (1 + ↑n / 27) ^ 5 * 0.146 ^ n
    rw [← sub_nonneg]; simp only [f]; push_cast; ring_nf; positivity
  --> S : Finset Site;  s : S ⊆ A
  --> ⊢ … ≤ ∑ e ∈ A ×ˢ A with 26 < dsup e.1 e.2, f (dsup e.1 e.2) * ind (e.1 ∈ S ∧ e.2 ∈ S)
  by_cases c : Near S; /-> c : Near S -/ · rw [ind_neg (not_not.2 c), zero_mul]; /-> ⊢ 0 ≤ ∑ e ∈ A ×ˢ A with 26 < dsup e.1 e.2, f (dsup e.1 e.2) * ind (e.1 ∈ S ∧ e.2 ∈ S) -/ positivity
  --> c : ¬Near S
  rw [ind_pos c]
  --> ⊢ 1 * (1 + 1.034 * 4e-5 * ↑(#S)) ≤ …
  simp [Near] at c
  --> c : ∃ x ∈ S, ∃ x_1 ∈ S, 26 < dsup x x_1
  obtain ⟨x, a, y, b, c⟩ := c
  --> x : Site;  a : x ∈ S;  y : Site;  b : y ∈ S;  c : 26 < dsup x y
  obtain ⟨⟨u, v⟩, i, m⟩ := exists_max_image (S ×ˢ S) (fun e => dsup e.1 e.2) ⟨(x, y), by simp [a, b]⟩
  --> u v : Site;  i : (u, v) ∈ S ×ˢ S;  m : ∀ x' ∈ S ×ˢ S, dsup x'.1 x'.2 ≤ dsup (u, v).1 (u, v).2
  simp at i m
  --> i : u ∈ S ∧ v ∈ S;  m : ∀ (a b : Site), a ∈ S → b ∈ S → dsup a b ≤ dsup u v
  replace c := c.trans_le (m x y a b)
  --> c : 26 < dsup u v
  have e : dsup v u = dsup u v := by unfold dsup; congr! 2; /-> x✝ : Fin 3  ⊢ (u x✝ - v x✝).natAbs = (v x✝ - u x✝).natAbs -/ omega
  choose lo l1 l2 using fun i => exists_min_image S (· i) ⟨x, a⟩
  --> lo : Fin 3 → Site;  l1 : ∀ (i : Fin 3), lo i ∈ S;  l2 : ∀ (i : Fin 3), ∀ x' ∈ S, lo i i ≤ x' i
  have n : #S ≤ (dsup u v + 1) ^ 3 := (card_le_card (t := Fintype.piFinset fun i => Ico (lo i i) (lo i i + (dsup u v + 1 : ℕ))) fun z k =>
    Fintype.mem_piFinset.2 fun i => by have := dsup_le.1 (m _ z (l1 i) k) i; have := l2 i z k; simp; omega).trans (by simp)
  grw [← add_le_sum (i := (u, v)) (j := (v, u)) (fun _ _ => by positivity) (by simp [s i.1, s i.2, c]) (by simp [s i.1, s i.2, c, e])
    (by rintro ⟨⟩; simp [dsup] at c), n]
  --> ⊢ 1 * (1 + 1.034 * 4e-5 * ↑((dsup u v + 1) ^ 3)) ≤ f (dsup (u, v).1 (u, v).2) * ind ((u, v).1 ∈ S ∧ (u, v).2 ∈ S) + f (dsup (v, u).1 (v, u).2) * ind ((v, u).1 ∈ S ∧ (v, u).2 ∈ S)
  simp [i, e, f]

end
end CS

end

section -- S.Low


open Finset Numerics Chance
namespace CS
noncomputable section
set_option maxHeartbeats 500000
theorem lower_main (F : Facts) {r : ℝ} (h : Likely fun d => Tester (part d 2) / 281474976710656 + 20.724 ≤ MI * r) (l : r ≤ 1e-12) :
    MainV - 1.467 * Delta - (r + 1e-19) - 1e-20 ≤ value := by
  replace h := tester_le F (root_ok F) (h.part 2 fun _ => id)
  --> h : ∀ (n : ℕ), ∑ T ∈ (cube n).powerset, wt1 T ≤ ↑n ^ 3 * r
  have a S (n : Near S) : wt1 S = ind (¬Cov S) * (gas.w S * 1.000084 ^ #S) := by
    rw [wt1, and_iff_left fun i => wid_le.2 fun x a y b => dsup_le.1 (n y b x a) i]
  have p S : 0 ≤ wt1 S := by have := gas.w_nonneg S; unfold wt1; /-> this : 0 ≤ gas.w S  ⊢ 0 ≤ ind (¬Cov S ∧ ∀ (i : Fin 3), wid S i ≤ 27) * (gas.w S * 1.000084 ^ #S) -/ positivity
  refine lower_of F (fun n => ?_) fun n x => ?_
  --> n : ℕ  ⊢ ∑ S ∈ (cube n).powerset, uw (cube n) S ≤ ↑n ^ 3 * (r + 1e-19)
  · grw [mul_add, ← h, ← Nat.cast_pow, ← card_cube, ← far_all F, ← sum_add_distrib]
    --> ⊢ … ≤ ∑ x ∈ (cube n).powerset, (wt1 x + (ind ¬Near x) * (1 + 1.034 * 4e-5 * ↑(#x)) * (gas.w x * gas.rho x (cube n)))
    refine sum_le_sum fun S _ => ?_
    --> S : Finset Site;  x✝ : S ∈ (cube n).powerset
    --> ⊢ uw (cube n) S ≤ wt1 S + (ind ¬Near S) * (1 + 1.034 * 4e-5 * ↑(#S)) * (gas.w S * gas.rho S (cube n))
    have := gas.w_nonneg S; have r := (gas.rho1_pos (cube n) S).nonneg subset_rfl
    --> l : r✝ ≤ 1e-12;  h : ∀ (n : ℕ), ∑ T ∈ (cube n).powerset, wt1 T ≤ ↑n ^ 3 * r✝;  this : 0 ≤ gas.w S
    --> r : 0 ≤ gas.rho S (cube n) - 1
    by_cases c : Near S
    --> c : Near S
    · grw [a S c, ind_neg (not_not.2 c), uw, min_le_left, mul_assoc]; simp only [zero_mul, add_zero]; gcongr
      --> ⊢ 1 + 1.034 * 4e-5 * ↑(#S) * (1 + 4e-5) ^ #S ≤ 1.000084 ^ #S
      grw [← show (1 + 4.136e-5) * (1 + 4e-5) ≤ (1.000084 : ℝ) by norm_num, mul_pow, ← one_add_mul_le_pow (a := (4.136e-5 : ℝ)) (by norm_num)]
      --> ⊢ 1 + 1.034 * 4e-5 * ↑(#S) * (1 + 4e-5) ^ #S ≤ (1 + ↑(#S) * 4136e-8) * (1 + 4e-5) ^ #S
      linarith [one_le_pow₀ (n := #S) (by norm_num : (1 : ℝ) ≤ 1 + 4e-5)]
    --> c : ¬Near S
    have := gas.rho_gt S (cube n)
    --> this : 0 < gas.rho S (cube n)
    grw [← p, ind_pos c, uw, ind_le_one, min_le_right]; /-> ⊢ 1 * gas.w S * (1 + 1.034 * 4e-5 * ↑(#S) * gas.rho S (cube n)) ≤ 0 + 1 * (1 + 1.034 * 4e-5 * ↑(#S)) * (gas.w S * gas.rho S (cube n)) -/ nlinarith
  --> n : ℕ;  x : Site
  --> ⊢ ∑ S ∈ (cube n).powerset, ind (x ∈ S) * gas.w S * ((ind ¬Cov S) * min ((1 + 4e-5) ^ #S) (gas.rho S (cube n))) ≤ 1e-6
  trans ∑ S ∈ (cube n).powerset, (ind (S ⊆ sh (x - 26) (cube 53)) * wt1 S + ind (x ∈ S ∧ ¬Near S) * (gas.w S * gas.rho S (cube n)))
  --> ⊢ … ≤ ∑ S ∈ (cube n).powerset, (ind (S ⊆ sh (x - 26) (cube 53)) * wt1 S + ind (x ∈ S ∧ ¬Near S) * (gas.w S * gas.rho S (cube n)))
  · refine sum_le_sum fun S _ => ?_
    --> S : Finset Site;  x✝ : S ∈ (cube n).powerset
    --> ⊢ ind (x ∈ S) * gas.w S * ((ind ¬Cov S) * min ((1 + 4e-5) ^ #S) (gas.rho S (cube n))) ≤ ind (S ⊆ sh (x - 26) (cube 53)) * wt1 S + ind (x ∈ S ∧ ¬Near S) * (gas.w S * gas.rho S (cube n))
    have := gas.w_nonneg S; have := gas.rho_gt S (cube n); specialize p S
    --> p : 0 ≤ wt1 S;  this✝ : 0 ≤ gas.w S;  this : 0 < gas.rho S (cube n)
    by_cases m : x ∈ S; swap; /-> m : x ∉ S -/ · rw [ind_neg m, zero_mul, zero_mul]; /-> ⊢ 0 ≤ ind (S ⊆ sh (x - 26) (cube 53)) * wt1 S + ind (x ∈ S ∧ ¬Near S) * (gas.w S * gas.rho S (cube n)) -/ positivity
    --> m : x ∈ S
    by_cases c : Near S; swap; /-> c : ¬Near S -/ · grw [← p, ind_le_one (¬_), min_le_right]; /-> ⊢ ind (x ∈ S) * gas.w S * (1 * gas.rho S (cube n)) ≤ ind (S ⊆ sh (x - 26) (cube 53)) * 0 + … -/ simp [m, c]
    --> c : Near S
    grw [min_le_left, a S c, ind_pos (p := S ⊆ _) fun y i => mem_mv.2 (mem_cube.2 fun j => by have := dsup_le.1 (c x m y i) j; simp; /-> y : Site;  i : y ∈ S;  j : Fin 3;  this : (y j - x j).natAbs ≤ 26  ⊢ 0 ≤ y j + (26 - x j) ∧ y j + (26 - x j) < 53 -/ omega)]
    --> ⊢ ind (x ∈ S) * gas.w S * ((ind ¬Cov S) * (1 + 4e-5) ^ #S) ≤ 1 * ((ind ¬Cov S) * (gas.w S * 1.000084 ^ #S)) + …
    simp [m, c, mul_left_comm (gas.w S)]; gcongr; /-> ⊢ 1 + 4e-5 ≤ 1.000084 -/ norm_num
  --> ⊢ ∑ S ∈ (cube n).powerset, (ind (S ⊆ sh (x - 26) (cube 53)) * wt1 S + ind (x ∈ S ∧ ¬Near S) * (gas.w S * gas.rho S (cube n))) ≤ 1e-6
  replace h := h 53; generalize cube 53 = B at h
  --> B : Finset Site;  h : ∑ T ∈ B.powerset, wt1 T ≤ ↑53 ^ 3 * r
  --> ⊢ ∑ S ∈ (cube n).powerset, (ind (S ⊆ sh (x - 26) B) * wt1 S + …) ≤ 1e-6
  grw [sum_add_distrib, far_site F, sum_ind, sum_le_sum_of_subset_of_nonneg (t := (sh (x - 26) B).powerset) (fun _ m => mem_powerset.2 (mem_filter.1 m).2) (by simp [p]), sum_powerset_mv]
  --> ⊢ ∑ S ∈ B.powerset, wt1 (mv (Equiv.addRight (x - 26)) S) + 1e-7 ≤ 1e-6
  simp only [(aff_add _).wt1_eq]; push_cast at h; /-> h : ∑ T ∈ B.powerset, wt1 T ≤ 53 ^ 3 * r  ⊢ ∑ x ∈ B.powerset, wt1 x + 1e-7 ≤ 1e-6 -/ linarith

end
end CS

end
theorem main : Facts → Lower (2.062860980494087014250) := fun h => by
  --> ⊢ Lower 2.062860980494087014250
  unfold Lower; /-> ⊢ 2.062860980494087014250 ≤ value -/ linarith [CS.lower_main h (CS.Likely.mono h.luck fun _ p => p.tester) (by norm_num), h.lower]
```

## Numerical facts for the upper bound

The proof assumes some finite numerical facts, as the proposition `Facts`, with their definitions in the namespace `Numerics`. They were checked in ball arithmetic by a generated program, which isn't shown.

Some assertions are random. `Passes d` says that those hold for a draw `d` of independent uniform numbers, whose law is `Chance.law`. Of them, `Facts` says only that they hold with probability above 10⁻⁹.

## Proof for the upper bound

What is the same as in the lower bound's proof, or nearly so, is left out.

```lean
-- Left out here: 325 repetitive declarations (ind, ind_eq, ind_pos, …, upper).
section
def Passes.sampler {d} (h : Passes d) := h.2.1
def Facts.luck (h : Facts) := h.2.2.2.2.2.2.2.2.2.2.2.1

-- Left out here: 188 repetitive declarations (mem_cube, card_cube, cube_sc, …, ap6).
open Finset Numerics Chance
namespace CS
noncomputable section
variable {S T : Finset ℕ} {h g : ℕ → ℕ} {p q i j k n u t c : ℕ} {α : Type}
abbrev F13 (α : Type) := ℕ → ℕ → ℕ → ℕ → ℕ → ℕ → ℕ → ℕ → ℕ → ℕ → ℕ → ℕ → ℕ → α
def ap (f : F13 α) (h : ℕ → ℕ) (k : ℕ) := f (h k) (h (k + 1)) (h (k + 2)) (h (k + 3)) (h (k + 4)) (h (k + 5))
  (h (k + 6)) (h (k + 7)) (h (k + 8)) (h (k + 9)) (h (k + 10)) (h (k + 11)) (h (k + 12))

structure Hist (h g : ℕ → ℕ) (T : Finset ℕ) : Prop where
  dv : ∀ i, h i / 65536 = h (i + 13)
  md : ∀ i, h i % 65536 = g i
  zero : ∀ i, h i = 0 ↔ #T ≤ i
  lt : ∀ i j, i < j → i < #T → g j < g i
  mem : ∀ q, q ∈ T ↔ ∃ i < #T, g i = q
  fr : ∀ q ∈ T, Fr q

def push (o : ℕ) (h : ℕ → ℕ) : ℕ → ℕ | 0 => 65536 * h 12 + o | i + 1 => h i
def hs (S : Finset ℕ) : ℕ → ℕ → ℕ | 0 => 0 | p + 1 => if p ∈ S then push p (hs S p) else hs S p
lemma hs_eq (l : p ≤ q) (e : ∀ o ∈ S, o < q → o < p) : hs S q = hs S p := by
  induction q, l using Nat.le_induction <;> grind [hs]
lemma hist (f : ∀ q ∈ S, Fr q) (p) : Hist (hs S p) (hs S p · % 65536) {q ∈ S | q < p} := …  -- left out, as it's much like another proof
lemma hist_all (f : ∀ q ∈ S, Fr q) (l : 61440 ≤ p) : Hist (hs S p) (hs S p · % 65536) S := by
  simpa only [filter_true_of_mem fun q m => (f q m).2.2.2.2.trans_le l] using hist f p

lemma tail_sum (f : ℕ → ℕ) (z : ∀ i, n ≤ i → f i = 0) :
    ∃ t : ℕ → ℕ, t 0 = ∑ i ∈ range n, f i ∧ (∀ k, t k = f k + t (k + 1)) ∧ ∀ k, (∀ i, k ≤ i → f i = 0) → t k = 0 := …  -- left out, as it's much like another proof
lemma down (n) {P : ℕ → Prop} (s : ∀ k, (k < n → P (k + 13)) → P k) (k) : P k := s k fun _ => down n s _
termination_by n - k

def lk (S : Finset ℕ) (u t : ℕ) := {q ∈ S | Co u q = t ∧ Mv q (u + 3) ∈ S}
def fa (u q : ℕ) := if u < 3 then Co u q else 63 - Co (u - 3) q
def hout (a b : ℕ → ℕ) := ∑ e ∈ range 12, PT 3 e * min 2 (b e - a (EU e) - a (EV e)) + 531441 * (64 - a 0 - a 3 + 32 * (64 - a 1 - a 4) + 1024 * (64 - a 2 - a 5))
abbrev hul (n : ℕ) (a b : ℕ → ℕ) := ap (ap6 (ap6 (ap6 (Hul n) a 0) b 0) b 6)
def Ext (T : Finset ℕ) (u a w : ℕ) := (∀ q ∈ T, a ≤ Co u q ∧ Co u q < a + w) ∧ (∃ q ∈ T, Co u q ≤ a) ∧ ∃ q ∈ T, a + w ≤ Co u q + 1
lemma site_Co (u : Fin 3) : site q u = Co u q := by fin_cases u <;> rfl
lemma wid_im {u} : wid (im T) u ≤ k + 1 ↔ ∀ p ∈ T, ∀ q ∈ T, Co u p ≤ Co u q + k := …  -- left out, as it's much like another proof
lemma Ext.wid {u : Fin 3} : Ext T u i k → wid (im T) u = k := …  -- left out, as it's much like another proof

namespace Hist
variable (H : Hist h g T)
include H
lemma g0 (l : #T ≤ i) : g i = 0 := by rw [← H.md, (H.zero i).2 l]
lemma anti (l : i ≤ j) : g j ≤ g i := by have := H.lt i j; have := H.g0 (i := j); grind
lemma has (l : i < #T) : g i ∈ T := (H.mem _).2 ⟨i, l, rfl⟩
lemma inj (l : i < #T) : g i = g j ↔ i = j := by have := H.lt i j; have := H.lt j i; grind
@[to_additive] lemma prod [CommMonoid α] (f : ℕ → α) : ∏ q ∈ T, f q = ∏ i ∈ range #T, f (g i) := …  -- left out, as it's much like another proof
lemma len : ap Len h 0 = #T := …  -- left out, as it's much like another proof
lemma nth (k) : ap (Nth k) h 0 = g k := …  -- left out, as it's much like another proof
lemma idx0 (m : q ∉ T) (z : q ≠ 0) (n k) : ap (Idx n q) h k = 0 := …  -- left out, as it's much like another proof
lemma idx (l : i < #T) (k) : k ≤ i → ∀ n, ap (Idx n (g i)) h k = n + k - i := …  -- left out, as it's much like another proof
lemma links (l : u < 3) (z : u = 2 → 0 < t) : ap (Links u t) h 0 = #(lk T u t) := …  -- left out, as it's much like another proof

-- Left out here: 60 repetitive declarations (hul_min, hull, Covered_cov, …, wid_eq).
end Hist
end
noncomputable section
variable {S : Finset ℕ} {U : Finset (Finset ℕ)} {h g : ℕ → ℕ} {b n N P : ℕ} {W : ℝ}

lemma Ub.coin (j) (B : Finset ℕ) : Ub {2 * j} (fun d => ind (randint d j 65536 ∈ B)) (#B / 65536) := by
  refine ((Ub.bind (s := ∅) (fun k _ => ind (k ∈ B)) (fun _ _ => .const (abs_of_nonneg (ind_nonneg _)).le) (by simp) (by simp)).sub (by simp)).le ?_
  --> ⊢ (∑ k ∈ range 65536, ind (k ∈ B)) / ↑65536 ≤ ↑(#B) / 65536
  simp only [ind_eq, sum_boole, Nat.cast_ofNat]; gcongr; /-> ⊢ {x ∈ range 65536 | x ∈ B} ⊆ B -/ exact fun _ m => (mem_filter.1 m).2
lemma Ub.box (B : ℕ → Finset ℕ) (n) : Ub (.Iio (2 * n)) (fun d => ∏ i ∈ range n, ind (randint d i 65536 ∈ B i)) (∏ i ∈ range n, #(B i) / (65536 : ℝ)) := by
  induction n with
  --> ⊢ Ub (Set.Iio (2 * 0)) (fun d => ∏ i ∈ range 0, ind (randint d i 65536 ∈ B i)) (∏ i ∈ range 0, ↑(#(B i)) / 65536)
  | zero => exact Ub.const abs_one.le
  --> ih : Ub (Set.Iio (2 * n)) (fun d => ∏ i ∈ range n, ind (randint d i 65536 ∈ B i)) (∏ i ∈ range n, ↑(#(B i)) / 65536)
  --> ⊢ Ub (Set.Iio (2 * (n + 1))) (fun d => ∏ i ∈ range (n + 1), ind (randint d i 65536 ∈ B i)) (∏ i ∈ range (n + 1), ↑(#(B i)) / 65536)
  | succ n ih => simp only [prod_range_succ]; /-> ⊢ Ub (Set.Iio (2 * (n + 1))) (fun d => (∏ i ∈ range n, ind (randint d i 65536 ∈ B i)) * ind (randint d n 65536 ∈ B n)) ((∏ i ∈ range n, ↑(#(B i)) / 65536) * (↑(#(B n)) / 65536)) -/ exact (ih.mul (.coin n _) (by simp)).sub (by intro; simp; /-> ⊢ a✝ ≤ 2 * n → a✝ < 2 * (n + 1) -/ omega)

def org : Site := ![4, 2, 3]
def Can (b : ℕ) (T : Finset Site) := ¬Cov T ∧ ∀ i : Fin 3, Dm (531441 * b) i = wid T i ∧ (∀ z ∈ T, org i ≤ z i) ∧ ∃ z ∈ T, z i ≤ org i
def cw (b : ℕ) (S : Finset ℕ) := ind (Can b (im S)) * gas.w (im S)
lemma cw_nonneg (b S) : 0 ≤ cw b S := gas.iw ..

lemma can_of (F : Facts) {T : Finset Site} {c} (l : c / 531441 < 32768) (k : CovOK c = 0) (a : ∀ u < 6, (∀ z ∈ T, 0 ≤ ds c (z + -org) u) ∧ ∃ z ∈ T, ds c (z + -org) u ≤ 0)
    (b : ∀ e < 12, Dg 3 c e = 2 ∨ ∃ z ∈ T, ds c (z + -org) (EU e) + ds c (z + -org) (EV e) ≤ Dg 3 c e) : Can (c / 531441) T := by
  obtain ⟨H, e⟩ := hull ((a 0 (by simp)).2.imp fun _ => (·.1))
  --> H : Hull T;  e : H.a = fun u => wid T (ax u)
  have s : ∀ u < 6, H.s c (-org) u = 0 := fun u l => (a u l).2.elim fun z m => ((H.le_s.2 le_rfl z m.1).trans m.2).antisymm (H.le_s.1 (a u l).1)
  have B : H.Box c := by have := H.ha; simp [all6, Hull.s, ds] at s; unfold Hull.Box; /-> this : ↑(H.a 0) = 1 - H.m 0 - H.m 3 ∧ ↑(H.a 1) = 1 - H.m 1 - H.m 4 ∧ ↑(H.a 2) = 1 - H.m 2 - H.m 5 ∧ 0 < H.a 0 ∧ 0 < H.a 1 ∧ 0 < H.a 2;  s : H.m 0 + -org 0 = 0 ∧ H.m 1 + -org 1 = 0 ∧ H.m 2 + -org 2 = 0 ∧ H.m 3 + (org 0 + (↑(Dm c 0) - 1)) = 0 ∧ H.m 4 + (org 1 + (↑(Dm c 1) - 1)) = 0 ∧ H.m 5 + (org 2 + (↑(Dm c 2) - 1)) = 0  ⊢ Dm c 0 = H.a 0 ∧ Dm c 1 = H.a 1 ∧ Dm c 2 = H.a 2 -/ omega
  refine ⟨fun n => ?_, fun i => ⟨?_, ?_⟩⟩
  --> n : Cov T  ⊢ False
  · obtain ⟨d, p, q, r, t⟩ := H.complete F n
    --> d : ℕ;  p : d / 531441 < 32768;  q : H.Box d;  r : H.In d;  t : 0 < CovOK d
    have x : d / 531441 = c / 531441 := by simp [Hull.Box, Dm] at B q; /-> B : c / 531441 % 32 = H.a 0 ∧ c / 531441 / 32 % 32 = H.a 1 ∧ c / 531441 / 1024 % 32 = H.a 2;  q : d / 531441 % 32 = H.a 0 ∧ d / 531441 / 32 % 32 = H.a 1 ∧ d / 531441 / 1024 % 32 = H.a 2 -/ omega
    rw [CovOK, x, show MultC d = MultC c by simp [MultC, Dm, x]] at t; rw [CovOK] at k; split_ifs at k t
    --> h✝ : ¬MultC c = 0;  k : CovN (c / 531441) c = 0;  t : 0 < CovN (c / 531441) d
    rw [CovN_pos] at t; clear e
    --> t : ∃ j < JN (c / 531441), ∀ e < 12, Dg 3 (PL (JS (c / 531441) + j)) e ≤ Dg 3 d e
    refine k.not_gt (CovN_pos.2 (t.imp fun _ => .imp_right fun h e l => (h e l).trans ?_))
    --> h : ∀ e < 12, Dg 3 (PL (JS (c / 531441) + x✝)) e ≤ Dg 3 d e;  e : ℕ;  l : e < 12
    --> ⊢ Dg 3 d e ≤ Dg 3 c e
    obtain b | ⟨z, m, b⟩ := b e l; /-> b : Dg 3 c e = 2 -/ · exact b ▸ Nat.le_of_lt_succ Dg_lt
    --> z : Site;  m : z ∈ T;  b : ds c (z + -org) (EU e) + ds c (z + -org) (EV e) ≤ ↑(Dg 3 c e)
    have := And.intro (r e l) (And.intro ((H.hD e _).2 le_rfl z m) (And.intro (s (EU e) EU_lt) (s (EV e) EV_lt)))
    --> this : Dg 3 d e ≤ H.D e ∧ H.m (EU e) + H.m (EV e) + ↑(H.D e) ≤ co (EU e) z + co (EV e) z ∧ H.s c (-org) (EU e) = 0 ∧ H.s c (-org) (EV e) = 0
    simp only [ds_add, Hull.s] at this b; clear * - this b; /-> this : Dg 3 d e ≤ H.D e ∧ … ∧ H.m (EU e) + ds c (-org) (EU e) = 0 ∧ H.m (EV e) + ds c (-org) (EV e) = 0;  b : co (EU e) z + ds c (-org) (EU e) + (co (EV e) z + ds c (-org) (EV e)) ≤ ↑(Dg 3 c e) -/ omega
  --> i : Fin 3  ⊢ Dm (531441 * (c / 531441)) ↑i = wid T i
  · simp [Hull.Box, e, Dm] at B; /-> B : c / 531441 % 32 = wid T (ax 0) ∧ c / 531441 / 32 % 32 = wid T (ax 1) ∧ c / 531441 / 1024 % 32 = wid T (ax 2) -/ fin_cases i <;> simp [Dm, B] <;> rfl
  --> i : Fin 3  ⊢ (∀ z ∈ T, org i ≤ z i) ∧ ∃ z ∈ T, z i ≤ org i
  specialize a i (by omega); /-> a : (∀ z ∈ T, 0 ≤ ds c (z + -org) ↑i) ∧ ∃ z ∈ T, ds c (z + -org) ↑i ≤ 0 -/ fin_cases i <;> simpa [ds] using a

lemma last_ub (F : Facts) (H : Hist h g S) (l : b < 32768) : Ub .univ (fun d => ap (Last d W b #S) h 0) (|W| * cw b S) := by
  unfold ap Last; extract_lets c ps nb ty _ _ _ _ row K; rename_i one
  --> c : ℕ;  ps nb ty : ℕ → ℕ;  qq167✝ qq168✝ row : ℕ → ℕ → ℕ;  K : ℕ
  --> qq172✝ qq173✝ qq174✝ qq175✝ qq176✝ qq177✝ qq186✝ qq188✝ qq190✝ qq192✝ qq194✝ qq196✝ qq198✝ qq200✝ qq202✝ qq204✝ : ℕ → ℕ → ℕ
  --> one : Draw → ℝ
  --> ⊢ Ub Set.univ (fun d => if 1 < #S ∧ c / 531441 = b ∧ CovOK c = 0 ∧ (∀ u < 3, ∀ i < #S, Org u ≤ Co u (ps i) ∧ Co u (ps i) < Org u + Dm c u) ∧ (∀ u < 6, ∑ i ∈ range #S, (1 - Fd c u (ps i)) ≠ 0) ∧ ∀ e < 12, Dg 3 c e = 2 ∨ ∑ i ∈ range #S, (1 + Dg 3 c e - Fd c (EU e) (ps i) - Fd c (EV e) (ps i)) ≠ 0 then W * ((∑ k ∈ range K, one (part d k)) / ↑K) else 0) (|W| * cw b S)
  have P : ps = g := funext H.nth
  split; swap; /-> h✝ : ¬(1 < #S ∧ c / 531441 = b ∧ CovOK c = 0 ∧ (∀ u < 3, ∀ i < #S, Org u ≤ Co u (ps i) ∧ Co u (ps i) < Org u + Dm c u) ∧ (∀ u < 6, ∑ i ∈ range #S, (1 - Fd c u (ps i)) ≠ 0) ∧ ∀ e < 12, Dg 3 c e = 2 ∨ ∑ i ∈ range #S, (1 + Dg 3 c e - Fd c (EU e) (ps i) - Fd c (EV e) (ps i)) ≠ 0)  ⊢ Ub Set.univ (fun d => 0) (|W| * cw b S) -/ · exact .const (by simpa using mul_nonneg (abs_nonneg W) (cw_nonneg b S))
  --> h✝ : 1 < #S ∧ c / 531441 = b ∧ CovOK c = 0 ∧ (∀ u < 3, ∀ i < #S, Org u ≤ Co u (ps i) ∧ Co u (ps i) < Org u + Dm c u) ∧ (∀ u < 6, ∑ i ∈ range #S, (1 - Fd c u (ps i)) ≠ 0) ∧ ∀ e < 12, Dg 3 c e = 2 ∨ ∑ i ∈ range #S, (1 + Dg 3 c e - Fd c (EU e) (ps i) - Fd c (EV e) (ps i)) ≠ 0
  --> ⊢ Ub Set.univ (fun d => W * ((∑ k ∈ range K, one (part d k)) / ↑K)) (|W| * cw b S)
  obtain ⟨two, rfl, k, x, y, z⟩ := ‹_ ∧ _›
  --> two : 1 < #S;  l : c / 531441 < 32768;  h✝ : 1 < #S ∧ c / 531441 = c / 531441 ∧ …;  k : CovOK c = 0
  --> x : ∀ u < 3, ∀ i < #S, Org u ≤ Co u (ps i) ∧ Co u (ps i) < Org u + Dm c u
  --> y : ∀ u < 6, ∑ i ∈ range #S, (1 - Fd c u (ps i)) ≠ 0
  --> z : ∀ e < 12, Dg 3 c e = 2 ∨ ∑ i ∈ range #S, (1 + Dg 3 c e - Fd c (EU e) (ps i) - Fd c (EV e) (ps i)) ≠ 0
  --> ⊢ Ub Set.univ (fun d => W * ((∑ k ∈ range K, one (part d k)) / ↑K)) (|W| * cw (c / 531441) S)
  have gm {i} (l : i < #S) : site (g i) ∈ im S := mem_map_of_mem _ (H.has l)
  have N i (l : i < #S) j (o : j < 6) : Mv (g i) j ∉ S ∧ nb (6 * i + j) = #S ∨ ∃ k < #S, Mv (g i) j = g k ∧ nb (6 * i + j) = k := by
    simp only [nb, P, show (6 * i + j) / 6 = i ∧ (6 * i + j) % 6 = j by omega, ← ap.eq_1 (Idx _ _)]
    --> ⊢ Mv (g i) j ∉ S ∧ #S - ap (Idx (#S) (Mv (g i) j)) h 0 = #S ∨ ∃ k < #S, Mv (g i) j = g k ∧ #S - ap (Idx (#S) (Mv (g i) j)) h 0 = k
    by_cases m : Mv (g i) j ∈ S; swap; /-> m : Mv (g i) j ∉ S -/ · simp [H.idx0 m (by have := (H.fr _ (H.has l)).1; unfold Mv; split_ifs <;> omega), m]
    --> m : Mv (g i) j ∈ S
    exact .inr (((H.mem _).1 m).imp fun k a => ⟨a.1, a.2.symm, by rw [← a.2, H.idx a.1] <;> omega⟩)
  clear_value K row ty nb ps c; subst ps
  --> h✝ : 1 < #S ∧ c / 531441 = c / 531441 ∧ CovOK c = 0 ∧ (∀ u < 3, ∀ i < #S, Org u ≤ Co u (g i) ∧ Co u (g i) < Org u + Dm c u) ∧ (∀ u < 6, ∑ i ∈ range #S, (1 - Fd c u (g i)) ≠ 0) ∧ ∀ e < 12, Dg 3 c e = 2 ∨ ∑ i ∈ range #S, (1 + Dg 3 c e - Fd c (EU e) (g i) - Fd c (EV e) (g i)) ≠ 0
  --> x : ∀ u < 3, ∀ i < #S, Org u ≤ Co u (g i) ∧ Co u (g i) < Org u + Dm c u
  --> y : ∀ u < 6, ∑ i ∈ range #S, (1 - Fd c u (g i)) ≠ 0
  --> z : ∀ e < 12, Dg 3 c e = 2 ∨ ∑ i ∈ range #S, (1 + Dg 3 c e - Fd c (EU e) (g i) - Fd c (EV e) (g i)) ≠ 0
  have E i (l : i < #S) : ∀ u < 6, ds c (site (g i) + -org) u = Fd c u (g i) := by
    have := (x · · i l); simp only [Nat.forall_lt_succ_right] at this; simp only [all6, ds, co_val, Pi.add_apply]
    --> this : (((∀ m < 0, Org m ≤ Co m (g i) ∧ Co m (g i) < Org m + Dm c m) ∧ Org 0 ≤ Co 0 (g i) ∧ Co 0 (g i) < Org 0 + Dm c 0) ∧ Org 1 ≤ Co 1 (g i) ∧ Co 1 (g i) < Org 1 + Dm c 1) ∧ Org 2 ≤ Co 2 (g i) ∧ Co 2 (g i) < Org 2 + Dm c 2
    --> ⊢ (long)
    simp [Fd, Org, org, site_Co] at this ⊢; clear * - this; and_intros <;> omega
  simp only [Ne, sum_eq_zero_iff, not_forall, mem_range] at y z
  --> y : ∀ u < 6, ∃ x, ∃ (_ : x < #S), ¬1 - Fd c u (g x) = 0
  --> z : ∀ e < 12, Dg 3 c e = 2 ∨ ∃ x, ∃ (_ : x < #S), ¬1 + Dg 3 c e - Fd c (EU e) (g x) - Fd c (EV e) (g x) = 0
  rw [cw, ind_pos (can_of (T := im S) F l k (fun u l => ⟨forall_mem_map.2 fun q m => by obtain ⟨i, a, rfl⟩ := (H.mem q).1 m; /-> u : ℕ;  l : u < 6;  i : ℕ;  a : i < #S;  m : g i ∈ S  ⊢ 0 ≤ ds c ({ toFun := site, inj' := site_i } (g i) + -org) u -/ simp [E i a u l],
    by obtain ⟨i, a, b⟩ := y u l; exact ⟨_, gm a, by rw [E i a u l]; omega⟩⟩) fun e l => (z e l).imp_right fun ⟨i, a, b⟩ =>
    ⟨_, gm a, by rw [E i a _ EU_lt, E i a _ EV_lt]; omega⟩), one_mul]
  --> ⊢ Ub Set.univ (fun d => W * ((∑ k ∈ range K, one (part d k)) / ↑K)) (|W| * gas.w (im S))
  clear x y z k E l
  suffices k : Ub .univ one (gas.w (im S)) by
    --> k : Ub Set.univ one (gas.w (im S))
    clear_value one; have := k.nonneg
    --> this : 0 ≤ gas.w (im S)
    refine (((Ub.sum (range K) fun i _ => (k.part i).sub (Set.subset_univ _)).smul (|W| / K) (by positivity)).mono fun d => le_of_eq (by simp [abs_div]; ring)).le ?_
    --> ⊢ |W| / ↑K * ∑ i ∈ range K, gas.w (im S) ≤ |W| * gas.w (im S)
    by_cases z : K = 0 <;> simp [z, ← mul_assoc]; /-> z : K = 0  ⊢ 0 ≤ |W| * gas.w (im S) -/ positivity
  let B D i := Ico (CU (row i (cd D (g i)))) (CU (row i (cd D (g i)) + 1))
  have V {D} (G : Dig S D) i (l : i ∈ range #S) : 0 ≤ Vf ∅ D (site (g i)) :=
    (Vf_le (X := ∅) G.sub (by simpa using G.sc) (by simp) (.inl (by simpa [im])) (gm (mem_range.1 l))).1
  have V1 {D} (G : Dig S D) : 0 ≤ ∏ i ∈ range #S, Vf ∅ D (site (g i)) * 65536 / #(B D i) := prod_nonneg fun i l => by have := V G i l; /-> D : Finset (Site × Site);  G : Dig S D;  i : ℕ;  l : i ∈ range #S;  this : 0 ≤ Vf ∅ D (site (g i))  ⊢ 0 ≤ Vf ∅ D (site (g i)) * 65536 / ↑(#(B D i)) -/ positivity
  refine ((Ub.sum (Digs S) fun D G => ((Ub.box (B D) #S).sub (Set.subset_univ _)).smul _ (V1 (mem_Digs.1 G))).mono fun r => ?_).le ?_; swap
  --> ⊢ ∑ i ∈ Digs S, (∏ i_1 ∈ range #S, Vf ∅ i (site (g i_1)) * 65536 / ↑(#(B i i_1))) * ∏ i_1 ∈ range #S, ↑(#(B i i_1)) / 65536 ≤ gas.w (im S)
  · rw [w_im H.fr]; refine sum_le_sum fun D G => ?_
    --> D : Finset (Site × Site);  G : D ∈ Digs S
    --> ⊢ (∏ i ∈ range #S, Vf ∅ D (site (g i)) * 65536 / ↑(#(B D i))) * ∏ i ∈ range #S, ↑(#(B D i)) / 65536 ≤ ∏ v ∈ im S, Vf ∅ D v
    replace G := V (mem_Digs.1 G)
    --> G : ∀ i ∈ range #S, 0 ≤ Vf ∅ D (site (g i))
    rw [im, prod_map, H.prod, ← prod_mul_distrib]; refine prod_le_prod (fun i l => by have := G i l; positivity) fun i l => ?_
    --> i : ℕ;  l : i ∈ range #S
    --> ⊢ … * (↑(#(B D i)) / 65536) ≤ Vf ∅ D ({ toFun := site, inj' := site_i } (g i))
    by_cases z : #(B D i) = 0; simp [z, G i l]; /-> z : ¬#(B D i) = 0 -/ exact le_of_eq (by dsimp; /-> ⊢ Vf ∅ D (site (g i)) * 65536 / ↑(#(B D i)) * (↑(#(B D i)) / 65536) = Vf ∅ D (site (g i)) -/ field)
  --> r : Draw
  --> ⊢ |one r| ≤ |∑ i ∈ Digs S, (∏ i_1 ∈ range #S, Vf ∅ i (site (g i_1)) * 65536 / ↑(#(B i i_1))) * ∏ i_1 ∈ range #S, ind (randint r i_1 65536 ∈ B i i_1)|
  simp -zeta only [one]; extract_lets -underBinder span
  --> span : ℕ → ℕ  ⊢ (long)
  split; swap; simp
  --> h✝ : Last.O nb row r (#S - 1) < 4096 ∧ span 0 = 1 ∧ span 1 = 1 ∧ ∀ i < #S, Last.O nb row r i < 4096 ∧ CU (row i (Last.O nb row r i)) ≤ randint r i 65536 ∧ randint r i 65536 < CU (row i (Last.O nb row r i) + 1) ∧ ∀ j < 6, ∀ e < 2, Dg 2 (Last.O nb row r i) (2 * j + e) = if nb (6 * i + j) = #S then 0 else Dg 2 (Last.O nb row r (nb (6 * i + j))) (2 * ((j + 3) % 6) + (1 - e))
  --> ⊢ |∏ i ∈ range #S, VV (Last.O nb row r i) * 65536 / ↑(CU (row i (Last.O nb row r i) + 1) - CU (row i (Last.O nb row r i)))| ≤ …
  rename_i C; obtain ⟨-, s0, s1, C⟩ := C
  --> s0 : span 0 = 1;  s1 : span 1 = 1
  --> C : ∀ i < #S, Last.O nb row r i < 4096 ∧ CU (row i (Last.O nb row r i)) ≤ randint r i 65536 ∧ randint r i 65536 < CU (row i (Last.O nb row r i) + 1) ∧ ∀ j < 6, ∀ e < 2, Dg 2 (Last.O nb row r i) (2 * j + e) = if nb (6 * i + j) = #S then 0 else Dg 2 (Last.O nb row r (nb (6 * i + j))) (2 * ((j + 3) % 6) + (1 - e))
  have k e (h : span e = 1) : ∃ rk : ℕ → ℕ, ∀ i < #S, i = 0 ∨ ∑ j ∈ range 6, (if rk (nb (6 * i + j)) < rk i then Dg 2 (Last.O nb row r i) (2 * j + e) else 0) ≠ 0 := by
    revert h; unfold span; extract_lets -underBinder; rename_i rk _
    --> h : ℕ → ℕ;  H : Hist h g S;  rk : ℕ → ℕ
    --> ⊢ (if Last.Mk (#S) ad✝ (19 * #S - 1) + 1 = P2 #S ∧ cert✝ = 1 then 1 else 0) = 1 → …
    exact fun h => ⟨rk, one_ne_zero.ite_eq_left_iff.1 (one_ne_zero.ite_eq_left_iff.1 h).2⟩
  obtain ⟨r0, s0⟩ := k 0 s0; obtain ⟨r1, s1⟩ := k 1 s1; clear k one; clear_value span
  --> r0 : ℕ → ℕ
  --> s0 : ∀ i < #S, i = 0 ∨ (∑ j ∈ range 6, if r0 (nb (6 * i + j)) < r0 i then Dg 2 (Last.O nb row r i) (2 * j + 0) else 0) ≠ 0
  --> r1 : ℕ → ℕ
  --> s1 : ∀ i < #S, i = 0 ∨ (∑ j ∈ range 6, if r1 (nb (6 * i + j)) < r1 i then Dg 2 (Last.O nb row r i) (2 * j + 1) else 0) ≠ 0
  generalize Last.O nb row r = O at *
  --> O : ℕ → ℕ
  --> C : ∀ i < #S, O i < 4096 ∧ CU (row i (O i)) ≤ randint r i 65536 ∧ randint r i 65536 < CU (row i (O i) + 1) ∧ ∀ j < 6, ∀ e < 2, Dg 2 (O i) (2 * j + e) = if nb (6 * i + j) = #S then 0 else Dg 2 (O (nb (6 * i + j))) (2 * ((j + 3) % 6) + (1 - e))
  --> s0 : ∀ i < #S, i = 0 ∨ (∑ j ∈ range 6, if r0 (nb (6 * i + j)) < r0 i then Dg 2 (O i) (2 * j + 0) else 0) ≠ 0
  --> s1 : ∀ i < #S, i = 0 ∨ (∑ j ∈ range 6, if r1 (nb (6 * i + j)) < r1 i then Dg 2 (O i) (2 * j + 1) else 0) ≠ 0
  --> ⊢ |∏ i ∈ range #S, VV (O i) * 65536 / ↑(CU (row i (O i) + 1) - CU (row i (O i)))| ≤ …
  obtain ⟨D, M⟩ : ∃ D : Finset _, ∀ e, e ∈ D ↔ e ∈ Arcs (im S) ∧ ∃ i < #S, ∃ j < 6, e = (site (g i), site (g i) + dir j) ∧ Dg 2 (O i) (2 * j) ≠ 0 :=
    ⟨_, fun _ => mem_filter⟩
  --> D : Finset (Site × Site)
  --> M : ∀ (e : Site × Site), e ∈ D ↔ e ∈ Arcs (im S) ∧ ∃ i < #S, ∃ j < 6, e = (site (g i), site (g i) + dir j) ∧ Dg 2 (O i) (2 * j) ≠ 0
  have A0 i (l : i < #S) j (o : j < 6) : (site (g i), site (Mv (g i) j)) ∈ D ↔ Dg 2 (O i) (2 * j) ≠ 0 := by
    have e := site_Mv (H.fr _ (H.has l)) o
    --> e : site (g i) + dir j = site (Mv (g i) j)
    rw [M]; refine ⟨fun ⟨_, k, a, t, b, c, d⟩ => ?_, fun a => ⟨mem_Arcs.2 ⟨gm l, ?_, adj_dir.2 ⟨j, o, e⟩⟩, i, l, j, o, by rw [e], a⟩⟩
    --> h✝ : 1 < #S ∧ c✝ / 531441 = c✝ / 531441 ∧ CovOK c✝ = 0 ∧ (∀ u < 3, ∀ i < #S, Org u ≤ Co u (g i) ∧ Co u (g i) < Org u + Dm c✝ u) ∧ (∀ u < 6, ∑ i ∈ range #S, (1 - Fd c✝ u (g i)) ≠ 0) ∧ ∀ e < 12, Dg 3 c✝ e = 2 ∨ ∑ i ∈ range #S, (1 + Dg 3 c✝ e - Fd c✝ (EU e) (g i) - Fd c✝ (EV e) (g i)) ≠ 0
    --> x✝ : (site (g i), site (Mv (g i) j)) ∈ Arcs (im S) ∧ ∃ i_1 < #S, ∃ j_1 < 6, (site (g i), site (Mv (g i) j)) = (site (g i_1), site (g i_1) + dir j_1) ∧ Dg 2 (O i_1) (2 * j_1) ≠ 0
    --> left✝ : (site (g i), site (Mv (g i) j)) ∈ Arcs (im S);  k : ℕ;  a : k < #S;  t : ℕ;  b : t < 6
    --> c : (site (g i), site (Mv (g i) j)) = (site (g k), site (g k) + dir t);  d : Dg 2 (O k) (2 * t) ≠ 0
    --> ⊢ Dg 2 (O i) (2 * j) ≠ 0
    · simp [← e, H.inj l] at c; obtain ⟨rfl, c⟩ := c; /-> a : i < #S;  d : Dg 2 (O i) (2 * t) ≠ 0;  c : site (g i) + dir j = site (g i) + dir t -/ rwa [dir_inj j o t b (add_left_cancel c)]
    --> a : Dg 2 (O i) (2 * j) ≠ 0  ⊢ (site (g i), site (Mv (g i) j)).2 ∈ im S
    obtain b | ⟨k, b, c, -⟩ := N i l j o; /-> b : Mv (g i) j ∉ S ∧ nb (6 * i + j) = #S -/ exacts [(a (((C i l).2.2.2 j o 0 two_pos).trans (if_pos b.2))).elim, c ▸ gm b]
  have A i (l : i < #S) j (o : j < 6) e (p : e < 2) : arc D (g i) (Mv (g i) j) e ↔ Dg 2 (O i) (2 * j + e) ≠ 0 := by
    interval_cases e; /-> p : 0 < 2  ⊢ arc D (g i) (Mv (g i) j) 0 ↔ Dg 2 (O i) (2 * j + 0) ≠ 0 -/ exact A0 i l j o
    --> p : 1 < 2  ⊢ arc D (g i) (Mv (g i) j) 1 ↔ Dg 2 (O i) (2 * j + 1) ≠ 0
    rw [(C i l).2.2.2 j o 1 p]
    --> ⊢ arc D (g i) (Mv (g i) j) 1 ↔ (if nb (6 * i + j) = #S then 0 else Dg 2 (O (nb (6 * i + j))) (2 * ((j + 3) % 6) + (1 - 1))) ≠ 0
    obtain b | ⟨k, b, c, d⟩ := N i l j o; · simp [arc, M, b, im]
    --> h✝ : 1 < #S ∧ c✝ / 531441 = c✝ / 531441 ∧ CovOK c✝ = 0 ∧ (∀ u < 3, ∀ i < #S, Org u ≤ Co u (g i) ∧ Co u (g i) < Org u + Dm c✝ u) ∧ (∀ u < 6, ∑ i ∈ range #S, (1 - Fd c✝ u (g i)) ≠ 0) ∧ ∀ e < 12, Dg 3 c✝ e = 2 ∨ ∑ i ∈ range #S, (1 + Dg 3 c✝ e - Fd c✝ (EU e) (g i) - Fd c✝ (EV e) (g i)) ≠ 0
    --> k : ℕ;  b : k < #S;  c : Mv (g i) j = g k;  d : nb (6 * i + j) = k
    rw [d, if_neg b.ne, Nat.sub_self, add_zero, ← A0 k b _ (by omega), ← c, Mv_Mv (H.fr _ (H.has l)) o]; /-> ⊢ arc D (g i) (Mv (g i) j) 1 ↔ (site (Mv (g i) j), site (g i)) ∈ D -/ rfl
  have R e (p : e < 2) {rk : ℕ → ℕ} {r2 : ℕ → ℕ → ℕ} (s : ∀ i < #S, i = 0 ∨ ∑ j ∈ range 6, (if r2 i j < rk i then Dg 2 (O i) (2 * j + e) else 0) ≠ 0)
      (q : r2 = fun i j => rk (nb (6 * i + j))) (Q : ℕ → Prop) (z : Q (g 0)) (t : ∀ p q, arc D p q e → Q q → Q p) i : i < #S → Q (g i) := by
    subst r2; induction i using (measure rk).wf.induction with | _ i ih => ?_
    --> s : ∀ i < #S, i = 0 ∨ (∑ j ∈ range 6, if (fun i j => rk (nb (6 * i + j))) i j < rk i then Dg 2 (O i) (2 * j + e) else 0) ≠ 0
    --> ih : ∀ (y : ℕ), WellFoundedRelation.rel y i → y < #S → Q (g y)
    intro l; obtain rfl | s := s i l; /-> ih : ∀ (y : ℕ), WellFoundedRelation.rel y 0 → y < #S → Q (g y);  l : 0 < #S  ⊢ Q (g 0) -/ exact z
    --> l : i < #S
    --> s : (∑ j ∈ range 6, if (fun i j => rk (nb (6 * i + j))) i j < rk i then Dg 2 (O i) (2 * j + e) else 0) ≠ 0
    obtain ⟨j, o, s⟩ := exists_ne_zero_of_sum_ne_zero s; rw [mem_range] at o; rw [ite_ne_right_iff] at s
    --> j : ℕ;  o : j < 6;  s : (fun i j => rk (nb (6 * i + j))) i j < rk i ∧ Dg 2 (O i) (2 * j + e) ≠ 0
    obtain b | ⟨k, b, c, rfl⟩ := N i l j o; exacts [(s.2 (((C i l).2.2.2 j o e p).trans (if_pos b.2))).elim, t _ _ ((A i l j o e p).2 s.2) (c ▸ ih _ s.1 b)]
  have G : Dig S D := ⟨H.fr, two, (M · |>.1 · |>.1), forall_mem_map.2 fun p a => forall_mem_map.2 fun q b => by
    --> p : ℕ;  a : p ∈ S;  q : ℕ;  b : q ∈ S
    --> ⊢ Reach D ({ toFun := site, inj' := site_i } p) ({ toFun := site, inj' := site_i } q)
    rw [H.mem] at a b; obtain ⟨i, a, rfl⟩ := a; obtain ⟨j, b, rfl⟩ := b
    --> i : ℕ;  a : i < #S;  j : ℕ;  b : j < #S
    --> ⊢ Reach D ({ toFun := site, inj' := site_i } (g i)) ({ toFun := site, inj' := site_i } (g j))
    exact (R 0 two_pos (rk := r0) (r2 := fun i j => r0 (nb (6 * i + j))) s0 rfl (fun q => Reach D (site q) (site (g 0))) .rfl (fun _ _ a => .trans (.single a)) i a).trans
      (R 1 one_lt_two (rk := r1) (r2 := fun i j => r1 (nb (6 * i + j))) s1 rfl (fun q => Reach D (site (g 0)) (site q)) .rfl (fun _ _ a => (·.trans (.single a))) j b)⟩
  have e i (l : i ∈ range #S) : cd D (g i) = O i := by
    rw [mem_range] at l
    --> l : i < #S
    have k n : ∑ k ∈ range n, PT 2 k * Dg 2 (O i) k = O i % 2 ^ n := by clear * -; induction n <;> simp_all [sum_range_succ, Nat.mod_pow_succ, Nat.mod_one, Dg, PT]
    refine .trans (sum_congr rfl fun k m => congrArg _ ?_) ((k 12).trans (Nat.mod_eq_of_lt (C i l).1))
    --> k : ℕ;  m : k ∈ range 12  ⊢ (if arc D (g i) (Mv (g i) (k / 2)) (k % 2) then 1 else 0) = Dg 2 (O i) k
    simp only [A i l (k / 2) (by simp at m; omega) (k % 2) (by omega), k.div_add_mod, Dg]; /-> ⊢ (if O i / PT 2 k % 2 ≠ 0 then 1 else 0) = O i / PT 2 k % 2 -/ split <;> omega
  refine abs_le_abs_of_nonneg ?_ (le_trans ?_ (single_le_sum (fun D G => mul_nonneg (V1 (mem_Digs.1 G)) (by positivity)) (mem_Digs.2 G)))
  --> ⊢ 0 ≤ ∏ i ∈ range #S, VV (O i) * 65536 / ↑(CU (row i (O i) + 1) - CU (row i (O i)))
  · exact prod_nonneg fun i l => by rw [← e i l, VV_cd (H.fr _ (H.has (mem_range.1 l)))]; have := V G i l; /-> i : ℕ;  l : i ∈ range #S;  this : 0 ≤ Vf ∅ D (site (g i))  ⊢ 0 ≤ Vf ∅ D (site (g i)) * 65536 / ↑(CU (row i (cd D (g i)) + 1) - CU (row i (cd D (g i)))) -/ positivity
  --> ⊢ … ≤ (∏ i ∈ range #S, Vf ∅ D (site (g i)) * 65536 / ↑(#(B D i))) * ∏ i ∈ range #S, ind (randint r i 65536 ∈ B D i)
  rw [← prod_mul_distrib]; refine (prod_congr rfl fun i l => ?_).le
  --> i : ℕ;  l : i ∈ range #S  ⊢ … = … * ind (randint r i 65536 ∈ B D i)
  have o := mem_range.1 l; obtain ⟨-, a, b, -⟩ := C i o
  --> o : i < #S;  a : CU (row i (O i)) ≤ randint r i 65536;  b : randint r i 65536 < CU (row i (O i) + 1)
  simp [← VV_cd (H.fr _ (H.has o)), B, e i l, a, b]

def Fair (U : Finset (Finset ℕ)) (b n P : ℕ) (h : ℕ → ℕ) (W : ℝ) (f : Draw → ℝ) := ∀ S, (∀ q ∈ S, Fr q ∧ q < P) → h = hs S P →
  Ub (.Iio (2 * n + 2)) f (|W| * ∑ T ∈ U, ind (S = {q ∈ T | q < P}) * cw b T)
lemma Fair.step (F : Facts) (hU : ∀ S, (∀ q ∈ S, Fr q) → S ∈ U) (l : b < 32768) {e k f0 f1 x} (h0 : Fair U b n (P + 1 + k) h (W * 65536 / (65536 - e : ℕ)) f0)
    (h1 : Fair U b n (P + 1 + k) (push P h) (W * 65536 / e) f1) : Fair U b (n + 1) P h W fun d => if n + 1 = 0 ∨ e = 131072 then 0 else
    if 65536 < e then ap (Last (part d 0) W b (ap Len h 0)) h 0 else if randint d (n + 1) 65536 < e then if InF P = 1 ∧ h 12 < x then f1 d else 0 else f0 d := by
  rintro S s rfl
  --> S : Finset ℕ;  s : ∀ q ∈ S, Fr q ∧ q < P
  --> h0 : Fair U b n (P + 1 + k) (hs S P) (W * 65536 / ↑(65536 - e)) f0
  --> h1 : Fair U b n (P + 1 + k) (push P (hs S P)) (W * 65536 / ↑e) f1
  --> ⊢ Ub (Set.Iio (2 * (n + 1) + 2)) (fun d => if n + 1 = 0 ∨ e = 131072 then 0 else if 65536 < e then ap (Last (part d 0) W b (ap Len (hs S P) 0)) (hs S P) 0 else if randint d (n + 1) 65536 < e then if InF P = 1 ∧ hs S P 12 < x then f1 d else 0 else f0 d) (|W| * ∑ T ∈ U, ind (S = {q ∈ T | q < P}) * cw b T)
  have p P S : 0 ≤ ∑ T ∈ U, ind (S = {q ∈ T | q < P}) * cw b T := sum_nonneg fun _ _ => mul_nonneg (ind_nonneg _) (cw_nonneg ..)
  have z {s} (W : ℝ) P S : Ub s (fun _ => 0) _ := .const (abs_zero.trans_le (mul_nonneg (abs_nonneg W) (p P S)))
  --> z : ∀ {s : Set ℕ} (W : ℝ) (P : ℕ) (S : Finset ℕ), Ub s (fun x => 0) (|W| * ∑ T ∈ U, ind (S = {q ∈ T | q < P}) * cw b T)
  by_cases c : n + 1 = 0 ∨ e = 131072 <;> simp only [c, if_true, if_false]; /-> c : n + 1 = 0 ∨ e = 131072  ⊢ Ub (Set.Iio (2 * (n + 1) + 2)) (fun d => 0) (|W| * ∑ T ∈ U, ind (S = {q ∈ T | q < P}) * cw b T) -/ apply z
  --> c : ¬(n + 1 = 0 ∨ e = 131072)  ⊢ Ub (Set.Iio (2 * (n + 1) + 2)) (fun d => …) …
  by_cases c : 65536 < e <;> simp only [c, if_true, if_false]
  --> c : 65536 < e  ⊢ Ub (Set.Iio (2 * (n + 1) + 2)) (fun d => …) …
  · have H := hist (s · · |>.1) P; have e := filter_true_of_mem (s · · |>.2)
    --> h0 : Fair U b n (P + 1 + k) (hs S P) (W * 65536 / ↑(65536 - e✝)) f0
    --> h1 : Fair U b n (P + 1 + k) (push P (hs S P)) (W * 65536 / ↑e✝) f1;  c✝ : ¬(n + 1 = 0 ∨ e✝ = 131072)
    --> c : 65536 < e✝;  H : Hist (hs S P) (fun x => hs S P x % 65536) ({q ∈ S | q < P})
    --> e : {x1 ∈ S | x1 < P} = S
    rw [e] at H; rw [H.len]; refine (((last_ub F H l).part 0).sub (by simp)).le ?_
    --> H : Hist (hs S P) (fun x => hs S P x % 65536) S
    --> ⊢ |W| * cw b S ≤ |W| * ∑ T ∈ U, ind (S = {q ∈ T | q < P}) * cw b T
    grw [← single_le_sum (fun _ _ => mul_nonneg (ind_nonneg _) (cw_nonneg ..)) (hU S H.fr)]; /-> ⊢ |W| * cw b S ≤ |W| * (ind (S = {q ∈ S | q < P}) * cw b S) -/ simp [e]
  --> c : ¬65536 < e  ⊢ Ub (Set.Iio (2 * (n + 1) + 2)) (fun d => …) …
  replace h0 := h0 S (by clear * - s; grind) (hs_eq (by omega) (by clear * - s; grind)).symm
  --> h0 : Ub (Set.Iio (2 * n + 2)) f0 (|W * 65536 / ↑(65536 - e)| * ∑ T ∈ U, ind (S = {q ∈ T | q < P + 1 + k}) * cw b T)
  replace h1 : Ub (.Iio (2 * n + 2)) (fun d => if InF P = 1 ∧ hs S P 12 < x then f1 d else 0)
      (|W * 65536 / e| * ∑ T ∈ U, ind (insert P S = {q ∈ T | q < P + 1 + k}) * cw b T) := by
    split_ifs with c; swap; /-> c : ¬(InF P = 1 ∧ hs S P 12 < x)  ⊢ Ub (Set.Iio (2 * n + 2)) (fun d => 0) … -/ apply z
    --> c : InF P = 1 ∧ hs S P 12 < x  ⊢ Ub (Set.Iio (2 * n + 2)) (fun d => f1 d) …
    have f : Fr P := and_assoc.2 (one_ne_zero.ite_eq_left_iff.1 c.1)
    refine h1 _ (by clear * - s f; grind) ?_
    --> ⊢ push P (hs S P) = hs (insert P S) (P + 1 + k)
    have a p (l : p ≤ P) : hs (insert P S) p = hs S p := by clear * - l; induction p <;> grind [hs]
    rw [hs_eq (q := _ + k) (p := P + 1) (by simp) (by clear * - s; grind), hs, a P le_rfl]; /-> ⊢ push P (hs S P) = if P ∈ insert P S then push P (hs S P) else hs S P -/ simp
  refine ((((Ub.coin (n + 1) (range e)).mul h1 (by simp; omega)).add ((Ub.coin (n + 1) (Ico e 65536)).mul h0 (by simp; omega))).sub
    (by intro; simp; omega) |>.mono fun d => ?_).le ?_
  --> d : Draw
  --> ⊢ |…| ≤ |(ind (randint d (n + 1) 65536 ∈ range e) * if InF P = 1 ∧ hs S P 12 < x then f1 d else 0) + ind (randint d (n + 1) 65536 ∈ Ico e 65536) * f0 d|
  · by_cases c : randint d (n + 1) 65536 < e <;> simp [c, randint_lt, ← not_lt (b := e), -not_lt]
  --> ⊢ ↑(#(range e)) / 65536 * (|W * 65536 / ↑e| * ∑ T ∈ U, ind (insert P S = {q ∈ T | q < P + 1 + k}) * cw b T) + ↑(#(Ico e 65536)) / 65536 * (|W * 65536 / ↑(65536 - e)| * ∑ T ∈ U, ind (S = {q ∈ T | q < P + 1 + k}) * cw b T) ≤ |W| * …
  have a (e : ℕ) (x : ℝ) (p : 0 ≤ x) : e / 65536 * (|W * 65536 / e| * x) ≤ |W| * x := by
    by_cases z : e = 0 <;> simp [z, abs_div]; positivity; /-> z : ¬e = 0  ⊢ ↑e / 65536 * (|W| * 65536 / ↑e * x) ≤ |W| * x -/ exact le_of_eq (by field)
  grw [card_range, Nat.card_Ico, a _ _ (p ..), a _ _ (p ..), ← mul_add, ← sum_add_distrib]; simp only [← add_mul]; gcongr with T; /-> T : Finset ℕ;  a✝ : T ∈ U  ⊢ 0 ≤ cw b T -/ apply cw_nonneg
  --> T : Finset ℕ;  a✝ : T ∈ U
  --> ⊢ ind (insert P S = {q ∈ T | q < P + 1 + k}) + ind (S = {q ∈ T | q < P + 1 + k}) ≤ ind (S = {q ∈ T | q < P})
  clear * - s; simp only [ind_eq]; /-> ⊢ ((if insert P S = {q ∈ T | q < P + 1 + k} then 1 else 0) + if S = {q ∈ T | q < P + 1 + k} then 1 else 0) ≤ if S = {q ∈ T | q < P} then 1 else 0 -/ split_ifs with a b <;> norm_num <;> simp [Finset.ext_iff] at * <;> first | grind | have := a P; have := b P; grind

lemma run_ub (F : Facts) (hU : ∀ S, (∀ q ∈ S, Fr q) → S ∈ U) (l : b < 32768) (n W P R A C m s0 s1 s2 s3 s4 s5 s6 s7 s8 s9 s10 s11 s12 s13 h) :
    Fair U b n P h W fun d => ap (Run n d W b P R A C m s0 s1 s2 s3 s4 s5 s6 s7 s8 s9 s10 s11 s12 s13) h 0 := by
  revert W P R A C m s0 s1 s2 s3 s4 s5 s6 s7 s8 s9 s10 s11 s12 s13; revert h
  --> ⊢ ∀ (h : ℕ → ℕ) (W : ℝ) (P R A C m s0 s1 s2 s3 s4 s5 s6 s7 s8 s9 s10 s11 s12 s13 : ℕ), …
  induction' n with n ih <;> intro h W P <;> intros <;> conv => enter [7, d]; rw [ap, Run.eq_def]
  · exact fun _ _ _ => Ub.const (a := 0) (abs_zero.trans_le (mul_nonneg (abs_nonneg W) (sum_nonneg fun _ _ => mul_nonneg (ind_nonneg _) (cw_nonneg ..))))
  --> ih : ∀ (h : ℕ → ℕ) (W : ℝ) (P R A C m s0 s1 s2 s3 s4 s5 s6 s7 s8 s9 s10 s11 s12 s13 : ℕ), Fair U b n P h W fun d => ap (Run n d W b P R A C m s0 s1 s2 s3 s4 s5 s6 s7 s8 s9 s10 s11 s12 s13) h 0
  --> ⊢ (long)
  simp -zeta -zetaHave only [Nat.add_sub_cancel]; generalize Run n = G at ih ⊢
  --> G : Draw → ℝ → ℕ → ℕ → ℕ → ℕ → ℕ → ℕ → ℕ → ℕ → ℕ → ℕ → ℕ → ℕ → ℕ → ℕ → ℕ → ℕ → ℕ → ℕ → ℕ → ℕ → ℕ → ℕ → ℕ → ℕ → ℕ → ℕ → ℕ → ℕ → ℕ → ℕ → ℕ → ℕ → ℕ → ℝ
  --> ih : ∀ (h : ℕ → ℕ) (W : ℝ) (P R A C m s0 s1 s2 s3 s4 s5 s6 s7 s8 s9 s10 s11 s12 s13 : ℕ), Fair U b n P h W fun d => ap (G d W b P R A C m s0 s1 s2 s3 s4 s5 s6 s7 s8 s9 s10 s11 s12 s13) h 0
  --> ⊢ (long)
  extract_lets B p u v t M K i C1 A1 e; clear_value *; generalize Gap B p = k, 281474976710656 = x, 4503599627370496 = y
  --> B p u v t M K i C1 A1 e k x y : ℕ  ⊢ (long)
  have s := @Fair.step U h b n P W F hU l e k; generalize Last = L, Len = Ln, InF = I at s ⊢
  --> L : Draw → ℝ → ℕ → ℕ → ℕ → ℕ → ℕ → ℕ → ℕ → ℕ → ℕ → ℕ → ℕ → ℕ → ℕ → ℕ → ℕ → ℝ
  --> Ln : ℕ → ℕ → ℕ → ℕ → ℕ → ℕ → ℕ → ℕ → ℕ → ℕ → ℕ → ℕ → ℕ → ℕ;  I : ℕ → ℕ
  --> s : ∀ {f0 f1 : Draw → ℝ} {x : ℕ}, Fair U b n (P + 1 + k) h (W * 65536 / ↑(65536 - e)) f0 → Fair U b n (P + 1 + k) (push P h) (W * 65536 / ↑e) f1 → Fair U b (n + 1) P h W fun d => if n + 1 = 0 ∨ e = 131072 then 0 else if 65536 < e then ap (L (part d 0) W b (ap Ln h 0)) h 0 else if randint d (n + 1) 65536 < e then if I P = 1 ∧ h 12 < x then f1 d else 0 else f0 d
  --> ⊢ (long)
  have a := ih h; have c := ih (push P h); simp only [ap, push, zero_add] at a c s ⊢; clear ih
  --> c : ∀ (W : ℝ) (P_1 R A C m s0 s1 s2 s3 s4 s5 s6 s7 s8 s9 s10 s11 s12 s13 : ℕ), Fair U b n P_1 (push P h) W fun d => G d W b P_1 R A C m s0 s1 s2 s3 s4 s5 s6 s7 s8 s9 s10 s11 s12 s13 (65536 * h 12 + P) (h 0) (h 1) (h 2) (h 3) (h 4) (h 5) (h 6) (h 7) (h 8) (h 9) (h 10) (h 11)
  --> a : ∀ (W : ℝ) (P R A C m s0 s1 s2 s3 s4 s5 s6 s7 s8 s9 s10 s11 s12 s13 : ℕ), Fair U b n P h W fun d => G d W b P R A C m s0 s1 s2 s3 s4 s5 s6 s7 s8 s9 s10 s11 s12 s13 (h 0) (h 1) (h 2) (h 3) (h 4) (h 5) (h 6) (h 7) (h 8) (h 9) (h 10) (h 11) (h 12)
  --> s : ∀ {f0 f1 : Draw → ℝ} {x : ℕ}, … → … → Fair U b (n + 1) P h W fun d => if n + 1 = 0 ∨ e = 131072 then 0 else if 65536 < e then L (part d 0) W b (Ln (h 0) (h 1) (h 2) (h 3) (h 4) (h 5) (h 6) (h 7) (h 8) (h 9) (h 10) (h 11) (h 12)) (h 0) (h 1) (h 2) (h 3) (h 4) (h 5) (h 6) (h 7) (h 8) (h 9) (h 10) (h 11) (h 12) else …
  --> ⊢ (long)
  apply s
  --> ⊢ Fair U b n (P + 1 + k) h (W * 65536 / ↑(65536 - e)) fun d => G d (W * 65536 / ↑(65536 - e)) b (P + 1 + k) R✝ (if t = 15 then A1 else 8) C1 M s0✝ s1✝ s2✝ s3✝ s4✝ s5✝ s6✝ s7✝ s8✝ s9✝ s10✝ s11✝ s12✝ s13✝ (h 0) (h 1) (h 2) (h 3) (h 4) (h 5) (h 6) (h 7) (h 8) (h 9) (h 10) (h 11) (h 12)
  with_reducible apply a
  with_reducible apply c
lemma smp_ub (F : Facts) (hU : ∀ S, (∀ q ∈ S, Fr q) → S ∈ U) (l : b < 32768) (n R) : Ub (.Iio (2 * n + 2))
    (Run n · 1 b 6276 R … (30 numbers) ) (|1| * ∑ T ∈ U, ind (∅ = {q ∈ T | q < 6276}) * cw b T) := by
  generalize 6276 = P
  --> P : ℕ
  --> ⊢ Ub (Set.Iio (2 * n + 2)) (fun x => Run n x 1 b P R … (30 numbers) ) (|1| * ∑ T ∈ U, ind (∅ = {q ∈ T | q < P}) * cw b T)
  have := run_ub F hU l n 1 P R 0 0 0 0 0 0 0 0 0 0 0 0 0 0 0 0 0 0 ∅ (by simp) (hs_eq (Nat.zero_le _) (by simp)).symm
  --> this : Ub (Set.Iio (2 * n + 2)) (fun d => ap (Run n d 1 b P R 0 0 0 0 0 0 0 0 0 0 0 0 0 0 0 0 0) 0 0) (|1| * ∑ T ∈ U, ind (∅ = {q ∈ T | q < P}) * cw b T)
  simp only [ap] at this; /-> this : Ub (Set.Iio (2 * n + 2)) (fun d => Run n d 1 b P R 0 0 0 0 0 0 0 0 0 0 0 0 0 0 0 0 0 (0 0) (0 (0 + 1)) (0 (0 + 2)) (0 (0 + 3)) (0 (0 + 4)) (0 (0 + 5)) (0 (0 + 6)) (0 (0 + 7)) (0 (0 + 8)) (0 (0 + 9)) (0 (0 + 10)) (0 (0 + 11)) (0 (0 + 12))) … -/ exact this

lemma F_ge (Λ : Finset Site) : Pos Λ fun A => gas.F A - ∑ S ∈ Λ.powerset, gas.w S * ind (S ⊆ A) := by
  refine Gas.pos_of_step (by simp [ind_eq, gas_w]) fun x hx => ?_
  --> x : Site;  hx : x ∈ Λ
  --> ⊢ Pos Λ fun A => … - (gas.F (A \ {x}) - ∑ S ∈ Λ.powerset, gas.w S * ind (S ⊆ A \ {x}))
  refine (((gas.p_pos Λ x).log (gas.p_lt x)).1.add (Pos.sum Λ.powerset fun S _ =>
    ((Pos.sub_ind S).mul ((gas.rho1_pos Λ S).sdiff {x})).smul (gas.iw (x ∈ S) S))).congr fun A hA => ?_
  --> A : Finset Site;  hA : A ⊆ Λ
  --> ⊢ … = -Real.log (1 - gas.p x A) - gas.p x A + ∑ i ∈ Λ.powerset, ind (x ∈ i) * gas.w i * (ind (i ⊆ A) * (gas.rho i (A \ {x}) - 1))
  rw [← gas.F_step, gas.p_eq hA, sub_sub_sub_comm, sub_add, ← sum_sub_distrib, ← sum_sub_distrib]; congr! 2
  --> a✝ : x✝ ∈ Λ.powerset
  --> ⊢ gas.w x✝ * ind (x✝ ⊆ A) - gas.w x✝ * ind (x✝ ⊆ A \ {x}) = ind (x ∈ x✝) * gas.w x✝ * (ind (x✝ ⊆ A) * gas.rho x✝ (A \ {x})) - ind (x ∈ x✝) * gas.w x✝ * (ind (x✝ ⊆ A) * (gas.rho x✝ (A \ {x}) - 1))
  simp only [subset_sdiff, disjoint_singleton_right, ind_and, ind_not]; /-> ⊢ gas.w x✝ * ind (x✝ ⊆ A) - gas.w x✝ * (ind (x✝ ⊆ A) * (1 - ind (x ∈ x✝))) = … -/ ring

def wu (T : Finset Site) := ind (¬Cov T) * gas.w T
lemma Aff.wu_eq {σ γ T} (A : Aff σ γ) : wu (mv σ T) = wu T := by
  have e u : σ u = rot γ u + σ 0 := by simpa [sub_eq_iff_eq_add] using A u 0
  generalize σ 0 = t at e
  --> t : Site;  e : ∀ (u : Site), σ u = (rot γ) u + t
  have c x : rot γ x + t ∈ mv σ T ↔ x ∈ T := by simp [← e]
  rw [wu, w_mv fun x y => by rw [e, e]; /-> x y : Site  ⊢ Adj ((rot γ) x + t) ((rot γ) y + t) ↔ Adj x y -/ exact (iso_add t ..).trans (iso_rot γ ..),
    show Cov (mv σ T) ↔ Cov T from ⟨Fit.cov ⟨γ, t, (c · |>.2)⟩, (Cong.fit ⟨γ, t, c⟩).cov⟩, wu]
def wm (T : Finset Site) := wu T * Mult (wid T 0) (wid T 1) (wid T 2)
lemma sum_wm : ∑ T ∈ (cube n).powerset, wm T ≤ gas.F (cube n) - prt (cube n) Cov gas.F := by
  have b (π : Equiv.Perm (Fin 3)) := @cube_aff n (π, 1) wm (fun T => wu T * Mult (wid T (π 0)) (wid T (π 1)) (wid T (π 2))) fun σ T A => by
    --> π : Equiv.Perm (Fin 3);  σ : Site ≃ Site;  T : Finset Site;  A : Aff σ (π, 1)
    --> ⊢ wm (mv σ T) = wu T * ↑(Mult (wid T (π 0)) (wid T (π 1)) (wid T (π 2)))
    simp only [wm, A.wu_eq, A.wid_eq]
  --> b : ∀ (π : Equiv.Perm (Fin 3)), ∑ T ∈ (cube n).powerset, wm T = ∑ T ∈ (cube n).powerset, wu T * ↑(Mult (wid T (π 0)) (wid T (π 1)) (wid T (π 2)))
  have c (w : Fin 3 → ℕ) : ∑ π : Equiv.Perm (Fin 3), Mult (w (π 0)) (w (π 1)) (w (π 2)) = 6 := by
    rw [Finset.sum, show univ.1 = ([1, .swap 0 1, .swap 0 2, .swap 1 2, .swap 0 1 * .swap 0 2, .swap 0 2 * .swap 0 1] : List (Equiv.Perm (Fin 3))) by decide]
    --> ⊢ (Multiset.map (fun π => Mult (w (π 0)) (w (π 1)) (w (π 2))) ↑[1, Equiv.swap 0 1, Equiv.swap 0 2, Equiv.swap 1 2, Equiv.swap 0 1 * Equiv.swap 0 2, Equiv.swap 0 2 * Equiv.swap 0 1]).sum = 6
    simp [Equiv.swap_apply_def]; unfold Mult; clear b; generalize w 0 = a, w 1 = b, w 2 = c
    --> a b c : ℕ  ⊢ (long)
    have t (a b : ℕ) : a = b ∨ a ≠ b ∧ b ≠ a ∧ (a < b ∧ ¬b < a ∨ b < a ∧ ¬a < b) := by omega
    rcases t a b with x | ⟨x, x', x2 | x2⟩ <;> rcases t b c with y | ⟨y, y', y2 | y2⟩ <;> rcases t a c with z | ⟨z, z', z2 | z2⟩ <;> clear t <;> first | (exfalso; omega) | simp [*]
  replace b := Fintype.sum_congr _ _ b; rw [sum_comm (f := fun _ _ => _ * _)] at b
  --> b : ∑ a, ∑ T ∈ (cube n).powerset, wm T = ∑ y ∈ (cube n).powerset, ∑ x, wu y * ↑(Mult (wid y (x 0)) (wid y (x 1)) (wid y (x 2)))
  simp [← mul_sum, ← Nat.cast_sum, c, ← sum_mul, Fintype.card_perm, Nat.factorial] at b
  --> b : 6 * ∑ T ∈ (cube n).powerset, wm T = (∑ i ∈ (cube n).powerset, wu i) * 6
  have := (F_ge (cube n)).prt_nonneg (¬Cov ·)
  --> this : 0 ≤ prt (cube n) (fun x => ¬Cov x) fun A => gas.F A - ∑ S ∈ (cube n).powerset, gas.w S * ind (S ⊆ A)
  rw [prt_sub, prt_not, prt_sum, sum_congr rfl (g := wu) fun S m => by rw [prt_smul, prt_ind (mem_powerset.1 m), mul_comm, wu]] at this; /-> this : 0 ≤ gas.F (cube n) - prt (cube n) Cov gas.F - (cube n).powerset.sum wu -/ linarith

theorem upper_main (F : Facts) {m : ℝ} (h : Likely fun d => 1000000000 * (UC + m) ^ 1800 ≤ Capital (part d 2)) (p : 0 < UC ∧ 0 ≤ m) :
    value ≤ base - ((nlce F).tot gas.F + m) := by
  obtain ⟨U, hU⟩ : ∃ U : Finset (Finset ℕ), ∀ S, (∀ q ∈ S, Fr q) → S ∈ U := ⟨_, fun S h => mem_powerset.2 fun q m => mem_range.2 (h q m).2.2.2.2⟩
  let f (i : ℕ × Finset ℕ) := MultC (531441 * i.1) * cw i.1 i.2
  have a : Ub .univ Batch (∑ i ∈ range 16384 ×ˢ U, f i) := by
    rw [sum_product]; refine .sum _ fun b l => (Ub.part (s := .univ) (f := (BoxS · b)) b ?_).sub (by simp)
    --> b : ℕ;  l : b ∈ range 16384  ⊢ Ub Set.univ (fun x => BoxS x b) (∑ y ∈ U, f (b, y))
    have k : Ub _ (Smp · b) (∑ T ∈ U, cw b T) := ((smp_ub F hU (b := b) (by simp at l; omega) 999 _).mono fun d => by rw [Smp]).le (by grw [ind_le_one]; simp; apply cw_nonneg)
    --> k : Ub (Set.Iio (2 * 999 + 2)) (fun x => Smp x b) (∑ T ∈ U, cw b T)
    simp only [BoxS, f, ← mul_sum]; split; /-> h✝ : BK b = 0  ⊢ Ub Set.univ (fun x => 0) (↑(MultC (531441 * b)) * ∑ i ∈ U, cw b i) -/ · exact .const (by simpa using mul_nonneg (Nat.cast_nonneg _) k.nonneg)
    --> h✝ : ¬BK b = 0
    --> ⊢ Ub Set.univ (fun x => ↑(MultC (531441 * b)) * ((∑ k ∈ range (BK b), Smp (part x k) b) / ↑(BK b))) (↑(MultC (531441 * b)) * ∑ i ∈ U, cw b i)
    convert (Ub.sum (range (BK b)) fun i _ => (k.part i).sub (Set.subset_univ _)).smul (MultC (531441 * b) / BK b) (by positivity) using 1
    --> ⊢ … = fun x => ↑(MultC (531441 * b)) / ↑(BK b) * ∑ i ∈ range (BK b), Smp (part x i) b
    ext; ring; simp; /-> ⊢ ↑(MultC (531441 * b)) * ∑ i ∈ U, cw b i = ↑(MultC (531441 * b)) / ↑(BK b) * (↑(BK b) * ∑ i ∈ U, cw b i) -/ field
  have B := fun b => (@mem_range 16384 b).1; generalize range 16384 = s at a B
  --> s : Finset ℕ;  a : Ub Set.univ Batch (∑ i ∈ s ×ˢ U, f i);  B : ∀ b ∈ s, b < 16384
  replace a := ((Ub.const (abs_of_pos p.1).le).add a).test (b := UC + m) (n := 1800) (h.part 2 fun _ h => by simpa only [Capital] using h) (by linarith)
  --> a : UC + m < UC + ∑ i ∈ s ×ˢ U, f i
  refine (value_le ((nlce F).lim.add (tendsto_finsetSum (s ×ˢ U) fun i _ => (dens (im i.2) id).mul_const (f i))) fun n => ?_).trans (by simp only [one_mul]; /-> ⊢ base - ((nlce F).tot gas.F + ∑ x ∈ s ×ˢ U, f x) ≤ base - ((nlce F).tot gas.F + m) -/ linarith)
  --> n : ℕ
  --> ⊢ prt (cube n) Cov gas.F / ↑n ^ 3 + ∑ c ∈ s ×ˢ U, (∑ x ∈ cube n, ind (∀ z ∈ im c.2, x + id z ∈ cube n)) / ↑n ^ 3 * f c ≤ gas.F (cube n) / ↑n ^ 3
  simp only [div_mul_eq_mul_div, ← sum_div, ← add_div, sum_mul]; gcongr
  --> ⊢ prt (cube n) Cov gas.F + ∑ i ∈ s ×ˢ U, ∑ i_1 ∈ cube n, ind (∀ z ∈ im i.2, i_1 + id z ∈ cube n) * f i ≤ gas.F (cube n)
  grw [← le_sub_iff_add_le', ← sum_wm, ← sum_product']
  --> ⊢ ∑ x ∈ (s ×ˢ U) ×ˢ cube n, ind (∀ z ∈ im x.1.2, x.2 + id z ∈ cube n) * f x.1 ≤ ∑ T ∈ (cube n).powerset, wm T
  trans ∑ e ∈ (s ×ˢ U) ×ˢ cube n, ind (sh e.2 (im e.1.2) ⊆ cube n ∧ Can e.1.1 (im e.1.2)) * wm (sh e.2 (im e.1.2))
  --> ⊢ … ≤ ∑ e ∈ (s ×ˢ U) ×ˢ cube n, ind (sh e.2 (im e.1.2) ⊆ cube n ∧ Can e.1.1 (im e.1.2)) * wm (sh e.2 (im e.1.2))
  · refine sum_le_sum fun e _ => ?_
    --> e : (ℕ × Finset ℕ) × Site;  x✝ : e ∈ (s ×ˢ U) ×ˢ cube n
    --> ⊢ ind (∀ z ∈ im e.1.2, e.2 + id z ∈ cube n) * f e.1 ≤ …
    by_cases c : Can e.1.1 (im e.1.2) <;> simp [f, cw, c]
    --> c : Can e.1.1 (im e.1.2)
    --> ⊢ ind (∀ z ∈ im e.1.2, e.2 + z ∈ cube n) * (↑(MultC (531441 * e.1.1)) * gas.w (im e.1.2)) ≤ ind (sh e.2 (im e.1.2) ⊆ cube n) * wm (sh e.2 (im e.1.2))
    simp [wm, (aff_add _).wu_eq, (aff_add _).wid_eq, sh_sub, add_comm, ← (c.2 _).1]; /-> ⊢ ind (∀ z ∈ im e.1.2, z + e.2 ∈ cube n) * … ≤ ind (∀ z ∈ im e.1.2, z + e.2 ∈ cube n) * (wu (im e.1.2) * ↑(Mult (Dm (531441 * e.1.1) 0) (Dm (531441 * e.1.1) 1) (Dm (531441 * e.1.1) 2))) -/ simp [wu, c.1, MultC, mul_comm]
  --> ⊢ ∑ e ∈ (s ×ˢ U) ×ˢ cube n, ind (sh e.2 (im e.1.2) ⊆ cube n ∧ Can e.1.1 (im e.1.2)) * wm (sh e.2 (im e.1.2)) ≤ ∑ T ∈ (cube n).powerset, wm T
  classical
  rw [sum_ind, ← sum_image (f := wm) (g := fun e : (ℕ × _) × _ => sh e.2 (im e.1.2))]
  --> ⊢ ∑ x ∈ image (fun e => sh e.2 (im e.1.2)) ({a ∈ (s ×ˢ U) ×ˢ cube n | sh a.2 (im a.1.2) ⊆ cube n ∧ Can a.1.1 (im a.1.2)}), wm x ≤ ∑ T ∈ (cube n).powerset, wm T
  · exact sum_le_sum_of_subset_of_nonneg (image_subset_iff.2 fun _ m => mem_powerset.2 (mem_filter.1 m).2.1) fun _ _ _ => mul_nonneg (gas.iw ..) (by simp)
  --> ⊢ Set.InjOn (fun e => sh e.2 (im e.1.2)) ↑({a ∈ (s ×ˢ U) ×ˢ cube n | sh a.2 (im a.1.2) ⊆ cube n ∧ Can a.1.1 (im a.1.2)})
  have k {a b S T x y} (p : Can a S) (q : Can b T) (e : sh x S = sh y T) : x ≤ y := fun i => by
    --> a b : ℕ;  S T : Finset Site;  x y : Site;  p : Can a S;  q : Can b T;  e : sh x S = sh y T;  i : Fin 3
    --> ⊢ x i ≤ y i
    obtain ⟨z, m, l⟩ := (q.2 i).2.2; have := (p.2 i).2.1 _ (mem_mv.1 (sh_sub.1 e.ge z m)); simp at this; /-> h : Likely fun d => 1000000000 * (UC + m✝) ^ 1800 ≤ Capital (part d 2);  p✝ : 0 < UC ∧ 0 ≤ m✝;  a✝ : UC + m✝ < UC + ∑ i ∈ s ×ˢ U, f i;  z : Site;  m : z ∈ T;  l : z i ≤ org i;  this : org i + x i ≤ z i + y i -/ linarith
  rintro ⟨⟨a, S⟩, x⟩ p ⟨⟨b, T⟩, y⟩ q e; simp at p q e
  --> x : Site;  a : ℕ;  S : Finset ℕ;  y : Site;  b : ℕ;  T : Finset ℕ;  e : sh x (im S) = sh y (im T)
  --> p : ((a ∈ s ∧ S ∈ U) ∧ x ∈ cube n) ∧ sh x (im S) ⊆ cube n ∧ Can a (im S)
  --> q : ((b ∈ s ∧ T ∈ U) ∧ y ∈ cube n) ∧ sh y (im T) ⊆ cube n ∧ Can b (im T)  ⊢ ((a, S), x) = ((b, T), y)
  obtain rfl := (k p.2.2 q.2.2 e).antisymm (k q.2.2 p.2.2 e.symm)
  --> e : sh x (im S) = sh x (im T)
  --> q : ((b ∈ s ∧ T ∈ U) ∧ x ∈ cube n) ∧ sh x (im T) ⊆ cube n ∧ Can b (im T)  ⊢ ((a, S), x) = ((b, T), x)
  obtain rfl := map_injective _ (map_injective _ e)
  --> e : sh x (im S) = sh x (im S)
  --> q : ((b ∈ s ∧ S ∈ U) ∧ x ∈ cube n) ∧ sh x (im S) ⊆ cube n ∧ Can b (im S)  ⊢ ((a, S), x) = ((b, S), x)
  have := B a p.1.1.1; have := B b q.1.1.1; have := fun i => (p.2.2.2 i).1.trans (q.2.2.2 i).1.symm
  --> this✝¹ : a < 16384;  this✝ : b < 16384;  this : ∀ (i : Fin 3), Dm (531441 * a) ↑i = Dm (531441 * b) ↑i
  simp [all3, Dm] at this ⊢; /-> this : a % 32 = b % 32 ∧ a / 32 % 32 = b / 32 % 32 ∧ a / 1024 % 32 = b / 1024 % 32  ⊢ a = b -/ omega

end
end CS

end

section -- Up



end
theorem main : Facts → Upper (2.062860980494087020607547) := fun h => by
  --> ⊢ Upper 2.062860980494087020607547
  unfold Upper; /-> ⊢ value ≤ 2.062860980494087020607547 -/ linarith [CS.upper_main h (CS.Likely.mono h.luck fun _ p => p.sampler) (by norm_num [Numerics.UC]), h.upper, neg_le_of_abs_le (CS.main_near h)]
```
